# Growth rate of the periodic points of a Hénon map: bounds proved in Lean

## Problem

The Hénon map f sends (x, y) to (1 − 1.2x² + 0.4y, x). Let N(n) be the number of points of the real plane that the n-th iterate of f fixes, which is at most 2ⁿ. The number is the upper limit of log N(n) / n, with the natural logarithm.

## Result

The exact value is between 0.38479637490500838122269070994146311279 and 0.38479637490500838122269070994146312758. The gap is 3.8e-35 of its size. This result is probabilistic: some of the numerical facts use random numbers, and the proof shows that the chance of a false bound passing is at most 10⁻⁹.

## The claim in Lean 4

```lean
import Mathlib

namespace Problem

noncomputable section

def henon (z : ℝ × ℝ) : ℝ × ℝ := (1 - 6 / 5 * z.1 ^ 2 + 2 / 5 * z.2, z.1)

/-- This set is finite for every `n ≥ 1`. -/
def count (n : ℕ) : ℕ := {z : ℝ × ℝ | henon^[n] z = z}.ncard

end

end Problem

noncomputable def value : ℝ :=
  Filter.limsup (fun n : ℕ => Real.log (Problem.count n) / (n : ℝ)) Filter.atTop

def Lower (b : ℝ) : Prop := b ≤ value

def Upper (b : ℝ) : Prop := value ≤ b
```

## Numerical facts

The proof assumes some finite numerical facts, as the proposition `Facts`, with their definitions in the namespace `Numerics`. They were checked in ball arithmetic by a generated program, which isn't shown.

Some assertions are random. `Passes d` says that those hold for a draw `d` of independent uniform numbers, whose law is `Chance.law`. Of them, `Facts` says only that they hold with probability above 10⁻⁹.

## Proof

These are the proof's source modules, each compiled separately. Generated modules, and some other modules and declarations, are left out, often including the final theorem. Some of these lemmas weren't needed in the end, and some belong to baselines or tests with numerical facts of their own. Only the facts behind the result above were checked. Comments that start with `-->` or `/->` are Lean's own output: what is new in the first goal and its hypotheses before the next tactic, apart from very long entries. In them, … is a subterm that hasn't changed since that goal or hypothesis was last shown.

```lean
section -- H.Fx
/-! Support for machine-generated proofs about fixed-point code: a polynomial normaliser that the
kernel runs, lemmas that build its input, and two small elaborators. -/
namespace Fx
noncomputable section

/-- The decimal fraction `(p - n) / 10 ^ k`. -/
structure Rt where
  (p n k : ℕ)

def Rt.val (a : Rt) : ℝ := ((a.p : ℝ) - a.n) / 10 ^ a.k

def Rt.add (a b : Rt) : Rt :=
  a.rec fun p n k => b.rec fun p' n' k' =>
    ⟨Nat.add (Nat.mul p (Nat.pow (nat_lit 10) (Nat.sub k' k))) (Nat.mul p' (Nat.pow (nat_lit 10) (Nat.sub k k'))),
     Nat.add (Nat.mul n (Nat.pow (nat_lit 10) (Nat.sub k' k))) (Nat.mul n' (Nat.pow (nat_lit 10) (Nat.sub k k'))),
     Nat.add k (Nat.sub k' k)⟩

def Rt.mul (a b : Rt) : Rt :=
  a.rec fun p n k => b.rec fun p' n' k' =>
    ⟨Nat.add (Nat.mul p p') (Nat.mul n n'), Nat.add (Nat.mul p n') (Nat.mul n p'), Nat.add k k'⟩

def Rt.pos (h : ℕ) (a : Rt) : Rt := a.rec fun p n k => ⟨Nat.mul h (Nat.sub p n), nat_lit 0, k⟩

theorem Rt.val_add (a b : Rt) : (a.add b).val = a.val + b.val := by
  obtain ⟨p, n, k⟩ := a
  --> p n k : ℕ  ⊢ ({ p := p, n := n, k := k }.add b).val = { p := p, n := n, k := k }.val + b.val
  obtain ⟨p', n', k'⟩ := b
  --> p' n' k' : ℕ
  --> ⊢ ({ p := p, n := n, k := k }.add { p := p', n := n', k := k' }).val = { p := p, n := n, k := k }.val + { p := p', n := n', k := k' }.val
  change (((p * 10 ^ (k' - k) + p' * 10 ^ (k - k') : ℕ) : ℝ) - (n * 10 ^ (k' - k) + n' * 10 ^ (k - k') : ℕ))
    / 10 ^ (k + (k' - k)) = _
  --> ⊢ (↑(p * 10 ^ (k' - k) + p' * 10 ^ (k - k')) - ↑(n * 10 ^ (k' - k) + n' * 10 ^ (k - k'))) / 10 ^ (k + (k' - k)) = …
  rcases le_total k k' with h | h <;> obtain ⟨d, rfl⟩ := Nat.exists_eq_add_of_le h <;>
    simp [val, pow_add] <;> field_simp <;> ring

theorem Rt.val_mul (a b : Rt) : (a.mul b).val = a.val * b.val := by
  obtain ⟨p, n, k⟩ := a
  --> p n k : ℕ  ⊢ ({ p := p, n := n, k := k }.mul b).val = { p := p, n := n, k := k }.val * b.val
  obtain ⟨p', n', k'⟩ := b
  --> p' n' k' : ℕ
  --> ⊢ ({ p := p, n := n, k := k }.mul { p := p', n := n', k := k' }).val = { p := p, n := n, k := k }.val * { p := p', n := n', k := k' }.val
  simp [val, mul, pow_add]; field_simp; /-> ⊢ ↑p * ↑p' + ↑n * ↑n' - (↑p * ↑n' + ↑p' * ↑n) = (↑p - ↑n) * (↑p' - ↑n') -/ ring

theorem Rt.le_pos {h : ℕ} {a : Rt} {x y : ℝ} (h0 : 0 ≤ x) (h1 : x ≤ h) (hy : y ≤ a.val) :
    x * y ≤ (a.pos h).val := by
  obtain ⟨p, n, k⟩ := a
  --> p n k : ℕ;  hy : y ≤ { p := p, n := n, k := k }.val  ⊢ x * y ≤ (pos h { p := p, n := n, k := k }).val
  have : (p : ℝ) ≤ (p - n : ℕ) + n := by exact_mod_cast le_tsub_add
  have h2 : y ≤ (p - n : ℕ) / 10 ^ k := hy.trans (by unfold val; gcongr; /-> ⊢ ↑{ p := p, n := n, k := k }.p - ↑{ p := p, n := n, k := k }.n ≤ ↑(p - n) -/ simpa)
  calc x * y ≤ x * ((p - n : ℕ) / 10 ^ k) := by gcongr
    _ ≤ h * ((p - n : ℕ) / 10 ^ k) := by gcongr
    _ = _ := by simp [val, pos]; /-> ⊢ ↑h * (↑(p - n) / 10 ^ k) = ↑h * ↑(p - n) / 10 ^ k -/ ring

inductive Poly
  | c (a : Rt)
  | n (i : ℕ) (p r : Poly)

def nth {α : Type} (l : List α) : ℕ → Option α :=
  l.rec (fun _ => none) fun a _ ih i => i.rec (some a) fun j _ => ih j

namespace Poly

@[simp] def ev (xs : List ℝ) : Poly → ℝ
  | c a => a.val
  | n i p r => (nth xs i).getD 0 * ev xs p + ev xs r

def add (u : Poly) : Poly → Poly :=
  u.rec (fun a v => v.rec (fun b => c (a.add b)) fun j q _ _ ih => n j q ih)
    fun i p _ ip ir v => v.rec (fun b => n i p (ir (c b))) fun j q s _ ih =>
      (Nat.ble i j).rec (n j q ih) ((Nat.beq i j).rec (n i p (ir (n j q s))) (n i (ip q) (ir s)))

def smul (a : Rt) (u : Poly) : Poly := u.rec (fun b => c (a.mul b)) fun i _ _ p r => n i p r

def zero : Poly := c ⟨nat_lit 0, nat_lit 0, nat_lit 0⟩

def vmul (i : ℕ) (u : Poly) : Poly :=
  u.rec (fun b => n i (c b) zero) fun j q s iq is => (Nat.ble i j).rec (n j iq is) (n i (n j q s) zero)

def mul (u v : Poly) : Poly :=
  u.rec (fun a => (Nat.beq a.p a.n).rec (smul a v) zero) fun i _ _ p r => add (vmul i p) r

def neg (u : Poly) : Poly := u.rec (fun b => c (b.rec fun p n k => ⟨n, p, k⟩)) fun i _ _ p r => n i p r

def sub (u v : Poly) : Poly := u.add v.neg

def isZ (u : Poly) : Bool := u.rec (fun a => Nat.beq a.p a.n) fun _ _ _ p r => p.rec false r

def ub (hs : List (Option ℕ)) (u : Poly) : Option Rt :=
  u.rec some fun i p _ ip ir =>
    p.isZ.rec ((nth hs i).rec none fun o => o.rec none fun h =>
      ip.rec none fun a => ir.rec none fun b => some ((a.pos h).add b)) ir

def chk (hs : List (Option ℕ)) (u : Poly) : Bool := (u.ub hs).rec false fun a => Nat.ble a.p a.n

variable (xs : List ℝ)

@[simp] theorem ev_zero : zero.ev xs = 0 := by
  change (((0 : ℕ) : ℝ) - (0 : ℕ)) / _ = 0
  --> ⊢ (↑0 - ↑0) / 10 ^ { p := 0, n := 0, k := 0 }.k = 0
  simp

@[simp] theorem ev_add (u v : Poly) : (u.add v).ev xs = u.ev xs + v.ev xs := by
  induction u generalizing v with
  | c a =>
    --> a : Rt  ⊢ ev xs ((c a).add v) = ev xs (c a) + ev xs v
    induction v with
    --> b : Rt  ⊢ ev xs ((c a).add (c b)) = ev xs (c a) + ev xs (c b)
    | c b => exact Rt.val_add a b
    --> j : ℕ;  q s : Poly;  p_ih✝ : ev xs ((c a).add q) = ev xs (c a) + ev xs q
    --> ih : ev xs ((c a).add s) = ev xs (c a) + ev xs s
    --> ⊢ ev xs ((c a).add (n j q s)) = ev xs (c a) + ev xs (n j q s)
    | n j q s _ ih => change ev xs (n j q ((c a).add s)) = _; simp [ih]; /-> ⊢ (nth xs j).getD 0 * ev xs q + (a.val + ev xs s) = a.val + ((nth xs j).getD 0 * ev xs q + ev xs s) -/ ring
  | n i p r ip ir =>
    --> i : ℕ;  p r : Poly;  ip : ∀ (v : Poly), ev xs (p.add v) = ev xs p + ev xs v
    --> ir : ∀ (v : Poly), ev xs (r.add v) = ev xs r + ev xs v
    --> ⊢ ev xs ((n i p r).add v) = ev xs (n i p r) + ev xs v
    induction v with
    --> b : Rt  ⊢ ev xs ((n i p r).add (c b)) = ev xs (n i p r) + ev xs (c b)
    | c b => change ev xs (n i p (r.add (c b))) = _; simp [ir]; /-> ⊢ (nth xs i).getD 0 * ev xs p + (ev xs r + b.val) = (nth xs i).getD 0 * ev xs p + ev xs r + b.val -/ ring
    | n j q s _ ih =>
      --> j : ℕ;  q s : Poly;  p_ih✝ : ev xs ((n i p r).add q) = ev xs (n i p r) + ev xs q
      --> ih : ev xs ((n i p r).add s) = ev xs (n i p r) + ev xs s
      --> ⊢ ev xs ((n i p r).add (n j q s)) = ev xs (n i p r) + ev xs (n j q s)
      change ev xs ((Nat.ble i j).rec (n j q ((n i p r).add s))
        ((Nat.beq i j).rec (n i p (r.add (n j q s))) (n i (p.add q) (r.add s)))) = _
      --> ⊢ ev xs (Bool.rec (n j q ((n i p r).add s)) (Bool.rec (n i p (r.add (n j q s))) (n i (p.add q) (r.add s)) (i.beq j)) (i.ble j)) = ev xs (n i p r) + ev xs (n j q s)
      cases Nat.ble i j
      --> ⊢ ev xs (Bool.rec (n j q ((n i p r).add s)) … false) = ev xs (n i p r) + ev xs (n j q s)
      · simp [ih]; /-> ⊢ (nth xs j).getD 0 * ev xs q + ((nth xs i).getD 0 * ev xs p + ev xs r + ev xs s) = (nth xs i).getD 0 * ev xs p + ev xs r + ((nth xs j).getD 0 * ev xs q + ev xs s) -/ ring
      --> ⊢ ev xs (Bool.rec (n j q ((n i p r).add s)) … true) = ev xs (n i p r) + ev xs (n j q s)
      cases h : Nat.beq i j
      --> h : i.beq j = false
      --> ⊢ ev xs (Bool.rec (n j q ((n i p r).add s)) (Bool.rec (n i p (r.add (n j q s))) (n i (p.add q) (r.add s)) false) true) = ev xs (n i p r) + ev xs (n j q s)
      · simp [ir]; /-> ⊢ (nth xs i).getD 0 * ev xs p + (ev xs r + ((nth xs j).getD 0 * ev xs q + ev xs s)) = (nth xs i).getD 0 * ev xs p + ev xs r + ((nth xs j).getD 0 * ev xs q + ev xs s) -/ ring
      --> h : i.beq j = true
      --> ⊢ ev xs (Bool.rec (n j q ((n i p r).add s)) (Bool.rec (n i p (r.add (n j q s))) (n i (p.add q) (r.add s)) true) true) = ev xs (n i p r) + ev xs (n j q s)
      · simp [ir, ip, Nat.eq_of_beq_eq_true h]; /-> ⊢ (nth xs j).getD 0 * (ev xs p + ev xs q) + (ev xs r + ev xs s) = (nth xs j).getD 0 * ev xs p + ev xs r + ((nth xs j).getD 0 * ev xs q + ev xs s) -/ ring

@[simp] theorem ev_smul (a : Rt) (u : Poly) : (u.smul a).ev xs = a.val * u.ev xs := by
  induction u with
  --> b : Rt  ⊢ ev xs (smul a (c b)) = a.val * ev xs (c b)
  | c b => exact Rt.val_mul a b
  --> i : ℕ;  p r : Poly;  ip : ev xs (smul a p) = a.val * ev xs p;  ir : ev xs (smul a r) = a.val * ev xs r
  --> ⊢ ev xs (smul a (n i p r)) = a.val * ev xs (n i p r)
  | n i p r ip ir => change ev xs (n i (p.smul a) (r.smul a)) = _; simp [ip, ir]; /-> ⊢ (nth xs i).getD 0 * (a.val * ev xs p) + a.val * ev xs r = a.val * ((nth xs i).getD 0 * ev xs p + ev xs r) -/ ring

@[simp] theorem ev_neg (u : Poly) : u.neg.ev xs = -u.ev xs := by
  induction u with
  --> b : Rt  ⊢ ev xs (c b).neg = -ev xs (c b)
  | c b => cases b; simp [neg, Rt.val]; /-> p✝ n✝ k✝ : ℕ  ⊢ (↑n✝ - ↑p✝) / 10 ^ k✝ = -((↑p✝ - ↑n✝) / 10 ^ k✝) -/ ring
  --> i : ℕ;  p r : Poly;  ip : ev xs p.neg = -ev xs p;  ir : ev xs r.neg = -ev xs r
  --> ⊢ ev xs (n i p r).neg = -ev xs (n i p r)
  | n i p r ip ir => change ev xs (n i p.neg r.neg) = _; simp [ip, ir]; /-> ⊢ -((nth xs i).getD 0 * ev xs p) + -ev xs r = -ev xs r + -((nth xs i).getD 0 * ev xs p) -/ ring

@[simp] theorem ev_sub (u v : Poly) : (u.sub v).ev xs = u.ev xs - v.ev xs := by simp [sub]; /-> ⊢ ev xs u + -ev xs v = ev xs u - ev xs v -/ ring

@[simp] theorem ev_vmul (i : ℕ) (u : Poly) : (u.vmul i).ev xs = (nth xs i).getD 0 * u.ev xs := by
  induction u with
  --> b : Rt  ⊢ ev xs (vmul i (c b)) = (nth xs i).getD 0 * ev xs (c b)
  | c b => simp [vmul]
  | n j q s iq is =>
    --> j : ℕ;  q s : Poly;  iq : ev xs (vmul i q) = (nth xs i).getD 0 * ev xs q
    --> is : ev xs (vmul i s) = (nth xs i).getD 0 * ev xs s
    --> ⊢ ev xs (vmul i (n j q s)) = (nth xs i).getD 0 * ev xs (n j q s)
    change ev xs ((Nat.ble i j).rec (n j (q.vmul i) (s.vmul i)) (n i (n j q s) zero)) = _
    --> ⊢ ev xs (Bool.rec (n j (vmul i q) (vmul i s)) (n i (n j q s) zero) (i.ble j)) = (nth xs i).getD 0 * ev xs (n j q s)
    cases Nat.ble i j <;> simp [iq, is]; /-> ⊢ (nth xs j).getD 0 * ((nth xs i).getD 0 * ev xs q) + (nth xs i).getD 0 * ev xs s = (nth xs i).getD 0 * ((nth xs j).getD 0 * ev xs q + ev xs s) -/ ring

@[simp] theorem ev_mul (u v : Poly) : (u.mul v).ev xs = u.ev xs * v.ev xs := by
  induction u with
  | c a =>
    --> a : Rt  ⊢ ev xs ((c a).mul v) = ev xs (c a) * ev xs v
    change ev xs ((Nat.beq a.p a.n).rec (smul a v) zero) = _
    --> ⊢ ev xs (Bool.rec (smul a v) zero (a.p.beq a.n)) = ev xs (c a) * ev xs v
    cases h : Nat.beq a.p a.n
    --> h : a.p.beq a.n = false  ⊢ ev xs (Bool.rec (smul a v) zero false) = ev xs (c a) * ev xs v
    · simp
    --> h : a.p.beq a.n = true  ⊢ ev xs (Bool.rec (smul a v) zero true) = ev xs (c a) * ev xs v
    · simp [Rt.val, Nat.eq_of_beq_eq_true h]
  --> i : ℕ;  p r : Poly;  ip : ev xs (p.mul v) = ev xs p * ev xs v
  --> ir : ev xs (r.mul v) = ev xs r * ev xs v  ⊢ ev xs ((n i p r).mul v) = ev xs (n i p r) * ev xs v
  | n i p r ip ir => change ev xs (add (vmul i (p.mul v)) (r.mul v)) = _; simp [ip, ir]; /-> ⊢ (nth xs i).getD 0 * (ev xs p * ev xs v) + ev xs r * ev xs v = ((nth xs i).getD 0 * ev xs p + ev xs r) * ev xs v -/ ring

theorem ev_isZ {u : Poly} (h : u.isZ = true) : u.ev xs = 0 := by
  induction u with
  --> a : Rt;  h : (c a).isZ = true  ⊢ ev xs (c a) = 0
  | c a => simp [Rt.val, Nat.eq_of_beq_eq_true h]
  | n i p r ip ir =>
    --> i : ℕ;  p r : Poly;  ip : p.isZ = true → ev xs p = 0;  ir : r.isZ = true → ev xs r = 0
    --> h : (n i p r).isZ = true  ⊢ ev xs (n i p r) = 0
    change (p.isZ.rec false r.isZ : Bool) = true at h
    cases e : p.isZ <;> simp_all

end Poly

/-- `hs` lists bounds on the values `xs`. -/
def Bd (xs : List ℝ) (hs : List (Option ℕ)) : Prop :=
  ∀ i h, nth hs i = some (some h) → 0 ≤ (nth xs i).getD 0 ∧ (nth xs i).getD 0 ≤ h

variable {xs : List ℝ} {hs : List (Option ℕ)} {p q r z : Poly} {x y u w : ℝ} {a b c A B : ℕ}

theorem Bd.ub (H : Bd xs hs) {t : Rt} (h : p.ub hs = some t) : p.ev xs ≤ t.val := by
  induction p generalizing t with
  --> a : Rt;  h : Poly.ub hs (Poly.c a) = some t  ⊢ Poly.ev xs (Poly.c a) ≤ t.val
  | c a => cases h; /-> ⊢ Poly.ev xs (Poly.c a) ≤ a.val -/ rfl
  | n i p r ip ir =>
    --> i : ℕ;  r : Poly;  ip : ∀ {t : Rt}, Poly.ub hs p = some t → Poly.ev xs p ≤ t.val
    --> ir : ∀ {t : Rt}, Poly.ub hs r = some t → Poly.ev xs r ≤ t.val;  h : Poly.ub hs (Poly.n i p r) = some t
    --> ⊢ Poly.ev xs (Poly.n i p r) ≤ t.val
    change (p.isZ.rec ((nth hs i).rec none fun o => o.rec none fun h =>
      (p.ub hs).rec none fun a => (r.ub hs).rec none fun b => some ((a.pos h).add b)) (r.ub hs) : Option Rt) = _ at h
    --> h : Bool.rec (Option.rec none (fun o => Option.rec none (fun h => Option.rec none (fun a => Option.rec none (fun b => some ((Rt.pos h a).add b)) (Poly.ub hs r)) (Poly.ub hs p)) o) (nth hs i)) (Poly.ub hs r) p.isZ = some t
    cases e : p.isZ <;> rw [e] at h
    --> h : Bool.rec … (Poly.ub hs r) false = some t;  e : p.isZ = false
    · rcases e1 : nth hs i with _ | _ | k <;> rw [e1] at h <;> try cases h
      --> k : ℕ;  h : Bool.rec (Option.rec none … (some (some k))) (Poly.ub hs r) false = some t
      --> e1 : nth hs i = some (some k)
      cases e2 : p.ub hs <;> rw [e2] at h <;> try cases h
      --> h : Bool.rec (Option.rec none (fun o => Option.rec none (fun h => Option.rec none … (some val✝)) o) (some (some k))) (Poly.ub hs r) false = some t
      --> e2 : Poly.ub hs p = some val✝
      cases e3 : r.ub hs <;> rw [e3] at h <;> cases h
      --> e2 : Poly.ub hs p = some val✝¹;  e3 : Poly.ub hs r = some val✝
      --> ⊢ Poly.ev xs (Poly.n i p r) ≤ ((Rt.pos k val✝¹).add val✝).val
      rw [Rt.val_add]
      --> ⊢ Poly.ev xs (Poly.n i p r) ≤ (Rt.pos k val✝¹).val + val✝.val
      exact add_le_add (Rt.le_pos (H _ _ e1).1 (H _ _ e1).2 (ip e2)) (ir e3)
    --> h : Bool.rec … (Poly.ub hs r) true = some t;  e : p.isZ = true
    · simpa [Poly.ev_isZ xs e] using ir h

theorem Bd.chk (H : Bd xs hs) (h : p.chk hs = true) : p.ev xs ≤ 0 := by
  unfold Poly.chk at h
  --> h : Option.rec false (fun a => a.p.ble a.n) (Poly.ub hs p) = true
  cases e : p.ub hs <;> rw [e] at h
  --> h : Option.rec false (fun a => a.p.ble a.n) none = true;  e : Poly.ub hs p = none
  · cases h
  --> val✝ : Rt;  h : Option.rec false (fun a => a.p.ble a.n) (some val✝) = true
  --> e : Poly.ub hs p = some val✝
  refine (H.ub e).trans (div_nonpos_of_nonpos_of_nonneg ?_ (by positivity))
  --> ⊢ ↑val✝.p - ↑val✝.n ≤ 0
  simpa using h

theorem b0 : Bd [] [] := fun _ _ h => by cases h
theorem bn (h : a ≤ A) (H : Bd xs hs) : Bd ((a : ℝ) :: xs) (some A :: hs)
  | 0, _, e => by cases e; /-> ⊢ 0 ≤ (nth (↑a :: xs) 0).getD 0 ∧ (nth (↑a :: xs) 0).getD 0 ≤ ↑A -/ exact ⟨a.cast_nonneg, Nat.cast_le.2 h⟩
  | i + 1, _, e => H i _ e
theorem br (x : ℝ) (H : Bd xs hs) : Bd (x :: xs) (none :: hs)
  | 0, _, e => by cases e
  | i + 1, _, e => H i _ e

/-- Dyadic and decimal fractions. -/
def dy (m e : ℕ) : ℝ := m / 2 ^ e
def dc (m e : ℕ) : ℝ := m / 10 ^ e
/-- The map and its inverse. -/
def hen (x y : ℝ) : ℝ := 6 / 5 - x ^ 2 + 2 / 5 * y
def neh (x y : ℝ) : ℝ := 5 / 2 * (x ^ 2 + y) - 3

def AL (x y : ℝ) : Prop := |x| ≤ y
def Rep (xs : List ℝ) (x : ℝ) (p : Poly) : Prop := p.ev xs = x
def NRep (xs : List ℝ) (a : ℕ) (p : Poly) : Prop := p.ev xs = a
def Zr (xs : List ℝ) (p : Poly) : Prop := p.ev xs = 0
def Np (xs : List ℝ) (p : Poly) : Prop := p.ev xs ≤ 0

def pv (i : ℕ) : Poly := .n i (.c ⟨1, 0, 0⟩) .zero
def pc (a b k : ℕ) : Poly := .c ⟨a, b, k⟩
def pd (a b e f : ℕ) : Poly := .c ⟨a * (5 ^ e * 2 ^ f), b * (5 ^ e * 2 ^ f), e + f⟩

theorem tt : true = true := rfl
theorem sm (x : ℝ) : some x = some x := rfl
theorem rv (_ : Bd xs hs) (i : ℕ) (h : nth xs i = some x) : Rep xs x (pv i) := by simp [Rep, pv, h, Rt.val]
theorem nv (h : Rep xs a p) : NRep xs a p := h
theorem nl (_ : Bd xs hs) (a : ℕ) : NRep xs a (pc a 0 0) := by simp [NRep, pc, Rt.val]
theorem na (h : NRep xs a p) (g : NRep xs b q) : NRep xs (a + b) (p.add q) := by simp_all [NRep]
theorem nm (h : NRep xs a p) (g : NRep xs b q) : NRep xs (a * b) (p.mul q) := by simp_all [NRep]
theorem ns (H : Bd xs hs) (h : NRep xs a p) (g : NRep xs b q) (k : (q.sub p).chk hs = true) :
    NRep xs (a - b) (q.sub p).neg := by
  have := H.chk k
  --> this : Poly.ev xs (q.sub p) ≤ 0
  simp_all [NRep]
theorem rn (h : NRep xs a p) : Rep xs a p := h
theorem rdy (h : NRep xs a p) (e : ℕ) : Rep xs (dy a e) (p.smul ⟨5 ^ e, 0, e⟩) := by
  have : (10 : ℝ) ^ e = 5 ^ e * 2 ^ e := by rw [← mul_pow]; /-> ⊢ 10 ^ e = (5 * 2) ^ e -/ norm_num
  simp_all [NRep, Rep, Rt.val, dy]; /-> h : Poly.ev xs p = ↑a  ⊢ 5 ^ e / (5 ^ e * 2 ^ e) * ↑a = ↑a / 2 ^ e -/ field_simp
theorem rdc (h : NRep xs a p) (e : ℕ) : Rep xs (dc a e) (p.smul ⟨1, 0, e⟩) := by
  simp_all [NRep, Rep, Rt.val, dc]; /-> h : Poly.ev xs p = ↑a  ⊢ (10 ^ e)⁻¹ * ↑a = ↑a / 10 ^ e -/ field_simp
theorem radd (h : Rep xs x p) (g : Rep xs y q) : Rep xs (x + y) (p.add q) := by simp_all [Rep]
theorem rsub (h : Rep xs x p) (g : Rep xs y q) : Rep xs (x - y) (p.sub q) := by simp_all [Rep]
theorem rmul (h : Rep xs x p) (g : Rep xs y q) : Rep xs (x * y) (p.mul q) := by simp_all [Rep]
theorem rneg (h : Rep xs x p) : Rep xs (-x) p.neg := by simp_all [Rep]
theorem rhen (h : Rep xs x p) (g : Rep xs y q) :
    Rep xs (hen x y) (((pc 12 0 1).sub (p.mul p)).add (q.smul ⟨4, 0, 1⟩)) := by
  simp_all [Rep, pc, hen, Rt.val]; /-> h : Poly.ev xs p = x;  g : Poly.ev xs q = y  ⊢ 12 / 10 - x * x + 4 / 10 * y = 6 / 5 - x ^ 2 + 2 / 5 * y -/ ring
theorem rneh (h : Rep xs x p) (g : Rep xs y q) :
    Rep xs (neh x y) ((((p.mul p).add q).smul ⟨25, 0, 1⟩).add (pc 0 3 0)) := by
  simp_all [Rep, pc, neh, Rt.val]; /-> h : Poly.ev xs p = x;  g : Poly.ev xs q = y  ⊢ 25 / 10 * (x * x + y) + -3 = 5 / 2 * (x ^ 2 + y) - 3 -/ ring

theorem z0 (_ : Bd xs hs) : Zr xs .zero := Poly.ev_zero _
theorem zn (e : a = b) (h : NRep xs a p) (g : NRep xs b q) (m : Poly) (k : Zr xs z) :
    Zr xs ((m.mul (p.sub q)).add z) := by simp_all [NRep, Zr]
theorem p0 (k : Zr xs z) : Np xs z := le_of_eq k
theorem pr (e : x ≤ y) (h : Rep xs x p) (g : Rep xs y q) (m i j : ℕ) (k : Np xs z) :
    Np xs (((pd m 0 i j).mul (p.sub q)).add z) := by
  have : 0 ≤ (pd m 0 i j).ev xs := by simp [pd, Rt.val]; /-> ⊢ 0 ≤ ↑m * (5 ^ i * 2 ^ j) / 10 ^ (i + j) -/ positivity
  simp_all [Rep, Np]; /-> h : Poly.ev xs p = x;  g : Poly.ev xs q = y;  k : Poly.ev xs z ≤ 0  ⊢ Poly.ev xs (pd m 0 i j) * (x - y) + Poly.ev xs z ≤ 0 -/ nlinarith
theorem cle (e : a ≤ b) : (a : ℝ) ≤ b := Nat.cast_le.2 e
theorem ule (e : (a : ℝ) ≤ b) : a ≤ b := Nat.cast_le.1 e

theorem eqOf (h : Rep xs x p) (g : Rep xs y q) (k : Zr xs z) (e : ((p.sub q).sub z).isZ = true) : x = y := by
  have := Poly.ev_isZ xs e
  --> this : Poly.ev xs ((p.sub q).sub z) = 0
  simp_all [Rep, Zr, sub_eq_zero]
theorem leOf (H : Bd xs hs) (h : Rep xs x p) (g : Rep xs y q) (k : Np xs z)
    (e : ((p.sub q).sub z).chk hs = true) : x ≤ y := by
  have := H.chk e
  --> this : Poly.ev xs ((p.sub q).sub z) ≤ 0
  simp_all [Rep, Np]; /-> h : Poly.ev xs p = x;  g : Poly.ev xs q = y;  k : Poly.ev xs z ≤ 0;  this : x ≤ Poly.ev xs z + y -/ linarith
theorem alOf (H : Bd xs hs) (h : Rep xs x p) (g : Rep xs y q) (k : Zr xs z)
    (e : ((p.sub z).sub q).chk hs = true) (f : ((p.sub z).neg.sub q).chk hs = true) : AL x y := by
  have := H.chk e
  --> this : Poly.ev xs ((p.sub z).sub q) ≤ 0
  have := H.chk f
  --> this : Poly.ev xs ((p.sub z).neg.sub q) ≤ 0
  simp_all [Rep, Zr, AL, abs_le']

theorem aadd (h : AL x y) (g : AL u w) : AL (x + u) (y + w) := (abs_add_le _ _).trans (add_le_add h g)
theorem asub (h : AL x y) (g : AL u w) : AL (x - u) (y + w) := (abs_sub _ _).trans (add_le_add h g)
theorem amul (h : AL x y) (g : AL u w) : AL (x * u) (y * w) :=
  (abs_mul _ _).trans_le (mul_le_mul h g (abs_nonneg _) ((abs_nonneg _).trans h))
theorem aneg (h : AL x y) : AL (-x) y := (abs_neg _).trans_le h
theorem dy_nonneg (a e : ℕ) : 0 ≤ dy a e := by unfold dy; /-> ⊢ 0 ≤ ↑a / 2 ^ e -/ positivity
theorem ady (a e : ℕ) : AL (dy a e) (dy a e) := (abs_of_nonneg (dy_nonneg _ _)).le
theorem adc (a e : ℕ) : AL (dc a e) (dc a e) := (abs_of_nonneg (by unfold dc; positivity)).le
theorem aeq (h : AL x y) (e : u = x) : AL u y := e ▸ h
theorem ale (h : AL x y) (e : y ≤ w) : AL x w := le_trans h e
theorem ahi (h : AL x y) : x ≤ y := (le_abs_self _).trans h
theorem amk (h : x ≤ y) (g : -x ≤ y) : AL x y := abs_le'.2 ⟨h, g⟩
theorem ltr (h : x ≤ y) (g : y ≤ w) : x ≤ w := h.trans g

theorem hlit (a : ℕ) : a ≤ a := le_rfl
theorem hmod (a b : ℕ) (e : Nat.ble 1 b = true) : a % b ≤ Nat.sub b 1 :=
  Nat.le_sub_one_of_lt (Nat.mod_lt _ (Nat.le_of_ble_eq_true e))
theorem hmod' (h : a ≤ A) (b : ℕ) : a % b ≤ A := (Nat.mod_le _ _).trans h
theorem hdiv (h : a ≤ A) (b : ℕ) : a / b ≤ Nat.div A b := Nat.div_le_div_right h
theorem hadd (h : a ≤ A) (g : b ≤ B) : a + b ≤ Nat.add A B := Nat.add_le_add h g
theorem hmul (h : a ≤ A) (g : b ≤ B) : a * b ≤ Nat.mul A B := Nat.mul_le_mul h g
theorem hsub (h : a ≤ A) (b : ℕ) : a - b ≤ A := (Nat.sub_le _ _).trans h
theorem hsubl (h : a ≤ A) (b : ℕ) : a - b ≤ Nat.sub A b := Nat.sub_le_sub_right h b
theorem hmin (a : ℕ) (g : b ≤ B) : min a b ≤ B := (min_le_right _ _).trans g
theorem hmax (h : a ≤ A) (g : b ≤ B) : max a b ≤ Nat.add A (Nat.sub B A) := by
  change _ ≤ A + (B - A); /-> ⊢ max a b ≤ A + (B - A) -/ omega
theorem heq (e : a = b) (g : b ≤ B) : a ≤ B := e ▸ g
theorem geq (e : a = b) (g : B ≤ b) : B ≤ a := e ▸ g
theorem dm (a b : ℕ) : a = b * (a / b) + a % b := (Nat.div_add_mod _ _).symm
theorem d0 (h : a ≤ A) (b : ℕ) (e : Nat.blt A b = true) : a / b = 0 :=
  Nat.div_eq_of_lt (h.trans_lt (by simpa using e))
theorem tsb (e : c = a - b) : a ≤ c + b := by omega
theorem mxl (a b : ℕ) : a ≤ max a b := le_max_left _ _
theorem mxr (a b : ℕ) : b ≤ max a b := le_max_right _ _
theorem mnl (a b : ℕ) : min a b ≤ a := min_le_left _ _
theorem asgn (h : a ≤ A) (e : Nat.ble A 1 = true) (g : AL ((dy (2 * a) 0 - dy 1 0) * x) y) : AL x y := by
  have := Nat.le_of_ble_eq_true e
  --> this : A ≤ 1
  obtain rfl | rfl : a = 0 ∨ a = 1 := by omega
  all_goals norm_num [AL, dy] at g ⊢; exact g
theorem above (h : AL (x - u) y) (g : u + y ≤ w) : x ≤ w := by linarith [ahi h]
theorem okE {P : Prop} {i : Decidable P} (e : a = if P then 1 else 0) (h : a ≠ 0) : P := by simp_all
theorem c1 {P Q : Prop} (h : P ∧ Q) : P := h.1
theorem c2 {P Q : Prop} (h : P ∧ Q) : Q := h.2

/-! These only serve to build terms. -/
theorem tadd (a b : ℕ) : a + b = a + b := rfl
theorem tmul (a b : ℕ) : a * b = a * b := rfl
theorem tsub (a b : ℕ) : a - b = a - b := rfl
theorem tdiv (a b : ℕ) : a / b = a / b := rfl
theorem tmod (a b : ℕ) : a % b = a % b := rfl
theorem tmin (a b : ℕ) : min a b = min a b := rfl
theorem tmax (a b : ℕ) : max a b = max a b := rfl
theorem ucast (a : ℕ) : (a : ℝ) = a := rfl
theorem uadd (a b : ℝ) : a + b = a + b := rfl
theorem usub (a b : ℝ) : a - b = a - b := rfl
theorem umul (a b : ℝ) : a * b = a * b := rfl
theorem uneg (a : ℝ) : -a = -a := rfl

@[elab_as_elim] theorem fuel {P : ℕ → Prop} (h : ∀ n, (n ≠ 0 → P (n - 1)) → P n) : ∀ n, P n
  | 0 => h 0 fun e => (e rfl).elim
  | n + 1 => h _ fun _ => fuel h n

end

open Lean Meta Elab

/-- Fills the empty slots by first-order matching. The pattern is under `d` binders. -/
def fill (d : ℕ) (s : Array (Option Expr)) : Expr → Expr → Array (Option Expr)
  | .bvar i, e => if (s[d - 1 - i]?).any (·.isNone) then s.set! (d - 1 - i) (some e) else s
  | p@(.app f a), e =>
    if !p.hasLooseBVars then s else
    match e.consumeMData with
    | .app g b => fill d (fill d s a b) f g
    | _ => s
  | _, _ => s

/-- Applies `f` to its explicit arguments, without any check: the kernel makes those. -/
def applyTo (f ty : Expr) (args : List (Expr × Expr)) (s : Array (Option Expr)) : Expr × Expr :=
  let done (_ : Unit) := let v := s.map (·.getD f); (mkAppN f v, ty.instantiateRev v)
  match ty, args with
  | .forallE _ d b i, (a, t) :: rest =>
    if i.isExplicit then applyTo f b rest ((fill s.size s d t).push (some a)) else applyTo f b args (s.push none)
  | _, _ => done ()

/-- Reads a term as a list of nodes, which refer to earlier ones by their distance. -/
def readTerm (src : String) : MetaM (Expr × Expr) := do
  let mut st : Array (Expr × Expr) := #[]
  let lctx ← getLCtx
  for line in src.splitOn ";" do
    let op :: ws := line.splitOn " " | unreachable!
    let cur := st
    let get (w : String) := cur[cur.size - w.toNat!]!
    let r ← match op, ws with
      | "n", [w] => pure (mkNatLit w.toNat!, Nat.mkType)
      | "c", [w] => do let n := `Fx ++ w.toName; pure (mkConst n, (← getConstVal n).type)
      | "h", [w] => do
        match lctx.findFromUserName? (.mkSimple w) with
        | some d => pure (d.toExpr, (← instantiateMVars d.type).headBeta)
        | none => let n := `Numerics ++ w.toName; pure (mkConst n, (← getConstVal n).type)
      | "t", f :: as => do
        let t := (applyTo (get f).1 (get f).2 (as.map get) #[]).2
        pure (t.appArg!, t.appFn!.appFn!.appArg!)
      | f, as => pure (applyTo (get f).1 (get f).2 (as.map get) #[])
    st := st.push r
  return st.back!

/-- Adds a generated fact to the context. -/
elab "fx_have " h:ident s:str : tactic => Tactic.liftMetaTactic fun g => do
  let (e, t) ← readTerm s.getString
  return [(← (← g.assert h.getId t e).intro1P).2]

/-- From `r = let v := e; b`, gives a variable `v`, `hv : v = e` and `h : r = b`. -/
elab "fx_open " h:ident " := " t:term : tactic => Tactic.withMainContext do
  let pf ← instantiateMVars (← Tactic.elabTerm t none)
  let ty := (← instantiateMVars (← inferType pf)).consumeMData
  let g ← Tactic.getMainGoal
  let goal ← g.getType
  let mut e := ty.appArg!.headBeta.consumeMData
  let mut ls : Array (Name × Expr × Expr) := #[]
  while e.isLet do
    ls := ls.push (e.letName!.eraseMacroScopes, e.letType!, e.letValue!)
    e := e.letBody!.consumeMData
  let n := ls.size
  let mut body := Expr.forallE h.getId (.app ty.appFn! (e.liftLooseBVars 0 n)) goal .default
  let mut refls := #[]
  for j in [0:n] do
    let mut (v, t, x) := ls[n - 1 - j]!
    let mut refl := mkApp2 (mkConst ``Eq.refl [1]) t (.bvar j)
    if let f@(.const c@(.str _ s) _) := x.getAppFn then
      if s.startsWith "aux" then
        let d ← getConstInfo c
        refl := mkApp6 (mkConst ``congrArg [1, 1]) d.type t f d.value!
          (.lam `f d.type ((x.liftLooseBVars 0 (j + 2)).updateFn (.bvar 0)) .default) (mkApp2 (mkConst ``Eq.refl [1]) d.type f)
        x := d.value!.beta x.getAppArgs
    refls := refls.push refl
    body := .forallE (v.appendBefore "h") (mkApp3 (mkConst ``Eq [1]) t (.bvar (n - 1)) (x.liftLooseBVars 0 n)) body .default
  let new ← mkFreshExprSyntheticOpaqueMVar (ls.foldr (fun (v, t, _) b => .forallE v t b .default) body)
  let vars := (Array.range n).map fun i => Expr.bvar (n - 1 - i)
  let inner := mkAppN (mkApp2 (mkConst ``id [0]) (← new.mvarId!.getType) new) (vars ++ refls.reverse)
  g.assign (.app (ls.foldr (fun (v, t, x) b => .letE v t x b false) inner) pf)
  Tactic.replaceMainGoal [(← new.mvarId!.introNP (2 * n + 1)).2]

end Fx
end

section -- H.Base
/-! Orbits, itineraries and words. -/
namespace H
open Fx
noncomputable section

abbrev Seq := ℕ → Bool
def sg (b : Bool) : ℝ := if b then 1 else -1
def cons (b : Bool) (p : Seq) : Seq
  | 0 => b
  | i + 1 => p i
def tail (p : Seq) : Seq := fun i => p (i + 1)
def past (σ : ℤ → Bool) (t : ℤ) : Seq := fun i => σ (t - 1 - i)
def fut (σ : ℤ → Bool) (t : ℤ) : Seq := fun i => σ (t + i)

@[simp] theorem sg_true : sg true = 1 := rfl
@[simp] theorem sg_false : sg false = -1 := rfl
@[simp] theorem sg_not (b : Bool) : sg (!b) = -sg b := by cases b <;> simp
@[simp] theorem abs_sg (b : Bool) : |sg b| = 1 := by cases b <;> simp
@[simp] theorem sg_sg (b : Bool) : sg b * sg b = 1 := by cases b <;> simp
@[simp] theorem cons_zero (b p) : cons b p 0 = b := rfl
@[simp] theorem cons_succ (b p i) : cons b p (i + 1) = p i := rfl
@[simp] theorem tail_cons (b p) : tail (cons b p) = p := rfl
@[simp] theorem cons_tail (p : Seq) : cons (p 0) (tail p) = p := by funext i; /-> i : ℕ  ⊢ cons (p 0) (tail p) i = p i -/ cases i <;> rfl
theorem past_succ (σ t) : past σ (t + 1) = cons (σ t) (past σ t) := by
  funext i; cases i <;> simp [past]; congr 1; /-> n✝ : ℕ  ⊢ t - (↑n✝ + 1) = t - 1 - ↑n✝ -/ ring
@[simp] theorem past_zero (σ t) : past σ t 0 = σ (t - 1) := by simp [past]
@[simp] theorem fut_zero (σ t) : fut σ t 0 = σ t := by simp [fut]
@[simp] theorem tail_past (σ t) : tail (past σ t) = past σ (t - 1) := by
  funext i; simp [past, tail]; congr 1; /-> i : ℕ  ⊢ t - 1 - (↑i + 1) = t - 1 - 1 - ↑i -/ ring
@[simp] theorem tail_fut (σ t) : tail (fut σ t) = fut σ (t + 1) := by
  funext i; simp [fut, tail]; congr 1; /-> i : ℕ  ⊢ t + (↑i + 1) = t + 1 + ↑i -/ ring

def tol : ℝ := 1 / 2 ^ 44
def tol1 : ℝ := 1 / 2 ^ 25
theorem tol_pos : 0 < tol := by norm_num [tol]
theorem tol1_eq : tol1 = 2 ^ 19 * tol := by norm_num [tol, tol1]
theorem tol_lt : tol < tol1 := by norm_num [tol, tol1]

def Orb (x : ℤ → ℝ) : Prop := ∀ t, x (t + 1) = hen (x t) (x (t - 1))

theorem Orb.back {x} (h : Orb x) (t : ℤ) : x (t - 1) = neh (x t) (x (t + 1)) := by
  rw [h t, neh, hen]; /-> ⊢ x (t - 1) = 5 / 2 * (x t ^ 2 + (6 / 5 - x t ^ 2 + 2 / 5 * x (t - 1))) - 3 -/ ring

/-- The distance from the cut, positive on the side that the symbol names. -/
def yy (c : Seq → ℝ) (x : ℤ → ℝ) (σ : ℤ → Bool) (t : ℤ) : ℝ := sg (σ t) * (x t - c (past σ t))
def Trap (x : ℤ → ℝ) (t : ℤ) : Prop := |x t| ≤ 2 ∧ -6 / 5 ≤ max (x t) (x (t + 1))
def Ok (c : Seq → ℝ) (x : ℤ → ℝ) (σ : ℤ → Bool) (t : ℤ) : Prop := Trap x t ∧ -tol ≤ yy c x σ t

/-- The bits of `w` below its leading one are the start of `p`. -/
def Pre (w : ℕ) (p : Seq) : Prop := ∀ i, 2 ^ (i + 1) ≤ w → w.testBit i = p i

theorem pre_small {w : ℕ} (h : w < 2) (p) : Pre w p := fun i hi => by
  --> ⊢ w.testBit i = p i
  have := Nat.one_le_two_pow (n := i); /-> this : 1 ≤ 2 ^ i -/ omega

theorem pre_iff {w : ℕ} {p} (h : 2 ≤ w) : Pre w p ↔ w % 2 = (p 0).toNat ∧ Pre (w / 2) (tail p) := by
  constructor
  --> ⊢ Pre w p → w % 2 = (p 0).toNat ∧ Pre (w / 2) (tail p)
  · refine fun H => ⟨?_, fun i hi => ?_⟩
    --> H : Pre w p  ⊢ w % 2 = (p 0).toNat
    · rw [← H 0 h, Nat.toNat_testBit]; /-> ⊢ w % 2 = w / 2 ^ 0 % 2 -/ simp
    --> H : Pre w p;  i : ℕ;  hi : 2 ^ (i + 1) ≤ w / 2  ⊢ (w / 2).testBit i = tail p i
    · rw [Nat.testBit_div_two]; /-> ⊢ w.testBit (i + 1) = tail p i -/ exact H _ (by omega)
  --> ⊢ w % 2 = (p 0).toNat ∧ Pre (w / 2) (tail p) → Pre w p
  · rintro ⟨h0, H⟩ (_ | i) hi
    --> h0 : w % 2 = (p 0).toNat;  H : Pre (w / 2) (tail p);  hi : 2 ^ (0 + 1) ≤ w  ⊢ w.testBit 0 = p 0
    · rw [Nat.testBit_zero, h0]; /-> ⊢ decide ((p 0).toNat = 1) = p 0 -/ cases p 0 <;> rfl
    --> h0 : w % 2 = (p 0).toNat;  H : Pre (w / 2) (tail p);  i : ℕ;  hi : 2 ^ (i + 1 + 1) ≤ w
    --> ⊢ w.testBit (i + 1) = p (i + 1)
    · rw [← Nat.testBit_div_two]; /-> ⊢ (w / 2).testBit i = p (i + 1) -/ exact H _ (by omega)

theorem Pre.tail {w p} (h : Pre w p) : Pre (w / 2) (tail p) := by
  by_cases k : 2 ≤ w
  --> k : 2 ≤ w
  exacts [((pre_iff k).1 h).2, pre_small (by omega) _]

theorem Pre.cons {w p} (h : Pre w p) (b : Bool) : Pre (2 * w + b.toNat) (cons b p) := by
  have := b.toNat_le
  --> this : b.toNat ≤ 1
  by_cases k : 2 ≤ 2 * w + b.toNat
  --> k : 2 ≤ 2 * w + b.toNat
  · exact (pre_iff k).2 ⟨by simp; omega, by rwa [show (2 * w + b.toNat) / 2 = w by omega]⟩
  --> k : ¬2 ≤ 2 * w + b.toNat
  · exact pre_small (by omega) _

theorem Pre.of_mod {w v p} (n : ℕ) (h : Pre w p) (h1 : 2 ^ n ≤ w) (h2 : v < 2 * 2 ^ n)
    (e : v % 2 ^ n = w % 2 ^ n) : Pre v p := fun i hi => by
  --> ⊢ v.testBit i = p i
  have k : i < n := (Nat.pow_lt_pow_iff_right one_lt_two).1 (by omega)
  rw [← h i ((Nat.pow_le_pow_right two_pos k).trans h1)]
  --> ⊢ v.testBit i = w.testBit i
  simpa [k] using congrArg (·.testBit i) e

/-- The rank of the first `n` symbols in the unimodal order. -/
def fk (f : Seq) : ℕ → ℕ
  | 0 => 0
  | n + 1 => 2 * fk f n + (fk f n + (f n).toNat) % 2

theorem fk_lt (f n) : fk f n < 2 ^ n := by
  induction n <;> simp only [fk] <;> omega

theorem fk_div (f n m) : fk f (n + m) / 2 ^ m = fk f n := by
  induction m with
  --> ⊢ fk f (n + 0) / 2 ^ 0 = fk f n
  | zero => simp
  | succ m ih =>
    --> ih : fk f (n + m) / 2 ^ m = fk f n  ⊢ fk f (n + (m + 1)) / 2 ^ (m + 1) = fk f n
    rw [← ih, pow_succ', ← Nat.div_div_eq_div_mul, ← add_assoc, fk]
    --> ⊢ (2 * fk f (n + m) + (fk f (n + m) + (f (n + m)).toNat) % 2) / 2 / 2 ^ m = fk f (n + m) / 2 ^ m
    congr 1; /-> ⊢ (2 * fk f (n + m) + (fk f (n + m) + (f (n + m)).toNat) % 2) / 2 = fk f (n + m) -/ omega

theorem iteE {α : Sort*} {c : Prop} {i : Decidable c} {r a b : α} (h : r = if c then a else b) :
    (c ∧ r = a) ∨ (¬c ∧ r = b) := by split_ifs at h <;> simp_all

end
end H
end

section -- H.Words
/-! The unimodal order, and the piecewise linear model. -/
namespace H
open Finset
noncomputable section
variable {p q f g h : Seq} {n m : ℕ} {σ τ : ℤ → Bool} {t : ℤ}

def Agree (n : ℕ) (p q : Seq) : Prop := ∀ i < n, p i = q i
theorem Agree.rfl : Agree n p p := fun _ _ => Eq.refl _
theorem Agree.symm (h : Agree n p q) : Agree n q p := fun i k => (h i k).symm
theorem Agree.trans (h : Agree n p q) (g : Agree n q f) : Agree n p f := fun i k => (h i k).trans (g i k)
theorem Agree.mono (h : Agree n p q) (k : m ≤ n := by omega) : Agree m p q := fun i j => h i (by omega)
theorem Agree.tail (h : Agree (n + 1) p q) : Agree n (tail p) (tail q) := fun i j => h _ (by omega)
theorem Agree.cons (h : Agree n p q) (b) : Agree (n + 1) (cons b p) (cons b q)
  | 0, _ => Eq.refl _
  | i + 1, k => h i (by omega)
theorem agree_succ : Agree (n + 1) p q ↔ Agree n p q ∧ p n = q n := Nat.forall_lt_succ_right
theorem agree_past (h : ∀ s, t - n ≤ s → s < t → σ s = τ s) : Agree n (past σ t) (past τ t) :=
  fun i k => h _ (by omega) (by omega)
theorem agree_fut : Agree n (fut σ t) (fut τ t) ↔ ∀ s, t ≤ s → s < t + n → σ s = τ s :=
  ⟨fun h s a b => by obtain ⟨i, rfl⟩ := Int.le.dest a; exact h i (by omega), fun h i k => h _ (by omega) (by omega)⟩
theorem past_congr (h : ∀ s < t, σ s = τ s) : past σ t = past τ t := funext fun i => h _ (by omega)
theorem Pre.congr {w} (h : Pre w p) (a : Agree n p q) (k : w < 2 ^ (n + 1)) : Pre w q := fun i j =>
  (h i j).trans (a i (by have := (Nat.pow_lt_pow_iff_right one_lt_two).1 (j.trans_lt k); /-> this : i + 1 < n + 1  ⊢ i < n -/ omega))

def Loc {α : Type} (n : ℕ) (k : Seq → α) : Prop := ∀ ⦃p q⦄, Agree n p q → k p = k q
theorem Loc.mono {α} {k : Seq → α} (h : Loc n k) (l : n ≤ m := by omega) : Loc m k := fun _ _ a => h a.mono

def gb (f : Seq) : ℕ → Bool
  | 0 => false
  | n + 1 => gb f n ^^ f n
def app (f : Seq) : ℕ → Seq → Seq
  | 0, q => q
  | n + 1, q => cons (f n) (app f n q)
def drop (n : ℕ) (f : Seq) : Seq := fun i => f (n + i)

@[simp] theorem drop_zero : drop 0 f = f := by funext i; /-> i : ℕ  ⊢ drop 0 f i = f i -/ simp [drop]
@[simp] theorem drop_drop : drop m (drop n f) = drop (n + m) f := by funext i; /-> i : ℕ  ⊢ drop m (drop n f) i = drop (n + m) f i -/ simp [drop, add_assoc]
theorem drop_one : drop 1 f = tail f := by funext i; /-> i : ℕ  ⊢ drop 1 f i = tail f i -/ simp [drop, tail, add_comm]
@[simp] theorem drop_fut : drop n (fut σ t) = fut σ (t + n) := by funext i; /-> i : ℕ  ⊢ drop n (fut σ t) i = fut σ (t + ↑n) i -/ simp [drop, fut, add_assoc]
@[simp] theorem app_fut : app (fut σ t) n (past σ t) = past σ (t + n) := by
  induction n with
  --> ⊢ app (fut σ t) 0 (past σ t) = past σ (t + ↑0)
  | zero => simp [app]
  --> ih : app (fut σ t) n (past σ t) = past σ (t + ↑n)
  --> ⊢ app (fut σ t) (n + 1) (past σ t) = past σ (t + ↑(n + 1))
  | succ n ih => simp [app, ih, ← add_assoc, past_succ]; /-> ⊢ cons (fut σ t n) (past σ (t + ↑n)) = cons (σ (t + ↑n)) (past σ (t + ↑n)) -/ rfl
theorem app_add : app f (n + m) q = app (drop n f) m (app f n q) := by
  induction m with
  --> ⊢ app f (n + 0) q = app (drop n f) 0 (app f n q)
  | zero => rfl
  --> ih : app f (n + m) q = app (drop n f) m (app f n q)
  --> ⊢ app f (n + (m + 1)) q = app (drop n f) (m + 1) (app f n q)
  | succ m ih => exact congrArg (cons _) ih
theorem gb_add : gb f (n + m) = (gb f n ^^ gb (drop n f) m) := by
  induction m with
  --> ⊢ gb f (n + 0) = (gb f n ^^ gb (drop n f) 0)
  | zero => simp [gb]
  --> ih : gb f (n + m) = (gb f n ^^ gb (drop n f) m)
  --> ⊢ gb f (n + (m + 1)) = (gb f n ^^ gb (drop n f) (m + 1))
  | succ m ih => simp [← add_assoc, gb, ih]; /-> ⊢ f (n + m) = drop n f m -/ rfl
theorem Agree.gb (h : Agree n f g) : gb f n = gb g n := by
  induction n with
  --> h : Agree 0 f g  ⊢ H.gb f 0 = H.gb g 0
  | zero => rfl
  --> ih : Agree n f g → H.gb f n = H.gb g n;  h : Agree (n + 1) f g  ⊢ H.gb f (n + 1) = H.gb g (n + 1)
  | succ n ih => simp [H.gb, ih h.mono, h n]
theorem Agree.app_eq (h : Agree n f g) : app f n q = app g n q := by
  induction n with
  --> h : Agree 0 f g  ⊢ app f 0 q = app g 0 q
  | zero => rfl
  --> ih : Agree n f g → app f n q = app g n q;  h : Agree (n + 1) f g  ⊢ app f (n + 1) q = app g (n + 1) q
  | succ n ih => simp [app, ih h.mono, h n]
theorem Agree.app (h : Agree m p q) (f) : ∀ n, Agree (m + n) (app f n p) (app f n q)
  | 0 => h
  | n + 1 => (h.app f n).cons _

/-- `f` leaves `g` downwards at position `n`. -/
structure Dev (n : ℕ) (f g : Seq) : Prop where
  agree : Agree n f g
  lo : gb f (n + 1) = false
  hi : gb g (n + 1) = true

theorem agree_or (f g n) : Agree n f g ∨ ∃ m < n, Dev m f g ∨ Dev m g f := by
  induction n with
  --> ⊢ Agree 0 f g ∨ ∃ m < 0, Dev m f g ∨ Dev m g f
  | zero => simp [Agree]
  | succ n ih =>
    --> ih : Agree n f g ∨ ∃ m < n, Dev m f g ∨ Dev m g f
    --> ⊢ Agree (n + 1) f g ∨ ∃ m < n + 1, Dev m f g ∨ Dev m g f
    rcases ih.symm with ⟨m, a, b⟩ | a
    --> m : ℕ;  a : m < n;  b : Dev m f g ∨ Dev m g f
    · exact .inr ⟨m, by omega, b⟩
    --> a : Agree n f g
    by_cases e : f n = g n
    --> e : f n = g n
    · exact .inl (agree_succ.2 ⟨a, e⟩)
    --> e : ¬f n = g n
    have k : gb g (n + 1) = !gb f (n + 1) := by simp [gb, a.gb, Bool.eq_not.2 e]
    cases h : gb f (n + 1) <;> rw [h] at k
    --> k : gb g (n + 1) = !false;  h : gb f (n + 1) = false
    exacts [.inr ⟨n, by omega, .inl ⟨a, h, k⟩⟩, .inr ⟨n, by omega, .inr ⟨a.symm, k, h⟩⟩]

theorem eq_or_dev (f g) : f = g ∨ ∃ m, Dev m f g ∨ Dev m g f :=
  or_iff_not_imp_right.2 fun h => funext fun i =>
    (agree_or f g (i + 1)).elim (· i (by omega)) fun ⟨m, _, k⟩ => (h ⟨m, k⟩).elim

theorem Dev.le (d : Dev n f g) (a : Agree m f g) : m ≤ n := by
  by_contra
  --> this : ¬m ≤ n  ⊢ False
  simpa [d.lo, d.hi] using (a.mono (m := n + 1)).gb

theorem Dev.ne (d : Dev n f g) : f n ≠ g n := fun e => n.not_succ_le_self (d.le (agree_succ.2 ⟨d.agree, e⟩))
theorem sg_gb (f n) : sg (gb f (n + 1)) = -(sg (gb f n) * sg (f n)) := by rw [gb]; /-> ⊢ sg (gb f n ^^ f n) = -(sg (gb f n) * sg (f n)) -/ cases gb f n <;> simp

theorem fk_mod (f n) : fk f n % 2 = (gb f n).toNat := by
  induction n with
  --> ⊢ fk f 0 % 2 = (gb f 0).toNat
  | zero => rfl
  --> ih : fk f n % 2 = (gb f n).toNat  ⊢ fk f (n + 1) % 2 = (gb f (n + 1)).toNat
  | succ n ih => rw [fk, gb]; revert ih; /-> ⊢ fk f n % 2 = (gb f n).toNat → (2 * fk f n + (fk f n + (f n).toNat) % 2) % 2 = (gb f n ^^ f n).toNat -/ cases gb f n <;> cases f n <;> simp <;> omega

theorem fk_succ (f n) : fk f (n + 1) = 2 * fk f n + (gb f (n + 1)).toNat := by rw [← fk_mod, fk]; /-> ⊢ 2 * fk f n + (fk f n + (f n).toNat) % 2 = 2 * fk f n + (2 * fk f n + (fk f n + (f n).toNat) % 2) % 2 -/ omega

theorem fk_eq : fk f n = fk g n ↔ Agree n f g := by
  induction n with
  --> ⊢ fk f 0 = fk g 0 ↔ Agree 0 f g
  | zero => simp [fk, Agree]
  --> ih : fk f n = fk g n ↔ Agree n f g  ⊢ fk f (n + 1) = fk g (n + 1) ↔ Agree (n + 1) f g
  | succ n ih => rw [agree_succ, ← ih, fk, fk]; /-> ⊢ 2 * fk f n + (fk f n + (f n).toNat) % 2 = 2 * fk g n + (fk g n + (g n).toNat) % 2 ↔ fk f n = fk g n ∧ f n = g n -/ cases f n <;> cases g n <;> simp <;> omega

theorem dev_of_fk (h : fk f n < fk g n) : ∃ m < n, Dev m f g := by
  induction n with
  --> h : fk f 0 < fk g 0  ⊢ ∃ m < 0, Dev m f g
  | zero => simp [fk] at h
  | succ n ih =>
    --> ih : fk f n < fk g n → ∃ m < n, Dev m f g;  h : fk f (n + 1) < fk g (n + 1)  ⊢ ∃ m < n + 1, Dev m f g
    by_cases k : fk f n < fk g n
    --> k : fk f n < fk g n
    · exact (ih k).imp fun m a => ⟨by omega, a.2⟩
    --> k : ¬fk f n < fk g n
    have : fk f n = fk g n ∧ gb f (n + 1) = false ∧ gb g (n + 1) = true := by
      revert h; rw [fk_succ, fk_succ]; /-> ⊢ 2 * fk f n + (gb f (n + 1)).toNat < 2 * fk g n + (gb g (n + 1)).toNat → … -/ cases gb f (n + 1) <;> cases gb g (n + 1) <;> simp <;> omega
    exact ⟨n, by omega, fk_eq.1 this.1, this.2.1, this.2.2⟩

def glue (σ : ℤ → Bool) (t : ℤ) (f : Seq) : ℤ → Bool := fun s => if s < t then σ s else f (s - t).toNat
theorem glue_lt {s} (h : s < t) : glue σ t f s = σ s := if_pos h
@[simp] theorem fut_glue : fut (glue σ t f) t = f := by funext i; /-> i : ℕ  ⊢ fut (glue σ t f) t i = f i -/ simp [fut, glue]
@[simp] theorem past_glue : past (glue σ t f) t = past σ t := past_congr fun _ => glue_lt

theorem sg_abs (a b : ℝ) : sg (a ≤ b) * (b - a) = |b - a| := by
  rcases le_or_gt a b with h | h
  --> h : a ≤ b
  · simp [h, abs_of_nonneg]
  --> h : b < a
  · simp [h.not_ge, abs_of_neg, h]

class Rate where
  z : ℝ
  lo : 0.68 < z
  hi : z < 0.681

export Rate (z)
variable [Rate] {κ k : Seq → ℝ} {B : ℝ}

theorem z_pos : 0 < z := by linarith [Rate.lo]
theorem z_lt : z < 1 := by linarith [Rate.hi]
theorem zp (n : ℕ) : 0 < z ^ n := pow_pos z_pos n
theorem z_anti (h : n ≤ m := by omega) : z ^ m ≤ z ^ n := pow_le_pow_of_le_one z_pos.le z_lt.le h
theorem zp_le (n : ℕ) : z ^ n ≤ 1 := pow_le_one₀ z_pos.le z_lt.le

def term (κ : Seq → ℝ) (q f : Seq) (i : ℕ) : ℝ := -(z ^ i * sg (gb f i) * κ (app f i q))
def T (κ : Seq → ℝ) (q f : Seq) (n : ℕ) : ℝ := ∑ i ∈ range n, term κ q f i
/-- The distance in the model from the tip with past `q` to the point with future `f`. -/
def R (κ : Seq → ℝ) (q f : Seq) : ℝ := ∑' i, term κ q f i
def Rn (κ : Seq → ℝ) (q f : Seq) (n : ℕ) : ℝ := R κ (app f n q) (drop n f)
def Rs (κ : Seq → ℝ) (σ : ℤ → Bool) (t : ℤ) : ℝ := R κ (past σ (t + 1)) (fut σ (t + 1))
def Bdd (κ : Seq → ℝ) (B : ℝ) : Prop := ∀ q, |κ q| ≤ B

theorem Rn_fut : Rn κ (past σ (t + 1)) (fut σ (t + 1)) n = Rs κ σ (t + n) := by simp [Rn, Rs, add_right_comm]
theorem T_succ : T κ q f (n + 1) = T κ q f n - z ^ n * sg (gb f n) * κ (app f n q) := sum_range_succ _ _
theorem Agree.T (h : Agree n f g) : T κ q f (n + 1) = T κ q g (n + 1) := sum_congr (Eq.refl _) fun i k => by
  --> ⊢ term κ q f i = term κ q g i
  have := h.mono (mem_range_succ_iff.1 k)
  --> this : Agree i f g
  rw [term, this.gb, this.app_eq, term]

theorem Bdd.nonneg (h : Bdd κ B) : 0 ≤ B := (abs_nonneg _).trans (h default)
theorem Bdd.term (h : Bdd κ B) (q f i) : ‖term κ q f i‖ ≤ z ^ i * B := by
  simpa [H.term, abs_of_pos z_pos, zp] using h _
theorem geom (B : ℝ) : HasSum (fun i => z ^ i * B) ((1 - z)⁻¹ * B) := (hasSum_geometric_of_lt_one z_pos.le z_lt).mul_right B
theorem Bdd.summable (h : Bdd κ B) : Summable (H.term κ q f) := (geom B).summable.of_norm_bounded (h.term q f)
theorem Bdd.R (h : Bdd κ B) (q f) : |R κ q f| ≤ 3.2 * B :=
  (tsum_of_norm_bounded (geom B) (h.term q f)).trans <| mul_le_mul_of_nonneg_right
    (by rw [inv_le_iff_one_le_mul₀] <;> linarith [Rate.hi]) h.nonneg

theorem Bdd.split (h : Bdd κ B) (q f n) : H.R κ q f = T κ q f n - z ^ n * sg (gb f n) * Rn κ q f n := by
  rw [H.R, ← h.summable.sum_add_tsum_nat_add n, Rn, H.R, ← tsum_mul_left, sub_eq_add_neg, ← tsum_neg, T]
  --> ⊢ ∑ i ∈ range n, H.term κ q f i + ∑' (i : ℕ), H.term κ q f (i + n) = ∑ i ∈ range n, H.term κ q f i + ∑' (b : ℕ), -(z ^ n * sg (gb f n) * H.term κ (app f n q) (drop n f) b)
  congr; funext i
  --> i : ℕ  ⊢ H.term κ q f (i + n) = -(z ^ n * sg (gb f n) * H.term κ (app f n q) (drop n f) i)
  simp only [H.term, add_comm i, gb_add, app_add]
  --> ⊢ -(z ^ (n + i) * sg (gb f n ^^ gb (drop n f) i) * κ (app (drop n f) i (app f n q))) = -(z ^ n * sg (gb f n) * -(z ^ i * sg (gb (drop n f) i) * κ (app (drop n f) i (app f n q))))
  cases gb f n <;> simp <;> ring

theorem Bdd.near (h : Bdd κ B) (q f n) : |H.R κ q f - T κ q f n| ≤ z ^ n * (3.2 * B) := by
  rw [h.split q f n]
  --> ⊢ |T κ q f n - z ^ n * sg (gb f n) * Rn κ q f n - T κ q f n| ≤ z ^ n * (3.2 * B)
  simpa [abs_of_pos z_pos, zp, Rn] using h.R _ _

theorem Bdd.lo (h : Bdd κ B) (d : Dev n f g) (q) : H.R κ q f = T κ q g (n + 1) + z ^ (n + 1) * Rn κ q f (n + 1) := by
  simp [h.split q f (n + 1), d.lo, d.agree.T]

theorem Bdd.hi (h : Bdd κ B) (d : Dev n g f) (q) : H.R κ q f = T κ q g (n + 1) - z ^ (n + 1) * Rn κ q f (n + 1) := by
  simp [h.split q f (n + 1), d.hi, d.agree.T]

theorem Bdd.agree (h : Bdd κ B) (a : Agree n f g) (q) : |H.R κ q f - H.R κ q g| ≤ z ^ (n + 1) * (6.4 * B) := by
  have := abs_le.1 (h.near q f (n + 1))
  --> this : -(z ^ (n + 1) * (3.2 * B)) ≤ H.R κ q f - T κ q f (n + 1) ∧ H.R κ q f - T κ q f (n + 1) ≤ z ^ (n + 1) * (3.2 * B)
  have := abs_le.1 (h.near q g (n + 1))
  --> this : -(z ^ (n + 1) * (3.2 * B)) ≤ H.R κ q g - T κ q g (n + 1) ∧ H.R κ q g - T κ q g (n + 1) ≤ z ^ (n + 1) * (3.2 * B)
  refine abs_le.2 ⟨?_, ?_⟩ <;> linarith [a.T (κ := κ) (q := q)]

theorem Bdd.R_add (h : Bdd κ B) {C} (g : Bdd k C) : H.R (κ + k) q f = H.R κ q f + H.R k q f := by
  rw [H.R, H.R, H.R, ← h.summable.tsum_add g.summable]
  --> ⊢ ∑' (i : ℕ), H.term (κ + k) q f i = ∑' (b : ℕ), (H.term κ q f b + H.term k q f b)
  congr; funext i; simp [H.term]; /-> i : ℕ  ⊢ -(z ^ i * sg (gb f i) * (κ (app f i q) + k (app f i q))) = -(z ^ i * sg (gb f i) * κ (app f i q)) + -(z ^ i * sg (gb f i) * k (app f i q)) -/ ring

theorem Loc.term (h : Loc n κ) (a : Agree n p q) (f) : term κ p f = term κ q f :=
  funext fun i => by rw [H.term, h (a.app f i).mono, H.term]
theorem Loc.R (h : Loc n κ) (a : Agree n p q) (f) : R κ p f = R κ q f := by rw [H.R, h.term a, H.R]

theorem agree_app (p q f n) : Agree n (app f n p) (app f n q) := (Agree.app (m := 0) nofun f n).mono

theorem Loc.flip (l : Loc (n + 1) κ) (h : Bdd κ B) (a : Agree n f g) (p q) : H.R κ p f - H.R κ p g = H.R κ q f - H.R κ q g := by
  simp only [h.split p _ (n + 1), h.split q _ (n + 1), a.T, Rn, l.R (agree_app p q _ _)]; /-> ⊢ T κ p g (n + 1) - z ^ (n + 1) * sg (gb f (n + 1)) * H.R κ (app f (n + 1) q) (drop (n + 1) f) - (T κ p g (n + 1) - z ^ (n + 1) * sg (gb g (n + 1)) * H.R κ (app g (n + 1) q) (drop (n + 1) g)) = T κ q g (n + 1) - z ^ (n + 1) * sg (gb f (n + 1)) * H.R κ (app f (n + 1) q) (drop (n + 1) f) - (T κ q g (n + 1) - z ^ (n + 1) * sg (gb g (n + 1)) * H.R κ (app g (n + 1) q) (drop (n + 1) g)) -/ ring

theorem Bdd.T_near (h : Bdd κ B) (q f) (l : n ≤ m) : |T κ q f m - T κ q f n| ≤ z ^ n * (3.2 * B) := by
  have := h.nonneg
  --> this : 0 ≤ B
  refine le_trans (b := (z ^ n - z ^ m) * (3.2 * B)) ?_ (by nlinarith [zp m])
  --> ⊢ |T κ q f m - T κ q f n| ≤ (z ^ n - z ^ m) * (3.2 * B)
  induction m, l using Nat.le_induction with
  --> ⊢ |T κ q f n - T κ q f n| ≤ (z ^ n - z ^ n) * (3.2 * B)
  | base => simp
  | succ m _ ih =>
    --> ih : |T κ q f m - T κ q f n| ≤ (z ^ n - z ^ m) * (3.2 * B)
    --> ⊢ |T κ q f (m + 1) - T κ q f n| ≤ (z ^ n - z ^ (m + 1)) * (3.2 * B)
    refine Fx.ale (Fx.aeq (Fx.aadd ih (h.term q f m)) (by rw [T_succ, H.term]; ring)) ?_
    --> ⊢ (z ^ n - z ^ m) * (3.2 * B) + z ^ m * B ≤ (z ^ n - z ^ (m + 1)) * (3.2 * B)
    rw [pow_succ]; /-> ⊢ (z ^ n - z ^ m) * (3.2 * B) + z ^ m * B ≤ (z ^ n - z ^ m * z) * (3.2 * B) -/ nlinarith [mul_nonneg (zp m).le this, Rate.hi]

/-- The itinerary in the model of the point at distance `r` from the tip. -/
def modelState (κ : Seq → ℝ) (q : Seq) (r : ℝ) : ℕ → Seq × ℝ
  | 0 => (q, r)
  | n + 1 => let s := modelState κ q r n; (cons (s.2 ≤ κ s.1) s.1, |κ s.1 - s.2| / z)
def mod (κ : Seq → ℝ) (q : Seq) (r : ℝ) : Seq := fun n => (modelState κ q r (n + 1)).1 0
def modR (κ : Seq → ℝ) (q : Seq) (r : ℝ) (n : ℕ) : ℝ := (modelState κ q r n).2

theorem mod_app (r) : ∀ n, app (mod κ q r) n q = (modelState κ q r n).1
  | 0 => rfl
  | n + 1 => by rw [app, mod_app r n]; /-> ⊢ cons (mod κ q r n) (modelState κ q r n).1 = (modelState κ q r (n + 1)).1 -/ rfl

theorem mod_add (κ q r m n) : modelState κ (modelState κ q r m).1 (modR κ q r m) n = modelState κ q r (m + n) := by
  induction n with
  --> ⊢ modelState κ (modelState κ q r m).1 (modR κ q r m) 0 = modelState κ q r (m + 0)
  | zero => rfl
  --> ih : modelState κ (modelState κ q r m).1 (modR κ q r m) n = modelState κ q r (m + n)
  --> ⊢ modelState κ (modelState κ q r m).1 (modR κ q r m) (n + 1) = modelState κ q r (m + (n + 1))
  | succ n ih => rw [modelState, ih]; /-> ⊢ (cons (decide ((modelState κ q r (m + n)).2 ≤ κ (modelState κ q r (m + n)).1)) (modelState κ q r (m + n)).1, |κ (modelState κ q r (m + n)).1 - (modelState κ q r (m + n)).2| / z) = modelState κ q r (m + (n + 1)) -/ rfl

theorem mod_drop (r m) : drop m (mod κ q r) = mod κ (modelState κ q r m).1 (modR κ q r m) :=
  funext fun n => (congrArg (·.1 0) (mod_add κ q r m (n + 1))).symm

theorem modR_nonneg (κ q r n) : 0 ≤ modR κ q r (n + 1) := div_nonneg (abs_nonneg _) z_pos.le

theorem modR_succ (κ q r n) : z * modR κ q r (n + 1) = sg (mod κ q r n) * (κ (app (mod κ q r) n q) - modR κ q r n) := by
  rw [mod_app]
  --> ⊢ z * modR κ q r (n + 1) = sg (mod κ q r n) * (κ (modelState κ q r n).1 - modR κ q r n)
  exact (mul_div_cancel₀ _ z_pos.ne').trans (sg_abs _ _).symm

theorem mod_split (κ q r n) : r = T κ q (mod κ q r) n - z ^ n * sg (gb (mod κ q r) n) * modR κ q r n := by
  induction n with
  --> ⊢ r = T κ q (mod κ q r) 0 - z ^ 0 * sg (gb (mod κ q r) 0) * modR κ q r 0
  | zero => simp [T, gb, modR, modelState]
  | succ n ih =>
    --> ih : r = T κ q (mod κ q r) n - z ^ n * sg (gb (mod κ q r) n) * modR κ q r n
    --> ⊢ r = T κ q (mod κ q r) (n + 1) - z ^ (n + 1) * sg (gb (mod κ q r) (n + 1)) * modR κ q r (n + 1)
    rw [T_succ, sg_gb]
    --> ⊢ r = T κ q (mod κ q r) n - z ^ n * sg (gb (mod κ q r) n) * κ (app (mod κ q r) n q) - z ^ (n + 1) * -(sg (gb (mod κ q r) n) * sg (mod κ q r n)) * modR κ q r (n + 1)
    linear_combination ih - z ^ n * sg (gb (mod κ q r) n) * (sg (mod κ q r n) * modR_succ κ q r n +
      (κ (app (mod κ q r) n q) - modR κ q r n) * sg_sg (mod κ q r n))

theorem z_small {ε : ℝ} (h : 0 < ε) (C : ℝ) : ∀ᶠ n in Filter.atTop, z ^ n * C < ε :=
  ((tendsto_pow_atTop_nhds_zero_of_lt_one z_pos.le z_lt).mul_const C).eventually_lt_const (by simpa)

theorem Bdd.mod {r} (h : Bdd κ B) (plus : ∀ n, ∃ i, mod κ q r (n + i) = true) (n) : Rn κ q (mod κ q r) n = modR κ q r n := by
  have := h.nonneg
  --> this : 0 ≤ B
  have step (n) (k : 4 * B < modR κ q r n) : H.mod κ q r n = false ∧ 4 * B < modR κ q r (n + 1) := by
    have e : H.mod κ q r n = false := decide_eq_false (not_le.2 ((Fx.ahi (h _)).trans_lt (lt_of_le_of_lt (by linarith) k)))
    have := modR_succ κ q r n
    --> this : z * modR κ q r (n + 1) = sg (H.mod κ q r n) * (κ (app (H.mod κ q r) n q) - modR κ q r n)
    rw [e, sg_false] at this
    --> this : z * modR κ q r (n + 1) = -1 * (κ (app (H.mod κ q r) n q) - modR κ q r n)
    exact ⟨e, by nlinarith [Fx.ahi (h (app (H.mod κ q r) n q)), Rate.hi, z_pos]⟩
  have b (n) : |modR κ q r (n + 1)| ≤ 4 * B := (abs_of_nonneg (modR_nonneg ..)).trans_le <| not_lt.1 fun k => by
    --> k : 4 * B < modR κ q r (n + 1)  ⊢ False
    obtain ⟨i, e⟩ := plus (n + 1)
    --> i : ℕ;  e : H.mod κ q r (n + 1 + i) = true
    simp [(step (n + 1 + i) (i.rec k fun _ k => (step _ k).2)).1] at e
  have e : H.R κ q (H.mod κ q r) = r := eq_of_forall_dist_le fun ε p => by
    --> ε : ℝ;  p : ε > 0  ⊢ dist (H.R κ q (H.mod κ q r)) r ≤ ε
    obtain ⟨_ | n, l, k⟩ := ((Filter.eventually_gt_atTop 0).and (z_small p (4 * B + 3.2 * B))).exists
    --> l : 0 < 0;  k : z ^ 0 * (4 * B + 3.2 * B) < ε
    · omega
    --> l : 0 < n + 1;  k : z ^ (n + 1) * (4 * B + 3.2 * B) < ε
    refine Fx.ale (Fx.aeq (Fx.amul (Fx.amul (abs_of_pos (zp (n + 1))).le (abs_sg _).le) (Fx.asub (b n) (h.R _ _)))
      (?_ : _ = _ * sg (gb (H.mod κ q r) (n + 1)) * (_ - Rn κ q (H.mod κ q r) (n + 1)))) (by linarith)
    --> ⊢ H.R κ q (H.mod κ q r) - r = z ^ (n + 1) * sg (gb (H.mod κ q r) (n + 1)) * (modR κ q r (n + 1) - Rn κ q (H.mod κ q r) (n + 1))
    linear_combination h.split q (H.mod κ q r) (n + 1) - mod_split κ q r (n + 1)
  have := (h.split q _ n).symm.trans (e.trans (mod_split κ q r n))
  --> this : T κ q (H.mod κ q r) n - z ^ n * sg (gb (H.mod κ q r) n) * Rn κ q (H.mod κ q r) n = T κ q (H.mod κ q r) n - z ^ n * sg (gb (H.mod κ q r) n) * modR κ q r n
  revert this; /-> this : 0 ≤ B  ⊢ T κ q (H.mod κ q r) n - z ^ n * sg (gb (H.mod κ q r) n) * Rn κ q (H.mod κ q r) n = T κ q (H.mod κ q r) n - z ^ n * sg (gb (H.mod κ q r) n) * modR κ q r n → … -/ cases gb (H.mod κ q r) n <;> simp [z_pos.ne']

end
end H
end

section -- H.Orbit
/-! The trapping region, and what the numerics say about orbits in it. -/
namespace H
open Fx
noncomputable section
variable {c : Seq → ℝ} {x x' : ℤ → ℝ} {σ σ' τ : ℤ → Bool} {s t : ℤ}

theorem Orb.at (o : Orb x) (t : ℤ) (a b d : ℤ) (h : b = a + 1 ∧ d = a + 2 := by omega) :
    x (t - a) = 6 / 5 - x (t - b) ^ 2 + 2 / 5 * x (t - d) := by
  rw [show t - a = t - b + 1 by omega, o, hen, show t - b - 1 = t - d by omega]

theorem Orb.shift (o : Orb x) (n : ℤ) : Orb fun t => x (t + n) := fun t => by
  --> ⊢ (fun t => x (t + n)) (t + 1) = hen ((fun t => x (t + n)) t) ((fun t => x (t + n)) (t - 1))
  simpa only [add_right_comm, add_sub_right_comm] using o (t + n)

theorem Orb.ext (o : Orb x) (o' : Orb x') (h : x t = x' t) (g : x (t - 1) = x' (t - 1)) : x = x' := by
  funext s
  --> s : ℤ  ⊢ x s = x' s
  suffices x s = x' s ∧ x (s - 1) = x' (s - 1) from this.1
  induction s using Int.inductionOn' (b := t) with
  --> ⊢ x t = x' t ∧ x (t - 1) = x' (t - 1)
  | zero => exact ⟨h, g⟩
  --> a✝ : t ≤ s;  ih : x s = x' s ∧ x (s - 1) = x' (s - 1)
  --> ⊢ x (s + 1) = x' (s + 1) ∧ x (s + 1 - 1) = x' (s + 1 - 1)
  | succ s _ ih => simp [o s, o' s, ih]
  --> a✝ : s ≤ t;  ih : x s = x' s ∧ x (s - 1) = x' (s - 1)
  --> ⊢ x (s - 1) = x' (s - 1) ∧ x (s - 1 - 1) = x' (s - 1 - 1)
  | pred s _ ih => rw [o.back (s - 1), o'.back (s - 1)]; /-> ⊢ x (s - 1) = x' (s - 1) ∧ neh (x (s - 1)) (x (s - 1 + 1)) = neh (x' (s - 1)) (x' (s - 1 + 1)) -/ simp [ih]

def henH : Equiv.Perm (ℝ × ℝ) where
  toFun p := (hen p.1 p.2, p.1)
  invFun p := (p.2, neh p.2 p.1)
  left_inv p := by ext <;> simp [hen, neh]; /-> ⊢ 5 / 2 * (p.1 ^ 2 + (6 / 5 - p.1 ^ 2 + 2 / 5 * p.2)) - 3 = p.2 -/ ring
  right_inv p := by ext <;> simp [hen, neh]; /-> ⊢ 6 / 5 - p.2 ^ 2 + 2 / 5 * (5 / 2 * (p.2 ^ 2 + p.1) - 3) = p.1 -/ ring

def orb (t : ℤ) (p : ℝ × ℝ) (s : ℤ) : ℝ := ((henH ^ (s - t)) p).1

theorem henH_pow (t s p) : (henH ^ (s - t)) p = (orb t p s, orb t p (s - 1)) := by
  refine Prod.ext rfl ?_
  --> ⊢ ((henH ^ (s - t)) p).2 = (orb t p s, orb t p (s - 1)).2
  rw [show s - t = 1 + (s - 1 - t) by omega, zpow_one_add]; /-> ⊢ ((henH * henH ^ (s - 1 - t)) p).2 = (orb t p s, orb t p (s - 1)).2 -/ rfl

theorem orb_orb (t p) : Orb (orb t p) := fun s => by
  --> ⊢ orb t p (s + 1) = hen (orb t p s) (orb t p (s - 1))
  rw [orb, show s + 1 - t = 1 + (s - t) by omega, zpow_one_add, Equiv.Perm.mul_apply, henH_pow]; /-> ⊢ (henH (orb t p s, orb t p (s - 1))).1 = hen (orb t p s) (orb t p (s - 1)) -/ rfl
@[simp] theorem orb_self (t p) : orb t p t = p.1 := by simp [orb]
@[simp] theorem orb_pred (t p) : orb t p (t - 1) = p.2 := by simp [orb]; /-> ⊢ ((Equiv.symm henH) p).1 = p.2 -/ rfl

theorem cont_orb {α} [TopologicalSpace α] {X : α → ℤ → ℝ} {I} (o : ∀ v, Orb (X v)) (h : ContinuousOn (X · t) I)
    (g : ContinuousOn (X · (t - 1)) I) (s) : ContinuousOn (X · s) I := by
  suffices ContinuousOn (X · s) I ∧ ContinuousOn (X · (s - 1)) I from this.1
  induction s using Int.inductionOn' (b := t) with
  --> ⊢ ContinuousOn (fun x => X x t) I ∧ ContinuousOn (fun x => X x (t - 1)) I
  | zero => exact ⟨h, g⟩
  --> a✝ : t ≤ s;  ih : ContinuousOn (fun x => X x s) I ∧ ContinuousOn (fun x => X x (s - 1)) I
  --> ⊢ ContinuousOn (fun x => X x (s + 1)) I ∧ ContinuousOn (fun x => X x (s + 1 - 1)) I
  | succ s _ ih => have ⟨a, b⟩ := ih; /-> a : ContinuousOn (fun x => X x s) I;  b : ContinuousOn (fun x => X x (s - 1)) I -/ exact ⟨by simp only [o _ s, hen]; fun_prop, by simpa⟩
  --> a✝ : s ≤ t;  ih : ContinuousOn (fun x => X x s) I ∧ ContinuousOn (fun x => X x (s - 1)) I
  --> ⊢ ContinuousOn (fun x => X x (s - 1)) I ∧ ContinuousOn (fun x => X x (s - 1 - 1)) I
  | pred s _ ih => have ⟨a, b⟩ := ih; exact ⟨b, by simp only [(o _).back (s - 1), neh, sub_add_cancel]; /-> a : ContinuousOn (fun x => X x s) I;  b : ContinuousOn (fun x => X x (s - 1)) I  ⊢ ContinuousOn (fun x => 5 / 2 * (X x (s - 1) ^ 2 + X x s) - 3) I -/ fun_prop⟩

@[fun_prop] theorem orb_cont (t s) : Continuous (orb t · s) :=
  continuousOn_univ.1 (cont_orb (t := t) (orb_orb t) (by simpa using continuous_fst) (by simpa using continuous_snd) s)

theorem Orb.top (o : Orb x) (t) (h : x (t - 4) ≤ 2) : x t ≤ 1.71 := by
  have e0 := o.at t 0 1 2; have e1 := o.at t 1 2 3; have e2 := o.at t 2 3 4
  --> e0 : x (t - 0) = 6 / 5 - x (t - 1) ^ 2 + 2 / 5 * x (t - 2)
  --> e1 : x (t - 1) = 6 / 5 - x (t - 2) ^ 2 + 2 / 5 * x (t - 3)
  --> e2 : x (t - 2) = 6 / 5 - x (t - 3) ^ 2 + 2 / 5 * x (t - 4)
  rw [sub_zero] at e0
  --> e0 : x t = 6 / 5 - x (t - 1) ^ 2 + 2 / 5 * x (t - 2)
  rcases le_total (x (t - 2)) 1.25 with k | k
  --> k : x (t - 2) ≤ 1.25
  · linarith [sq_nonneg (x (t - 1))]
  --> k : 1.25 ≤ x (t - 2)
  · linarith [sq_nonneg (x (t - 3) - 0.87), sq_nonneg (x (t - 2) - 1.25), sq_nonneg (x (t - 1) + 0.08)]

theorem Orb.bottom (o : Orb x) (t) (h : x (t - 5) ≤ 1.71) (g : 0 ≤ x (t - 1)) : -1.735 ≤ x t := by
  have e0 := o.at t 0 1 2; have e1 := o.at t 1 2 3; have e2 := o.at t 2 3 4; have e3 := o.at t 3 4 5
  --> e0 : x (t - 0) = 6 / 5 - x (t - 1) ^ 2 + 2 / 5 * x (t - 2)
  --> e1 : x (t - 1) = 6 / 5 - x (t - 2) ^ 2 + 2 / 5 * x (t - 3)
  --> e2 : x (t - 2) = 6 / 5 - x (t - 3) ^ 2 + 2 / 5 * x (t - 4)
  --> e3 : x (t - 3) = 6 / 5 - x (t - 4) ^ 2 + 2 / 5 * x (t - 5)
  rw [sub_zero] at e0
  --> e0 : x t = 6 / 5 - x (t - 1) ^ 2 + 2 / 5 * x (t - 2)
  have : x (t - 1) ≤ 1.7 ∧ 1.68 * x (t - 1) - 0.4 * x (t - 2) ≤ 2.935 ∧ 3.38 * x (t - 1) - 0.4 * x (t - 2) ≤ 5.79 := by
    have q (a : ℝ) := sq_nonneg (x (t - 2) + a)
    --> q : ∀ (a : ℝ), 0 ≤ (x (t - 2) + a) ^ 2
    rcases le_total (x (t - 3)) 1.25 with k | k <;> refine ⟨?_, ?_, ?_⟩ <;>
      linarith [sq_nonneg (x (t - 4) - 0.8), sq_nonneg (x (t - 3) - 1.25), q 0, q 0.08, q 0.14, q 0.2]
  rcases le_total (x (t - 1)) 1.68 with k | k
  --> k : x (t - 1) ≤ 1.68
  · nlinarith only [this.2.1, k, g, e0]
  --> k : 1.68 ≤ x (t - 1)
  · nlinarith only [this.2.2, k, this.1, e0]

theorem Orb.corner (o : Orb x) (t) (h : ∀ s, t - 9 ≤ s → s < t → |x s| ≤ 2) (g : -6 / 5 ≤ x (t - 1))
    (k : x t < -1.15) : -1.17 ≤ x (t + 1) := by
  have e0 := o.at t (-1) 0 1; have e1 := o.at t 0 1 2; have e2 := o.at t 1 2 3
  --> e0 : x (t - -1) = 6 / 5 - x (t - 0) ^ 2 + 2 / 5 * x (t - 1)
  --> e1 : x (t - 0) = 6 / 5 - x (t - 1) ^ 2 + 2 / 5 * x (t - 2)
  --> e2 : x (t - 1) = 6 / 5 - x (t - 2) ^ 2 + 2 / 5 * x (t - 3)
  simp only [sub_zero, sub_neg_eq_add] at e0 e1
  --> e0 : x (t + 1) = 6 / 5 - x t ^ 2 + 2 / 5 * x (t - 1)
  --> e1 : x t = 6 / 5 - x (t - 1) ^ 2 + 2 / 5 * x (t - 2)
  have a := abs_le.1 (h (t - 2) (by omega) (by omega))
  --> a : -2 ≤ x (t - 2) ∧ x (t - 2) ≤ 2
  have b := o.top (t - 3) (ahi (h _ (by omega) (by omega)))
  --> b : x (t - 3) ≤ 1.71
  have d : 1.244 ≤ x (t - 1) := by nlinarith
  have f := o.bottom t (o.top _ (ahi (h _ (by omega) (by omega)))) (by linarith)
  --> f : -1.735 ≤ x t
  have : -0.8 ≤ x (t - 2) := by nlinarith
  rcases le_total (x (t - 1)) 1.61 with l | l
  --> l : x (t - 1) ≤ 1.61
  · have : -1.713 ≤ x t := by nlinarith
    nlinarith [mul_nonneg (sub_nonneg.2 l) (sub_nonneg.2 d)]
  --> l : 1.61 ≤ x (t - 1)
  · nlinarith

theorem Orb.inside1 (o : Orb x) (t) (h : ∀ s, t - 9 ≤ s → s < t → Trap x s) :
    -1.74 ≤ x (t + 1) ∧ -1.17 ≤ max (x t) (x (t + 1)) := by
  obtain ⟨a, b⟩ := h (t - 1) (by omega) (by omega)
  --> a : |x (t - 1)| ≤ 2;  b : -6 / 5 ≤ max (x (t - 1)) (x (t - 1 + 1))
  rw [sub_add_cancel, le_max_iff] at b
  --> b : -6 / 5 ≤ x (t - 1) ∨ -6 / 5 ≤ x t
  rcases le_total 0 (x t) with k | k
  --> k : 0 ≤ x t
  · have := o.bottom (t + 1) (o.top _ (ahi (h _ (by omega) (by omega)).1)) (by simpa)
    --> this : -1.735 ≤ x (t + 1)
    exact ⟨by linarith, le_max_of_le_left (by linarith)⟩
  --> k : x t ≤ 0
  suffices -1.17 ≤ x (t + 1) from ⟨by linarith, le_max_of_le_right this⟩
  rcases le_or_gt (-6 / 5) (x t) with l | l
  --> l : -6 / 5 ≤ x t
  · rw [o, hen]; /-> ⊢ -1.17 ≤ 6 / 5 - x t ^ 2 + 2 / 5 * x (t - 1) -/ nlinarith [abs_le.1 a]
  --> l : x t < -6 / 5
  · exact o.corner t (fun s a b => (h s a b).1) (b.resolve_right l.not_ge) (by linarith)

theorem Orb.trap_near (o : Orb x) (h : ∀ s, t - 10 ≤ s → s < t → Trap x s) (a : |x' t - x t| ≤ 0.01)
    (b : |x' (t + 1) - x (t + 1)| ≤ 0.01) : Trap x' t := by
  have h1 := (o.inside1 (t - 1) fun s _ _ => h s (by omega) (by omega)).1
  --> h1 : -1.74 ≤ x (t - 1 + 1)
  have h2 := (o.inside1 t fun s _ => h s (by omega)).2
  --> h2 : -1.17 ≤ max (x t) (x (t + 1))
  have := o.top t (ahi (h _ (by omega) (by omega)).1)
  --> this : x t ≤ 1.71
  simp only [Trap, abs_le, le_max_iff, sub_add_cancel] at a b h1 h2 ⊢
  --> a : -1e-2 ≤ x' t - x t ∧ x' t - x t ≤ 1e-2
  --> b : -1e-2 ≤ x' (t + 1) - x (t + 1) ∧ x' (t + 1) - x (t + 1) ≤ 1e-2;  h1 : -1.74 ≤ x t
  --> h2 : -1.17 ≤ x t ∨ -1.17 ≤ x (t + 1)
  --> ⊢ (-2 ≤ x' t ∧ x' t ≤ 2) ∧ (-6 / 5 ≤ x' t ∨ -6 / 5 ≤ x' (t + 1))
  exact ⟨⟨by linarith, by linarith⟩, h2.imp (fun _ => by linarith) fun _ => by linarith⟩

theorem Orb.trapped (o : Orb x) (h : ∀ s, t - 10 ≤ s → s < t → Trap x s) (s) : t - 10 ≤ s → Trap x s := by
  induction s using Int.strongRec (m := t) with
  --> k : s < t
  | lt s k => exact fun a => h s a k
  --> k : s ≥ t;  ih : ∀ k < s, t - 10 ≤ k → Trap x k
  | ge s k ih => exact fun _ => o.trap_near (fun r _ b => ih r b (by omega)) (by norm_num) (by norm_num)

theorem periodic_max {f : ℤ → ℝ} {n : ℤ} (h : f.Periodic n) (k : 0 < n) : ∃ t, ∀ s, f s ≤ f t := by
  obtain ⟨t, -, m⟩ := (Finset.Ico 0 n).exists_max_image f ⟨0, by simpa⟩
  --> t : ℤ;  m : ∀ x' ∈ Finset.Ico 0 n, f x' ≤ f t
  refine ⟨t, fun s => ?_⟩
  --> s : ℤ
  obtain ⟨r, a, b⟩ := h.exists_mem_Ico₀ k s
  --> r : ℤ;  a : r ∈ Set.Ico 0 n;  b : f s = f r
  exact b ▸ m r (by simpa using a)

theorem Orb.periodic_trap (o : Orb x) {n : ℤ} (h : x.Periodic n) (k : 0 < n) (t) : Trap x t ∨ ∀ s, x s < -6 / 5 := by
  have b (s) : |x s| ≤ 2 := by
    obtain ⟨t, m⟩ := periodic_max (h.comp (|·|)) k
    --> m : ∀ (s : ℤ), ((fun x => |x|) ∘ x) s ≤ ((fun x => |x|) ∘ x) t
    have e := o t
    --> e : x (t + 1) = hen (x t) (x (t - 1))
    simp only [Function.comp, hen] at m e
    --> m : ∀ (s : ℤ), |x s| ≤ |x t|;  e : x (t + 1) = 6 / 5 - x t ^ 2 + 2 / 5 * x (t - 1)
    nlinarith [m s, abs_le.1 (m (t + 1)), abs_le.1 (m (t - 1)), sq_abs (x t)]
  refine or_iff_not_imp_left.2 fun q => ?_
  --> q : ¬Trap x t  ⊢ ∀ (s : ℤ), x s < -6 / 5
  simp only [Trap, b, true_and, not_le, max_lt_iff] at q
  --> q : x t < -6 / 5 ∧ x (t + 1) < -6 / 5
  have q (s) (l : s ≤ t) : x s < -6 / 5 ∧ x (s + 1) < -6 / 5 := by
    induction s, l using Int.le_induction_down with
    --> ⊢ x t < -6 / 5 ∧ x (t + 1) < -6 / 5
    | base => exact q
    --> ih : x s < -6 / 5 ∧ x (s + 1) < -6 / 5  ⊢ x (s - 1) < -6 / 5 ∧ x (s - 1 + 1) < -6 / 5
    | pred s _ ih => exact ⟨not_le.1 fun g => by linarith [o.corner s (fun _ _ _ => b _) g (by linarith)], by simp [ih]⟩
  intro r
  --> r : ℤ  ⊢ x r < -6 / 5
  obtain ⟨s, a, e⟩ := h.exists_mem_Ico k r (t - n)
  --> s : ℤ;  a : s ∈ Set.Ico (t - n) (t - n + n);  e : x r = x s
  exact e ▸ (q s (by linarith [a.2])).1

theorem Orb.outside (o : Orb x) (o' : Orb x') {n : ℤ} (h : x.Periodic n) (h' : x'.Periodic n) (k : 0 < n)
    (a : ∀ s, x s < -6 / 5) (b : ∀ s, x' s < -6 / 5) : x = x' := by
  obtain ⟨t, m⟩ := periodic_max ((h.sub h').comp (|·|)) k
  --> t : ℤ;  m : ∀ (s : ℤ), ((fun x => |x|) ∘ (x - x')) s ≤ ((fun x => |x|) ∘ (x - x')) t
  simp only [Function.comp, Pi.sub_apply] at m
  --> m : ∀ (s : ℤ), |x s - x' s| ≤ |x t - x' t|
  have : AL ((x t + x' t) * (x t - x' t)) _ := aeq (asub (amul (adc 4 1) (m (t - 1))) (m (t + 1)))
    (by rw [o, o', hen, hen, dc]; /-> ⊢ (x t + x' t) * (x t - x' t) = ↑4 / 10 ^ 1 * (x (t - 1) - x' (t - 1)) - (6 / 5 - x t ^ 2 + 2 / 5 * x (t - 1) - (6 / 5 - x' t ^ 2 + 2 / 5 * x' (t - 1))) -/ ring)
  --> this : AL ((x t + x' t) * (x t - x' t)) (dc 4 1 * |x t - x' t| + |x t - x' t|)
  rw [AL, abs_mul, abs_of_neg (by linarith [a t, b t]), dc] at this
  --> this : -(x t + x' t) * |x t - x' t| ≤ ↑4 / 10 ^ 1 * |x t - x' t| + |x t - x' t|
  exact funext fun s => eq_of_abs_sub_nonpos (by push_cast at this; /-> this : -(x t + x' t) * |x t - x' t| ≤ 4 / 10 ^ 1 * |x t - x' t| + |x t - x' t|;  s : ℤ  ⊢ |x s - x' s| ≤ 0 -/ nlinarith [a t, b t, m s])

theorem Orb.not_left (o : Orb x) (h : ∀ s, t ≤ s → Trap x s ∧ x s ≤ 0.06) : False := by
  have k {t a b : _} (k : ∀ s, t ≤ s → Trap x s ∧ x s ≤ a) (l : a ≤ 0.06 ∧ b < -0.1 ∧ b ^ 2 ≤ 0.4 - a) (s) (m : t + 1 ≤ s) :
      Trap x s ∧ x s ≤ b := by
    have e := o s
    --> e : x (s + 1) = hen (x s) (x (s - 1))
    rw [hen] at e
    --> e : x (s + 1) = 6 / 5 - x s ^ 2 + 2 / 5 * x (s - 1)
    exact (k s (by omega)).imp id fun _ => by nlinarith [(k (s + 1) (by omega)).2, abs_le.1 (k (s - 1) (by omega)).1.1]
  have k := k (b := -1.21) (k (b := -1.1) (k (b := -0.9) (k (b := -0.5) h (by norm_num)) (by norm_num)) (by norm_num)) (by norm_num)
  --> k : ∀ (s : ℤ), t + 1 + 1 + 1 + 1 ≤ s → Trap x s ∧ x s ≤ -1.21
  obtain ⟨a, b⟩ := k (t + 4) (by omega)
  --> a : Trap x (t + 4);  b : x (t + 4) ≤ -1.21
  linarith [a.2, max_le b (k (t + 4 + 1) (by omega)).2]

def Leg (c : Seq → ℝ) (x : ℤ → ℝ) (σ : ℤ → Bool) (t : ℤ) : Prop := Orb x ∧ ∀ s, t - 80 ≤ s → Ok c x σ s
theorem Leg.mono (h : Leg c x σ t) (s) (k : t ≤ s := by omega) : Leg c x σ s := ⟨h.1, fun _ _ => h.2 _ (by omega)⟩
theorem Leg.ok (h : Leg c x σ t) (s) (k : t - 80 ≤ s := by omega) : Ok c x σ s := h.2 s k

theorem yy_congr (h : ∀ s ≤ t, σ s = τ s) : yy c x σ t = yy c x τ t := by
  rw [yy, h t le_rfl, past_congr fun s k => h s k.le, yy]
theorem abs_yy : |yy c x σ t| = |x t - c (past σ t)| := by simp [yy]
theorem yy_sub : |yy c x σ t - yy c x' σ t| = |x t - x' t| := by simp [yy, ← mul_sub]

theorem strict (c x) (σ : ℤ → Bool) (t) : ∃ τ : ℤ → Bool, (∀ s < t, τ s = σ s) ∧ ∀ s, t ≤ s → 0 ≤ yy c x τ s := by
  let P (n : ℕ) : Seq := n.rec (past σ t) fun n p => cons (c p ≤ x (t + n)) p
  have e (n) : app (fun n => P (n + 1) 0) n (past σ t) = P n := by
    induction n with
    --> ⊢ app (fun n => P (n + 1) 0) 0 (past σ t) = P 0
    | zero => rfl
    --> ih : app (fun n => P (n + 1) 0) n (past σ t) = P n
    --> ⊢ app (fun n => P (n + 1) 0) (n + 1) (past σ t) = P (n + 1)
    | succ n ih => exact congrArg (cons _) ih
  refine ⟨glue σ t fun n => P (n + 1) 0, fun _ => glue_lt, fun s k => ?_⟩
  --> s : ℤ;  k : t ≤ s  ⊢ 0 ≤ yy c x (glue σ t fun n => P (n + 1) 0) s
  obtain ⟨n, rfl⟩ := Int.le.dest k
  --> n : ℕ;  k : t ≤ t + ↑n  ⊢ 0 ≤ yy c x (glue σ t fun n => P (n + 1) 0) (t + ↑n)
  rw [yy, ← app_fut, fut_glue, past_glue, e, show glue σ t _ (t + n) = _ from congrFun fut_glue n]
  --> ⊢ 0 ≤ sg (P (n + 1) 0) * (x (t + ↑n) - c (P n))
  exact (abs_nonneg _).trans (sg_abs _ _).ge

theorem Orb.extend (o : Orb x) (h : ∀ r, s - 80 ≤ r → r < t → Ok c x σ r) (k : s - 70 ≤ t := by omega) :
    ∃ τ, (∀ s < t, τ s = σ s) ∧ (∀ s, t ≤ s → 0 ≤ yy c x τ s) ∧ Leg c x τ s := by
  obtain ⟨τ, a, b⟩ := strict c x σ t
  --> τ : ℤ → Bool;  a : ∀ s < t, τ s = σ s;  b : ∀ (s : ℤ), t ≤ s → 0 ≤ yy c x τ s
  refine ⟨τ, a, b, o, fun r l => ?_⟩
  --> r : ℤ;  l : s - 80 ≤ r  ⊢ Ok c x τ r
  rcases lt_or_ge r t with m | m
  --> m : r < t
  · rw [Ok, yy_congr (t := r) fun s _ => a s (by omega)]; /-> ⊢ Trap x r ∧ -tol ≤ yy c x σ r -/ exact h r l m
  --> m : t ≤ r
  · exact ⟨o.trapped (t := t) (fun s _ k => (h s (by omega) k).1) r (by omega), by linarith [b r m, tol_pos]⟩

/-- A submultiplicative seminorm. -/
class Nm (A : Type) [CommRing A] [Algebra ℝ A] where
  nrm : A → ℝ
  nonneg : ∀ a, 0 ≤ nrm a
  add : ∀ a b, nrm (a + b) ≤ nrm a + nrm b
  mul : ∀ a b, nrm (a * b) ≤ nrm a * nrm b
  const : ∀ r : ℝ, nrm (algebraMap ℝ A r) ≤ |r|

export Nm (nrm)
instance : Nm ℝ := ⟨abs, abs_nonneg, abs_add_le, fun a b => (abs_mul a b).le, fun _ => le_rfl⟩
@[simp] theorem nm_real (a : ℝ) : nrm a = |a| := rfl
notation "ι" => algebraMap ℝ _

section
variable {A : Type} [CommRing A] [Algebra ℝ A] [Nm A] {a b : A} {v w : ℝ}
theorem nadd (h : nrm a ≤ v) (g : nrm b ≤ w) : nrm (a + b) ≤ v + w := (Nm.add _ _).trans (add_le_add h g)
theorem nmul (h : nrm a ≤ v) (g : nrm b ≤ w) : nrm (a * b) ≤ v * w :=
  (Nm.mul _ _).trans (mul_le_mul h g (Nm.nonneg _) ((Nm.nonneg _).trans h))
theorem nsc (r : ℝ) (h : nrm a ≤ v) : nrm (ι r * a) ≤ |r| * v := nmul (Nm.const r) h
theorem nre {r : ℝ} (h : |r| ≤ v) : nrm (ι r : A) ≤ v := (Nm.const r).trans h
theorem nrf (a : A) : nrm a ≤ nrm a := le_rfl
theorem nle (h : nrm a ≤ v) (e : b = a) (l : v ≤ w) : nrm b ≤ w := e ▸ h.trans l
theorem nsub (h : nrm a ≤ v) (g : nrm b ≤ w) : nrm (a - b) ≤ v + w :=
  nle (nadd h (nsc (-1) g)) (by simp [sub_eq_add_neg]) (by simp)
theorem nm_lower (r : ℝ) (a : A) : |r| * nrm a ≤ nrm (ι r * a) := by
  rcases eq_or_ne r 0 with rfl | h
  --> ⊢ |0| * nrm a ≤ nrm ((algebraMap ℝ A) 0 * a)
  · simpa using Nm.nonneg _
  --> h : r ≠ 0
  have := nsc r⁻¹ (nrf (ι r * a))
  --> this : nrm ((algebraMap ℝ A) r⁻¹ * ((algebraMap ℝ A) r * a)) ≤ |r⁻¹| * nrm ((algebraMap ℝ A) r * a)
  rwa [← mul_assoc, ← map_mul, inv_mul_cancel₀ h, map_one, one_mul, abs_inv, le_inv_mul_iff₀ (abs_pos.2 h)] at this
theorem nm_factor {r : ℝ} (h : nrm (b - ι r) ≤ v) (a : A) : (|r| - v) * nrm a ≤ nrm (b * a) := by
  have : nrm (ι r * a) ≤ _ := nle (nsub (nrf (b * a)) (nmul h (nrf a))) (by ring) le_rfl
  --> this : nrm ((algebraMap ℝ A) r * a) ≤ nrm (b * a) + v * nrm a
  linarith [nm_lower r a]

def Reach (c : Seq → ℝ) (x : ℤ → ℝ) (σ : ℤ → Bool) (t s : ℤ) : Prop :=
  t - 80 ≤ s ∧ ∀ j, t < j → j < s → tol1 < yy c x σ j

/-- `u` is an orbit close to `x`, and within `D` of `x'` until `x` next comes near the cut. -/
structure Hyp (c : Seq → ℝ) (x x' : ℤ → ℝ) (σ : ℤ → Bool) (t : ℤ) (u : ℤ → A) (D : ℝ) : Prop where
  orb : ∀ s, u (s + 1) = ι (6 / 5) - u s * u s + ι (2 / 5) * u (s - 1)
  near : ∀ s, nrm (u s - ι (x s)) ≤ 2 * tol
  bound : ∀ s, Reach c x σ t s → nrm (u s - ι (x' s)) ≤ D
end

theorem Orb.hyp (o : Orb x) {D} (h : ∀ s, Reach c x σ t s → |x s - x' s| ≤ D) : Hyp c x x' σ t x D :=
  ⟨fun s => by rw [o, hen]; simp [sq], fun s => by simp [tol_pos.le], h⟩

/-- The inequality near a critical point. -/
def CW (c : Seq → ℝ) (p : Seq) (Y o : ℝ) : Prop :=
  ∀ {A : Type} [CommRing A] [Algebra ℝ A] [Nm A] {x x' σ σ' t D} {u : ℤ → A}, Leg c x σ t → Leg c x' σ' t →
    Agree 62 p (past σ t) → Agree 62 p (past σ' t) → |x t - c p| ≤ Y → |x' t - c p| ≤ Y → Hyp c x x' σ t u D →
    nrm ((u t - ι (c p) + ι (x' t - c p)) * (u t - ι (x' t))) ≤
      (nrm (u t - ι (c p)) + |x' t - c p|) / 4 * nrm (u t - ι (x' t)) + o * D

/-- Hyperbolicity at distance `Y` from the cut. -/
def Far (c : Seq → ℝ) (x x' : ℤ → ℝ) (σ : ℤ → Bool) (t : ℤ) (Y : ℝ) : Prop :=
  ∀ ⦃A : Type⦄ [CommRing A] [Algebra ℝ A] [Nm A] {D} {u : ℤ → A}, Hyp c x x' σ t u D →
    nrm (u t - ι (x' t)) ≤ 0.99 * min 1 (Y / tol1) * D

def Inner (c : Seq → ℝ) (x : ℤ → ℝ) (σ : ℤ → Bool) (t : ℤ) : Prop :=
  ∀ {u v}, Orb u → Orb v → u t = x t → v t = x t → |u (t + 1) - x (t + 1)| ≤ 1 / 2 ^ 76 →
    |v (t + 1) - x (t + 1)| ≤ 1 / 2 ^ 76 → ∃ k, t < k ∧ Reach c x σ t k ∧
    |u (t + 1) - v (t + 1)| ≤ tol / 50 * |u k - v k| ∧ ∀ s, t < s → s ≤ t + 80 → |u s - v s| ≤ |u k - v k| / 2

class Geom where
  c : Seq → ℝ
  K : Seq → Seq
  rho : Seq → ℝ
  c_loc : Loc 62 c
  K_loc : Loc 62 K
  rho_loc : Loc 62 rho
  c_mem : ∀ p, -0.2 < c p ∧ c p < 0.05
  rho_mem : ∀ p, 16 * tol ≤ rho p ∧ rho p ≤ tol1 / 4
  prune : ∀ {x σ t}, Leg c x σ t → rho (past σ t) ≤ yy c x σ t → ∃ n < 248, Dev n (fut σ (t + 1)) (K (past σ t))
  follow : ∀ {x σ t}, Leg c x σ t → yy c x σ t ≤ rho (past σ t) →
    Agree 80 (fut σ (t + 1)) (K (past σ t)) ∧ Reach c x σ t (t + 81) ∧ Inner c x σ t
  core : ∀ p, CW c p (rho p) (tol / 50)
  far : ∀ {x x' σ σ' t}, Leg c x σ t → Leg c x' σ' t → (∀ s, t - 62 ≤ s → s ≤ t → σ s = σ' s) →
    |x t - x' t| ≤ tol1 ∨ Agree 62 (fut σ (t + 1)) (fut σ' (t + 1)) →
    rho (past σ t) < max (yy c x σ t) (yy c x' σ t) → Far c x x' σ t (max (yy c x σ t) (yy c x' σ t))

end
end H
end

section -- H.Pair
/-! Consequences of the windows for real orbits, and changing symbols near the cut. -/
namespace H
export Geom (c K rho)
noncomputable section
variable [Geom] {x x' : ℤ → ℝ} {σ σ' τ : ℤ → Bool} {s t : ℤ} {D : ℝ}

theorem yy_loc (h : ∀ s, t - 62 ≤ s → s ≤ t → σ s = τ s) : yy c x σ t = yy c x τ t := by
  rw [yy, h t (by omega) le_rfl, Geom.c_loc (agree_past fun s a b => h s a b.le), yy]

def Core (x : ℤ → ℝ) (σ : ℤ → Bool) (t : ℤ) : Prop := yy c x σ t ≤ rho (past σ t)

theorem sizes (p) : 0 < tol ∧ tol1 = 2 ^ 19 * tol ∧ 16 * tol ≤ rho p ∧ rho p ≤ tol1 / 4 := ⟨tol_pos, tol1_eq, Geom.rho_mem p⟩
theorem Core.abs (h : Core x σ t) (l : Ok c x σ t) : |x t - c (past σ t)| ≤ rho (past σ t) :=
  abs_yy (c := c) ▸ abs_le.2 ⟨by linarith [l.2, sizes (past σ t)], h⟩
theorem Core.small (h : Core x σ t) : ¬tol1 < yy c x σ t := not_lt.2 (le_trans h (by linarith [sizes (past σ t)]))
theorem core_zone (h : yy c x σ t ≤ tol) : Core x σ t := h.trans (by linarith [sizes (past σ t)])
theorem Core.quiet (h : Core x σ t) (l : Leg c x σ t) (s) (k : t < s ∧ s ≤ t + 80 := by omega) : tol1 < yy c x σ s :=
  (Geom.follow l h).2.1.2 s k.1 (by omega)

structure Pair (x x' : ℤ → ℝ) (σ σ' : ℤ → Bool) (t : ℤ) : Prop where
  l : Leg c x σ t
  r : Leg c x' σ' t
  past : ∀ s, t - 62 ≤ s → s ≤ t → σ s = σ' s
  fut : |x t - x' t| ≤ tol1 ∨ Agree 62 (fut σ (t + 1)) (fut σ' (t + 1))

theorem Leg.pair (l : Leg c x σ t) (r : Leg c x' σ' t) (h : ∀ s, t - 62 ≤ s → s ≤ t + 62 → σ s = σ' s) : Pair x x' σ σ' t :=
  ⟨l, r, fun s a _ => h s a (by omega), .inr (agree_fut.2 fun s _ _ => h s (by omega) (by omega))⟩
theorem Pair.agree (h : Pair x x' σ σ' t) : Agree 62 (H.past σ t) (H.past σ' t) := agree_past fun s a b => h.past s a b.le
theorem Pair.ok (h : Pair x x' σ σ' t) : Ok c x' σ t := by rw [Ok, yy_loc h.past]; /-> ⊢ Trap x' t ∧ -tol ≤ yy c x' σ' t -/ exact h.r.ok t

def force (a b : ℝ) : ℝ := |a + b| - (|a| + |b|) / 4
omit [Geom] in
theorem force_pos {a b : ℝ} (h : 0 ≤ a) (g : 0 ≤ b) : force a b = 0.75 * (a + b) := by
  rw [force, abs_of_nonneg h, abs_of_nonneg g, abs_of_nonneg (add_nonneg h g)]; /-> ⊢ a + b - (a + b) / 4 = 0.75 * (a + b) -/ ring

theorem Pair.cw {Y o} (h : Pair x x' σ σ' t) (w : CW c (H.past σ t) Y o) (k : tol ≤ Y) (a : yy c x σ t ≤ Y) (b : yy c x' σ t ≤ Y)
    (d : ∀ s, Reach c x σ t s → |x s - x' s| ≤ D) : force (yy c x σ t) (yy c x' σ t) * |x t - x' t| ≤ o * D := by
  have := w h.l h.r .rfl h.agree (abs_yy (c := c) ▸ abs_le.2 ⟨by linarith [(h.l.ok t).2], a⟩)
    (abs_yy (c := c) ▸ abs_le.2 ⟨by linarith [h.ok.2], b⟩) (h.l.1.hyp d)
  --> this : nrm ((x t - (algebraMap ℝ ℝ) (c (H.past σ t)) + (algebraMap ℝ ℝ) (x' t - c (H.past σ t))) * (x t - (algebraMap ℝ ℝ) (x' t))) ≤ (nrm (x t - (algebraMap ℝ ℝ) (c (H.past σ t))) + |x' t - c (H.past σ t)|) / 4 * nrm (x t - (algebraMap ℝ ℝ) (x' t)) + o * D
  simp [force, yy, ← mul_add] at this ⊢
  --> this : |x t - c (H.past σ t) + (x' t - c (H.past σ t))| * |x t - x' t| ≤ (|x t - c (H.past σ t)| + |x' t - c (H.past σ t)|) / 4 * |x t - x' t| + o * D
  --> ⊢ (|x t - c (H.past σ t) + (x' t - c (H.past σ t))| - (|x t - c (H.past σ t)| + |x' t - c (H.past σ t)|) / 4) * |x t - x' t| ≤ o * D
  linarith

theorem Pair.real (h : Pair x x' σ σ' t) (d : ∀ s, Reach c x σ t s → |x s - x' s| ≤ D) :
    |x t - x' t| ≤ 0.99 * D ∧ |x t - x' t| * tol1 ≤ 0.99 * max (yy c x σ t) (yy c x' σ t) * D ∨
      Core x σ t ∧ force (yy c x σ t) (yy c x' σ t) * |x t - x' t| ≤ tol / 50 * D := by
  have z := sizes (H.past σ t)
  --> z : 0 < tol ∧ tol1 = 2 ^ 19 * tol ∧ 16 * tol ≤ rho (H.past σ t) ∧ rho (H.past σ t) ≤ tol1 / 4
  have : 0 ≤ D := (abs_nonneg _).trans (d t ⟨by omega, by omega⟩)
  rcases lt_or_ge (rho (H.past σ t)) (max (yy c x σ t) (yy c x' σ t)) with k | k
  --> k : rho (H.past σ t) < max (yy c x σ t) (yy c x' σ t)
  · have f : |x t - x' t| ≤ _ := Geom.far h.l h.r h.past h.fut k (h.l.1.hyp d)
    --> f : |x t - x' t| ≤ 0.99 * min 1 (max (yy c x σ t) (yy c x' σ t) / tol1) * D
    refine .inl ⟨f.trans (by grw [min_le_left]; simp), (le_div_iff₀ (by linarith)).1 (f.trans ?_)⟩
    --> ⊢ 0.99 * min 1 (max (yy c x σ t) (yy c x' σ t) / tol1) * D ≤ 0.99 * max (yy c x σ t) (yy c x' σ t) * D / tol1
    grw [min_le_right]; apply le_of_eq; /-> ⊢ 0.99 * (max (yy c x σ t) (yy c x' σ t) / tol1) * D = 0.99 * max (yy c x σ t) (yy c x' σ t) * D / tol1 -/ ring
  --> k : max (yy c x σ t) (yy c x' σ t) ≤ rho (H.past σ t)
  · rw [max_le_iff] at k
    --> k : yy c x σ t ≤ rho (H.past σ t) ∧ yy c x' σ t ≤ rho (H.past σ t)
    exact .inr ⟨k.1, h.cw (Geom.core _) (by linarith) k.1 k.2 d⟩

/-- Pairs of orbits that are further than `γ` from the cut are hyperbolic. -/
structure Gam (p : Seq) (γ : ℝ) : Prop where
  pos : 0 < γ
  le : γ ≤ tol
  cw : CW c p tol (1.48 * γ)

theorem Pair.contract {γ} (h : Pair x x' σ σ' t) (g : Gam (H.past σ t) γ) (a : γ ≤ yy c x σ t) (b : γ ≤ yy c x' σ t)
    (d : ∀ s, Reach c x σ t s → |x s - x' s| ≤ D) : |x t - x' t| ≤ 0.99 * D := by
  have n := abs_nonneg (x t - x' t)
  --> n : 0 ≤ |x t - x' t|
  have p := g.pos
  --> p : 0 < γ
  have e := force_pos (p.le.trans a) (p.le.trans b)
  --> e : force (yy c x σ t) (yy c x' σ t) = 0.75 * (yy c x σ t + yy c x' σ t)
  by_cases k : yy c x σ t + yy c x' σ t ≤ tol
  --> k : yy c x σ t + yy c x' σ t ≤ tol
  · have := e ▸ h.cw g.cw le_rfl (by linarith) (by linarith) d
    --> this : 0.75 * (yy c x σ t + yy c x' σ t) * |x t - x' t| ≤ 1.48 * γ * D
    exact le_of_mul_le_mul_left (by nlinarith) p
  --> k : ¬yy c x σ t + yy c x' σ t ≤ tol
  rcases e ▸ h.real d with l | ⟨-, l⟩
  --> l : |x t - x' t| ≤ 0.99 * D ∧ |x t - x' t| * tol1 ≤ 0.99 * max (yy c x σ t) (yy c x' σ t) * D
  exacts [l.1, le_of_mul_le_mul_left (by nlinarith [tol_pos]) tol_pos]

omit [Geom] in
theorem Hyp.nonneg {A : Type} [CommRing A] [Algebra ℝ A] [Nm A] {c} {u : ℤ → A} (h : Hyp c x x' σ t u D) : 0 ≤ D :=
  (Nm.nonneg _).trans (h.bound t ⟨by omega, by omega⟩)

omit [Geom] in
theorem CW.mono {c p Y Y' o o'} (h : CW c p Y o) (a : Y' ≤ Y) (b : o ≤ o') : CW c p Y' o' := fun l r p q y y' k =>
  (h l r p q (y.trans a) (y'.trans a) k).trans (by have := k.nonneg; /-> this : 0 ≤ D✝  ⊢ (nrm (u✝ t✝ - (algebraMap ℝ A✝) (c p✝)) + |x'✝ t✝ - c p✝|) / 4 * nrm (u✝ t✝ - (algebraMap ℝ A✝) (x'✝ t✝)) + o * D✝ ≤ (nrm (u✝ t✝ - (algebraMap ℝ A✝) (c p✝)) + |x'✝ t✝ - c p✝|) / 4 * nrm (u✝ t✝ - (algebraMap ℝ A✝) (x'✝ t✝)) + o' * D✝ -/ gcongr)

theorem gam_tol (p) : Gam p tol := ⟨tol_pos, le_rfl, CW.mono (Geom.core p) (by linarith [sizes p]) (by linarith [tol_pos])⟩

def Same (x : ℤ → ℝ) (σ τ : ℤ → Bool) (s : ℤ) : Prop :=
  Agree 62 (past τ s) (past σ s) ∨ tol1 < yy c x σ s ∧ tol1 < yy c x τ s

theorem Same.cases (h : Same x σ τ s) (k : τ s ≠ σ s → |yy c x σ s| ≤ tol) : tol1 < yy c x σ s ∧ tol1 < yy c x τ s ∨
    rho (past τ s) = rho (past σ s) ∧ |yy c x τ s| = |yy c x σ s| ∧ (yy c x τ s = yy c x σ s ∨ τ s ≠ σ s ∧ |yy c x σ s| ≤ tol) := by
  refine h.symm.imp id fun a => ⟨Geom.rho_loc a, by simp [abs_yy, Geom.c_loc a], ?_⟩
  --> a : Agree 62 (past τ s) (past σ s)  ⊢ yy c x τ s = yy c x σ s ∨ τ s ≠ σ s ∧ |yy c x σ s| ≤ tol
  by_cases e : τ s = σ s
  --> e : τ s = σ s
  exacts [.inl (by simp [yy, e, Geom.c_loc a]), .inr ⟨e, k e⟩]

theorem Same.iff (h : Same x σ τ s) (k : τ s ≠ σ s → |yy c x σ s| ≤ tol) :
    (Ok c x τ s ↔ Ok c x σ s) ∧ (Core x τ s ↔ Core x σ s) := by
  have := sizes (past σ s); have := sizes (past τ s); have := h.cases k
  --> this✝¹ : 0 < tol ∧ tol1 = 2 ^ 19 * tol ∧ 16 * tol ≤ rho (past σ s) ∧ rho (past σ s) ≤ tol1 / 4
  --> this✝ : 0 < tol ∧ tol1 = 2 ^ 19 * tol ∧ 16 * tol ≤ rho (past τ s) ∧ rho (past τ s) ≤ tol1 / 4
  --> this : tol1 < yy c x σ s ∧ tol1 < yy c x τ s ∨ rho (past τ s) = rho (past σ s) ∧ |yy c x τ s| = |yy c x σ s| ∧ (yy c x τ s = yy c x σ s ∨ τ s ≠ σ s ∧ |yy c x σ s| ≤ tol)
  unfold Ok Core
  --> ⊢ (Trap x s ∧ -tol ≤ yy c x τ s ↔ Trap x s ∧ -tol ≤ yy c x σ s) ∧ (yy c x τ s ≤ rho (past τ s) ↔ yy c x σ s ≤ rho (past σ s))
  grind

theorem Leg.flip (l : Leg c x σ t) (h : ∀ s, τ s ≠ σ s → t ≤ s ∧ |yy c x σ s| ≤ tol) (s) : Same x σ τ s := by
  induction s using Int.strongRec (m := t) with
  --> k : s < t
  | lt s k => exact .inl (agree_past fun r _ _ => by_contra fun e => by have := (h r e).1; /-> r : ℤ;  x✝¹ : s - ↑62 ≤ r;  x✝ : r < s;  e : ¬τ r = σ r;  this : t ≤ r  ⊢ False -/ omega)
  | ge s k ih =>
    --> k : s ≥ t;  ih : ∀ k < s, Same x σ τ k
    by_cases! a : ∀ r, s - 62 ≤ r → r < s → τ r = σ r
    --> a : ∀ (r : ℤ), s - 62 ≤ r → r < s → τ r = σ r
    · exact .inl (agree_past a)
    --> a : ∃ r, s - 62 ≤ r ∧ r < s ∧ τ r ≠ σ r
    obtain ⟨r, a, b, e⟩ := a
    --> r : ℤ;  a : s - 62 ≤ r;  b : r < s;  e : τ r ≠ σ r
    obtain ⟨tr, zr⟩ := h r e
    --> tr : t ≤ r;  zr : |yy c x σ r| ≤ tol
    have iff (j) (k : j < s) := (ih j k).iff fun e => (h j e).2
    --> iff : ∀ j < s, (Ok c x τ j ↔ Ok c x σ j) ∧ (Core x τ j ↔ Core x σ j)
    have cr := core_zone (Fx.ahi zr)
    --> cr : Core x σ r
    have q := cr.quiet (l.mono r) s
    --> q : tol1 < yy c x σ s
    obtain ⟨υ, e, -, lυ⟩ := l.1.extend (σ := τ) (s := r) (t := s) fun j _ k => (iff j k).1.2 (l.ok j)
    --> υ : ℤ → Bool;  e : ∀ s_1 < s, υ s_1 = τ s_1;  lυ : Leg c x υ r
    have pe : past υ r = past τ r := past_congr fun j _ => e j (by omega)
    have cυ : Core x υ r := by rw [Core, yy, pe, e r b]; /-> ⊢ sg (τ r) * (x r - c (past τ r)) ≤ rho (past τ r) -/ exact (iff r b).2.2 cr
    have f := (Geom.follow lυ cυ).1
    --> f : Agree 80 (fut υ (r + 1)) (K (past υ r))
    rw [pe, Geom.K_loc ((ih r b).resolve_right fun k => cr.small k.1)] at f
    --> f : Agree 80 (fut υ (r + 1)) (K (past σ r))
    refine .inr ⟨q, (cυ.quiet lυ s).trans_eq (yy_congr fun j k => k.lt_or_eq.elim (e j) ?_)⟩
    --> j : ℤ;  k : j ≤ s  ⊢ j = s → υ j = τ j
    rintro rfl
    --> k✝ : j ≥ t;  ih : ∀ k < j, Same x σ τ k;  a : j - 62 ≤ r;  b : r < j
    --> iff : ∀ j_1 < j, (Ok c x τ j_1 ↔ Ok c x σ j_1) ∧ (Core x τ j_1 ↔ Core x σ j_1);  q : tol1 < yy c x σ j
    --> e : ∀ s < j, υ s = τ s;  k : j ≤ j
    rw [agree_fut.1 (f.trans (Geom.follow (l.mono r) cr).1.symm) j (by omega) (by omega)]
    --> ⊢ σ j = τ j
    by_contra e
    --> e : ¬σ j = τ j  ⊢ False
    linarith [Fx.ahi (h j (Ne.symm e)).2, tol_lt]

/-- Every visit to the core from `t` on has an earlier one. -/
def Warm (x : ℤ → ℝ) (σ : ℤ → Bool) (t : ℤ) : Prop :=
  Leg c x σ t ∧ ∀ s, t ≤ s → Core x σ s → ∃ r < s, Core x σ r ∧ Leg c x σ r

theorem Warm.mono (h : Warm x σ t) (s) (k : t ≤ s := by omega) : Warm x σ s := ⟨h.1.mono s, fun r _ => h.2 r (by omega)⟩
theorem Core.warm (h : Core x σ t) (l : Leg c x σ t) (s) (k : t < s := by omega) : Warm x σ s :=
  ⟨l.mono s, fun _ _ _ => ⟨t, by omega, h, l⟩⟩

theorem Leg.warm (l : Leg c x σ t) : ∃ s, Warm x σ s := by
  by_cases h : ∃ s, t ≤ s ∧ Core x σ s
  --> h : ∃ s, t ≤ s ∧ Core x σ s
  · obtain ⟨s, a, b⟩ := h
    --> s : ℤ;  a : t ≤ s;  b : Core x σ s
    exact ⟨_, b.warm (l.mono s) (s + 1)⟩
  --> h : ¬∃ s, t ≤ s ∧ Core x σ s
  · exact ⟨t, l, fun s a b => (h ⟨s, a, b⟩).elim⟩

theorem Warm.flip (l : Warm x σ t) (h : ∀ s, τ s ≠ σ s → t ≤ s ∧ |yy c x σ s| ≤ tol) : Warm x τ t := by
  have (s : ℤ) := (l.1.flip h s).iff fun e => (h s e).2
  --> this : ∀ (s : ℤ), (Ok c x τ s ↔ Ok c x σ s) ∧ (Core x τ s ↔ Core x σ s)
  simpa only [Warm, Leg, this] using l

omit [Geom] in
@[simp] theorem past_update (b) : past (Function.update σ t b) t = past σ t := past_congr fun s k => by simp [k.ne]
omit [Geom] in
@[simp] theorem fut_update (b) : fut (Function.update σ t b) (t + 1) = fut σ (t + 1) := funext fun i => Function.update_of_ne (by omega) ..

theorem update_zone (y : |yy c x σ t| ≤ tol) (k : s ≤ t) (b r) (e : Function.update σ t b r ≠ σ r) : s ≤ r ∧ |yy c x σ r| ≤ tol := by
  obtain rfl : r = t := by_contra fun h => by simp [h] at e
  exact ⟨k, y⟩

theorem Leg.update (l : Leg c x σ s) (y : |yy c x σ t| ≤ tol) (b) (k : s ≤ t := by omega) : Leg c x (Function.update σ t b) s :=
  ⟨l.1, fun r m => ((l.flip (update_zone y k b) r).iff fun e => (update_zone y k b r e).2).1.2 (l.2 r m)⟩

/-- Both symbols can follow this past. -/
def Adm (p : Seq) : Prop := ∀ b, ∃ x σ t, Leg c x σ (t - 80) ∧ Agree 80 p (past σ t) ∧ σ t = b
def Deep (x : ℤ → ℝ) (t : ℤ) : Prop := ∀ s, t - 94 ≤ s → Trap x s

theorem Leg.adm (l : Leg c x σ (t - 80)) (y : |yy c x σ t| ≤ tol) : Adm (past σ t) :=
  fun b => ⟨x, _, t, l.update y b, by simp [Agree], by simp⟩

omit [Geom] in
theorem past_shift (n : ℤ) : past (fun s => σ (s + n)) t = past σ (t + n) := funext fun i => congrArg σ (by omega)

theorem Leg.shift {n} (l : Leg c x σ (t + n)) : Leg c (fun s => x (s + n)) (fun s => σ (s + n)) t :=
  ⟨l.1.shift n, fun s _ => by simpa only [Ok, Trap, yy, past_shift, add_right_comm s 1] using l.ok (s + n)⟩

theorem Warm.shift {n} (l : Warm x σ (t + n)) : Warm (fun s => x (s + n)) (fun s => σ (s + n)) t := by
  refine ⟨l.1.shift, fun s k h => ?_⟩
  --> s : ℤ;  k : t ≤ s;  h : Core (fun s => x (s + n)) (fun s => σ (s + n)) s
  --> ⊢ ∃ r < s, Core (fun s => x (s + n)) (fun s => σ (s + n)) r ∧ Leg c (fun s => x (s + n)) (fun s => σ (s + n)) r
  simp only [Core, yy, past_shift] at h ⊢
  --> h : sg (σ (s + n)) * (x (s + n) - c (past σ (s + n))) ≤ rho (past σ (s + n))
  --> ⊢ ∃ r < s, sg (σ (r + n)) * (x (r + n) - c (past σ (r + n))) ≤ rho (past σ (r + n)) ∧ …
  obtain ⟨r, a, b, d⟩ := l.2 (s + n) (by omega) h
  --> r : ℤ;  a : r < s + n;  b : Core x σ r;  d : Leg c x σ r
  exact ⟨r - n, by omega, by rwa [sub_add_cancel], Leg.shift (by simpa)⟩

end
end H
end

section -- H.Path
/-! Finding an orbit with a given itinerary on a path of orbits. -/
namespace H
open Set Filter Topology Fx
noncomputable section

def Exit (e : ℝ) (y : ℕ → ℝ) (n : ℕ) : Prop := (∀ i < n, -e ≤ y i) ∧ y n ≤ e

theorem realise {I : Set ℝ} {y : ℝ → ℕ → ℝ} {e a b m n} (col : ℕ → Bool) (con : IsPreconnected I)
    (ct : ∀ i, ContinuousOn (y · i) I) (pos : 0 ≤ e) (h : ∀ v ∈ I, ∀ m n, m < n → Exit e (y v) m → Exit e (y v) n → col m = col n)
    (ha : a ∈ I) (hb : b ∈ I) (ea : Exit e (y a) m) (eb : Exit e (y b) n) (ne : col m ≠ col n) : ∃ v ∈ I, ∀ i, 0 ≤ y v i := by
  by_contra! k
  --> k : ∀ v ∈ I, ∃ i, y v i < 0  ⊢ False
  have same {v m n} (k : v ∈ I) (a : Exit e (y v) m) (b : Exit e (y v) n) : col m = col n := by
    rcases lt_trichotomy m n with l | rfl | l
    --> l : m < n
    exacts [h v k m n l a b, rfl, (h v k n m l b a).symm]
  have first {v i} (k : y v i < 0) : ∃ n ≤ i, Exit e (y v) n ∧ y v n < 0 :=
    have x : ∃ i, y v i < 0 := ⟨i, k⟩
    ⟨_, Nat.find_min' x k, ⟨fun i l => by linarith [not_lt.1 (Nat.find_min x l)], (Nat.find_spec x).le.trans pos⟩, Nat.find_spec x⟩
  choose! i hi using k
  --> i : ℝ → ℕ;  hi : ∀ v ∈ I, y v (i v) < 0
  choose! N _ ex neg using fun v k => first (hi v k)
  --> N : ℝ → ℕ;  h✝ : ∀ v ∈ I, N v ≤ i v;  ex : ∀ v ∈ I, Exit e (y v) (N v);  neg : ∀ v ∈ I, y v (N v) < 0
  refine ne ((same ha ea (ex a ha)).trans ((con.constant (f := fun v => col (N v)) (fun v k => ?_) ha hb).trans (same hb (ex b hb) eb)))
  --> v : ℝ;  k : v ∈ I  ⊢ ContinuousWithinAt (fun v => col (N v)) I v
  refine tendsto_nhds_of_eventually_eq ?_
  --> ⊢ ∀ᶠ (x' : ℝ) in 𝓝[I] v, col (N x') = (fun v => col (N v)) v
  filter_upwards [self_mem_nhdsWithin, (ct _ v k).eventually_lt_const (neg v k), (finite_le_nat (N v)).eventually_all.2
    fun i _ => eventually_imp_distrib_left.2 fun l : 0 < y v i => (ct i v k).eventually_const_lt l] with w j l g
  --> w : ℝ;  j : w ∈ I;  l : y w (N v) < 0;  g : ∀ i ≤ N v, 0 < y v i → 0 < y w i  ⊢ col (N w) = col (N v)
  obtain ⟨n, a, b, d⟩ := first l
  --> ha : a✝ ∈ I;  hb : b✝ ∈ I;  ea : Exit e (y a✝) m;  eb : Exit e (y b✝) n✝;  ne : col m ≠ col n✝
  --> a : n ≤ N v;  b : Exit e (y w) n;  d : y w n < 0
  exact (same j (ex w j) b).trans (same k ⟨fun i l => (ex v k).1 i (by omega), (not_lt.1 (mt (g n a) d.not_gt)).trans pos⟩ (ex v k))

variable [Geom] {x x' : ℤ → ℝ} {σ σ' τ : ℤ → Bool} {s t : ℤ} {e : ℝ} {m n : ℕ}

def ys (x : ℤ → ℝ) (τ : ℤ → Bool) (t : ℤ) (i : ℕ) : ℝ := yy c x τ (t + i)
def Start (x : ℤ → ℝ) (τ : ℤ → Bool) (t : ℤ) : Prop := Orb x ∧ ∀ r, t - 80 ≤ r → r < t → Ok c x τ r

theorem Leg.start (l : Leg c x σ t) : Start x σ t := ⟨l.1, fun r a _ => l.2 r a⟩
theorem Start.congr (l : Start x σ t) (h : ∀ s < t, τ s = σ s) : Start x τ t :=
  ⟨l.1, fun r a b => by rw [Ok, yy_congr (t := r) fun s _ => h s (by omega)]; exact l.2 r a b⟩

theorem Start.leg (l : Start x σ t) (h : ∀ i, 0 ≤ ys x σ t i) : Leg c x σ t := by
  refine ⟨l.1, fun s k => (lt_or_ge s t).elim (l.2 s k) fun k => ?_⟩
  --> s : ℤ;  k✝ : t - 80 ≤ s;  k : t ≤ s  ⊢ Ok c x σ s
  obtain ⟨i, rfl⟩ := Int.le.dest k
  --> i : ℕ;  k✝ : t - 80 ≤ t + ↑i;  k : t ≤ t + ↑i  ⊢ Ok c x σ (t + ↑i)
  exact ⟨l.1.trapped (t := t) (fun s _ k => (l.2 s (by omega) k).1) _ (by omega), le_trans (by simp [tol_pos.le]) (h i)⟩

theorem Start.join (l : Start x σ (-80)) (g : Leg c x σ 0) : Leg c x σ (-80) := ⟨l.1, fun s k => (lt_or_ge _ _).elim (l.2 s k) (g.2 s)⟩

theorem Dev.exit (d : Dev n (fut σ t) (fut τ t) ∨ Dev n (fut τ t) (fut σ t)) (p : ∀ s < t, τ s = σ s)
    (h : ∀ i, -e ≤ ys x σ t i) : Exit e (ys x τ t) n := by
  have a := d.elim (·.agree.symm) (·.agree)
  --> a : Agree n (fut τ t) (fut σ t)
  have p (s) (k : s < t + n) := (lt_or_ge s t).elim (p s) (agree_fut.1 a s · k)
  --> p : ∀ s < t + ↑n, τ s = σ s
  refine ⟨fun i k => (h i).trans_eq (yy_congr fun s _ => p s (by omega)).symm, ?_⟩
  --> ⊢ ys x τ t n ≤ e
  have : τ (t + n) ≠ σ (t + n) := d.elim (·.ne.symm) (·.ne)
  rw [ys, yy, past_congr p, Bool.eq_not.2 this, sg_not, neg_mul, neg_le]
  --> ⊢ -e ≤ sg (σ (t + ↑n)) * (x (t + ↑n) - c (past σ (t + ↑n)))
  exact h n

/-- No orbit that follows `τ` to within `e` of the cut goes on below `τ`. -/
def Beyond (e : ℝ) (x : ℤ → ℝ) (τ : ℤ → Bool) (t : ℤ) : Prop :=
  ∀ σ (m n : ℕ), Leg c x σ t → (∀ r ≤ t + m, σ r = τ r) → yy c x σ (t + m) ≤ e → -e ≤ yy c x σ (t + m) →
    ¬Dev n (fut σ (t + m + 1)) (fut τ (t + m + 1))

theorem Start.exit (l : Start x τ t) (le : e ≤ tol) (ex : Exit e (ys x τ t) n) :
    ∃ σ, Leg c x σ t ∧ (∀ s < t + n, σ s = τ s) ∧ σ (t + n) = !τ (t + n) := by
  have lt (s) := @glue_lt (fun _ => !τ (t + n)) τ (t + n) s
  --> lt : ∀ s < t + ↑n, glue τ (t + ↑n) (fun x => !τ (t + ↑n)) s = τ s
  obtain ⟨σ, a, -, b⟩ := l.1.extend (c := c) (σ := glue τ (t + n) fun _ => !τ (t + n)) (s := t) (t := t + n + 1) fun r a b => by
    --> r : ℤ;  a : t - 80 ≤ r;  b : r < t + ↑n + 1  ⊢ Ok c x (glue τ (t + ↑n) fun x => !τ (t + ↑n)) r
    refine (lt_or_ge r t).elim ((l.congr fun s _ => lt s (by omega)).2 r a) fun k =>
      ⟨l.1.trapped (t := t) (fun s _ k => (l.2 s (by omega) k).1) _ (by omega), (neg_le_neg le).trans ?_⟩
    --> k : t ≤ r  ⊢ -e ≤ yy c x (glue τ (t + ↑n) fun x => !τ (t + ↑n)) r
    obtain ⟨i, rfl⟩ := Int.le.dest k
    --> i : ℕ;  a : t - 80 ≤ t + ↑i;  b : t + ↑i < t + ↑n + 1;  k : t ≤ t + ↑i
    --> ⊢ -e ≤ yy c x (glue τ (t + ↑n) fun x => !τ (t + ↑n)) (t + ↑i)
    obtain k | rfl : i < n ∨ i = n := by omega
    · exact (ex.1 i k).trans_eq (yy_congr fun s _ => lt s (by omega)).symm
    --> ⊢ -e ≤ yy c x (glue τ (t + ↑i) fun x => !τ (t + ↑i)) (t + ↑i)
    · simpa [ys, yy, glue] using ex.2
  --> σ : ℤ → Bool;  a : ∀ s < t + ↑n + 1, σ s = glue τ (t + ↑n) (fun x => !τ (t + ↑n)) s;  b : Leg c x σ t
  exact ⟨σ, b, fun s k => (a s (by omega)).trans (lt s k), by simp [a, glue]⟩

theorem realise_word {X : ℝ → ℤ → ℝ} {a b} (ct : ∀ s, ContinuousOn (X · s) (uIcc a b)) (pos : 0 ≤ e) (le : e ≤ tol)
    (h : ∀ v ∈ uIcc a b, Start (X v) τ t ∧ Beyond e (X v) τ t) (ea : Exit e (ys (X a) τ t) m) (eb : Exit e (ys (X b) τ t) n)
    (ne : gb (fut τ t) (m + 1) ≠ gb (fut τ t) (n + 1)) : ∃ v ∈ uIcc a b, ∀ i, 0 ≤ ys (X v) τ t i := by
  refine realise (y := fun v => ys (X v) τ t) (fun n => gb (fut τ t) (n + 1)) isPreconnected_uIcc
    (fun i => by have := ct (t + i); unfold ys yy; fun_prop) pos (fun v k m n l em en => ?_) left_mem_uIcc right_mem_uIcc ea eb ne
  --> ea : Exit e (ys (X a) τ t) m✝;  eb : Exit e (ys (X b) τ t) n✝
  --> ne : gb (fut τ t) (m✝ + 1) ≠ gb (fut τ t) (n✝ + 1);  v : ℝ;  k : v ∈ uIcc a b;  l : m < n
  --> em : Exit e (ys (X v) τ t) m;  en : Exit e (ys (X v) τ t) n
  --> ⊢ gb (fut τ t) (m + 1) = gb (fut τ t) (n + 1)
  obtain ⟨σ, lg, p, q⟩ := (h v k).1.exit le en
  --> σ : ℤ → Bool;  lg : Leg c (X v) σ t;  p : ∀ s < t + ↑n, σ s = τ s;  q : σ (t + ↑n) = !τ (t + ↑n)
  obtain ⟨j, rfl⟩ := Nat.exists_eq_add_of_le l
  --> eb : Exit e (ys (X b) τ t) n;  ne : gb (fut τ t) (m✝ + 1) ≠ gb (fut τ t) (n + 1);  j : ℕ
  --> l : m < m.succ + j;  en : Exit e (ys (X v) τ t) (m.succ + j);  p : ∀ s < t + ↑(m.succ + j), σ s = τ s
  --> q : σ (t + ↑(m.succ + j)) = !τ (t + ↑(m.succ + j))
  --> ⊢ gb (fut τ t) (m + 1) = gb (fut τ t) (m.succ + j + 1)
  have p' (s) (k : s ≤ t + m) := p s (by omega)
  --> p' : ∀ s ≤ t + ↑m, σ s = τ s
  have a : Agree j (fut σ (t + m + 1)) (fut τ (t + m + 1)) := fun i _ => p _ (by omega)
  rw [add_assoc, gb_add (m := j + 1), drop_fut, Nat.cast_succ, ← add_assoc]
  --> ⊢ gb (fut τ t) (m + 1) = (gb (fut τ t) m.succ ^^ gb (fut τ (t + ↑m + 1)) (j + 1))
  cases g : gb (fut τ (t + m + 1)) (j + 1)
  --> g : gb (fut τ (t + ↑m + 1)) (j + 1) = false  ⊢ gb (fut τ t) (m + 1) = (gb (fut τ t) m.succ ^^ false)
  · simp
  --> g : gb (fut τ (t + ↑m + 1)) (j + 1) = true  ⊢ gb (fut τ t) (m + 1) = (gb (fut τ t) m.succ ^^ true)
  refine ((h v k).2 σ m j lg p' (yy_congr p' ▸ em.2) (yy_congr p' ▸ en.1 m l) ⟨a, ?_, g⟩).elim
  --> ⊢ gb (fut σ (t + ↑m + 1)) (j + 1) = false
  push_cast [← add_assoc] at q
  --> q : σ (t + ↑m + 1 + ↑j) = !τ (t + ↑m + 1 + ↑j)
  simpa [gb, a.gb, fut, q] using g

theorem cover {f : ℝ → ℝ} (ct : Continuous f) {a b l r} (ha : f a ≤ l) (hb : r ≤ f b) (lt : l ≤ r) :
    ∃ a' b', uIcc a' b' ⊆ uIcc a b ∧ f a' = l ∧ f b' = r ∧ ∀ v ∈ uIcc a' b', f v ∈ Icc l r := by
  have ivt {a b y} (h : f a ≤ y) (g : y ≤ f b) : ∃ v ∈ uIcc a b, f v = y := intermediate_value_uIcc ct.continuousOn (mem_uIcc_of_le h g)
  have cp (y) : IsCompact {v ∈ uIcc a b | f v = y} := isCompact_uIcc.inter_right (isClosed_eq ct continuous_const)
  obtain ⟨⟨u, w⟩, ⟨hu, hw⟩, m⟩ := ((cp l).prod (cp r)).exists_isMinOn (f := fun p => |p.2 - p.1|)
    (.prod (ivt ha (lt.trans hb)) (ivt (ha.trans lt) hb)) (by fun_prop)
  --> u w : ℝ
  --> m : IsMinOn (fun p => |p.2 - p.1|) ({v | v ∈ uIcc a b ∧ f v = l} ×ˢ {v | v ∈ uIcc a b ∧ f v = r}) (u, w)
  --> hu : (u, w).1 ∈ {v | v ∈ uIcc a b ∧ f v = l};  hw : (u, w).2 ∈ {v | v ∈ uIcc a b ∧ f v = r}
  have sub : uIcc u w ⊆ _ := uIcc_subset_uIcc hu.1 hw.1
  --> sub : uIcc u w ⊆ uIcc a b
  refine ⟨u, w, sub, hu.2, hw.2, fun v k => ⟨not_lt.1 fun g => ?_, not_lt.1 fun g => ?_⟩⟩
  --> v : ℝ;  k : v ∈ uIcc u w;  g : f v < l  ⊢ False
  · obtain ⟨y, i, e⟩ := ivt g.le (hw.2 ▸ lt : l ≤ f w)
    --> y : ℝ;  i : y ∈ uIcc v (u, w).2;  e : f y = l
    have : |w - u| ≤ |w - y| := @m (y, w) ⟨⟨sub (uIcc_subset_uIcc_right k i), e⟩, hw⟩
    rw [mem_uIcc] at i k; clear * - i k this e g; /-> k : u ≤ v ∧ v ≤ w ∨ w ≤ v ∧ v ≤ u;  i : v ≤ y ∧ y ≤ (u, w).2 ∨ (u, w).2 ≤ y ∧ y ≤ v -/ grind
  --> v : ℝ;  k : v ∈ uIcc u w;  g : r < f v  ⊢ False
  · obtain ⟨y, i, e⟩ := ivt (hu.2 ▸ lt : f u ≤ r) g.le
    --> y : ℝ;  i : y ∈ uIcc (u, w).1 v;  e : f y = r
    have : |w - u| ≤ |y - u| := @m (u, y) ⟨hu, sub (uIcc_subset_uIcc_left k i), e⟩
    rw [mem_uIcc] at i k; clear * - i k this e g; /-> k : u ≤ v ∧ v ≤ w ∨ w ≤ v ∧ v ≤ u;  i : (u, w).1 ≤ y ∧ y ≤ v ∨ v ≤ y ∧ y ≤ (u, w).1 -/ grind

theorem box_path (t) (n : ℕ) : ∃ a b, orb t (a, 1) (t + n) = 0.4 ∧ orb t (b, 1) (t + n) = 1.15 ∧
    ∀ v ∈ uIcc a b, ∀ s, t - 1 ≤ s → s ≤ t + n → orb t (v, 1) s ∈ Icc 0.4 1.15 := by
  induction n with
  | zero =>
    --> ⊢ ∃ a b, orb t (a, 1) (t + ↑0) = 0.4 ∧ orb t (b, 1) (t + ↑0) = 1.15 ∧ ∀ v ∈ uIcc a b, ∀ (s : ℤ), t - 1 ≤ s → s ≤ t + ↑0 → orb t (v, 1) s ∈ Icc 0.4 1.15
    refine ⟨0.4, 1.15, by simp, by simp, fun v k s _ _ => ?_⟩
    --> v : ℝ;  k : v ∈ uIcc 0.4 1.15;  s : ℤ;  x✝¹ : t - 1 ≤ s;  x✝ : s ≤ t + ↑0
    obtain rfl | rfl : s = t ∨ s = t - 1 := by omega
    --> ⊢ orb s (v, 1) s ∈ Icc 0.4 1.15
    all_goals norm_num at k; norm_num [k]
  | succ n ih =>
    --> ih : ∃ a b, orb t (a, 1) (t + ↑n) = 0.4 ∧ orb t (b, 1) (t + ↑n) = 1.15 ∧ ∀ v ∈ uIcc a b, ∀ (s : ℤ), t - 1 ≤ s → s ≤ t + ↑n → orb t (v, 1) s ∈ Icc 0.4 1.15
    --> ⊢ ∃ a b, orb t (a, 1) (t + ↑(n + 1)) = 0.4 ∧ orb t (b, 1) (t + ↑(n + 1)) = 1.15 ∧ ∀ v ∈ uIcc a b, ∀ (s : ℤ), t - 1 ≤ s → s ≤ t + ↑(n + 1) → orb t (v, 1) s ∈ Icc 0.4 1.15
    obtain ⟨a, b, ha, hb, h⟩ := ih
    --> a b : ℝ;  ha : orb t (a, 1) (t + ↑n) = 0.4;  hb : orb t (b, 1) (t + ↑n) = 1.15
    --> h : ∀ v ∈ uIcc a b, ∀ (s : ℤ), t - 1 ≤ s → s ≤ t + ↑n → orb t (v, 1) s ∈ Icc 0.4 1.15
    obtain ⟨u, w, sub, hu, hw, g⟩ := cover (f := fun v => orb t (v, 1) (t + n + 1)) (a := b) (b := a) (l := 0.4) (r := 1.15) (by fun_prop)
      (by rw [orb_orb, hb, hen]; /-> ⊢ 6 / 5 - 1.15 ^ 2 + 2 / 5 * orb t (b, 1) (t + ↑n - 1) ≤ 0.4 -/ linarith [(h b right_mem_uIcc (t + n - 1) (by omega) (by omega)).2])
      (by rw [orb_orb, ha, hen]; linarith [(h a left_mem_uIcc (t + n - 1) (by omega) (by omega)).1]) (by norm_num)
    --> u w : ℝ;  sub : uIcc u w ⊆ uIcc b a;  hu : orb t (u, 1) (t + ↑n + 1) = 0.4
    --> hw : orb t (w, 1) (t + ↑n + 1) = 1.15;  g : ∀ v ∈ uIcc u w, orb t (v, 1) (t + ↑n + 1) ∈ Icc 0.4 1.15
    rw [Nat.cast_succ, ← add_assoc]
    --> ⊢ ∃ a b, orb t (a, 1) (t + ↑n + 1) = 0.4 ∧ orb t (b, 1) (t + ↑n + 1) = 1.15 ∧ ∀ v ∈ uIcc a b, ∀ (s : ℤ), t - 1 ≤ s → s ≤ t + ↑n + 1 → orb t (v, 1) s ∈ Icc 0.4 1.15
    exact ⟨u, w, hu, hw, fun v k s l m => m.eq_or_lt.elim (· ▸ g v k) fun _ => h v (uIcc_comm a b ▸ sub k) s l (by omega)⟩

theorem realise_plus (plus : ∀ s < 4, τ s = true) (h : ∀ x, Start x τ (-80) → Beyond 0 x τ 0) : ∃ x, Leg c x τ (-80) ∧ ∀ i, 0 ≤ ys x τ 0 i := by
  obtain ⟨a, b, ha, hb, box⟩ := box_path (-160) 160
  --> a b : ℝ;  ha : orb (-160) (a, 1) (-160 + ↑160) = 0.4;  hb : orb (-160) (b, 1) (-160 + ↑160) = 1.15
  --> box : ∀ v ∈ uIcc a b, ∀ (s : ℤ), -160 - 1 ≤ s → s ≤ -160 + ↑160 → orb (-160) (v, 1) s ∈ Icc 0.4 1.15
  have ends {x} (o : Orb x) (box : ∀ s : ℤ, -161 ≤ s → s ≤ 0 → x s ∈ Icc 0.4 1.15) :
      (x 0 = 0.4 → Exit 0 (ys x τ 0) 2) ∧ (x 0 = 1.15 → Exit 0 (ys x τ 0) 3) := by
    obtain ⟨a, _⟩ := box (-1) (by omega) (by omega); obtain ⟨b, _⟩ := box (-2) (by omega) (by omega)
    --> ha : orb (-160) (a✝, 1) (-160 + ↑160) = 0.4;  hb : orb (-160) (b✝, 1) (-160 + ↑160) = 1.15
    --> box✝ : ∀ v ∈ uIcc a✝ b✝, ∀ (s : ℤ), -160 - 1 ≤ s → s ≤ -160 + ↑160 → orb (-160) (v, 1) s ∈ Icc 0.4 1.15
    --> a : 0.4 ≤ x (-1);  right✝¹ : x (-1) ≤ 1.15;  b : 0.4 ≤ x (-2);  right✝ : x (-2) ≤ 1.15
    have e0 := o (-1); have e1 := o 0; have e2 := o 1; have e3 := o 2
    --> e0 : x (-1 + 1) = hen (x (-1)) (x (-1 - 1));  e1 : x (0 + 1) = hen (x 0) (x (0 - 1))
    --> e2 : x (1 + 1) = hen (x 1) (x (1 - 1));  e3 : x (2 + 1) = hen (x 2) (x (2 - 1))
    norm_num [hen] at e0 e1 e2 e3
    --> e0 : x 0 = 6 / 5 - x (-1) ^ 2 + 2 / 5 * x (-2);  e1 : x 1 = 6 / 5 - x 0 ^ 2 + 2 / 5 * x (-1)
    --> e2 : x 2 = 6 / 5 - x 1 ^ 2 + 2 / 5 * x 0;  e3 : x 3 = 6 / 5 - x 2 ^ 2 + 2 / 5 * x 1
    have k (t) := Geom.c_mem (past τ t)
    --> k : ∀ (t : ℤ), -0.2 < c (past τ t) ∧ c (past τ t) < 5e-2
    simp only [Exit, Nat.forall_lt_succ_right]
    --> ⊢ (x 0 = 0.4 → (((∀ m < 0, -0 ≤ ys x τ 0 m) ∧ -0 ≤ ys x τ 0 0) ∧ -0 ≤ ys x τ 0 1) ∧ ys x τ 0 2 ≤ 0) ∧ (x 0 = 1.15 → ((((∀ m < 0, -0 ≤ ys x τ 0 m) ∧ -0 ≤ ys x τ 0 0) ∧ -0 ≤ ys x τ 0 1) ∧ -0 ≤ ys x τ 0 2) ∧ ys x τ 0 3 ≤ 0)
    simp [ys, yy, plus, and_assoc]
    --> ⊢ (x 0 = 0.4 → c (past τ 0) ≤ x 0 ∧ c (past τ 1) ≤ x 1 ∧ x 2 ≤ c (past τ 2)) ∧ (x 0 = 1.15 → c (past τ 0) ≤ x 0 ∧ c (past τ 1) ≤ x 1 ∧ c (past τ 2) ≤ x 2 ∧ x 3 ≤ c (past τ 3))
    constructor <;> intro e <;> rw [e] at e0 e1
    --> e0 : 0.4 = 6 / 5 - x (-1) ^ 2 + 2 / 5 * x (-2);  e1 : x 1 = 6 / 5 - 0.4 ^ 2 + 2 / 5 * x (-1)
    --> e : x 0 = 0.4  ⊢ c (past τ 0) ≤ x 0 ∧ c (past τ 1) ≤ x 1 ∧ x 2 ≤ c (past τ 2)
    · have : 0.9 ≤ x (-1) := by nlinarith only [a, b, e0]
      and_intros <;> linarith [k 0, k 1, k 2, sq_nonneg (x 1 - 1.4)]
    --> e0 : 1.15 = 6 / 5 - x (-1) ^ 2 + 2 / 5 * x (-2);  e1 : x 1 = 6 / 5 - 1.15 ^ 2 + 2 / 5 * x (-1)
    --> e : x 0 = 1.15  ⊢ c (past τ 0) ≤ x 0 ∧ c (past τ 1) ≤ x 1 ∧ c (past τ 2) ≤ x 2 ∧ x 3 ≤ c (past τ 3)
    · have : 0.45 ≤ x (-1) := by nlinarith only [a, b, e0]
      have : x 1 ^ 2 ≤ 0.34 ^ 2 := by gcongr <;> linarith
      and_intros <;> linarith [k 0, k 1, k 2, k 3, sq_nonneg (x 2 - 1.5)]
  have st (v) (k : v ∈ uIcc a b) (t) (l : -80 ≤ t ∧ t ≤ 0) : Start (orb (-160) (v, 1)) τ t := ⟨orb_orb _ _, fun r _ _ => by
    --> v : ℝ;  k : v ∈ uIcc a b;  t : ℤ;  l : -80 ≤ t ∧ t ≤ 0;  r : ℤ;  x✝¹ : t - 80 ≤ r;  x✝ : r < t
    --> ⊢ Ok c (orb (-160) (v, 1)) τ r
    obtain ⟨a, b⟩ := box v k r (by omega) (by omega)
    --> ha : orb (-160) (a✝, 1) (-160 + ↑160) = 0.4;  hb : orb (-160) (b✝, 1) (-160 + ↑160) = 1.15
    --> box : ∀ v ∈ uIcc a✝ b✝, ∀ (s : ℤ), -160 - 1 ≤ s → s ≤ -160 + ↑160 → orb (-160) (v, 1) s ∈ Icc 0.4 1.15
    --> k : v ∈ uIcc a✝ b✝;  a : 0.4 ≤ orb (-160) (v, 1) r;  b : orb (-160) (v, 1) r ≤ 1.15
    refine ⟨⟨amk (by linarith) (by linarith), le_max_of_le_left (by linarith)⟩, ?_⟩
    --> ⊢ -tol ≤ yy c (orb (-160) (v, 1)) τ r
    rw [yy, plus r (by omega), sg_true]; /-> ⊢ -tol ≤ 1 * (orb (-160) (v, 1) r - c (past τ r)) -/ linarith [tol_pos, Geom.c_mem (past τ r)]⟩
  obtain ⟨v, k, l⟩ := realise_word (X := fun v => orb (-160) (v, 1)) (fun _ => by fun_prop) le_rfl tol_pos.le
    (fun v k => ⟨st v k 0 (by omega), h _ (st v k _ (by omega))⟩)
    ((ends (orb_orb _ _) (box a left_mem_uIcc)).1 ha) ((ends (orb_orb _ _) (box b right_mem_uIcc)).2 hb) (by simp [gb, fut, plus])
  --> v : ℝ;  k : v ∈ uIcc a b;  l : ∀ (i : ℕ), 0 ≤ ys (orb (-160) (v, 1)) τ 0 i
  exact ⟨_, (st v k _ (by omega)).join ((st v k _ (by omega)).leg l), l⟩

theorem Leg.plus (l : Leg c x σ t) : ∃ i : ℕ, σ (t + i) = true := by
  by_contra! h
  --> h : ∀ (i : ℕ), σ (t + ↑i) ≠ true  ⊢ False
  refine l.1.not_left (t := t) fun s k => (l.ok s).imp id fun g => ?_
  --> s : ℤ;  k : t ≤ s;  g : -tol ≤ yy c x σ s  ⊢ x s ≤ 6e-2
  obtain ⟨i, rfl⟩ := Int.le.dest k
  --> i : ℕ;  k : t ≤ t + ↑i;  g : -tol ≤ yy c x σ (t + ↑i)  ⊢ x (t + ↑i) ≤ 6e-2
  norm_num [yy, h, tol, sg] at g
  --> g : x (t + ↑i) ≤ c (past σ (t + ↑i)) + 1 / 17592186044416
  linarith [Geom.c_mem (past σ (t + i))]

end
end H
end

section -- H.Slide
/-! Sliding a point near the cut along its unstable leaf. -/
namespace H
open Set Filter Topology Fx
noncomputable section

theorem onto_ball {G : Set ℝ} {f : ℝ → ℝ} {a δ} (ct : Continuous f) (cp : IsCompact G) (inj : G.InjOn f) (ha : a ∈ G) (pos : 0 < δ)
    (op : ∀ v ∈ G, |f v - f a| < δ → G ∈ 𝓝 v) (y) (hy : |y - f a| ≤ δ) : ∃ v ∈ G, f v = y := by
  have int {v} (k : v ∈ G) (l : |f v - f a| < δ) : f v ∈ interior (f '' G) := by
    obtain ⟨b, d, m, n, sub⟩ := exists_Icc_mem_subset_of_mem_nhds (op v k l)
    --> b d : ℝ;  m : v ∈ Icc b d;  n : Icc b d ∈ 𝓝 v;  sub : Icc b d ⊆ G
    have ⟨p, q⟩ := Icc_mem_nhds_iff.1 n
    --> p : b < v;  q : v < d
    have le := m.1.trans m.2; have hb := left_mem_Icc.2 le; have hd := right_mem_Icc.2 le
    --> le : b ≤ d;  hb : b ∈ Icc b d;  hd : d ∈ Icc b d
    refine mem_interior_iff_mem_nhds.2 (mem_of_superset ?_ (image_mono sub))
    --> ⊢ f '' Icc b d ∈ 𝓝 (f v)
    rcases ct.continuousOn.strictMonoOn_of_injOn_Icc' le (inj.mono sub) with h | h
    --> h : StrictMonoOn f (Icc b d)
    exacts [mem_of_superset (Icc_mem_nhds (h hb m p) (h m hd q)) (intermediate_value_Icc le ct.continuousOn),
      mem_of_superset (Icc_mem_nhds (h m hd q) (h hb m p)) (intermediate_value_Icc' le ct.continuousOn)]
  have cl := (cp.image ct).isClosed.closure_interior_subset
  --> cl : closure (interior (f '' G)) ⊆ f '' G
  refine cl (closure_mono ((convex_ball (f a) δ).isPreconnected.subset_of_closure_inter_subset isOpen_interior
    ⟨_, Metric.mem_ball_self pos, int ha (by simpa)⟩ fun y k => ?_) (by rwa [closure_ball _ pos.ne']))
  --> hy : |y✝ - f a| ≤ δ;  k : y ∈ closure (interior (f '' G)) ∩ Metric.ball (f a) δ
  --> ⊢ y ∈ interior (f '' G)
  obtain ⟨v, m, rfl⟩ := cl k.1
  --> hy : |y - f a| ≤ δ;  v : ℝ;  m : v ∈ G;  k : f v ∈ closure (interior (f '' G)) ∩ Metric.ball (f a) δ
  --> ⊢ f v ∈ interior (f '' G)
  exact int m k.2

variable {x x' : ℤ → ℝ} {σ : ℤ → Bool} {r t : ℤ} {v w : ℝ}

def shot (x : ℤ → ℝ) (r : ℤ) (v : ℝ) : ℤ → ℝ := orb (r + 1) (v, x r)
theorem shot_orb : Orb (shot x r v) := orb_orb _ _
@[simp] theorem shot_zero : shot x r v r = x r := by simpa [shot] using orb_pred (r + 1) (v, x r)
@[simp] theorem shot_one : shot x r v (r + 1) = v := orb_self _ _
@[fun_prop] theorem shot_cont : Continuous (shot x r · t) := by unfold shot; /-> ⊢ Continuous fun x_1 => orb (r + 1) (x_1, x r) t -/ fun_prop
theorem Orb.shot (o : Orb x) : shot x r (x (r + 1)) = x := shot_orb.ext (t := r + 1) o (by simp) (by simp)

variable [Geom]

structure Gap (x : ℤ → ℝ) (σ : ℤ → Bool) (r t : ℤ) : Prop where
  leg : Leg c x σ r
  fst : Core x σ r
  snd : Core x σ t
  lt : r + 80 < t
  mid : ∀ j ∈ Ioo r t, ¬Core x σ j

def Good (x : ℤ → ℝ) (σ : ℤ → Bool) (r t : ℤ) (v : ℝ) : Prop :=
  |v - x (r + 1)| ≤ 1 / 2 ^ 76 ∧ |shot x r v t - x t| ≤ tol1 / 4 ∧ ∀ j ∈ Ioo r t, |shot x r v j - x j| ≤ min (yy c x σ j) tol1 / 2

variable (g : Gap x σ r t)
include g

theorem Gap.big {j} (k : j ∈ Ioo r t) : 16 * tol < yy c x σ j := (Geom.rho_mem _).1.trans_lt (not_le.1 (g.mid j k))

theorem Gap.good : Good x σ r t (x (r + 1)) := by
  simp only [Good, g.leg.1.shot, sub_self, abs_zero, tol1]
  --> ⊢ 0 ≤ 1 / 2 ^ 76 ∧ 0 ≤ 1 / 2 ^ 25 / 4 ∧ ∀ j ∈ Ioo r t, 0 ≤ min (yy c x σ j) (1 / 2 ^ 25) / 2
  exact ⟨by simp, by norm_num, fun j k => by have := g.big k; have : 0 < yy c x σ j := (by linarith [tol_pos]); /-> j : ℤ;  k : j ∈ Ioo r t -/ positivity⟩

theorem Gap.trap (h : Good x σ r t v) (s) (k : r - 13 ≤ s) : Trap (shot x r v) s := by
  have (n : ℕ) : n ≤ 13 → ∀ s, r - n ≤ s → s ≤ r + 1 → |shot x r v s - x s| ≤ 16 ^ n / 2 ^ 76 := by
    induction n with intro l s a b
    --> k : r - 13 ≤ s✝;  l : 0 ≤ 13;  a : r - ↑0 ≤ s;  b : s ≤ r + 1
    --> ⊢ |shot x r v s - x s| ≤ 16 ^ 0 / 2 ^ 76
    | zero => obtain rfl | rfl : s = r ∨ s = r + 1 := by omega
              --> ⊢ |shot x s v s - x s| ≤ 16 ^ 0 / 2 ^ 76
              exacts [by simp, by simpa using h.1]
    | succ n ih =>
      --> k : r - 13 ≤ s✝
      --> ih : n ≤ 13 → ∀ (s : ℤ), r - ↑n ≤ s → s ≤ r + 1 → |shot x r v s - x s| ≤ 16 ^ n / 2 ^ 76
      --> l : n + 1 ≤ 13;  a : r - ↑(n + 1) ≤ s;  b : s ≤ r + 1  ⊢ |shot x r v s - x s| ≤ 16 ^ (n + 1) / 2 ^ 76
      have ih := ih (by omega)
      --> ih : ∀ (s : ℤ), r - ↑n ≤ s → s ≤ r + 1 → |shot x r v s - x s| ≤ 16 ^ n / 2 ^ 76
      have : (16 : ℝ) ^ n ≤ 16 ^ 13 := by gcongr; simp; /-> ⊢ n ≤ 13 -/ omega
      have p : 0 < (16 : ℝ) ^ n := by positivity
      rw [pow_succ _ n]
      --> ⊢ |shot x r v s - x s| ≤ 16 ^ n * 16 / 2 ^ 76
      refine (le_or_gt (r - n) s).elim (fun a => by linarith [ih s a b]) fun _ => ?_
      --> x✝ : s < r - ↑n
      have d := ih (s + 1) (by omega) (by omega)
      --> d : |shot x r v (s + 1) - x (s + 1)| ≤ 16 ^ n / 2 ^ 76
      refine ale (aeq (amul (ady 5 1) (aadd (amul d (aadd d (amul (ady 2 0) (g.leg.ok (s + 1)).1.1))) (ih (s + 1 + 1) (by omega) (by omega)))) ?_) ?_
      --> ⊢ shot x r v s - x s = dy 5 1 * ((shot x r v (s + 1) - x (s + 1)) * (shot x r v (s + 1) - x (s + 1) + dy 2 0 * x (s + 1)) + (shot x r v (s + 1 + 1) - x (s + 1 + 1)))
      · rw [shot_orb (s + 1), g.leg.1 (s + 1)]; simp [hen, dy]; /-> ⊢ shot x r v s - x s = 5 / 2 * ((shot x r v (s + 1) - x (s + 1)) * (shot x r v (s + 1) - x (s + 1) + 2 * x (s + 1)) + (6 / 5 - shot x r v (s + 1) ^ 2 + 2 / 5 * shot x r v s - (6 / 5 - x (s + 1) ^ 2 + 2 / 5 * x s))) -/ ring
      --> ⊢ dy 5 1 * (16 ^ n / 2 ^ 76 * (16 ^ n / 2 ^ 76 + dy 2 0 * 2) + 16 ^ n / 2 ^ 76) ≤ 16 ^ n * 16 / 2 ^ 76
      · norm_num [dy]; /-> ⊢ 5 / 2 * (16 ^ n / 75557863725914323419136 * (16 ^ n / 75557863725914323419136 + 4) + 16 ^ n / 75557863725914323419136) ≤ 16 ^ n * 16 / 75557863725914323419136 -/ nlinarith only [this, p]
  exact shot_orb.trapped (t := r - 3) (fun s _ _ => g.leg.1.trap_near (fun j _ _ => (g.leg.ok j).1)
    ((this 13 le_rfl _ (by omega) (by omega)).trans (by norm_num)) ((this 13 le_rfl _ (by omega) (by omega)).trans (by norm_num))) s (by omega)

theorem Gap.far (h : Good x σ r t v) {j} (k : j ∈ Ioo r t) : tol ≤ yy c (shot x r v) σ j := by
  linarith [abs_le.1 ((@yy_sub c _ _ σ _).trans_le (h.2.2 j k)), g.big k, tol_pos, min_le_left (yy c x σ j) tol1]

theorem Gap.ok (h : Good x σ r t v) (j) (a : r < j) (b : j < t) : Ok c (shot x r v) σ j :=
  ⟨g.trap h j (by omega), by linarith [g.far h ⟨a, b⟩, tol_pos]⟩

theorem Gap.inner (h : Good x σ r t v) (h' : Good x σ r t w) : ∃ k ∈ Icc r t, |v - w| ≤ tol / 50 * |shot x r v k - shot x r w k| ∧
    ∀ s, r < s → s ≤ r + 80 → |shot x r v s - shot x r w s| ≤ |shot x r v k - shot x r w k| / 2 := by
  have ⟨k, a, b, d⟩ := (Geom.follow g.leg g.fst).2.2 (@shot_orb x r v) (@shot_orb x r w) shot_zero shot_zero (by simpa using h.1) (by simpa using h'.1)
  --> k : ℤ;  a : r < k;  b : Reach c x σ r k
  --> d : |shot x r v (r + 1) - shot x r w (r + 1)| ≤ tol / 50 * |shot x r v k - shot x r w k| ∧ ∀ (s : ℤ), r < s → s ≤ r + 80 → |shot x r v s - shot x r w s| ≤ |shot x r v k - shot x r w k| / 2
  exact ⟨k, ⟨a.le, not_lt.1 (g.snd.small ∘ b.2 t (by linarith [g.lt]))⟩, by simpa using d⟩

theorem Gap.lip (h : Good x σ r t v) (h' : Good x σ r t w) (s) (k : r ≤ s ∧ s ≤ t := by omega) :
    |shot x r v s - shot x r w s| ≤ |shot x r v t - shot x r w t| := by
  obtain ⟨j, ⟨a, b⟩, top⟩ := exists_max_image _ (fun s => |shot x r v s - shot x r w s|) (finite_Icc r t) ⟨s, k⟩
  --> j : ℤ;  top : ∀ b ∈ Icc r t, |shot x r v b - shot x r w b| ≤ |shot x r v j - shot x r w j|;  a : r ≤ j
  --> b : j ≤ t
  refine (top s k).trans ?_
  --> ⊢ |shot x r v j - shot x r w j| ≤ |shot x r v t - shot x r w t|
  have := abs_nonneg (shot x r v t - shot x r w t)
  --> this : 0 ≤ |shot x r v t - shot x r w t|
  obtain rfl | a := a.eq_or_lt; /-> top : ∀ b ∈ Icc r t, |shot x r v b - shot x r w b| ≤ |shot x r v r - shot x r w r|;  a : r ≤ r;  b : r ≤ t  ⊢ |shot x r v r - shot x r w r| ≤ |shot x r v t - shot x r w t| -/ simp
  --> a : r < j
  obtain rfl | b := b.eq_or_lt; /-> g : Gap x σ r j;  h : Good x σ r j v;  h' : Good x σ r j w;  k : r ≤ s ∧ s ≤ j;  top : ∀ b ∈ Icc r j, |shot x r v b - shot x r w b| ≤ |shot x r v j - shot x r w j|;  b : j ≤ j;  this : 0 ≤ |shot x r v j - shot x r w j|  ⊢ |shot x r v j - shot x r w j| ≤ |shot x r v j - shot x r w j| -/ rfl
  --> b : j < t
  rcases le_or_gt j (r + 80) with l | l
  --> l : j ≤ r + 80
  · have ⟨k, m, _, d⟩ := g.inner h h'
    --> k : ℤ;  m : k ∈ Icc r t;  left✝ : |v - w| ≤ tol / 50 * |shot x r v k - shot x r w k|
    --> d : ∀ (s : ℤ), r < s → s ≤ r + 80 → |shot x r v s - shot x r w s| ≤ |shot x r v k - shot x r w k| / 2
    linarith [d j a l, top k m]
  --> l : r + 80 < j
  have ext {v} (h : Good x σ r t v) := shot_orb.extend (s := j) fun s _ => g.ok h s (by omega)
  --> ext : ∀ {v : ℝ}, Good x σ r t v → ∃ τ, (∀ s < t, τ s = σ s) ∧ (∀ (s : ℤ), t ≤ s → 0 ≤ yy c (shot x r v) τ s) ∧ Leg c (shot x r v) τ j
  have ⟨τ, e, _, lg⟩ := ext h; have ⟨τ', e', _, lg'⟩ := ext h'
  --> τ : ℤ → Bool;  e : ∀ s < t, τ s = σ s;  left✝¹ : ∀ (s : ℤ), t ≤ s → 0 ≤ yy c (shot x r v) τ s
  --> lg : Leg c (shot x r v) τ j;  τ' : ℤ → Bool;  e' : ∀ s < t, τ' s = σ s
  --> left✝ : ∀ (s : ℤ), t ≤ s → 0 ≤ yy c (shot x r w) τ' s;  lg' : Leg c (shot x r w) τ' j
  have far {v} (h : Good x σ r t v) := (g.far h ⟨a, b⟩).trans (yy_congr fun s _ => e s (by omega)).ge
  --> far : ∀ {v : ℝ}, Good x σ r t v → tol ≤ yy c (shot x r v) τ j
  have := Pair.contract ⟨lg, lg', fun s _ _ => by rw [e, e'] <;> omega, .inl (ale (aeq (asub (h.2.2 j ⟨a, b⟩) (h'.2.2 j ⟨a, b⟩)) (by simp)) (by simp))⟩
    (gam_tol _) (far h) (far h') fun s ⟨_, k⟩ => top s ⟨by omega, not_lt.1 fun l => (k t b l).not_ge <| ahi <| by
      --> k✝ : r ≤ s✝ ∧ s✝ ≤ t;  x✝ : Reach c (shot x r v) τ j s;  left✝ : j - 80 ≤ s
      --> k : ∀ (j_1 : ℤ), j < j_1 → j_1 < s → tol1 < yy c (shot x r v) τ j_1;  l : t < s
      --> ⊢ AL (yy c (shot x r v) τ t) tol1
      rw [AL, abs_yy, past_congr e]
      --> ⊢ |shot x r v t - c (past σ t)| ≤ tol1
      linarith [abs_sub_le (shot x r v t) (x t) (c (past σ t)), h.2.1, g.snd.abs (g.leg.ok t), sizes (past σ t)]⟩
  --> this : |shot x r v j - shot x r w j| ≤ 0.99 * |shot x r v j - shot x r w j|
  linarith

theorem Gap.nhds (h : Good x σ r t v) (lt : |shot x r v t - x t| < tol1 / 4) : ∀ᶠ w in 𝓝 v, Good x σ r t w := by
  have ev {f : ℝ → ℝ} {b} (ct : Continuous f) (l : f v < b) : ∀ᶠ w in 𝓝 v, f w ≤ b := (ct.tendsto v).eventually_le_const l
  have lip (s k) := g.lip h g.good s k
  --> lip : ∀ (s : ℤ), r ≤ s ∧ s ≤ t → |shot x r v s - shot x r (x (r + 1)) s| ≤ |shot x r v t - shot x r (x (r + 1)) t|
  have ⟨k, m, d, _⟩ := g.inner h g.good
  --> k : ℤ;  m : k ∈ Icc r t;  d : |v - x (r + 1)| ≤ tol / 50 * |shot x r v k - shot x r (x (r + 1)) k|
  --> right✝ : ∀ (s : ℤ), r < s → s ≤ r + 80 → |shot x r v s - shot x r (x (r + 1)) s| ≤ |shot x r v k - shot x r (x (r + 1)) k| / 2
  rw [g.leg.1.shot] at lip d
  --> lip : ∀ (s : ℤ), r ≤ s ∧ s ≤ t → |shot x r v s - x s| ≤ |shot x r v t - x t|
  --> d : |v - x (r + 1)| ≤ tol / 50 * |shot x r v k - x k|
  refine (ev (by fun_prop) ?_).and ((ev (by fun_prop) lt).and ((finite_Ioo r t).eventually_all.2 fun j k => ev (by fun_prop) ?_))
  --> ⊢ |v - x (r + 1)| < 1 / 2 ^ 76
  · rw [tol] at d; rw [tol1] at lt; /-> lt : |shot x r v t - x t| < 1 / 2 ^ 25 / 4;  d : |v - x (r + 1)| ≤ 1 / 2 ^ 44 / 50 * |shot x r v k - x k| -/ linarith [lip k m]
  --> m : k✝ ∈ Icc r t;  d : |v - x (r + 1)| ≤ tol / 50 * |shot x r v k✝ - x k✝|
  --> right✝ : ∀ (s : ℤ), r < s → s ≤ r + 80 → … ≤ |shot x r v k✝ - shot x r (x (r + 1)) k✝| / 2;  j : ℤ
  --> k : j ∈ Ioo r t  ⊢ |shot x r v j - x j| < min (yy c x σ j) tol1 / 2
  have ⟨a, b⟩ := k
  --> a : r < j;  b : j < t
  have d := (lip j (by omega)).trans_lt lt; have z := sizes default
  --> d : |shot x r v j - x j| < tol1 / 4
  --> z : 0 < tol ∧ tol1 = 2 ^ 19 * tol ∧ 16 * tol ≤ rho default ∧ rho default ≤ tol1 / 4
  suffices |shot x r v j - x j| < yy c x σ j / 2 by clear * - this d z; /-> this : |shot x r v j - x j| < yy c x σ j / 2 -/ grind
  refine (le_or_gt j (r + 80)).elim (fun _ => by linarith [g.fst.quiet g.leg j]) fun _ => ?_
  --> x✝ : r + 80 < j
  have ⟨τ, e, _, lg⟩ := shot_orb.extend (s := j) fun s _ => g.ok h s (by omega)
  --> τ : ℤ → Bool;  e : ∀ s < t, τ s = σ s;  left✝ : ∀ (s : ℤ), t ≤ s → 0 ≤ yy c (shot x r v) τ s
  --> lg : Leg c (shot x r v) τ j
  have := ((Pair.real ⟨g.leg.mono j, lg, fun s _ _ => (e s (by omega)).symm, .inl (by rw [abs_sub_comm]; linarith)⟩ fun s ⟨_, k⟩ =>
    (abs_sub_comm _ _).trans_le ((lip s ⟨by omega, not_lt.1 (g.snd.small ∘ k t b)⟩).trans lt.le)).resolve_right (g.mid j k ·.1)).2
  --> this : |x j - shot x r v j| * tol1 ≤ 0.99 * max (yy c x σ j) (yy c (shot x r v) σ j) * (tol1 / 4)
  have y := ahi ((@yy_sub c (shot x r v) x σ j).le); have := g.big k
  --> y : yy c (shot x r v) σ j - yy c x σ j ≤ |shot x r v j - x j|;  this : 16 * tol < yy c x σ j
  simp only [tol1, tol, abs_sub_comm (x j)] at *
  --> lt : |shot x r v t - x t| < 1 / 2 ^ 25 / 4
  --> d✝ : |v - x (r + 1)| ≤ 1 / 2 ^ 44 / 50 * |shot x r v k✝ - x k✝|
  --> d : |shot x r v j - x j| < 1 / 2 ^ 25 / 4
  --> z : 0 < 1 / 2 ^ 44 ∧ 1 / 2 ^ 25 = 2 ^ 19 * (1 / 2 ^ 44) ∧ 16 * (1 / 2 ^ 44) ≤ rho default ∧ rho default ≤ 1 / 2 ^ 25 / 4
  --> this✝ : 16 * (1 / 2 ^ 44) < yy c x σ j
  --> this : |shot x r v j - x j| * (1 / 2 ^ 25) ≤ 0.99 * max (yy c x σ j) (yy c (shot x r v) σ j) * (1 / 2 ^ 25 / 4)
  rename_i f; clear * - y f this; /-> f : 16 * (1 / 2 ^ 44) < yy c x σ j -/ grind

omit g in
structure Leaf (Y : ℝ → ℤ → ℝ) (σ : ℤ → Bool) (t : ℤ) (I : Set ℝ) : Prop where
  orb : ∀ y, Orb (Y y)
  pt : ∀ y ∈ I, yy c (Y y) σ t = y ∧ Deep (Y y) t ∧ ∀ s, t - 80 ≤ s → s < t + 1 → Ok c (Y y) σ s
  lip : ∀ y ∈ I, ∀ u ∈ I, ∀ s, t - 80 ≤ s → s ≤ t → |Y y s - Y u s| ≤ |y - u|

omit g in
theorem Warm.slide (w : Warm x σ t) (co : Core x σ t) (pos : 0 ≤ yy c x σ t) :
    ∃ Y, Leaf Y σ t (Icc 0 (rho (past σ t))) ∧ Y (yy c x σ t) = x := by
  obtain ⟨r, ⟨l, cr, lg⟩, top⟩ := Int.exists_greatest_of_bdd ⟨t, fun _ h => le_of_lt (And.left h)⟩ (w.2 t le_rfl co)
  --> r : ℤ;  top : ∀ (z : ℤ), z < t ∧ Core x σ z ∧ Leg c x σ z → z ≤ r;  l : r < t;  cr : Core x σ r
  --> lg : Leg c x σ r
  have lt : r + 80 < t := not_le.1 fun _ => co.small (cr.quiet lg t)
  have g : Gap x σ r t := ⟨lg, cr, co, lt, fun j ⟨a, b⟩ k => a.not_ge (top j ⟨b, k, lg.mono j⟩)⟩
  have z := sizes (past σ t)
  --> z : 0 < tol ∧ tol1 = 2 ^ 19 * tol ∧ 16 * tol ≤ rho (past σ t) ∧ rho (past σ t) ≤ tol1 / 4
  have inj : InjOn (fun v => yy c (shot x r v) σ t) {v | Good x σ r t v} := fun v a u b e => by
    --> v : ℝ;  a : v ∈ {v | Good x σ r t v};  u : ℝ;  b : u ∈ {v | Good x σ r t v}
    --> e : (fun v => yy c (shot x r v) σ t) v = (fun v => yy c (shot x r v) σ t) u  ⊢ v = u
    simpa [← @yy_sub c _ _ σ t, e, sub_eq_zero] using g.lip a b (r + 1)
  have (y) (k : y ∈ Icc 0 (rho (past σ t))) := onto_ball (G := {v | Good x σ r t v}) (δ := tol1 / 4) (by unfold yy; /-> y : ℝ;  k : y ∈ Icc 0 (rho (past σ t))  ⊢ Continuous fun v => sg (σ t) * (shot x r v t - c (past σ t)) -/ fun_prop)
    ((isCompact_closedBall (x (r + 1)) (1 / 2 ^ 76)).of_isClosed_subset (by
      --> y : ℝ;  k : y ∈ Icc 0 (rho (past σ t))  ⊢ IsClosed {v | Good x σ r t v}
      simp only [Good, setOf_and, setOf_forall]
      --> ⊢ IsClosed ({a | |a - x (r + 1)| ≤ 1 / 2 ^ 76} ∩ ({a | |shot x r a t - x t| ≤ tol1 / 4} ∩ ⋂ i ∈ Ioo r t, {x_1 | |shot x r x_1 i - x i| ≤ min (yy c x σ i) tol1 / 2}))
      refine .inter ?_ (.inter ?_ (isClosed_biInter fun _ _ => ?_)) <;> apply isClosed_le <;> fun_prop) fun _ h => And.left h)
    inj g.good (by linarith) (fun v k l => g.nhds k (by rwa [yy_sub, lg.1.shot] at l)) y
    (by rw [lg.1.shot]; unfold Core at co; /-> co : yy c x σ t ≤ rho (past σ t);  y : ℝ;  k : y ∈ Icc 0 (rho (past σ t))  ⊢ |y - yy c x σ t| ≤ tol1 / 4 -/ apply amk <;> linarith [k.1, k.2])
  --> this : ∀ y ∈ Icc 0 (rho (past σ t)), ∃ v ∈ {v | Good x σ r t v}, yy c (shot x r v) σ t = y
  choose! V a e using this
  --> V : ℝ → ℝ;  a : ∀ y ∈ Icc 0 (rho (past σ t)), V y ∈ {v | Good x σ r t v}
  --> e : ∀ y ∈ Icc 0 (rho (past σ t)), yy c (shot x r (V y)) σ t = y
  refine ⟨fun y => shot x r (V y), ⟨fun _ => shot_orb, fun y k => ⟨e y k, fun s _ => g.trap (a y k) s (by omega), fun s _ _ => ?_⟩,
    fun y k u m s _ _ => ?_⟩, ?_⟩
  --> y : ℝ;  k : y ∈ Icc 0 (rho (past σ t));  s : ℤ;  x✝¹ : t - 80 ≤ s;  x✝ : s < t + 1
  --> ⊢ Ok c (shot x r (V y)) σ s
  · obtain l | rfl : s < t ∨ s = t := by omega
    exacts [g.ok (a y k) s (by omega) l, ⟨g.trap (a y k) s (by omega), by linarith [e y k, k.1]⟩]
  --> y : ℝ;  k : y ∈ Icc 0 (rho (past σ t));  u : ℝ;  m : u ∈ Icc 0 (rho (past σ t));  s : ℤ
  --> x✝¹ : t - 80 ≤ s;  x✝ : s ≤ t  ⊢ |shot x r (V y) s - shot x r (V u) s| ≤ |y - u|
  · simpa only [← @yy_sub c _ _ σ t, e y k, e u m] using g.lip (a y k) (a u m) s
  --> ⊢ (fun y => shot x r (V y)) (yy c x σ t) = x
  · simp only [inj (a _ ⟨pos, co⟩) g.good (by simpa only [lg.1.shot] using e _ ⟨pos, co⟩), lg.1.shot]

end
end H
end

section -- H.Between
/-! A point near the cut lies between two others on its leaf, in the model too. -/
namespace H
open Set Fx
noncomputable section
variable [Rate] {κ γ : Seq → ℝ} {E ε η e r v y : ℝ} {q : Seq} {x : ℤ → ℝ} {σ : ℤ → Bool} {t : ℤ} {N : ℕ}

def Avoid (κ : Seq → ℝ) (E : ℝ) : ℕ → Seq → Set ℝ
  | 0, _ => univ
  | k + 1, q => ⋃ s, (fun r => sg s * (κ q - r) / z) ⁻¹' (Ici E ∩ Avoid κ E k (cons s q))

theorem avoid_back {k} (s) (l : E ≤ r) (h : r ∈ Avoid κ E k (cons s q)) : κ q - sg s * (z * r) ∈ Avoid κ E (k + 1) q :=
  mem_iUnion.2 ⟨s, by simpa [← mul_assoc, z_pos.ne', l]⟩

theorem avoid_dense (pos : 0 < E) (big : ∀ q, 16 * E ≤ κ q) (q a) : ∃ r ∈ Icc a (a + 20 * E), ∀ k, r ∈ Avoid κ E k q := by
  have zs {x} (h : 0 ≤ x) : 0.68 * x ≤ z * x ∧ z * x ≤ 0.681 * x := ⟨by gcongr; exact Rate.lo.le, by gcongr; /-> x : ℝ;  h : 0 ≤ x  ⊢ z ≤ 0.681 -/ exact Rate.hi.le⟩
  have zE := zs pos.le
  --> zE : 0.68 * E ≤ z * E ∧ z * E ≤ 0.681 * E
  have ne (k) : ∀ q, (∀ a, ∃ r ∈ Icc a (a + 20 * E), r ∈ Avoid κ E k q) ∧ ∃ r ∈ Icc E (14.65 * E), r ∈ Avoid κ E k q := by
    induction k with intro q
    --> ⊢ (∀ (a : ℝ), ∃ r ∈ Icc a (a + 20 * E), r ∈ Avoid κ E 0 q) ∧ ∃ r ∈ Icc E (14.65 * E), r ∈ Avoid κ E 0 q
    | zero => exact ⟨fun a => ⟨a, ⟨le_rfl, by linarith⟩, trivial⟩, E, ⟨le_rfl, by linarith⟩, trivial⟩
    | succ k ih =>
      --> ih : ∀ (q : Seq), (∀ (a : ℝ), ∃ r ∈ Icc a (a + 20 * E), r ∈ Avoid κ E k q) ∧ ∃ r ∈ Icc E (14.65 * E), r ∈ Avoid κ E k q
      --> ⊢ (∀ (a : ℝ), ∃ r ∈ Icc a (a + 20 * E), r ∈ Avoid κ E (k + 1) q) ∧ ∃ r ∈ Icc E (14.65 * E), r ∈ Avoid κ E (k + 1) q
      have (s d) (l : z * E ≤ d) : ∃ r, d ≤ r ∧ r ≤ d + 13.65 * E ∧ κ q - sg s * r ∈ Avoid κ E (k + 1) q := by
        obtain ⟨d, rfl⟩ := mul_left_surjective₀ z_pos.ne' d
        --> l : z * E ≤ (fun g => z * g) d
        --> ⊢ ∃ r, (fun g => z * g) d ≤ r ∧ r ≤ (fun g => z * g) d + 13.65 * E ∧ κ q - sg s * r ∈ Avoid κ E (k + 1) q
        have ⟨r, ⟨a, b⟩, h⟩ := (ih (cons s q)).1 d
        --> r : ℝ;  a : d ≤ r;  b : r ≤ d + 20 * E;  h : r ∈ Avoid κ E k (cons s q)
        exact ⟨_, by linarith [zs (sub_nonneg.2 a)], by linarith [zs (sub_nonneg.2 a)], avoid_back s ((le_of_mul_le_mul_left l z_pos).trans a) h⟩
      refine ⟨fun a => ?_, ?_⟩
      --> ⊢ ∃ r ∈ Icc a (a + 20 * E), r ∈ Avoid κ E (k + 1) q
      · obtain ⟨s, p⟩ : ∃ s, 0 ≤ sg s * (κ q - (a + 10 * E)) := ⟨_, (abs_nonneg _).trans (sg_abs _ _).ge⟩
        rcases le_total (z * E) (sg s * (κ q - (a + 10 * E)) - 10 * E) with l | l
        --> l : z * E ≤ sg s * (κ q - (a + 10 * E)) - 10 * E
        · have ⟨r, _, _, h⟩ := this s _ l
          --> r : ℝ;  left✝¹ : sg s * (κ q - (a + 10 * E)) - 10 * E ≤ r
          --> left✝ : r ≤ sg s * (κ q - (a + 10 * E)) - 10 * E + 13.65 * E
          --> h : κ q - sg s * r ∈ Avoid κ E (k + 1) q
          exact ⟨_, by cases s <;> simp only [sg_true, sg_false] at * <;> constructor <;> linarith, h⟩
        --> l : sg s * (κ q - (a + 10 * E)) - 10 * E ≤ z * E
        have ⟨r, ⟨b, _⟩, h⟩ := (ih (cons s q)).2
        --> r : ℝ;  b : E ≤ r;  right✝ : r ≤ 14.65 * E;  h : r ∈ Avoid κ E k (cons s q)
        exact ⟨_, by cases s <;> simp only [sg_true, sg_false] at * <;> constructor <;> linarith [zs (sub_nonneg.2 b)], avoid_back s b h⟩
      --> ⊢ ∃ r ∈ Icc E (14.65 * E), r ∈ Avoid κ E (k + 1) q
      have ⟨r, _, _, h⟩ := this true (κ q - 14.65 * E) (by linarith [big q])
      --> r : ℝ;  left✝¹ : κ q - 14.65 * E ≤ r;  left✝ : r ≤ κ q - 14.65 * E + 13.65 * E
      --> h : κ q - sg true * r ∈ Avoid κ E (k + 1) q
      exact ⟨_, by rw [sg_true]; constructor <;> linarith, h⟩
  have cl (k) : ∀ q, IsClosed (Avoid κ E k q) ∧ Avoid κ E (k + 1) q ⊆ Avoid κ E k q := by
    induction k with intro q
    --> ⊢ IsClosed (Avoid κ E 0 q) ∧ Avoid κ E (0 + 1) q ⊆ Avoid κ E 0 q
    | zero => exact ⟨isClosed_univ, subset_univ _⟩
    --> ih : ∀ (q : Seq), IsClosed (Avoid κ E k q) ∧ Avoid κ E (k + 1) q ⊆ Avoid κ E k q
    --> ⊢ IsClosed (Avoid κ E (k + 1) q) ∧ Avoid κ E (k + 1 + 1) q ⊆ Avoid κ E (k + 1) q
    | succ k ih => exact ⟨isClosed_iUnion_of_finite fun s => (isClosed_Ici.inter (ih _).1).preimage (by fun_prop),
        iUnion_mono fun s r h => ⟨h.1, (ih _).2 h.2⟩⟩
  have ⟨r, h⟩ := nonempty_iInter.1 (IsCompact.nonempty_iInter_of_sequence_nonempty_isCompact_isClosed (Icc a (a + 20 * E) ∩ Avoid κ E · q)
    (fun k => inter_subset_inter_right _ (cl k q).2) (fun k => (ne k q).1 a) (isCompact_Icc.inter_right (cl _ _).1) fun _ => isClosed_Icc.inter (cl _ _).1)
  --> r : ℝ;  h : ∀ (i : ℕ), r ∈ Icc a (a + 20 * E) ∩ Avoid κ E i q
  exact ⟨r, (h 0).1, fun k => (h k).2⟩

def Av (κ : Seq → ℝ) (E : ℝ) (q : Seq) (r : ℝ) : Prop := ∀ n, E ≤ modR κ q r (n + 1)

theorem av_of (pos : 0 < E) (h : ∀ k, r ∈ Avoid κ E k q) : Av κ E q r := by
  have step {q r k} (h : r ∈ Avoid κ E (k + 1) q) : E ≤ modR κ q r 1 ∧ modR κ q r 1 ∈ Avoid κ E k (modelState κ q r 1).1 := by
    have ⟨s, h⟩ := mem_iUnion.1 h
    --> s : Bool;  h : r ∈ (fun r => sg s * (κ q - r) / z) ⁻¹' (Ici E ∩ Avoid κ E k (cons s q))
    have := (div_pos_iff_of_pos_right z_pos).1 (pos.trans_le h.1)
    --> this : 0 < sg s * (κ q - r)
    obtain rfl : decide (r ≤ κ q) = s := by cases s <;> simp at this ⊢ <;> linarith
    rwa [mem_preimage, sg_abs] at h
  have (n : ℕ) : ∀ k, modR κ q r n ∈ Avoid κ E k (modelState κ q r n).1 := n.rec h fun _ ih k => (step (ih (k + 1))).2
  exact fun n => (step (this n 1)).1

theorem av_near (pos : 0 < E) (big : ∀ q, 16 * E ≤ κ q) {f} (a)
    (h : ∀ r, |r - a| ≤ z ^ N * (10 * E) → ∀ n < N, z ^ (n + 1) * E ≤ sg (gb f (n + 1)) * (T κ q f (n + 1) - r)) :
    ∃ r, |r - a| ≤ z ^ N * (10 * E) ∧ Av κ E q r := by
  obtain ⟨b, rfl⟩ : ∃ b, a = T κ q f N - z ^ N * sg (gb f N) * b := ⟨sg (gb f N) * (T κ q f N - a) / z ^ N, by have := zp N; field_simp; /-> this : 0 < z ^ N  ⊢ a = T κ q f N - sg (gb f N) ^ 2 * (T κ q f N - a) -/ simp [sq]⟩
  --> ⊢ ∃ r, |r - (T κ q f N - z ^ N * sg (gb f N) * b)| ≤ z ^ N * (10 * E) ∧ Av κ E q r
  have ⟨r, ⟨_, _⟩, av⟩ := avoid_dense pos big (app f N q) (b - 10 * E)
  --> r : ℝ;  left✝ : b - 10 * E ≤ r;  right✝ : r ≤ b - 10 * E + 20 * E
  --> av : ∀ (k : ℕ), r ∈ Avoid κ E k (app f N q)
  have d : |T κ q f N - z ^ N * sg (gb f N) * r - (T κ q f N - z ^ N * sg (gb f N) * b)| ≤ z ^ N * (10 * E) := by
    simp [← mul_sub, abs_of_pos z_pos, zp]; /-> ⊢ |b - r| ≤ 10 * E -/ apply amk <;> linarith
  refine ⟨_, d, av_of pos ?_⟩
  --> ⊢ ∀ (k : ℕ), T κ q f N - z ^ N * sg (gb f N) * r ∈ Avoid κ E k q
  replace h := h _ d
  --> h : ∀ n < N, z ^ (n + 1) * E ≤ sg (gb f (n + 1)) * (T κ q f (n + 1) - (T κ q f N - z ^ N * sg (gb f N) * r))
  clear * - h av
  induction N generalizing r with
  --> av : ∀ (k : ℕ), r ∈ Avoid κ E k (app f 0 q)
  --> h : ∀ n < 0, z ^ (n + 1) * E ≤ sg (gb f (n + 1)) * (T κ q f (n + 1) - (T κ q f 0 - z ^ 0 * sg (gb f 0) * r))
  --> ⊢ ∀ (k : ℕ), T κ q f 0 - z ^ 0 * sg (gb f 0) * r ∈ Avoid κ E k q
  | zero => simpa [T, gb, app] using av
  | succ n ih =>
    --> n : ℕ
    --> ih : ∀ (r : ℝ), (∀ (k : ℕ), r ∈ Avoid κ E k (app f n q)) → (∀ n_1 < n, z ^ (n_1 + 1) * E ≤ sg (gb f (n_1 + 1)) * (T κ q f (n_1 + 1) - (T κ q f n - z ^ n * sg (gb f n) * r))) → ∀ (k : ℕ), T κ q f n - z ^ n * sg (gb f n) * r ∈ Avoid κ E k q
    --> av : ∀ (k : ℕ), r ∈ Avoid κ E k (app f (n + 1) q)
    --> h : ∀ n_1 < n + 1, z ^ (n_1 + 1) * E ≤ sg (gb f (n_1 + 1)) * (T κ q f (n_1 + 1) - (T κ q f (n + 1) - z ^ (n + 1) * sg (gb f (n + 1)) * r))
    --> ⊢ ∀ (k : ℕ), T κ q f (n + 1) - z ^ (n + 1) * sg (gb f (n + 1)) * r ∈ Avoid κ E k q
    have e : T κ q f (n + 1) - z ^ (n + 1) * sg (gb f (n + 1)) * r = T κ q f n - z ^ n * sg (gb f n) * (κ (app f n q) - sg (f n) * (z * r)) := by
      rw [T_succ, sg_gb]; /-> ⊢ T κ q f n - z ^ n * sg (gb f n) * κ (app f n q) - z ^ (n + 1) * -(sg (gb f n) * sg (f n)) * r = … -/ ring
    have l : E ≤ r := le_of_mul_le_mul_left (by linear_combination h n (by omega) + z ^ (n + 1) * r * sg_sg (gb f (n + 1))) (zp (n + 1))
    rw [e] at h ⊢
    --> h : ∀ n_1 < n + 1, z ^ (n_1 + 1) * E ≤ sg (gb f (n_1 + 1)) * (T κ q f (n_1 + 1) - (T κ q f n - z ^ n * sg (gb f n) * (κ (app f n q) - sg (f n) * (z * r))))
    --> ⊢ ∀ (k : ℕ), T κ q f n - z ^ n * sg (gb f n) * (κ (app f n q) - sg (f n) * (z * r)) ∈ Avoid κ E k q
    exact ih _ (fun | 0 => trivial | k + 1 => avoid_back _ l (av k)) fun i _ => h i (by omega)

variable [Geom]

def Quiet (κ : Seq → ℝ) (E ε : ℝ) : Prop :=
  ∀ {x σ t}, Leg c x σ t → Core x σ t → ∀ n, -ε ≤ z ^ (n + 1) * (E + Rs κ σ (t + (n + 1 : ℕ)))
def Floor (κ : Seq → ℝ) (E : ℝ) (b : Bool) (p : Seq) (v : ℝ) : Prop :=
  ∀ n < 248, gb (K p) (n + 1) = true → v + z ^ (n + 1) * E ≤ T κ (cons b p) (K p) (n + 1)
def Ceil (κ : Seq → ℝ) (E : ℝ) (b : Bool) (p : Seq) (N : ℕ) (v : ℝ) : Prop :=
  ∀ n < N, gb (K p) (n + 1) = false → T κ (cons b p) (K p) (n + 1) + z ^ (n + 1) * (22 * E) ≤ v

structure Fine (κ γ : Seq → ℝ) (P : Seq → Prop) (E η : ℝ) : Prop where
  bd : Bdd κ 1.2
  loc : Loc 81 κ
  gam : ∀ p, Gam p (γ p)
  pos : 1 / 2 ^ 78 ≤ E
  big : ∀ q, 16 * E ≤ κ q
  zone : ∀ {x σ t}, Leg c x σ t → yy c x σ t ≤ tol → Rs κ σ t ≤ 0.9 * E
  floor : ∀ b p, ∃ v, Floor κ E b p v ∧ -E / 2 ≤ v ∧ (P p → η ≤ v)
  tip : ∀ {x σ t}, Leg c x σ t → |yy c x σ t| ≤ γ (past σ t) → Deep x t → ∃ e ≥ 0, ∃ J ∈ Icc 10 248, ∀ b v,
    v = R κ (cons b (past σ t)) (fut σ (t + 1)) - e →
    Floor κ E b (past σ t) v ∧ Ceil κ E b (past σ t) J v ∧ -E / 2 ≤ v ∧ (P (past σ t) → η + z ^ J * (22 * E) ≤ v)

variable {P : Seq → Prop} (F : Fine κ γ P E η)
include F

theorem Fine.order (Q : Quiet κ E ε) (l : Leg c x σ t) (co : Core x σ t) (e : past σ (t + 1) = q) (av : Av κ E q r) :
    (∀ n, Dev n (fut σ (t + 1)) (mod κ q r) → r - ε ≤ Rs κ σ t) ∧ (∀ n, Dev n (mod κ q r) (fut σ (t + 1)) → Rs κ σ t ≤ r + ε) ∧
    (fut σ (t + 1) = mod κ q r → Rs κ σ t = r) := by
  have m (n) := mod_split κ q r (n + 1)
  --> m : ∀ (n : ℕ), r = T κ q (mod κ q r) (n + 1) - z ^ (n + 1) * sg (gb (mod κ q r) (n + 1)) * modR κ q r (n + 1)
  have a (n) := mul_le_mul_of_nonneg_left (av n) (zp (n + 1)).le
  --> a : ∀ (n : ℕ), z ^ (n + 1) * E ≤ z ^ (n + 1) * modR κ q r (n + 1)
  refine ⟨fun n d => ?_, fun n d => ?_, fun h => ?_⟩
  --> n : ℕ;  d : Dev n (fut σ (t + 1)) (mod κ q r)  ⊢ r - ε ≤ Rs κ σ t
  · have := m n; rw [d.hi, sg_true] at this
    --> this : r = T κ q (mod κ q r) (n + 1) - z ^ (n + 1) * 1 * modR κ q r (n + 1)
    rw [Rs, F.bd.lo d, Rn_fut, e]; /-> ⊢ r - ε ≤ T κ q (mod κ q r) (n + 1) + z ^ (n + 1) * Rs κ σ (t + ↑(n + 1)) -/ linarith [Q l co n, a n]
  --> n : ℕ;  d : Dev n (mod κ q r) (fut σ (t + 1))  ⊢ Rs κ σ t ≤ r + ε
  · have := m n; rw [d.lo, sg_false] at this
    --> this : r = T κ q (mod κ q r) (n + 1) - z ^ (n + 1) * -1 * modR κ q r (n + 1)
    rw [Rs, F.bd.hi d, Rn_fut, e]; /-> ⊢ T κ q (mod κ q r) (n + 1) - z ^ (n + 1) * Rs κ σ (t + ↑(n + 1)) ≤ r + ε -/ linarith [Q l co n, a n]
  --> h : fut σ (t + 1) = mod κ q r  ⊢ Rs κ σ t = r
  rw [Rs, e, h]
  --> ⊢ R κ q (mod κ q r) = r
  simpa [Rn, app, modR, modelState] using F.bd.mod (q := q) (r := r) (fun n => by simpa [← h, fut, add_assoc] using (l.mono (t + 1 + n)).plus) 0

theorem Fine.between {Y} (Q : Quiet κ E ε) (e0 : 0 ≤ ε) (e1 : ε < E / 10) (lf : Leaf Y σ t (Icc 0 (rho (past σ t))))
    (hy : y ∈ Icc (γ (past σ t)) (rho (past σ t))) (l : Leg c (Y y) σ t) (av : Av κ E (past σ (t + 1)) r)
    (ends : ∀ a τ, a = γ (past σ t) ∨ a = rho (past σ t) → Leg c (Y a) τ t → (∀ s < t + 1, τ s = σ s) →
      ∃ τ, Leg c (Y a) τ t ∧ (∀ s < t + 1, τ s = σ s) ∧ r + ε < Rs κ τ t) : r - ε ≤ Rs κ σ t := by
  by_contra! lt
  --> lt : Rs κ σ t < r - ε  ⊢ False
  obtain ⟨τ, hp, hf⟩ : ∃ τ : ℤ → Bool, (∀ s < t + 1, τ s = σ s) ∧ fut τ (t + 1) = mod κ (past σ (t + 1)) r := ⟨_, fun _ => glue_lt, fut_glue⟩
  have sub := Icc_subset_Icc_left (b := rho (past σ t)) (F.gam (past σ t)).pos.le
  --> sub : Icc (γ (past σ t)) (rho (past σ t)) ⊆ Icc 0 (rho (past σ t))
  have hl := left_mem_Icc.2 (hy.1.trans hy.2); have hr := right_mem_Icc.2 hl.2
  --> hl : γ (past σ t) ∈ Icc (γ (past σ t)) (rho (past σ t))
  --> hr : rho (past σ t) ∈ Icc (γ (past σ t)) (rho (past σ t))
  have ord {a τ} (k : a ∈ _) (l : Leg c (Y a) τ t) (e : ∀ s < t + 1, τ s = σ s) := F.order Q l (by
    --> hp : ∀ s < t + 1, τ✝ s = σ s;  hf : fut τ✝ (t + 1) = mod κ (past σ (t + 1)) r;  a : ℝ;  k : a ∈ ?m.244
    --> l : Leg c (Y a) τ t;  e : ∀ s < t + 1, τ s = σ s  ⊢ Core (Y a) τ t
    rw [Core, yy_congr (t := t) fun s _ => e s (by omega), past_congr (t := t) fun s _ => e s (by omega), (lf.pt a (sub k)).1]; exact k.2) (past_congr e) av
  --> ord : ∀ {a : ℝ} {τ : ℤ → Bool}, a ∈ Icc (γ (past σ t)) (rho (past σ t)) → Leg c (Y a) τ t → (∀ s < t + 1, τ s = σ s) → (∀ (n : ℕ), Dev n (fut τ (t + 1)) (mod κ (past σ (t + 1)) r) → r - ε ≤ Rs κ τ t) ∧ (∀ (n : ℕ), Dev n (mod κ (past σ (t + 1)) r) (fut τ (t + 1)) → Rs κ τ t ≤ r + ε) ∧ (fut τ (t + 1) = mod κ (past σ (t + 1)) r → Rs κ τ t = r)
  have zone {x υ} (m : ℕ) (l : Leg c x υ (t + 1)) (e : ∀ s ≤ t + 1 + m, υ s = τ s) (y : yy c x υ (t + 1 + m) ≤ tol) :
      (∀ n, ¬Dev n (fut υ (t + 1 + m + 1)) (fut τ (t + 1 + m + 1))) ∧ υ ≠ τ := by
    have ⟨a, _, b⟩ := F.order Q (l.mono (t + 1 + m)) (core_zone y) (q := (modelState κ (past σ (t + 1)) r (m + 1)).1) (r := modR κ (past σ (t + 1)) r (m + 1))
      (by rw [← mod_app, ← hf, ← past_congr hp, app_fut, add_assoc]; /-> ⊢ past υ (t + 1 + (↑m + 1)) = past τ (t + 1 + ↑(m + 1)) -/ exact past_congr fun s _ => e s (by omega))
      fun n => by rw [modR, mod_add]; /-> n : ℕ  ⊢ E ≤ (modelState κ (past σ (t + 1)) r (m + 1 + (n + 1))).2 -/ exact av _
    --> a : ∀ (n : ℕ), Dev n (fut υ (t + 1 + ↑m + 1)) (mod κ (modelState κ (past σ (t + 1)) r (m + 1)).1 (modR κ (past σ (t + 1)) r (m + 1))) → modR κ (past σ (t + 1)) r (m + 1) - ε ≤ Rs κ υ (t + 1 + ↑m)
    --> left✝ : ∀ (n : ℕ), Dev n (mod κ (modelState κ (past σ (t + 1)) r (m + 1)).1 (modR κ (past σ (t + 1)) r (m + 1))) (fut υ (t + 1 + ↑m + 1)) → Rs κ υ (t + 1 + ↑m) ≤ modR κ (past σ (t + 1)) r (m + 1) + ε
    --> b : fut υ (t + 1 + ↑m + 1) = mod κ (modelState κ (past σ (t + 1)) r (m + 1)).1 (modR κ (past σ (t + 1)) r (m + 1)) → Rs κ υ (t + 1 + ↑m) = modR κ (past σ (t + 1)) r (m + 1)
    rw [← mod_drop, ← hf, drop_fut, Nat.cast_succ, ← add_assoc] at a b
    --> a : ∀ (n : ℕ), Dev n (fut υ (t + 1 + ↑m + 1)) (fut τ (t + 1 + ↑m + 1)) → …
    --> b : fut υ (t + 1 + ↑m + 1) = fut τ (t + 1 + ↑m + 1) → Rs κ υ (t + 1 + ↑m) = modR κ (past σ (t + 1)) r (m + 1)
    have := F.zone (l.mono (t + 1 + m)) y
    --> this : Rs κ υ (t + 1 + ↑m) ≤ 0.9 * E
    exact ⟨fun n d => by linarith [a n d, av m], fun h => by linarith [b (h ▸ rfl), av m]⟩
  have o := ord hy l fun _ _ => rfl
  --> o : (∀ (n : ℕ), Dev n (fut σ (t + 1)) (mod κ (past σ (t + 1)) r) → r - ε ≤ Rs κ σ t) ∧ (∀ (n : ℕ), Dev n (mod κ (past σ (t + 1)) r) (fut σ (t + 1)) → Rs κ σ t ≤ r + ε) ∧ (fut σ (t + 1) = mod κ (past σ (t + 1)) r → Rs κ σ t = r)
  obtain h | ⟨n, d | d⟩ := eq_or_dev (fut σ (t + 1)) (mod κ (past σ (t + 1)) r)
  --> h : fut σ (t + 1) = mod κ (past σ (t + 1)) r
  · linarith [o.2.2 h]
  --> n : ℕ;  d : Dev n (fut σ (t + 1)) (mod κ (past σ (t + 1)) r)
  · linarith [o.1 n d]
  --> n : ℕ;  d : Dev n (mod κ (past σ (t + 1)) r) (fut σ (t + 1))
  rw [← hf] at d
  --> d : Dev n (fut τ (t + 1)) (fut σ (t + 1))
  have ex : Exit tol (ys (Y y) τ (t + 1)) n := Dev.exit (.inr d) hp fun i => (l.ok _).2
  have st {v} (k : v ∈ _) (s) (m : t ≤ s ∧ s ≤ t + 1) : Start (Y v) τ s :=
    Start.congr ⟨lf.orb v, fun j _ _ => (lf.pt v (sub k)).2.2 j (by omega) (by omega)⟩ fun j _ => hp j (by omega)
  have hit {a} (k : a ∈ Icc (γ (past σ t)) (rho (past σ t))) (h : a = γ (past σ t) ∨ a = rho (past σ t)) : ∃ v ∈ uIcc a y, Leg c (Y v) τ t ∧ ∀ i, tol < ys (Y v) τ (t + 1) i := by
    have ⟨υ, e, _, lg⟩ := (lf.orb a).extend (lf.pt a (sub k)).2.2
    --> υ : ℤ → Bool;  e : ∀ s < t + 1, υ s = σ s;  left✝ : ∀ (s : ℤ), t + 1 ≤ s → 0 ≤ yy c (Y a) υ s
    --> lg : Leg c (Y a) υ t
    have ⟨υ, lg, e, gt⟩ := ends a υ h lg e
    --> e✝ : ∀ s < t + 1, υ✝ s = σ s;  left✝ : ∀ (s : ℤ), t + 1 ≤ s → 0 ≤ yy c (Y a) υ✝ s
    --> lg✝ : Leg c (Y a) υ✝ t;  gt : r + ε < Rs κ υ t
    have o := ord k lg e
    --> o : (∀ (n : ℕ), Dev n (fut υ (t + 1)) (mod κ (past σ (t + 1)) r) → r - ε ≤ Rs κ υ t) ∧ (∀ (n : ℕ), Dev n (mod κ (past σ (t + 1)) r) (fut υ (t + 1)) → Rs κ υ t ≤ r + ε) ∧ (fut υ (t + 1) = mod κ (past σ (t + 1)) r → Rs κ υ t = r)
    obtain h | ⟨m, g | g⟩ := eq_or_dev (mod κ (past σ (t + 1)) r) (fut υ (t + 1))
    --> h : mod κ (past σ (t + 1)) r = fut υ (t + 1)
    · linarith [o.2.2 h.symm]
    --> m : ℕ;  g : Dev m (mod κ (past σ (t + 1)) r) (fut υ (t + 1))
    · linarith [o.2.1 m g]
    --> m : ℕ;  g : Dev m (fut υ (t + 1)) (mod κ (past σ (t + 1)) r)
    rw [← hf] at g
    --> g : Dev m (fut υ (t + 1)) (fut τ (t + 1))
    have su := uIcc_subset_Icc k hy
    --> su : uIcc a y ⊆ Icc (γ (past σ t)) (rho (past σ t))
    have ct (s b d) : ContinuousOn (Y · s) (uIcc a y) := (LipschitzOnWith.mk_one fun u i v j => lf.lip u (sub (su i)) v (sub (su j)) s b d).continuousOn
    have ⟨v, i, p⟩ := realise_word (cont_orb lf.orb (ct t (by omega) le_rfl) (ct _ (by omega) (by omega))) tol_pos.le le_rfl
      (fun v i => ⟨st (su i) _ (by omega), fun υ m n l e y _ => (zone m l e y).1 n⟩)
      (Dev.exit (.inl g) (fun s k => by rw [hp s k, e s k]) fun i => (lg.ok _).2) ex (by simp [g.hi, d.lo])
    --> v : ℝ;  i : v ∈ uIcc a y;  p : ∀ (i : ℕ), 0 ≤ ys (Y v) τ (t + 1) i
    have lg := (st (su i) _ (by omega)).leg p
    --> lg : Leg c (Y v) τ (t + 1)
    exact ⟨v, i, ⟨lg.1, fun s k => (lt_or_ge s t).elim ((st (su i) t (by omega)).2 s k) fun _ => lg.ok s⟩,
      fun i => not_le.1 fun y => (zone i lg (fun _ _ => rfl) y).2 rfl⟩
  have ⟨u, iu, lu, fu⟩ := hit hl (.inl rfl); have ⟨v, iv, lv, fv⟩ := hit hr (.inr rfl)
  --> u : ℝ;  iu : u ∈ uIcc (γ (past σ t)) y;  lu : Leg c (Y u) τ t
  --> fu : ∀ (i : ℕ), tol < ys (Y u) τ (t + 1) i;  v : ℝ;  iv : v ∈ uIcc (rho (past σ t)) y
  --> lv : Leg c (Y v) τ t;  fv : ∀ (i : ℕ), tol < ys (Y v) τ (t + 1) i
  have ju := uIcc_subset_Icc hl hy iu; have jv := uIcc_subset_Icc hr hy iv
  --> ju : u ∈ Icc (γ (past σ t)) (rho (past σ t));  jv : v ∈ Icc (γ (past σ t)) (rho (past σ t))
  have far {v s} (j : v ∈ Icc (γ (past σ t)) (rho (past σ t))) (f : ∀ i, tol < ys (Y v) τ (t + 1) i) (k : t ≤ s) : γ (past τ s) ≤ yy c (Y v) τ s := by
    obtain rfl | k := k.eq_or_lt
    --> k : t ≤ t  ⊢ γ (past τ t) ≤ yy c (Y v) τ t
    · rw [yy_congr (t := t) fun s _ => hp s (by omega), past_congr (t := t) fun s _ => hp s (by omega), (lf.pt v (sub j)).1]; /-> ⊢ γ (past σ t) ≤ v -/ exact j.1
    --> k : t < s
    obtain ⟨i, rfl⟩ := Int.le.dest (Int.add_one_le_of_lt k)
    --> i : ℕ;  k✝ : t ≤ t + 1 + ↑i;  k : t < t + 1 + ↑i
    --> ⊢ γ (past τ (t + 1 + ↑i)) ≤ yy c (Y v) τ (t + 1 + ↑i)
    exact (F.gam _).le.trans (f i).le
  have dec (k : ℕ) : ∀ s, t - 80 ≤ s → |Y u s - Y v s| ≤ (if s < t then 1 else 0.99) * |u - v| + 0.99 ^ k * 4 := by
    induction k with intro s a
    --> s : ℤ;  a : t - 80 ≤ s  ⊢ |Y u s - Y v s| ≤ (if s < t then 1 else 0.99) * |u - v| + 0.99 ^ 0 * 4
    | zero => exact le_add_of_nonneg_of_le (by positivity) ((asub (lu.ok s).1.1 (lv.ok s).1.1).trans (by norm_num))
    | succ k ih =>
      --> ih : ∀ (s : ℤ), t - 80 ≤ s → |Y u s - Y v s| ≤ (if s < t then 1 else 0.99) * |u - v| + 0.99 ^ k * 4
      --> s : ℤ;  a : t - 80 ≤ s
      --> ⊢ |Y u s - Y v s| ≤ (if s < t then 1 else 0.99) * |u - v| + 0.99 ^ (k + 1) * 4
      split_ifs with b
      --> b : s < t  ⊢ |Y u s - Y v s| ≤ 1 * |u - v| + 0.99 ^ (k + 1) * 4
      · exact le_add_of_le_of_nonneg (by simpa using lf.lip u (sub ju) v (sub jv) s a b.le) (by positivity)
      --> b : ¬s < t  ⊢ |Y u s - Y v s| ≤ 0.99 * |u - v| + 0.99 ^ (k + 1) * 4
      refine (((lu.mono s).pair (lv.mono s) fun _ _ _ => rfl).contract (D := |u - v| + 0.99 ^ k * 4) (F.gam _) (far ju fu (by omega)) (far jv fv (by omega))
        fun j ⟨_, _⟩ => (ih j (by omega)).trans ?_).trans_eq (by ring)
      --> j : ℤ;  x✝ : Reach c (Y u) τ s j;  left✝ : s - 80 ≤ j
      --> right✝ : ∀ (j_1 : ℤ), s < j_1 → j_1 < j → tol1 < yy c (Y u) τ j_1
      --> ⊢ (if j < t then 1 else 0.99) * |u - v| + 0.99 ^ k * 4 ≤ |u - v| + 0.99 ^ k * 4
      split_ifs <;> linarith [abs_nonneg (u - v)]
  obtain rfl : u = v := eq_of_forall_dist_le fun e p => by
    --> e : ℝ;  p : e > 0  ⊢ dist u v ≤ e
    have ⟨k, _⟩ := exists_pow_lt_of_lt_one (x := e / 400) (y := 0.99) (by positivity) (by norm_num)
    --> k : ℕ;  h✝ : 0.99 ^ k < e / 400
    have := dec k t (by omega)
    --> this : |Y u t - Y v t| ≤ (if t < t then 1 else 0.99) * |u - v| + 0.99 ^ k * 4
    rw [← @yy_sub c _ _ σ, (lf.pt u (sub ju)).1, (lf.pt v (sub jv)).1, if_neg (by omega)] at this
    --> this : |u - v| ≤ 0.99 * |u - v| + 0.99 ^ k * 4
    rw [Real.dist_eq]; /-> ⊢ |u - v| ≤ e -/ linarith
  rw [uIcc_of_le hy.1] at iu; rw [uIcc_of_ge hy.2] at iv
  --> iu : u ∈ Icc (γ (past σ t)) y;  iv : u ∈ Icc y (rho (past σ t))
  exact ex.2.not_gt (iu.2.antisymm iv.1 ▸ fu n)

theorem Fine.prune (l : Leg c x σ t) (y : rho (past σ t) ≤ yy c x σ t) (fl : Floor κ E (σ t) (past σ t) v) :
    ∃ n, v + z ^ (n + 1) * (E + Rs κ σ (t + (n + 1 : ℕ))) ≤ Rs κ σ t :=
  (Geom.prune l y).imp fun n ⟨k, d⟩ => by rw [Rs.eq_1 κ σ t, F.bd.lo d, Rn_fut, past_succ]; /-> ⊢ v + z ^ (n + 1) * (E + Rs κ σ (t + ↑(n + 1))) ≤ T κ (cons (σ t) (past σ t)) (K (past σ t)) (n + 1) + z ^ (n + 1) * Rs κ σ (t + ↑(n + 1)) -/ linarith [fl n k d.hi]

theorem Fine.witness (w : Warm x σ t) (co : Core x σ t) (pos : 0 ≤ yy c x σ t) :
    ∃ Z τ, Leg c Z τ t ∧ past τ t = past σ t ∧ τ t = σ t ∧ |yy c Z τ t| ≤ γ (past σ t) ∧ Deep Z t ∧ ∀ v ≤ Rs κ τ t, ∀ N ∈ Icc 10 248,
      Floor κ E (σ t) (past σ t) v → Ceil κ E (σ t) (past σ t) N v → Quiet κ E (z ^ N * E / 3) → v - z ^ N * (22 * E) ≤ Rs κ σ t := by
  rcases le_total (yy c x σ t) (γ (past σ t)) with k | k
  --> k : yy c x σ t ≤ γ (past σ t)
  · have ⟨r, a, cr, l⟩ := w.2 t le_rfl co
    --> r : ℤ;  a : r < t;  cr : Core x σ r;  l : Leg c x σ r
    have : r + 80 < t := not_le.1 fun _ => co.small (cr.quiet l t)
    exact ⟨x, σ, w.1, rfl, rfl, by rwa [abs_of_nonneg pos], fun s _ => (l.ok s).1, fun v _ N _ _ _ _ => by nlinarith [zp N, F.pos]⟩
  --> k : γ (past σ t) ≤ yy c x σ t
  have ⟨Y, lf, e⟩ := w.slide co pos
  --> Y : ℝ → ℤ → ℝ;  lf : Leaf Y σ t (Icc 0 (rho (past σ t)));  e : Y (yy c x σ t) = x
  have g := F.gam (past σ t)
  --> g : Gam (past σ t) (γ (past σ t))
  have ⟨y, dp, ok⟩ := lf.pt _ ⟨g.pos.le, k.trans co⟩
  --> y : yy c (Y (γ (past σ t))) σ t = γ (past σ t);  dp : Deep (Y (γ (past σ t))) t
  --> ok : ∀ (s : ℤ), t - 80 ≤ s → s < t + 1 → Ok c (Y (γ (past σ t))) σ s
  have same {τ : ℤ → Bool} (e : ∀ s < t + 1, τ s = σ s) : past τ t = past σ t ∧ τ t = σ t ∧ ∀ x, yy c x τ t = yy c x σ t :=
    ⟨past_congr fun s _ => e s (by omega), e t (by omega), fun _ => yy_congr fun s _ => e s (by omega)⟩
  have ⟨τ, eτ, _, lg⟩ := (lf.orb _).extend ok
  --> τ : ℤ → Bool;  eτ : ∀ s < t + 1, τ s = σ s
  --> left✝ : ∀ (s : ℤ), t + 1 ≤ s → 0 ≤ yy c (Y (γ (past σ t))) τ s;  lg : Leg c (Y (γ (past σ t))) τ t
  refine ⟨_, τ, lg, (same eτ).1, (same eτ).2.1, by simp [same eτ, y, abs_of_pos g.pos], dp, fun v le N ⟨a, b⟩ fl ce Q => ?_⟩
  --> v : ℝ;  le : v ≤ Rs κ τ t;  N : ℕ;  x✝ : N ∈ Icc 10 248;  fl : Floor κ E (σ t) (past σ t) v
  --> ce : Ceil κ E (σ t) (past σ t) N v;  Q : Quiet κ E (z ^ N * E / 3);  a : 10 ≤ N;  b : N ≤ 248
  have p : 0 < E := by linarith [F.pos]
  have zE := mul_pos (zp N) p
  --> zE : 0 < z ^ N * E
  have ⟨r, d, av⟩ := av_near (q := past σ (t + 1)) (f := K (past σ t)) (N := N) p F.big (v - z ^ N * (11 * E)) fun r d n k => by
    --> r : ℝ;  d : |r - (v - z ^ N * (11 * E))| ≤ z ^ N * (10 * E);  n : ℕ;  k : n < N
    --> ⊢ z ^ (n + 1) * E ≤ sg (gb (K (past σ t)) (n + 1)) * (T κ (past σ (t + 1)) (K (past σ t)) (n + 1) - r)
    have := mul_le_mul_of_nonneg_right (z_anti (show n + 1 ≤ N from k)) p.le
    --> this : z ^ N * E ≤ z ^ (n + 1) * E
    rw [past_succ]; rw [abs_le] at d
    --> d : -(z ^ N * (10 * E)) ≤ r - (v - z ^ N * (11 * E)) ∧ r - (v - z ^ N * (11 * E)) ≤ z ^ N * (10 * E)
    --> ⊢ z ^ (n + 1) * E ≤ sg (gb (K (past σ t)) (n + 1)) * (T κ (cons (σ t) (past σ t)) (K (past σ t)) (n + 1) - r)
    cases h : gb (K (past σ t)) (n + 1) <;> simp only [sg_true, sg_false]
    --> h : gb (K (past σ t)) (n + 1) = false
    --> ⊢ z ^ (n + 1) * E ≤ -1 * (T κ (cons (σ t) (past σ t)) (K (past σ t)) (n + 1) - r)
    exacts [by linarith [ce n k h], by linarith [fl n (by omega) h]]
  --> r : ℝ;  d : |r - (v - z ^ N * (11 * E))| ≤ z ^ N * (10 * E);  av : Av κ E (past σ (t + 1)) r
  rw [abs_le] at d
  --> d : -(z ^ N * (10 * E)) ≤ r - (v - z ^ N * (11 * E)) ∧ r - (v - z ^ N * (11 * E)) ≤ z ^ N * (10 * E)
  refine le_trans (by linarith) (F.between Q (by linarith) (by grw [z_anti a, Rate.hi.le]; linarith; exact z_pos.le) lf ⟨k, co⟩ (e.symm ▸ w.1) av ?_)
  --> ⊢ ∀ (a : ℝ) (τ : ℤ → Bool), a = γ (past σ t) ∨ a = rho (past σ t) → Leg c (Y a) τ t → (∀ s < t + 1, τ s = σ s) → ∃ τ, Leg c (Y a) τ t ∧ (∀ s < t + 1, τ s = σ s) ∧ r + z ^ N * E / 3 < Rs κ τ t
  rintro _ υ (rfl | rfl) l e
  --> υ : ℤ → Bool;  l : Leg c (Y (γ (past σ t))) υ t;  e : ∀ s < t + 1, υ s = σ s
  --> ⊢ ∃ τ, Leg c (Y (γ (past σ t))) τ t ∧ (∀ s < t + 1, τ s = σ s) ∧ r + z ^ N * E / 3 < Rs κ τ t
  · exact ⟨τ, lg, eτ, by linarith⟩
  --> υ : ℤ → Bool;  l : Leg c (Y (rho (past σ t))) υ t;  e : ∀ s < t + 1, υ s = σ s
  --> ⊢ ∃ τ, Leg c (Y (rho (past σ t))) τ t ∧ (∀ s < t + 1, τ s = σ s) ∧ r + z ^ N * E / 3 < Rs κ τ t
  have y : yy c (Y (rho (past σ t))) υ t = rho (past υ t) := by simpa only [same e] using (lf.pt _ ⟨pos.trans co, le_rfl⟩).1
  have ⟨n, _⟩ := F.prune (v := v) l y.ge (by simpa only [same e])
  --> n : ℕ;  h✝ : v + z ^ (n + 1) * (E + Rs κ υ (t + ↑(n + 1))) ≤ Rs κ υ t
  exact ⟨υ, l, e, by linarith [Q l y.le n]⟩

theorem Fine.core (w : Warm x σ t) (co : Core x σ t) : ∃ v J, 10 ≤ J ∧ -E / 2 ≤ v ∧ (P (past σ t) → η + z ^ J * (22 * E) ≤ v) ∧
    v - z ^ 81 * 8 ≤ Rs κ σ t ∧ ∀ N, 10 ≤ N → N ≤ J → Quiet κ E (z ^ N * E / 3) → v - z ^ N * (22 * E) ≤ Rs κ σ t := by
  rw [Rs, past_succ]
  --> ⊢ ∃ v J, 10 ≤ J ∧ -E / 2 ≤ v ∧ … ∧ v - z ^ 81 * 8 ≤ R κ (cons (σ t) (past σ t)) (fut σ (t + 1)) ∧ ∀ (N : ℕ), 10 ≤ N → N ≤ J → Quiet κ E (z ^ N * E / 3) → v - z ^ N * (22 * E) ≤ R κ (cons (σ t) (past σ t)) (fut σ (t + 1))
  generalize σ t = b
  --> b : Bool
  --> ⊢ ∃ v J, 10 ≤ J ∧ -E / 2 ≤ v ∧ … ∧ v - z ^ 81 * 8 ≤ R κ (cons b (past σ t)) (fut σ (t + 1)) ∧ ∀ (N : ℕ), 10 ≤ N → N ≤ J → Quiet κ E (z ^ N * E / 3) → v - z ^ N * (22 * E) ≤ R κ (cons b (past σ t)) (fut σ (t + 1))
  wlog pos : 0 ≤ yy c x σ t generalizing σ
  --> this : ∀ {σ : ℤ → Bool}, Warm x σ t → Core x σ t → 0 ≤ yy c x σ t → ∃ v J, 10 ≤ J ∧ -E / 2 ≤ v ∧ (P (past σ t) → η + z ^ J * (22 * E) ≤ v) ∧ v - z ^ 81 * 8 ≤ R κ (cons b (past σ t)) (fut σ (t + 1)) ∧ ∀ (N : ℕ), 10 ≤ N → N ≤ J → Quiet κ E (z ^ N * E / 3) → v - z ^ N * (22 * E) ≤ R κ (cons b (past σ t)) (fut σ (t + 1))
  --> pos : ¬0 ≤ yy c x σ t
  · have y : |yy c x σ t| ≤ tol := amk (by linarith [tol_pos]) (neg_le.1 (w.1.ok t).2)
    have e : yy c x (Function.update σ t !σ t) t = -yy c x σ t := by simp [yy]
    simpa only [past_update, fut_update] using this (w.flip (update_zone y le_rfl !σ t)) (core_zone (by linarith [abs_le.1 y])) (by linarith)
  --> pos : 0 ≤ yy c x σ t
  have ⟨Z, τ, l, p, s, y, dp, h⟩ := F.witness w co pos
  --> Z : ℤ → ℝ;  τ : ℤ → Bool;  l : Leg c Z τ t;  p : past τ t = past σ t;  s : τ t = σ t
  --> y : |yy c Z τ t| ≤ γ (past σ t);  dp : Deep Z t
  --> h : ∀ v ≤ Rs κ τ t, ∀ N ∈ Icc 10 248, Floor κ E (σ t) (past σ t) v → Ceil κ E (σ t) (past σ t) N v → Quiet κ E (z ^ N * E / 3) → v - z ^ N * (22 * E) ≤ Rs κ σ t
  have ⟨e, e0, J, ⟨j1, j2⟩, tip⟩ := F.tip l (p ▸ y) dp
  --> e : ℝ;  e0 : e ≥ 0;  J : ℕ;  j1 : 10 ≤ J;  j2 : J ≤ 248
  --> tip : ∀ (b : Bool) (v : ℝ), v = R κ (cons b (past τ t)) (fut τ (t + 1)) - e → Floor κ E b (past τ t) v ∧ Ceil κ E b (past τ t) J v ∧ -E / 2 ≤ v ∧ (P (past τ t) → η + z ^ J * (22 * E) ≤ v)
  have a := (Geom.follow w.1 co).1.trans (p ▸ (Geom.follow l (core_zone ((ahi y).trans (F.gam _).le))).1.symm)
  --> a : Agree 80 (fut σ (t + 1)) (fut τ (t + 1))
  rw [p] at tip; simp only [Rs, past_succ, p, s] at h
  --> tip : ∀ (b : Bool) (v : ℝ), v = R κ (cons b (past σ t)) (fut τ (t + 1)) - e → Floor κ E b (past σ t) v ∧ Ceil κ E b (past σ t) J v ∧ -E / 2 ≤ v ∧ (P (past σ t) → η + z ^ J * (22 * E) ≤ v)
  --> h : ∀ v ≤ R κ (cons (σ t) (past σ t)) (fut τ (t + 1)), ∀ N ∈ Icc 10 248, Floor κ E (σ t) (past σ t) v → Ceil κ E (σ t) (past σ t) N v → Quiet κ E (z ^ N * E / 3) → v - z ^ N * (22 * E) ≤ R κ (cons (σ t) (past σ t)) (fut σ (t + 1))
  have ⟨fl, ce, _⟩ := tip (σ t) _ rfl; have ⟨_, _, lo, ad⟩ := tip b _ rfl
  --> fl : Floor κ E (σ t) (past σ t) (R κ (cons (σ t) (past σ t)) (fut τ (t + 1)) - e)
  --> ce : Ceil κ E (σ t) (past σ t) J (R κ (cons (σ t) (past σ t)) (fut τ (t + 1)) - e)
  --> right✝ : -E / 2 ≤ R κ (cons (σ t) (past σ t)) (fut τ (t + 1)) - e ∧ (P (past σ t) → η + z ^ J * (22 * E) ≤ R κ (cons (σ t) (past σ t)) (fut τ (t + 1)) - e)
  --> left✝¹ : Floor κ E b (past σ t) (R κ (cons b (past σ t)) (fut τ (t + 1)) - e)
  --> left✝ : Ceil κ E b (past σ t) J (R κ (cons b (past σ t)) (fut τ (t + 1)) - e)
  --> lo : -E / 2 ≤ R κ (cons b (past σ t)) (fut τ (t + 1)) - e
  --> ad : P (past σ t) → η + z ^ J * (22 * E) ≤ R κ (cons b (past σ t)) (fut τ (t + 1)) - e
  refine ⟨_, J, j1, lo, ad, ?_, fun N n1 n2 Q => ?_⟩
  --> ⊢ R κ (cons b (past σ t)) (fut τ (t + 1)) - e - z ^ 81 * 8 ≤ R κ (cons b (past σ t)) (fut σ (t + 1))
  · have : _ ≤ z ^ 81 * _ := F.bd.agree a (cons b (past σ t))
    --> this : |R κ (cons b (past σ t)) (fut σ (t + 1)) - R κ (cons b (past σ t)) (fut τ (t + 1))| ≤ z ^ 81 * (6.4 * 1.2)
    linarith [abs_le.1 this, zp 81]
  --> N : ℕ;  n1 : 10 ≤ N;  n2 : N ≤ J;  Q : Quiet κ E (z ^ N * E / 3)
  --> ⊢ R κ (cons b (past σ t)) (fut τ (t + 1)) - e - z ^ N * (22 * E) ≤ R κ (cons b (past σ t)) (fut σ (t + 1))
  · linarith [h _ (sub_le_self _ e0) N ⟨n1, by omega⟩ fl (fun n _ => ce n (by omega)) Q, F.loc.flip F.bd a (cons b (past σ t)) (cons (σ t) (past σ t))]

theorem Fine.unfold (e0 : 0 ≤ e) (h : ∀ {x σ t}, Warm x σ t → Core x σ t → -e ≤ E + Rs κ σ t) (k : ℕ) (w : Warm x σ t)
    (no : ∀ s, t ≤ s → s < t + k → ¬Core x σ s) : -(z ^ k * e) ≤ E + Rs κ σ t := by
  suffices ∀ j : ℕ, -(z ^ k * e) - z ^ j * 4 ≤ E + Rs κ σ t from
    le_of_forall_pos_le_add fun d p => (z_small p 4).exists.elim fun j _ => by linarith [this j]
  --> ⊢ ∀ (j : ℕ), -(z ^ k * e) - z ^ j * 4 ≤ E + Rs κ σ t
  intro j
  --> j : ℕ
  have := F.pos
  --> this : 1 / 2 ^ 78 ≤ E
  induction j generalizing k t with
  --> ⊢ -(z ^ k * e) - z ^ 0 * 4 ≤ E + Rs κ σ t
  | zero => unfold Rs; /-> ⊢ -(z ^ k * e) - z ^ 0 * 4 ≤ E + R κ (past σ (t + 1)) (fut σ (t + 1)) -/ linarith [abs_le.1 (F.bd.R (past σ (t + 1)) (fut σ (t + 1))), mul_nonneg (zp k).le e0]
  | succ j ih =>
    --> ih : ∀ {t : ℤ} (k : ℕ), Warm x σ t → (∀ (s : ℤ), t ≤ s → s < t + ↑k → ¬Core x σ s) → -(z ^ k * e) - z ^ j * 4 ≤ E + Rs κ σ t
    --> ⊢ -(z ^ k * e) - z ^ (j + 1) * 4 ≤ E + Rs κ σ t
    refine (le_total _ _).elim (fun co : Core x σ t => ?_) fun y => ?_
    --> co : Core x σ t
    · obtain rfl : k = 0 := by_contra fun _ => no t le_rfl (by omega) co
      --> ⊢ -(z ^ 0 * e) - z ^ (j + 1) * 4 ≤ E + Rs κ σ t
      linarith [h w co, zp (j + 1)]
    --> y : rho (past σ t) ≤ yy c x σ t
    have ⟨v, fl, lo, _⟩ := F.floor (σ t) (past σ t)
    --> v : ℝ;  fl : Floor κ E (σ t) (past σ t) v;  lo : -E / 2 ≤ v;  right✝ : P (past σ t) → η ≤ v
    have ⟨n, l⟩ := F.prune w.1 y fl
    --> n : ℕ;  l : v + z ^ (n + 1) * (E + Rs κ σ (t + ↑(n + 1))) ≤ Rs κ σ t
    have := zp (n + 1)
    --> this : 0 < z ^ (n + 1)
    linear_combination l + lo + F.pos / 2 + z ^ (n + 1) * ih (k - (n + 1)) (w.mono (t + (n + 1 : ℕ))) (fun s _ _ => no s (by omega) (by omega)) +
      e * z_anti (n := k) (m := n + 1 + (k - (n + 1))) + 4 * z_anti (n := j + 1) (m := n + 1 + j)

theorem Fine.quiet (e0 : 0 ≤ e) (h : ∀ {x σ t}, Warm x σ t → Core x σ t → -e ≤ E + Rs κ σ t) (le : z ^ 81 * e ≤ ε) : Quiet κ E ε := by
  intro x σ t l co n
  --> x : ℤ → ℝ;  σ : ℤ → Bool;  t : ℤ;  l : Leg c x σ t;  co : Core x σ t;  n : ℕ
  --> ⊢ -ε ≤ z ^ (n + 1) * (E + Rs κ σ (t + ↑(n + 1)))
  have := zp (n + 1)
  --> this : 0 < z ^ (n + 1)
  linear_combination le + z ^ (n + 1) * F.unfold e0 h (80 - n) (co.warm l (t + (n + 1 : ℕ))) (fun s _ _ k => k.small (co.quiet l s)) +
    e * z_anti (n := 81) (m := n + 1 + (80 - n))

theorem Fine.rough (w : Warm x σ t) (co : Core x σ t) : -0 ≤ E + Rs κ σ t := by
  have ⟨v, J, j, lo, _, _, h⟩ := F.core w co
  --> v : ℝ;  J : ℕ;  j : 10 ≤ J;  lo : -E / 2 ≤ v;  left✝¹ : P (past σ t) → η + z ^ J * (22 * E) ≤ v
  --> left✝ : v - z ^ 81 * 8 ≤ Rs κ σ t
  --> h : ∀ (N : ℕ), 10 ≤ N → N ≤ J → Quiet κ E (z ^ N * E / 3) → v - z ^ N * (22 * E) ≤ Rs κ σ t
  have p := F.pos; have z0 := z_pos
  --> p : 1 / 2 ^ 78 ≤ E;  z0 : 0 < z
  have a : z ^ 10 ≤ 0.022 := by grw [Rate.hi.le]; /-> ⊢ 0.681 ^ 10 ≤ 22e-3 -/ norm_num
  have := h 10 le_rfl j <| F.quiet (e := z ^ 81 * 8) (by positivity) (fun w co => by have ⟨v, J, j, lo, _, _, _⟩ := F.core w co; linarith) <| by
    --> ⊢ z ^ 81 * (z ^ 81 * 8) ≤ z ^ 10 * E / 3
    grw [← p, ← mul_assoc, ← sq, show z ^ 81 ≤ 0.681 ^ 81 by grw [Rate.hi.le], ← Rate.lo.le]; /-> ⊢ (0.681 ^ 81) ^ 2 * 8 ≤ 0.68 ^ 10 * (1 / 2 ^ 78) / 3 -/ norm_num
  --> this : v - z ^ 10 * (22 * E) ≤ Rs κ σ t
  nlinarith only [this, a, p, lo]

theorem Fine.crude (w : Warm x σ t) : 0 ≤ E + Rs κ σ t := by simpa using F.unfold le_rfl F.rough 0 w (by omega)

theorem Fine.upper (w : Warm x σ t) (ad : P (past σ t)) : η ≤ Rs κ σ t := by
  refine (le_total _ _).elim (fun co : Core x σ t => ?_) fun y => ?_
  --> co : Core x σ t
  · have ⟨v, J, j, _, a, _, h⟩ := F.core w co
    --> v : ℝ;  J : ℕ;  j : 10 ≤ J;  left✝¹ : -E / 2 ≤ v;  a : P (past σ t) → η + z ^ J * (22 * E) ≤ v
    --> left✝ : v - z ^ 81 * 8 ≤ Rs κ σ t
    --> h : ∀ (N : ℕ), 10 ≤ N → N ≤ J → Quiet κ E (z ^ N * E / 3) → v - z ^ N * (22 * E) ≤ Rs κ σ t
    linarith [a ad, h J j le_rfl (F.quiet le_rfl F.rough (by nlinarith [zp J, F.pos]))]
  --> y : rho (past σ t) ≤ yy c x σ t
  have ⟨v, fl, _, a⟩ := F.floor (σ t) (past σ t)
  --> v : ℝ;  fl : Floor κ E (σ t) (past σ t) v;  left✝ : -E / 2 ≤ v;  a : P (past σ t) → η ≤ v
  have ⟨n, l⟩ := F.prune w.1 y fl
  --> n : ℕ;  l : v + z ^ (n + 1) * (E + Rs κ σ (t + ↑(n + 1))) ≤ Rs κ σ t
  linarith [a ad, mul_nonneg (zp (n + 1)).le (F.crude (w.mono (t + (n + 1 : ℕ))))]

end
end H
end

section -- H.Geo0
/-! The hand-written steps of the generated proofs about hulls and annuli. -/
namespace H
open Fx Numerics
noncomputable section

/-- `w` packs an upper bound on `x` and one on `-x`. -/
def Enc (w : ℕ) (x : ℝ) : Prop := x + dy 4 0 ≤ dy (w % 4294967296) 28 ∧ dy 4 0 - x ≤ dy (w / 4294967296) 28

class Tabs where
  c : Seq → ℝ
  cut : ∀ {w p}, w < 2097152 → Pre w p →
    dy (cutT w % 4294967296) 28 ≤ 4 + c p - tol1 ∧ dy (cutT w / 4294967296) 28 ≤ 4 - c p - tol1

@[simp] theorem dy0 (a : ℕ) : dy a 0 = a := by simp [dy]
theorem dy_le {a b : ℕ} (h : a ≤ b) (e) : dy a e ≤ dy b e := by unfold dy; /-> ⊢ ↑a / 2 ^ e ≤ ↑b / 2 ^ e -/ gcongr
theorem dy_lt {a b : ℕ} (h : a < b) (e) : dy a e < dy b e := by unfold dy; /-> ⊢ ↑a / 2 ^ e < ↑b / 2 ^ e -/ gcongr
theorem ne0 {r n : ℕ} (h : r = 1 + n) : r ≠ 0 := by omega

theorem trunc_lt (w) : trunc w < 2097152 := by unfold trunc; /-> ⊢ min w (1048576 + w % 1048576) < 2097152 -/ omega
theorem Pre.trunc {w p} (h : Pre w p) : Pre (trunc w) p := by
  unfold Numerics.trunc
  --> ⊢ Pre (min w (1048576 + w % 1048576)) p
  rcases le_total w (1048576 + w % 1048576) with k | k
  --> k : w ≤ 1048576 + w % 1048576
  · rwa [min_eq_left k]
  --> k : 1048576 + w % 1048576 ≤ w
  · exact h.of_mod 20 (by omega) (by omega) (by omega)
theorem Pre.push {w σ t} (h : Pre w (past σ t)) : Pre (push w (σ t).toNat) (past σ (t + 1)) :=
  past_succ σ t ▸ (h.cons _).trunc

def Sub (u m h : ℕ) (a : ℝ) : Prop := |(a + 1) * 2 ^ u - m| ≤ h

theorem unit_mul {a y : ℝ} (h : |a| ≤ y) : ∃ b, AL b (dy 1 0) ∧ a = y * b := by
  rcases ((abs_nonneg a).trans h).eq_or_lt with rfl | k
  --> h : |a| ≤ 0  ⊢ ∃ b, AL b (dy 1 0) ∧ a = 0 * b
  · exact ⟨0, by simp [AL], by simpa using h⟩
  --> k : 0 < y
  · exact ⟨a / y, by simpa [AL, abs_div, abs_of_pos k, div_le_one k], by field_simp⟩

theorem Sub.all {v} (hv : AL v (dy 1 0)) : Sub 30 (0 + 1073741824) 1073741824 v := by
  norm_num [AL, Sub, abs_le] at hv ⊢
  --> hv : -1 ≤ v ∧ v ≤ 1  ⊢ 0 ≤ v + 1 ∧ (v + 1) * 1073741824 ≤ 2147483648
  constructor <;> linarith

theorem bisect {e l r d r1 r2 : ℕ} (he : e = l) (hr : r = if e ≠ 0 then 1 else if d = 0 then 0 else if r1 = 0 then 0 else r2)
    (h : l = 0) (k : d ≠ 0 → r1 = 0 ∨ r2 = 0) : r = 0 := by split_ifs at hr <;> omega

theorem Sub.param {u m h a K} (s : Sub u m h a) (k : m < K) (j : h < K) :
    ∃ b, AL b (dy 1 0) ∧ a = dy (m % K) u - dy 1 0 + dy (h % K) u * b := by
  obtain ⟨b, hb, e⟩ := unit_mul s
  --> b : ℝ;  hb : AL b (dy 1 0);  e : (a + 1) * 2 ^ u - ↑m = ↑h * b
  refine ⟨b, hb, ?_⟩
  --> ⊢ a = dy (m % K) u - dy 1 0 + dy (h % K) u * b
  simp [Nat.mod_eq_of_lt k, Nat.mod_eq_of_lt j, dy]; field_simp; /-> ⊢ a * 2 ^ u = ↑m - 2 ^ u + ↑h * b -/ linarith

theorem Sub.halves {u l h a} (s : Sub u (l + h) h a) :
    Sub u (l + (h - h / 2)) (h - h / 2) a ∨ Sub u (l + h + (h - h / 2)) (h - h / 2) a := by
  have : (h : ℝ) ≤ 2 * (h - h / 2 : ℕ) := by norm_cast; /-> ⊢ h ≤ 2 * (h - h / 2) -/ omega
  simp only [Sub, abs_le, Nat.cast_add] at s ⊢
  --> s : -↑h ≤ (a + 1) * 2 ^ u - (↑l + ↑h) ∧ (a + 1) * 2 ^ u - (↑l + ↑h) ≤ ↑h
  --> ⊢ -↑(h - h / 2) ≤ (a + 1) * 2 ^ u - (↑l + ↑(h - h / 2)) ∧ (a + 1) * 2 ^ u - (↑l + ↑(h - h / 2)) ≤ ↑(h - h / 2) ∨ -↑(h - h / 2) ≤ (a + 1) * 2 ^ u - (↑l + ↑h + ↑(h - h / 2)) ∧ (a + 1) * 2 ^ u - (↑l + ↑h + ↑(h - h / 2)) ≤ ↑(h - h / 2)
  rcases le_total ((a + 1) * 2 ^ u) (l + h) with k | k <;> [left; right] <;> constructor <;> linarith

theorem Sub.split {u al ah vl vh a v} (sa : Sub u (al + ah) ah a) (sv : Sub 30 (vl + vh) vh v) (s up : ℕ) :
    Sub u (boxLo s 1 0 al ah + boxH s 1 ah) (boxH s 1 ah) a ∧
      Sub 30 (boxLo s 2 up vl vh + boxH s 2 vh) (boxH s 2 vh) v ∨
    Sub u (boxLo s 1 1 al ah + boxH s 1 ah) (boxH s 1 ah) a ∧
      Sub 30 (boxLo s 2 (1 - up) vl vh + boxH s 2 vh) (boxH s 2 vh) v := by
  by_cases h1 : s = 1
  --> h1 : s = 1
  · simpa [boxLo, boxH, h1, sv] using sa.halves
  --> h1 : ¬s = 1
  by_cases h2 : s = 2
  --> h2 : s = 2
  · rcases up with _ | up
    --> ⊢ … ∧ Sub 30 (boxLo s 2 0 vl vh + boxH s 2 vh) (boxH s 2 vh) v ∨ … ∧ Sub 30 (boxLo s 2 (1 - 0) vl vh + boxH s 2 vh) (boxH s 2 vh) v
    · simpa [boxLo, boxH, h2, sa] using sv.halves
    --> ⊢ … ∧ Sub 30 (boxLo s 2 (up + 1) vl vh + boxH s 2 vh) (boxH s 2 vh) v ∨ … ∧ Sub 30 (boxLo s 2 (1 - (up + 1)) vl vh + boxH s 2 vh) (boxH s 2 vh) v
    · simpa [boxLo, boxH, h2, sa] using sv.halves.symm
  --> h2 : ¬s = 2
  simp [boxLo, boxH, h1, h2, sa, sv]

def Drv (best al ah vl vh up : ℕ) (a v : ℝ) (r : ℕ) : Prop :=
  best ≤ r ∧ (Sub 30 (al + ah) ah a → Sub 30 (vl + vh) vh v → (if up = 0 then 1 - v else 1 + v) * 2 ^ 30 < r)

theorem Drv.step {best al ah vl vh up a v r top e l d s r1 r2} (htop : top = boxTop up vl vh)
    (he : e = if top ≤ best then 0 else l)
    (hr : r = if e = 0 then best else if d ≠ 0 ∧ s ≠ 0 then r2 else max best top)
    (hl : Sub 30 (al + ah) ah a → Sub 30 (vl + vh) vh v → l ≠ 0)
    (h2 : d ≠ 0 → Drv r1 (boxLo s 1 1 al ah) (boxH s 1 ah) (boxLo s 2 (1 - up) vl vh) (boxH s 2 vh) up a v r2)
    (h1 : d ≠ 0 → Drv best (boxLo s 1 0 al ah) (boxH s 1 ah) (boxLo s 2 up vl vh) (boxH s 2 vh) up a v r1) :
    Drv best al ah vl vh up a v r := by
  have k (h : best ≤ r) (g : top ≤ r) : Drv best al ah vl vh up a v r := by
    refine ⟨h, fun _ sv => ?_⟩
    --> x✝ : Sub 30 (al + ah) ah a;  sv : Sub 30 (vl + vh) vh v
    --> ⊢ (if up = 0 then 1 - v else 1 + v) * 2 ^ 30 < ↑r
    have := abs_le.1 sv
    --> this : -↑vh ≤ (v + 1) * 2 ^ 30 - ↑(vl + vh) ∧ (v + 1) * 2 ^ 30 - ↑(vl + vh) ≤ ↑vh
    rw [htop, boxTop] at g
    --> g : (if up = 0 then 2147483649 - vl else 1 + vl + 2 * vh) ≤ r
    split_ifs at g ⊢ <;> [rw [tsub_le_iff_right] at g; skip] <;> rify at g <;> push_cast at this <;> linarith
  split_ifs at hr with h h'
  --> h : e = 0;  hr : r = best
  · split_ifs at he
    --> h✝ : top ≤ best;  he : e = 0
    exacts [k hr.ge (by omega), ⟨hr.ge, fun a b => (hl a b (by omega)).elim⟩]
  --> h : ¬e = 0;  h' : d ≠ 0 ∧ s ≠ 0;  hr : r = r2
  · subst hr
    --> h2 : d ≠ 0 → Drv r1 (boxLo s 1 1 al ah) (boxH s 1 ah) (boxLo s 2 (1 - up) vl vh) (boxH s 2 vh) up a v r
    obtain ⟨a1, b1⟩ := h1 h'.1
    --> a1 : best ≤ r1
    --> b1 : Sub 30 (boxLo s 1 0 al ah + boxH s 1 ah) (boxH s 1 ah) a → Sub 30 (boxLo s 2 up vl vh + boxH s 2 vh) (boxH s 2 vh) v → (if up = 0 then 1 - v else 1 + v) * 2 ^ 30 < ↑r1
    obtain ⟨a2, b2⟩ := h2 h'.1
    --> a2 : r1 ≤ r
    --> b2 : Sub 30 (boxLo s 1 1 al ah + boxH s 1 ah) (boxH s 1 ah) a → Sub 30 (boxLo s 2 (1 - up) vl vh + boxH s 2 vh) (boxH s 2 vh) v → (if up = 0 then 1 - v else 1 + v) * 2 ^ 30 < ↑r
    exact ⟨a1.trans a2, fun sa sv => (sa.split sv s up).elim
      (fun h => (b1 h.1 h.2).trans_le (cle a2)) fun h => b2 h.1 h.2⟩
  --> h : ¬e = 0;  h' : ¬(d ≠ 0 ∧ s ≠ 0);  hr : r = max best top
  · exact k (by omega) (by omega)

def Hull (r : ℕ) (v : ℝ) : Prop :=
  (1 + v) * 2 ^ 30 < (r % 4294967296 : ℕ) ∧ (1 - v) * 2 ^ 30 < (r / 4294967296 : ℕ)

theorem Hull.all {v r} (hv : AL v (dy 1 0)) (hr : r = 9223372043297226753) : Hull r v := by
  have := abs_le.1 hv
  --> this : -dy 1 0 ≤ v ∧ v ≤ dy 1 0
  norm_num [Hull, hr] at this ⊢
  --> this : -1 ≤ v ∧ v ≤ 1  ⊢ (1 + v) * 1073741824 < 2147483649 ∧ (1 - v) * 1073741824 < 2147483649
  constructor <;> linarith

theorem pack_mod (a b) : pack a b % 4294967296 = min a 4294967295 := by unfold pack; /-> ⊢ (min a 4294967295 + 4294967296 * min b 4294967295) % 4294967296 = min a 4294967295 -/ omega
theorem pack_div (a b) : pack a b / 4294967296 = min b 4294967295 := by unfold pack; /-> ⊢ (min a 4294967295 + 4294967296 * min b 4294967295) / 4294967296 = min b 4294967295 -/ omega

theorem Hull.fin {a v r hi ok r1 r0} (ha : AL a (dy 1 0)) (hv : AL v (dy 1 0)) (hh : hi = if ok ≠ 0 then r1 else 0)
    (hr : r = if ok ≠ 0 then if hi = 0 then 0 else pack hi r0 else 9223372043297226753)
    (h : ok ≠ 0 → ∃ b, Drv b 0 1073741824 0 1073741824 1 a v r1 ∧ Drv b 0 1073741824 0 1073741824 0 a v r0) :
    Hull r v := by
  rcases (iteE hr).symm with ⟨-, hr⟩ | ⟨k, hr⟩
  --> hr : r = 9223372043297226753
  · exact Hull.all hv hr
  --> k : ok ≠ 0;  hr : r = if hi = 0 then 0 else pack hi r0
  have s {v} := @Sub.all v
  --> s : ∀ {v : ℝ}, AL v (dy 1 0) → Sub 30 (0 + 1073741824) 1073741824 v
  obtain ⟨b, h1, h0⟩ := h k
  --> b : ℕ;  h1 : Drv b 0 1073741824 0 1073741824 1 a v r1;  h0 : Drv b 0 1073741824 0 1073741824 0 a v r0
  have h1 := h1.2 (s ha) (s hv)
  --> h1 : (if 1 = 0 then 1 - v else 1 + v) * 2 ^ 30 < ↑r1
  have h0 := h0.2 (s ha) (s hv)
  --> h0 : (if 0 = 0 then 1 - v else 1 + v) * 2 ^ 30 < ↑r0
  have := abs_le.1 hv
  --> this : -dy 1 0 ≤ v ∧ v ≤ dy 1 0
  norm_num [k] at hh h1 h0 this
  --> hh : hi = r1;  h1 : (1 + v) * 1073741824 < ↑r1;  h0 : (1 - v) * 1073741824 < ↑r0
  --> this : -1 ≤ v ∧ v ≤ 1
  subst hh
  --> h : ok ≠ 0 → ∃ b, Drv b 0 1073741824 0 1073741824 1 a v hi ∧ Drv b 0 1073741824 0 1073741824 0 a v r0
  --> h1✝ : Drv b 0 1073741824 0 1073741824 1 a v hi;  h1 : (1 + v) * 1073741824 < ↑hi
  rw [hr, if_neg (by rintro rfl; norm_num at h1; linarith), Hull, pack_mod, pack_div]
  --> ⊢ (1 + v) * 2 ^ 30 < ↑(min hi 4294967295) ∧ (1 - v) * 2 ^ 30 < ↑(min r0 4294967295)
  push_cast
  --> ⊢ (1 + v) * 2 ^ 30 < min (↑hi) 4294967295 ∧ (1 - v) * 2 ^ 30 < min (↑r0) 4294967295
  constructor <;> apply lt_min <;> linarith

theorem _root_.Fx.sgn {a A : ℕ} (h : a ≤ A) (e : Nat.ble A 1 = true) :
    dy (2 * a) 0 - dy 1 0 = 1 ∨ dy (2 * a) 0 - dy 1 0 = -1 := by
  have := Nat.le_of_ble_eq_true e
  --> this : A ≤ 1
  obtain rfl | rfl : a = 0 ∨ a = 1 := by omega
  --> ⊢ dy (2 * 0) 0 - dy 1 0 = 1 ∨ dy (2 * 0) 0 - dy 1 0 = -1
  all_goals norm_num

theorem absorb_pos {v f F m n r1 r2 : ℝ} (hv : |v| ≤ 1) (hf : |f| ≤ F) (hm : 0 ≤ m) (h0 : 0 ≤ r1) (h1 : r1 ≤ r2)
    (h2 : r1 * m ≤ n) (h3 : n ≤ r2 * m) :
    ∃ w, |w| ≤ 1 ∧ m * v + f = (m + F) * w ∧ |n * v - (n + r1 * F) * w| ≤ (r2 + r2 - r1) * F := by
  have F0 := (abs_nonneg _).trans hf
  --> F0 : 0 ≤ F
  have ab {x : ℝ} (h : 0 ≤ x) : AL x x := (abs_of_nonneg h).le
  obtain ⟨w, hw, e⟩ := unit_mul (aadd (amul (ab hm) hv) hf)
  --> w : ℝ;  hw : AL w (dy 1 0);  e : m * v + f = (m * 1 + F) * w
  norm_num at hw e
  --> hw : AL w 1;  e : m * v + f = (m + F) * w
  obtain ⟨u, hu, g⟩ := unit_mul (a := n - r1 * m) (y := (r2 - r1) * m) (by rw [abs_of_nonneg] <;> linarith)
  --> u : ℝ;  hu : AL u (dy 1 0);  g : n - r1 * m = (r2 - r1) * m * u
  refine ⟨w, hw, e, ale (aeq (asub (amul (amul (ab (sub_nonneg.2 h1)) hu) (asub (amul (ab F0) hw) hf))
    (amul (ab h0) hf)) ?_) (by simp; /-> ⊢ (r2 - r1) * (F + F) + r1 * F ≤ (r2 + r2 - r1) * F -/ linarith)⟩
  --> ⊢ n * v - (n + r1 * F) * w = (r2 - r1) * u * (F * w - f) - r1 * f
  linear_combination (v - w) * g + (r1 + (r2 - r1) * u) * e

theorem absorb {v X Y a b p q F e s t m n r1 r2 G ρ k j : ℝ} (hv : AL v (dy 1 0)) (b0 : AL (X - (a + p * v)) F)
    (b1 : AL (Y - (b + q * v)) e) (b2 : s = 1 ∨ s = -1) (b3 : t = 1 ∨ t = -1) (b4 : AL (s * p - m) (dy 0 0))
    (b5 : AL (t * q - n) (dy 0 0)) (b6 : dy 0 0 ≤ m) (b7 : dy 0 0 ≤ r1) (b8 : r1 ≤ r2) (b9 : r1 * m ≤ j * n)
    (b10 : j * n ≤ r2 * m) (b11 : AL (r1 * F - G) ρ) (b12 : r2 + r2 - r1 ≤ k) (b13 : j ≤ dy 1 0) (b14 : dy 0 0 ≤ n) :
    ∃ w, AL w (dy 1 0) ∧ AL (X - (a + (p + s * F) * w)) (dy 0 0) ∧
      AL (Y - (b + (j * q + t * G) * w)) (e + (dy 1 0 - j) * n + ρ + k * F) := by
  have z {x y : ℝ} (h : AL (x - y) (dy 0 0)) : y = x := by simp [AL] at h; /-> h : x - y = 0 -/ linarith
  have u {s : ℝ} (h : s = 1 ∨ s = -1) : AL s 1 ∧ s * s = 1 := by rcases h with rfl | rfl <;> simp [AL]
  obtain rfl := z b4
  --> b4 : AL (s * p - s * p) (dy 0 0);  b6 : dy 0 0 ≤ s * p;  b9 : r1 * (s * p) ≤ j * n
  --> b10 : j * n ≤ r2 * (s * p)
  obtain rfl := z b5
  --> b5 : AL (t * q - t * q) (dy 0 0);  b14 : dy 0 0 ≤ t * q;  b9 : r1 * (s * p) ≤ j * (t * q)
  --> b10 : j * (t * q) ≤ r2 * (s * p)
  --> ⊢ ∃ w, AL w (dy 1 0) ∧ … ∧ AL (Y - (b + (j * q + t * G) * w)) (e + (dy 1 0 - j) * (t * q) + ρ + k * F)
  simp only [dy0, Nat.cast_one, Nat.cast_zero] at hv b6 b7 b13 b14 ⊢
  --> hv : AL v 1;  b6 : 0 ≤ s * p;  b7 : 0 ≤ r1;  b13 : j ≤ 1;  b14 : 0 ≤ t * q
  --> ⊢ ∃ w, AL w 1 ∧ AL (X - (a + (p + s * F) * w)) 0 ∧ AL (Y - (b + (j * q + t * G) * w)) (e + (1 - j) * (t * q) + ρ + k * F)
  have b15 := amul (abs_of_nonneg (mul_nonneg (sub_nonneg.2 b13) b14)).le hv
  --> b15 : AL ((1 - j) * (t * q) * v) ((1 - j) * (t * q) * 1)
  obtain ⟨w, hw, e1, e2⟩ := absorb_pos hv (amul (u b2).1 b0) b6 b7 b8 b9 b10
  --> w : ℝ;  hw : |w| ≤ 1;  e1 : s * p * v + s * (X - (a + p * v)) = (s * p + 1 * F) * w
  --> e2 : |j * (t * q) * v - (j * (t * q) + r1 * (1 * F)) * w| ≤ (r2 + r2 - r1) * (1 * F)
  refine ⟨w, hw, aeq abs_zero.le ?_,
    ale (aeq (aadd b1 (amul (u b3).1 (aadd (aadd e2 b15) (amul b11 hw)))) ?_) (by nlinarith [(abs_nonneg _).trans b0])⟩
  --> ⊢ X - (a + (p + s * F) * w) = 0
  · linear_combination s * e1 - (X - a - p * w) * (u b2).2
  --> ⊢ Y - (b + (j * q + t * G) * w) = Y - (b + q * v) + t * (j * (t * q) * v - (j * (t * q) + r1 * (1 * F)) * w + (1 - j) * (t * q) * v + (r1 * F - G) * w)
  · linear_combination (j * q * w - q * v) * (u b3).2

variable [Tabs]
open Tabs (c)

theorem onSide_ok {w p hi lo X} (b : Bool) (hw : w < 2097152) (hp : Pre w p) (k1 : X + dy 4 0 ≤ dy hi 28)
    (k2 : dy 4 0 - X ≤ dy lo 28) (h : onSide (cutT w) b.toNat hi lo ≠ 0) : tol1 < sg b * (X - c p) := by
  have := Tabs.cut hw hp
  --> this : dy (cutT w % 4294967296) 28 ≤ 4 + c p - tol1 ∧ dy (cutT w / 4294967296) 28 ≤ 4 - c p - tol1
  cases b <;> have := dy_lt (Nat.lt_of_sub_ne_zero h) 28 <;> norm_num at k1 k2 ⊢ <;> linarith

theorem sg_eq {a b : Bool} {y : ℝ} (h : tol1 < sg a * y) (g : -tol1 ≤ sg b * y) : b = a := by
  cases a <;> cases b <;> simp at h g ⊢ <;> linarith

def Back (n w : ℕ) (X Y : ℝ) : Prop :=
  ∃ x σ t, Orb x ∧ X = x t ∧ Y = x (t - 1) ∧ Pre w (past σ t) ∧ ∀ s, t - n ≤ s → s < t → Ok c x σ s

theorem Back.step {n w X Y} (h : Back n w X Y) (k : n ≠ 0) : Back (n - 1) (w / 2) Y (neh Y X) := by
  obtain ⟨x, σ, t, o, rfl, rfl, p, h⟩ := h
  --> x : ℤ → ℝ;  σ : ℤ → Bool;  t : ℤ;  o : Orb x;  p : Pre w (past σ t)
  --> h : ∀ (s : ℤ), t - ↑n ≤ s → s < t → Ok c x σ s
  --> ⊢ Back (n - 1) (w / 2) (x (t - 1)) (neh (x (t - 1)) (x t))
  exact ⟨x, σ, t - 1, o, rfl, by simpa using (o.back (t - 1)).symm, by simpa using p.tail,
    fun s a b => h s (by omega) (by omega)⟩

theorem Back.isOut {n w X Y g hi lo} (h : Back n w X Y) (hg : X + dy 4 0 ≤ dy g 28) (k1 : Y + dy 4 0 ≤ dy hi 28)
    (k2 : dy 4 0 - Y ≤ dy lo 28) : isOut n w g hi lo = 0 := by
  obtain ⟨x, σ, t, o, rfl, rfl, p, h⟩ := h
  --> x : ℤ → ℝ;  σ : ℤ → Bool;  t : ℤ;  o : Orb x;  hg : x t + dy 4 0 ≤ dy g 28
  --> k1 : x (t - 1) + dy 4 0 ≤ dy hi 28;  k2 : dy 4 0 - x (t - 1) ≤ dy lo 28;  p : Pre w (past σ t)
  --> h : ∀ (s : ℤ), t - ↑n ≤ s → s < t → Ok c x σ s
  unfold Numerics.isOut
  --> ⊢ (if n = 0 then 0 else if min hi lo < 536870912 ∨ max g hi < 751619276 then 1 else if w < 2 then 0 else onSide (cutT (trunc (w / 2))) (1 - w % 2) hi lo) = 0
  by_cases k : n = 0
  --> k : n = 0
  · simp [k]
  --> k : ¬n = 0
  obtain ⟨⟨t1, t2⟩, t3⟩ := h (t - 1) (by omega) (by omega)
  --> t3 : -tol ≤ yy c x σ (t - 1);  t1 : |x (t - 1)| ≤ 2;  t2 : -6 / 5 ≤ max (x (t - 1)) (x (t - 1 + 1))
  rw [if_neg k, if_neg]
  --> ⊢ (if w < 2 then 0 else onSide (cutT (trunc (w / 2))) (1 - w % 2) hi lo) = 0
  · split_ifs with hw
    --> hw : w < 2  ⊢ 0 = 0
    · rfl
    --> hw : ¬w < 2  ⊢ onSide (cutT (trunc (w / 2))) (1 - w % 2) hi lo = 0
    by_contra e
    --> e : ¬onSide (cutT (trunc (w / 2))) (1 - w % 2) hi lo = 0  ⊢ False
    rw [((pre_iff (by omega)).1 p).1, past_zero, show ∀ b : Bool, 1 - b.toNat = (!b).toNat by decide] at e
    --> e : ¬onSide (cutT (trunc (w / 2))) (!σ (t - 1)).toNat hi lo = 0
    have := onSide_ok _ (trunc_lt _) p.tail.trunc k1 k2 e
    --> this : tol1 < (sg !σ (t - 1)) * (x (t - 1) - c (tail (past σ t)))
    simp [yy] at this t3
    --> t3 : -tol ≤ sg (σ (t - 1)) * (x (t - 1) - c (past σ (t - 1)))
    --> this : tol1 < -(sg (σ (t - 1)) * (x (t - 1) - c (past σ (t - 1))))
    linarith [tol_lt]
  --> ⊢ ¬(min hi lo < 536870912 ∨ max g hi < 751619276)
  · simp only [min_lt_iff, max_lt_iff]
    --> ⊢ ¬((hi < 536870912 ∨ lo < 536870912) ∨ g < 751619276 ∧ hi < 751619276)
    norm_num [dy, abs_le] at hg k1 k2 t1 t2
    --> hg : x t + 4 ≤ ↑g / 268435456;  k1 : x (t - 1) + 4 ≤ ↑hi / 268435456
    --> k2 : 4 ≤ ↑lo / 268435456 + x (t - 1);  t1 : -2 ≤ x (t - 1) ∧ x (t - 1) ≤ 2
    --> t2 : -(6 / 5) ≤ x (t - 1) ∨ -(6 / 5) ≤ x t
    rify
    --> ⊢ ¬((↑hi < 536870912 ∨ ↑lo < 536870912) ∨ ↑g < 751619276 ∧ ↑hi < 751619276)
    rintro ((h | h) | ⟨h, h'⟩) <;> rcases t2 with t2 | t2 <;> linarith

def kBig (u : ℕ) : ℕ :=
  2 ^ 62 * (2 ^ 62 * (2 ^ 62 * (uK u 3 % 2 ^ 62) + uK u 2 % 2 ^ 62) + uK u 1 % 2 ^ 62) + uK u 0 % 2 ^ 62

omit [Tabs] in
theorem kBit_eq (u) {n} (h : n < 248) : kBit u n = kBig u / 2 ^ n % 2 := by
  rw [kBit, pow2, ← Nat.toNat_testBit, ← Nat.toNat_testBit, kBig]
  --> ⊢ ((uK u (n / 62)).testBit (n % 62)).toNat = ((2 ^ 62 * (2 ^ 62 * (2 ^ 62 * (uK u 3 % 2 ^ 62) + uK u 2 % 2 ^ 62) + uK u 1 % 2 ^ 62) + uK u 0 % 2 ^ 62).testBit n).toNat
  simp only [Nat.testBit_two_pow_mul_add _ (Nat.mod_lt _ (Nat.two_pow_pos 62)), Nat.testBit_mod_two_pow]
  --> ⊢ … = (if n < 62 then decide (n < 62) && (uK u 0).testBit n else if n - 62 < 62 then decide (n - 62 < 62) && (uK u 1).testBit (n - 62) else if n - 62 - 62 < 62 then decide (n - 62 - 62 < 62) && (uK u 2).testBit (n - 62 - 62) else decide (n - 62 - 62 - 62 < 62) && (uK u 3).testBit (n - 62 - 62 - 62)).toNat
  split_ifs <;> rw [decide_eq_true (by omega), Bool.true_and] <;> congr <;> omega

/-- The future is below `K`, or above it, or follows it for `k - 2` symbols well away from the cut. -/
def Post (k K : ℕ) (x : ℤ → ℝ) (σ : ℤ → Bool) (t : ℤ) : Prop :=
  (k = 0 → fk (fut σ t) 248 < K) ∧ (k = 1 → K < fk (fut σ t) 248) ∧
  (1 < k → k ≤ 250 ∧ fk (fut σ t) (k - 2) = K / 2 ^ (250 - k) ∧ ∀ i < k - 2, tol1 < yy c x σ (t + (i : ℕ)))

def Ann (n k u b w : ℕ) (X Y : ℝ) : Prop :=
  ∃ x σ t, Orb x ∧ (∀ s, t ≤ s → -tol1 ≤ yy c x σ s) ∧ ¬Post k (kBig u) x σ t ∧ ∃ i : ℕ, i + n = 248 ∧
    X = x (t + i) ∧ Y = x (t + i - 1) ∧ w < 2097152 ∧ Pre w (past σ (t + i)) ∧ fk (fut σ t) i = kBig u / 2 ^ n ∧
    b = fk (fut σ t) i % 2 ∧ (1 < k → ∀ j < i, tol1 < yy c x σ (t + (j : ℕ)))

theorem Ann.step {n k u b w X Y hi lo act r ok r'} (h : Ann n k u b w X Y) (k1 : X + dy 4 0 ≤ dy hi 28)
    (k2 : dy 4 0 - X ≤ dy lo 28) (ha : act = annAct n k u b w hi lo)
    (hr : r = if act < 2 then act else if n ≠ 0 ∧ ok ≠ 0 then r' else 0)
    (H : n ≠ 0 → ok ≠ 0 → Ann (n - 1) k u (act % 2) (push w ((b + act) % 2)) (hen X Y) X → r = r' → r = 0) :
    r = 0 := by
  obtain ⟨x, σ, t, o, l, np, i, hi, rfl, rfl, hw, p, e, hb, m⟩ := h
  --> ha : act = annAct n k u b w hi✝ lo;  x : ℤ → ℝ;  σ : ℤ → Bool;  t : ℤ;  o : Orb x
  --> l : ∀ (s : ℤ), t ≤ s → -tol1 ≤ yy c x σ s;  np : ¬Post k (kBig u) x σ t;  i : ℕ;  hi : i + n = 248
  --> k1 : x (t + ↑i) + dy 4 0 ≤ dy hi✝ 28;  k2 : dy 4 0 - x (t + ↑i) ≤ dy lo 28
  --> H : n ≠ 0 → ok ≠ 0 → Ann (n - 1) k u (act % 2) (push w ((b + act) % 2)) (hen (x (t + ↑i)) (x (t + ↑i - 1))) (x (t + ↑i)) → r = r' → r = 0
  --> hw : w < 2097152;  p : Pre w (past σ (t + ↑i));  e : fk (fut σ t) i = kBig u / 2 ^ n
  --> hb : b = fk (fut σ t) i % 2;  m : 1 < k → ∀ j < i, tol1 < yy c x σ (t + ↑j)
  rcases iteE ha with ⟨⟨h1, h2⟩, -⟩ | ⟨-, ha⟩
  --> h1 : 1 < k;  h2 : n + k = 250
  · rw [Post, show k - 2 = i by omega, show 250 - k = n by omega] at np
    --> np : ¬((k = 0 → fk (fut σ t) 248 < kBig u) ∧ (k = 1 → kBig u < fk (fut σ t) 248) ∧ (1 < k → k ≤ 250 ∧ fk (fut σ t) i = kBig u / 2 ^ n ∧ ∀ i_1 < i, tol1 < yy c x σ (t + ↑i_1)))
    exact (np ⟨by omega, by omega, fun _ => ⟨by omega, e, m h1⟩⟩).elim
  --> ha : act = if n = 0 then 0 else if onSide (cutT w) ((b + kBit u (n - 1)) % 2) hi✝ lo ≠ 0 then 2 + kBit u (n - 1) else if k + kBit u (n - 1) ≠ 1 then 0 else if onSide (cutT w) (1 - (b + kBit u (n - 1)) % 2) hi✝ lo ≠ 0 then 1 else 2 + kBit u (n - 1)
  rcases iteE ha with ⟨-, ha⟩ | ⟨n0, ha⟩
  --> ha : act = 0
  · simpa [ha] using hr
  --> n0 : ¬n = 0
  --> ha : act = if onSide (cutT w) ((b + kBit u (n - 1)) % 2) hi✝ lo ≠ 0 then 2 + kBit u (n - 1) else if k + kBit u (n - 1) ≠ 1 then 0 else if onSide (cutT w) (1 - (b + kBit u (n - 1)) % 2) hi✝ lo ≠ 0 then 1 else 2 + kBit u (n - 1)
  have hg := kBit_eq u (show n - 1 < 248 by omega)
  --> hg : kBit u (n - 1) = kBig u / 2 ^ (n - 1) % 2
  generalize kBit u (n - 1) = g at ha hg
  --> g : ℕ
  --> ha : act = if onSide (cutT w) ((b + g) % 2) hi✝ lo ≠ 0 then 2 + g else if k + g ≠ 1 then 0 else if onSide (cutT w) (1 - (b + g) % 2) hi✝ lo ≠ 0 then 1 else 2 + g
  --> hg : g = kBig u / 2 ^ (n - 1) % 2
  have e2 : kBig u / 2 ^ n = kBig u / 2 ^ (n - 1) / 2 := by
    rw [Nat.div_div_eq_div_mul, ← pow_succ]; congr; /-> ⊢ n = n - 1 + 1 -/ omega
  have sd (s) (hs : s < 2) (h : onSide (cutT w) s _ _ ≠ 0) : (σ (t + i)).toNat = s ∧ tol1 < yy c x σ (t + i) :=
    (show ∃ b : Bool, b.toNat = s by interval_cases s <;> decide).elim fun b e =>
      have h := onSide_ok b hw p k1 k2 (e ▸ h)
      by rw [yy, sg_eq h (l _ (by omega))]; exact ⟨e, h⟩
  have f1 : fk (fut σ t) (i + 1) = 2 * fk (fut σ t) i + (fk (fut σ t) i + (σ (t + i)).toNat) % 2 := rfl
  have := (σ (t + i)).toNat_le
  --> this : (σ (t + ↑i)).toNat ≤ 1
  have up (k0 : k + g = 1) : (σ (t + i)).toNat = (b + g) % 2 := by
    have a := @Nat.div_le_div_right (kBig u) (fk (fut σ t) 248) (2 ^ (n - 1))
    --> a : kBig u ≤ fk (fut σ t) 248 → kBig u / 2 ^ (n - 1) ≤ fk (fut σ t) 248 / 2 ^ (n - 1)
    have b := @Nat.div_le_div_right (fk (fut σ t) 248) (kBig u) (2 ^ (n - 1))
    --> ha✝¹ : act = annAct n k u b✝ w hi✝ lo
    --> H : n ≠ 0 → ok ≠ 0 → Ann (n - 1) k u (act % 2) (push w ((b✝ + act) % 2)) (hen (x (t + ↑i)) (x (t + ↑i - 1))) (x (t + ↑i)) → r = r' → r = 0
    --> hb : b✝ = fk (fut σ t) i % 2
    --> ha✝ : act = if n = 0 then 0 else if onSide (cutT w) ((b✝ + kBit u (n - 1)) % 2) hi✝ lo ≠ 0 then 2 + kBit u (n - 1) else if k + kBit u (n - 1) ≠ 1 then 0 else if onSide (cutT w) (1 - (b✝ + kBit u (n - 1)) % 2) hi✝ lo ≠ 0 then 1 else 2 + kBit u (n - 1)
    --> ha : act = if onSide (cutT w) ((b✝ + g) % 2) hi✝ lo ≠ 0 then 2 + g else if k + g ≠ 1 then 0 else if onSide (cutT w) (1 - (b✝ + g) % 2) hi✝ lo ≠ 0 then 1 else 2 + g
    --> b : fk (fut σ t) 248 ≤ kBig u → fk (fut σ t) 248 / 2 ^ (n - 1) ≤ kBig u / 2 ^ (n - 1)
    --> ⊢ (σ (t + ↑i)).toNat = (b✝ + g) % 2
    have d := fk_div (fut σ t) (i + 1) (n - 1)
    --> d : fk (fut σ t) (i + 1 + (n - 1)) / 2 ^ (n - 1) = fk (fut σ t) (i + 1)
    rw [show i + 1 + (n - 1) = 248 by omega] at d
    --> d : fk (fut σ t) 248 / 2 ^ (n - 1) = fk (fut σ t) (i + 1)
    by_contra
    --> this : ¬(σ (t + ↑i)).toNat = (b✝ + g) % 2  ⊢ False
    exact np ⟨by omega, by omega, fun _ => by omega⟩
  have go (ha : act = 2 + g) (hs : (σ (t + i)).toNat = (b + g) % 2) (hm : 1 < k → tol1 < yy c x σ (t + i)) : r = 0 := by
    rw [if_neg (by omega)] at hr
    --> hr : r = if n ≠ 0 ∧ ok ≠ 0 then r' else 0
    rcases (iteE hr).symm with ⟨-, hr⟩ | ⟨ok, hr⟩
    --> hr : r = 0
    · exact hr
    --> hr✝ : r = if n ≠ 0 ∧ ok✝ ≠ 0 then r' else 0;  H : n ≠ 0 → ok✝ ≠ 0 → …;  ok : n ≠ 0 ∧ ok✝ ≠ 0
    --> hr : r = r'
    refine H n0 ok.2 ⟨x, σ, t, o, l, np, i + 1, by omega, by simp [← add_assoc, o _], by simp [← add_assoc],
      trunc_lt _, ?_, by omega, by omega, fun k0 => Nat.forall_lt_succ_right.2 ⟨m k0, hm k0⟩⟩ hr
    --> ⊢ Pre (push w ((b + act) % 2)) (past σ (t + ↑(i + 1)))
    rw [show (b + act) % 2 = (σ (t + i)).toNat by omega]
    --> ⊢ Pre (push w (σ (t + ↑i)).toNat) (past σ (t + ↑(i + 1)))
    simpa [add_assoc] using p.push
  split_ifs at ha with h1 h2 h3
  --> h1 : onSide (cutT w) ((b + g) % 2) hi✝ lo ≠ 0;  ha : act = 2 + g
  · exact go ha (sd _ (by omega) h1).1 fun _ => (sd _ (by omega) h1).2
  --> h1 : ¬onSide (cutT w) ((b + g) % 2) hi✝ lo ≠ 0;  h2 : k + g ≠ 1;  ha : act = 0
  · simpa [ha] using hr
  --> h1 : ¬onSide (cutT w) ((b + g) % 2) hi✝ lo ≠ 0;  h2 : ¬k + g ≠ 1
  --> h3 : onSide (cutT w) (1 - (b + g) % 2) hi✝ lo ≠ 0;  ha : act = 1
  · have := (sd _ (by omega) h3).1
    --> this : (σ (t + ↑i)).toNat = 1 - (b + g) % 2
    omega
  --> h1 : ¬onSide (cutT w) ((b + g) % 2) hi✝ lo ≠ 0;  h2 : ¬k + g ≠ 1
  --> h3 : ¬onSide (cutT w) (1 - (b + g) % 2) hi✝ lo ≠ 0;  ha : act = 2 + g
  · exact go (by omega) (by omega) (by omega)

end
end H
end

section -- H.Tree
/-! The tree of pasts. -/
namespace H
open Numerics Fx
noncomputable section
variable {p q : Seq} {i j d n u v w : ℕ}

theorem chk {c : Prop} {i : Decidable c} (h : (if c then 1 else 0 : ℕ) ≠ 0) : c := by simpa using h

def walk (p : Seq) : ℕ → ℕ
  | 0 => 0
  | d + 1 => down (walk p d) (p d).toNat
irreducible_def leaf (p : Seq) : ℕ := walk p 62
def un (p : Seq) : ℕ := src (leaf p)
def On (i : ℕ) (p : Seq) : Prop := ∃ d, walk p d = i
theorem on_leaf (p) : On (leaf p) p := ⟨_, (leaf_def p).symm⟩

theorem walk_loc : ∀ d, Loc d (walk · d)
  | 0, _, _, _ => rfl
  | d + 1, _, _, h => congrArg₂ down (walk_loc d h.mono) (congrArg _ (h d (by omega)))
theorem leaf_loc : Loc 62 leaf := by rw [funext leaf_def]; /-> ⊢ Loc 62 fun x => walk x 62 -/ exact walk_loc _

theorem walk_stop (h : kid (walk p d) = 0) (l : d ≤ n) : walk p n = walk p d := by
  induction l with
  --> ⊢ walk p d = walk p d
  | refl => rfl
  --> a✝ : d.le m✝;  ih : walk p m✝ = walk p d  ⊢ walk p m✝.succ = walk p d
  | step _ ih => rw [walk, ih, down, if_pos h]

theorem on_find (h : Pre w (drop d p)) : On (find n w (walk p d)) p := by
  induction n using fuel generalizing w d with | _ n ih => ?_
  --> ih : n ≠ 0 → ∀ {d w : ℕ}, Pre w (drop d p) → On (find (n - 1) w (walk p d)) p
  rw [find]; split_ifs with k
  --> k : n = 0 ∨ w < 2  ⊢ On (walk p d) p
  · exact ⟨d, rfl⟩
  --> k : ¬(n = 0 ∨ w < 2)  ⊢ On (find (n - 1) (w / 2) (down (walk p d) (w % 2))) p
  have ⟨a, b⟩ := (pre_iff (by omega)).1 h
  --> a : w % 2 = (drop d p 0).toNat;  b : Pre (w / 2) (tail (drop d p))
  rw [a]; /-> ⊢ On (find (n - 1) (w / 2) (down (walk p d) (drop d p 0).toNat)) p -/ exact ih (by omega) (d := d + 1) (by simpa [← drop_one] using b)

theorem uK_lt (u j) : uK u j < 2 ^ 62 := Nat.mod_lt _ (by norm_num)
theorem kBig_eq (u) : kBig u = 2 ^ 62 * (2 ^ 62 * (2 ^ 62 * uK u 3 + uK u 2) + uK u 1) + uK u 0 := by
  simp only [kBig, Nat.mod_eq_of_lt (uK_lt _ _)]
theorem kBig_lt (u) : kBig u < 2 ^ 248 := by unfold kBig; /-> ⊢ 2 ^ 62 * (2 ^ 62 * (2 ^ 62 * (uK u 3 % 2 ^ 62) + uK u 2 % 2 ^ 62) + uK u 1 % 2 ^ 62) + uK u 0 % 2 ^ 62 < 2 ^ 248 -/ omega
theorem uK_lts (u) : uK u 0 < 2 ^ 62 ∧ uK u 1 < 2 ^ 62 ∧ uK u 2 < 2 ^ 62 := by simp only [uK_lt, and_self]
theorem keyLe_ok (h : keyLe u v ≠ 0) : kBig u ≤ kBig v := by
  have := chk h; have := uK_lts u; have := uK_lts v
  --> this✝¹ : uK u 3 < uK v 3 ∨ uK u 3 = uK v 3 ∧ (uK u 2 < uK v 2 ∨ uK u 2 = uK v 2 ∧ (uK u 1 < uK v 1 ∨ uK u 1 = uK v 1 ∧ uK u 0 ≤ uK v 0))
  --> this✝ : uK u 0 < 2 ^ 62 ∧ uK u 1 < 2 ^ 62 ∧ uK u 2 < 2 ^ 62
  --> this : uK v 0 < 2 ^ 62 ∧ uK v 1 < 2 ^ 62 ∧ uK v 2 < 2 ^ 62
  rw [kBig_eq, kBig_eq]; /-> ⊢ 2 ^ 62 * (2 ^ 62 * (2 ^ 62 * uK u 3 + uK u 2) + uK u 1) + uK u 0 ≤ 2 ^ 62 * (2 ^ 62 * (2 ^ 62 * uK v 3 + uK v 2) + uK v 1) + uK v 0 -/ omega

def kSeq (u : ℕ) : Seq := fun i => kSym u (247 - i) = 1
theorem kSeq_eq (u i) : (kSeq u i).toNat = kSym u (247 - i) := by
  obtain h | h : kSym u (247 - i) = 0 ∨ kSym u (247 - i) = 1 := Nat.mod_two_eq_zero_or_one _
  all_goals simp [kSeq, h]

theorem fk_kSeq (u) (l : n ≤ 248) : fk (kSeq u) n = kBig u / 2 ^ (248 - n) := by
  induction n with
  --> l : 0 ≤ 248  ⊢ fk (kSeq u) 0 = kBig u / 2 ^ (248 - 0)
  | zero => exact (Nat.div_eq_of_lt (kBig_lt u)).symm
  | succ n ih =>
    --> ih : n ≤ 248 → fk (kSeq u) n = kBig u / 2 ^ (248 - n);  l : n + 1 ≤ 248
    --> ⊢ fk (kSeq u) (n + 1) = kBig u / 2 ^ (248 - (n + 1))
    have e : kBig u / 2 ^ (248 - n) = kBig u / 2 ^ (247 - n) / 2 := by rw [Nat.div_div_eq_div_mul, ← pow_succ]; congr; /-> ⊢ 248 - n = 247 - n + 1 -/ omega
    have ih := ih (by omega)
    --> ih : fk (kSeq u) n = kBig u / 2 ^ (248 - n)
    rw [fk, kSeq_eq, kSym, kBit_eq u (by omega), Nat.succ_sub_succ 247]
    --> ⊢ 2 * fk (kSeq u) n + (fk (kSeq u) n + (kBig u / 2 ^ (247 - n) % 2 + if 247 - n < 247 then kBit u (247 - n + 1) else 0) % 2) % 2 = kBig u / 2 ^ (247 - n)
    split_ifs
    --> h✝ : 247 - n < 247
    --> ⊢ 2 * fk (kSeq u) n + (fk (kSeq u) n + (kBig u / 2 ^ (247 - n) % 2 + kBit u (247 - n + 1)) % 2) % 2 = kBig u / 2 ^ (247 - n)
    · rw [show 247 - n + 1 = 248 - n by omega, kBit_eq u (by omega)]; /-> ⊢ 2 * fk (kSeq u) n + (fk (kSeq u) n + (kBig u / 2 ^ (247 - n) % 2 + kBig u / 2 ^ (248 - n) % 2) % 2) % 2 = kBig u / 2 ^ (247 - n) -/ omega
    --> h✝ : ¬247 - n < 247
    --> ⊢ 2 * fk (kSeq u) n + (fk (kSeq u) n + (kBig u / 2 ^ (247 - n) % 2 + 0) % 2) % 2 = kBig u / 2 ^ (247 - n)
    · obtain rfl : n = 0 := by omega
      --> ⊢ 2 * fk (kSeq u) 0 + (fk (kSeq u) 0 + (kBig u / 2 ^ (247 - 0) % 2 + 0) % 2) % 2 = kBig u / 2 ^ (247 - 0)
      rw [fk] at ih ⊢; /-> ih : 0 = kBig u / 2 ^ (248 - 0)  ⊢ 2 * 0 + (0 + (kBig u / 2 ^ (247 - 0) % 2 + 0) % 2) % 2 = kBig u / 2 ^ (247 - 0) -/ omega

theorem gb_kSeq (u) (l : n < 248) : (gb (kSeq u) (n + 1)).toNat = kBit u (247 - n) := by
  rw [← fk_mod, fk_kSeq u l, kBit_eq u (by omega), Nat.succ_sub_succ 247]

def Word (n w : ℕ) (p : Seq) : Prop := Pre w p ∧ 2 ^ n ≤ w ∧ w < 2 * 2 ^ n
theorem Word.bit (h : Word n w p) (l : i < n) : w.testBit i = p i := h.1 i ((Nat.pow_le_pow_right two_pos l).trans h.2.1)
theorem Word.congr (h : Word n w p) (a : Agree n p q) : Word n w q := ⟨h.1.congr a (by linarith [h.2.2, pow_succ 2 n]), h.2⟩
theorem Word.tail (h : Word (n + 1) w p) : Word n (w / 2) (tail p) := ⟨h.1.tail, by have := h.2; /-> this : 2 ^ (n + 1) ≤ w ∧ w < 2 * 2 ^ (n + 1)  ⊢ 2 ^ n ≤ w / 2 ∧ w / 2 < 2 * 2 ^ n -/ omega⟩
theorem Word.ext (h : Word d w p) : Word (d + 1) (w + 2 ^ d * (1 + (p d).toNat)) p := by
  have ⟨_, a, b⟩ := h
  --> left✝ : Pre w p;  a : 2 ^ d ≤ w;  b : w < 2 * 2 ^ d
  refine (and_iff_right_of_imp fun _ j m => ?_).2 (by cases p d <;> simp <;> omega)
  --> x✝ : 2 ^ (d + 1) ≤ w + 2 ^ d * (1 + (p d).toNat) ∧ w + 2 ^ d * (1 + (p d).toNat) < 2 * 2 ^ (d + 1)
  --> j : ℕ;  m : 2 ^ (j + 1) ≤ w + 2 ^ d * (1 + (p d).toNat)
  --> ⊢ (w + 2 ^ d * (1 + (p d).toNat)).testBit j = p j
  have : j + 1 < d + 2 := (Nat.pow_lt_pow_iff_right one_lt_two).1 (by rw [pow_succ _ (d + 1)]; /-> ⊢ 2 ^ (j + 1) < 2 ^ (d + 1) * 2 -/ omega)
  obtain ⟨r, e⟩ := Nat.exists_eq_add_of_le a
  --> r : ℕ;  e : w = 2 ^ d + r
  rw [show w + _ = 2 ^ d * (2 + (p d).toNat) + r by rw [e]; ring, Nat.testBit_two_pow_mul_add _ (by omega)]
  --> ⊢ (if j < d then r.testBit j else (2 + (p d).toNat).testBit (j - d)) = p j
  split_ifs with k
  --> k : j < d  ⊢ r.testBit j = p j
  · rw [← h.bit k, e, Nat.testBit_two_pow_add_gt k]
  --> k : ¬j < d  ⊢ (2 + (p d).toNat).testBit (j - d) = p j
  · rw [show j = d by omega]; /-> ⊢ (2 + (p d).toNat).testBit (d - d) = p d -/ cases p d <;> simp

variable [Checked]

theorem walk_ok (p d) : walk p d < NT ∧ Pre (word (walk p d)) p ∧ 2 ^ dep (walk p d) ≤ word (walk p d) ∧
    word (walk p d) < 2 * 2 ^ dep (walk p d) ∧ dep (walk p d) ≤ 61 ∧ (kid (walk p d) ≠ 0 → dep (walk p d) = d) := by
  induction d with
  --> ⊢ walk p 0 < NT ∧ Pre (word (walk p 0)) p ∧ 2 ^ dep (walk p 0) ≤ word (walk p 0) ∧ word (walk p 0) < 2 * 2 ^ dep (walk p 0) ∧ dep (walk p 0) ≤ 61 ∧ (kid (walk p 0) ≠ 0 → dep (walk p 0) = 0)
  | zero => simp [walk, f_root, pre_small]
  | succ d ih =>
    --> ih : walk p d < NT ∧ Pre (word (walk p d)) p ∧ 2 ^ dep (walk p d) ≤ word (walk p d) ∧ word (walk p d) < 2 * 2 ^ dep (walk p d) ∧ dep (walk p d) ≤ 61 ∧ (kid (walk p d) ≠ 0 → dep (walk p d) = d)
    --> ⊢ walk p (d + 1) < NT ∧ Pre (word (walk p (d + 1))) p ∧ 2 ^ dep (walk p (d + 1)) ≤ word (walk p (d + 1)) ∧ word (walk p (d + 1)) < 2 * 2 ^ dep (walk p (d + 1)) ∧ dep (walk p (d + 1)) ≤ 61 ∧ (kid (walk p (d + 1)) ≠ 0 → dep (walk p (d + 1)) = d + 1)
    rw [walk, down]; generalize walk p d = i at *
    --> i : ℕ
    --> ih : i < NT ∧ Pre (word i) p ∧ 2 ^ dep i ≤ word i ∧ word i < 2 * 2 ^ dep i ∧ dep i ≤ 61 ∧ (kid i ≠ 0 → dep i = d)
    --> ⊢ (long)
    obtain ⟨lt, pre, a, b, l, e⟩ := ih
    --> lt : i < NT;  pre : Pre (word i) p;  a : 2 ^ dep i ≤ word i;  b : word i < 2 * 2 ^ dep i
    --> l : dep i ≤ 61;  e : kid i ≠ 0 → dep i = d  ⊢ (long)
    split_ifs with k
    --> k : kid i = 0
    --> ⊢ i < NT ∧ Pre (word i) p ∧ 2 ^ dep i ≤ word i ∧ word i < 2 * 2 ^ dep i ∧ dep i ≤ 61 ∧ (kid i ≠ 0 → dep i = d + 1)
    · exact ⟨lt, pre, a, b, l, (absurd k ·)⟩
    --> k : ¬kid i = 0
    --> ⊢ kid i + (p d).toNat < NT ∧ Pre (word (kid i + (p d).toNat)) p ∧ 2 ^ dep (kid i + (p d).toNat) ≤ word (kid i + (p d).toNat) ∧ word (kid i + (p d).toNat) < 2 * 2 ^ dep (kid i + (p d).toNat) ∧ dep (kid i + (p d).toNat) ≤ 61 ∧ (kid (kid i + (p d).toNat) ≠ 0 → dep (kid i + (p d).toNat) = d + 1)
    obtain ⟨l, h⟩ := (f_kids i lt).resolve_left k
    --> l : dep i < 61
    --> h : ∀ b < 2, kid i + b < NT ∧ dep (kid i + b) = dep i + 1 ∧ word (kid i + b) = word i + pow2 (dep i) * (1 + b) ∧ (∀ s < 2, nx (2 * (kid i + b) + s) = down (nx (2 * i + s)) b) ∧ ∀ t < 4, beats t (ext t i) (ext t (kid i + b)) ≠ 0
    obtain ⟨lt, dp, w, -⟩ := h _ (p d).toNat_lt
    --> lt : kid i + (p d).toNat < NT;  dp : dep (kid i + (p d).toNat) = dep i + 1
    --> w : word (kid i + (p d).toNat) = word i + pow2 (dep i) * (1 + (p d).toNat)
    rw [dp, w, pow2]; rw [e k] at a b l ⊢
    --> a : 2 ^ d ≤ word i;  b : word i < 2 * 2 ^ d;  l : d < 61
    --> ⊢ kid i + (p d).toNat < NT ∧ Pre (word i + 2 ^ d * (1 + (p d).toNat)) p ∧ 2 ^ (d + 1) ≤ word i + 2 ^ d * (1 + (p d).toNat) ∧ word i + 2 ^ d * (1 + (p d).toNat) < 2 * 2 ^ (d + 1) ∧ d + 1 ≤ 61 ∧ (kid (kid i + (p d).toNat) ≠ 0 → d + 1 = d + 1)
    have := Word.ext ⟨pre, a, b⟩
    --> this : Word (d + 1) (word i + 2 ^ d * (1 + (p d).toNat)) p
    exact ⟨lt, this.1, this.2.1, this.2.2, l, fun _ => rfl⟩

theorem On.wd : On i p → Word (dep i) (word i) p | ⟨d, e⟩ => have ⟨_, a, b, c, _⟩ := walk_ok p d; e ▸ ⟨a, b, c⟩
theorem On.dep_le : On i p → dep i ≤ 61 | ⟨d, e⟩ => e ▸ (walk_ok p d).2.2.2.2.1
theorem On.agree (h : On i p) (g : On i q) : Agree (dep i) p q := fun _ l => (h.wd.bit l).symm.trans (g.wd.bit l)
theorem dep_walk (k : kid (walk p d) ≠ 0) : dep (walk p (d + 1)) = d + 1 := by
  rw [walk, down, if_neg k, (((f_kids _ (walk_ok p d).1).resolve_left k).2 _ (p d).toNat_lt).2.1, (walk_ok p d).2.2.2.2.2 k]
theorem On.at_dep (h : On i p) : walk p (dep i) = i := by
  obtain ⟨d, rfl⟩ := h
  --> d : ℕ  ⊢ walk p (dep (walk p d)) = walk p d
  induction d with
  --> ⊢ walk p (dep (walk p 0)) = walk p 0
  | zero => simp [walk, f_root]
  --> ih : walk p (dep (walk p d)) = walk p d  ⊢ walk p (dep (walk p (d + 1))) = walk p (d + 1)
  | succ d ih => by_cases k : kid (walk p d) = 0 <;> [rw [walk_stop k d.le_succ, ih]; rw [dep_walk k]]
theorem On.of_agree (h : On i p) (a : Agree (dep i) p q) : On i q := ⟨_, (walk_loc _ a).symm.trans h.at_dep⟩
theorem On.lt : On i p → i < NT | ⟨d, e⟩ => e ▸ (walk_ok p d).1
theorem On.pre : On i p → Pre (word i) p | ⟨d, e⟩ => e ▸ (walk_ok p d).2.1

theorem kid_leaf (p) : kid (leaf p) = 0 := by
  have := (walk_ok p 62).2.2.2.2
  --> this : dep (walk p 62) ≤ 61 ∧ (kid (walk p 62) ≠ 0 → dep (walk p 62) = 62)
  rw [← leaf_def] at this; /-> this : dep (leaf p) ≤ 61 ∧ (kid (leaf p) ≠ 0 → dep (leaf p) = 62) -/ omega

theorem leaf_eq (h : kid (walk p d) = 0) : leaf p = walk p d := by
  rw [← walk_stop h (le_max_left d 62), walk_stop (leaf_def p ▸ kid_leaf p) (le_max_right _ _), leaf_def]

theorem nx_walk (p d) (s : Bool) : nx (2 * walk p d + s.toNat) = walk (cons s p) (d + 1) := by
  induction d with
  --> ⊢ nx (2 * walk p 0 + s.toNat) = walk (cons s p) (0 + 1)
  | zero => simpa [walk] using f_root.2.2.2 _ s.toNat_lt
  | succ d ih =>
    --> ih : nx (2 * walk p d + s.toNat) = walk (cons s p) (d + 1)
    --> ⊢ nx (2 * walk p (d + 1) + s.toNat) = walk (cons s p) (d + 1 + 1)
    have := s.toNat_lt; have lt := (walk_ok p d).1
    --> this : s.toNat < 2;  lt : walk p d < NT
    rw [walk, walk, ← ih, down]; split_ifs with k
    --> k : kid (walk p d) = 0
    --> ⊢ nx (2 * walk p d + s.toNat) = down (nx (2 * walk p d + s.toNat)) (cons s p (d + 1)).toNat
    · exact (if_pos ((f_kappa _ (by omega)).resolve_left (by rwa [not_not, show (2 * walk p d + s.toNat) / 2 = walk p d by omega])).1).symm
    --> k : ¬kid (walk p d) = 0
    --> ⊢ nx (2 * (kid (walk p d) + (p d).toNat) + s.toNat) = down (nx (2 * walk p d + s.toNat)) (cons s p (d + 1)).toNat
    · exact (((f_kids _ lt).resolve_left k).2 _ (p d).toNat_lt).2.2.2.1 _ this

theorem nx_leaf (p) (s : Bool) : nx (2 * leaf p + s.toNat) = leaf (cons s p) := by
  have := s.toNat_lt; have := (on_leaf p).lt
  --> this✝ : s.toNat < 2;  this : leaf p < NT
  have := ((f_kappa (2 * leaf p + s.toNat) (by omega)).resolve_left (by rw [not_not, ← kid_leaf p]; congr 1; omega)).1
  --> this : kid (nx (2 * leaf p + s.toNat)) = 0
  rw [leaf_def p, nx_walk] at this ⊢
  --> this : kid (walk (cons s p) (62 + 1)) = 0  ⊢ walk (cons s p) (62 + 1) = leaf (cons s p)
  exact (leaf_eq this).symm

def score (t u : ℕ) : ℤ := if t % 2 = 0 then kBig (t / 2 * NU + u) else -kBig (t / 2 * NU + u)

theorem score_mono (p t) (l : t < 4) : Monotone fun d => score t (ext t (walk p d)) :=
  monotone_nat_of_le_succ fun d => by
    --> ⊢ score t (ext t (walk p d)) ≤ score t (ext t (walk p (d + 1)))
    rw [walk, down]; split_ifs with k; /-> k : kid (walk p d) = 0  ⊢ score t (ext t (walk p d)) ≤ score t (ext t (walk p d)) -/ rfl
    --> k : ¬kid (walk p d) = 0
    --> ⊢ score t (ext t (walk p d)) ≤ score t (ext t (kid (walk p d) + (p d).toNat))
    have := (((f_kids _ (walk_ok p d).1).resolve_left k).2 _ (p d).toNat_lt).2.2.2.2 t l
    --> this : beats t (ext t (walk p d)) (ext t (kid (walk p d) + (p d).toNat)) ≠ 0
    unfold beats at this; unfold H.score
    --> this : (if t % 2 = 0 then keyLe (t / 2 * NU + ext t (walk p d)) (t / 2 * NU + ext t (kid (walk p d) + (p d).toNat)) else keyLe (t / 2 * NU + ext t (kid (walk p d) + (p d).toNat)) (t / 2 * NU + ext t (walk p d))) ≠ 0
    --> ⊢ (if t % 2 = 0 then ↑(kBig (t / 2 * NU + ext t (walk p d))) else -↑(kBig (t / 2 * NU + ext t (walk p d)))) ≤ if t % 2 = 0 then ↑(kBig (t / 2 * NU + ext t (kid (walk p d) + (p d).toNat))) else -↑(kBig (t / 2 * NU + ext t (kid (walk p d) + (p d).toNat)))
    split_ifs at this ⊢ <;> simpa using keyLe_ok this

theorem On.score (h : On i p) (t) (l : t < 4 := by omega) : score t (ext t i) ≤ score t (un p) := by
  obtain ⟨d, rfl⟩ := h
  --> d : ℕ  ⊢ H.score t (ext t (walk p d)) ≤ H.score t (un p)
  refine (score_mono p t l (le_max_left d 62)).trans_eq (congrArg _ ?_)
  --> ⊢ ext t (walk p (max d 62)) = un p
  rw [walk_stop (leaf_def p ▸ kid_leaf p) (le_max_right _ _), ← leaf_def, ext, if_pos (kid_leaf p), un]

theorem On.key (h : On i p) : kBig (ext 0 i) ≤ kBig (un p) ∧ kBig (un p) ≤ kBig (ext 1 i) :=
  ⟨by simpa [H.score] using h.score 0, by simpa [H.score] using h.score 1⟩

def cut (p : Seq) : ℝ := cR (un p)
theorem cut_loc : Loc 62 cut := fun _ _ h => by simp only [cut, un, leaf_loc h]

theorem cR_eq (u) : cR u = kBig (NU + u) / 2 ^ 120 - 4 := by rw [kBig_eq, cR, two60]; push_cast; /-> ⊢ (((↑(uK (NU + u) 3) * 4611686018427387904 + ↑(uK (NU + u) 2)) * 4611686018427387904 + ↑(uK (NU + u) 1)) * 4611686018427387904 + ↑(uK (NU + u) 0)) * 0.5 ^ 60 * 0.5 ^ 60 - 4 = (4611686018427387904 * (4611686018427387904 * (4611686018427387904 * ↑(uK (NU + u) 3) + ↑(uK (NU + u) 2)) + ↑(uK (NU + u) 1)) + ↑(uK (NU + u) 0)) / 2 ^ 120 - 4 -/ ring
theorem cR_le (h : kBig (NU + u) ≤ kBig (NU + v)) : cR u ≤ cR v := by grw [cR_eq, cR_eq, h]
theorem On.cut (h : On i p) : cR (ext 2 i) ≤ cut p ∧ cut p ≤ cR (ext 3 i) :=
  ⟨cR_le (by simpa [H.score] using h.score 2), cR_le (by simpa [H.score] using h.score 3)⟩
theorem On.cut_lt : On i p → cR (ext 3 i) < 0.05
  | ⟨d, e⟩ => (cR_le (by simpa [H.score, e, walk] using score_mono p 3 (by omega) d.zero_le)).trans_lt f_crange.2
theorem small_cut (h : cR u < 0.05) : uK (NU + u) 1 < 2 ^ 61 ∧ cR u = (2 ^ 62 * uK (NU + u) 1 + uK (NU + u) 0 : ℕ) / 2 ^ 120 - 4 := by
  rw [cR_eq] at h ⊢
  --> h : ↑(kBig (NU + u)) / 2 ^ 120 - 4 < 5e-2
  --> ⊢ uK (NU + u) 1 < 2 ^ 61 ∧ ↑(kBig (NU + u)) / 2 ^ 120 - 4 = …
  have : kBig (NU + u) < 2 ^ 123 := by rify; /-> ⊢ ↑(kBig (NU + u)) < 2 ^ 123 -/ linarith
  rw [kBig_eq] at this ⊢; /-> this : 2 ^ 62 * (2 ^ 62 * (2 ^ 62 * uK (NU + u) 3 + uK (NU + u) 2) + uK (NU + u) 1) + uK (NU + u) 0 < 2 ^ 123  ⊢ uK (NU + u) 1 < 2 ^ 61 ∧ ↑(2 ^ 62 * (2 ^ 62 * (2 ^ 62 * uK (NU + u) 3 + uK (NU + u) 2) + uK (NU + u) 1) + uK (NU + u) 0) / 2 ^ 120 - 4 = … -/ exact ⟨by omega, by congr 3; /-> ⊢ … + uK (NU + u) 0 = 2 ^ 62 * uK (NU + u) 1 + uK (NU + u) 0 -/ omega⟩

@[reducible] instance : Tabs := ⟨cut, fun {w p} l h => by
  --> ⊢ dy (cutT w % 4294967296) 28 ≤ 4 + cut p - tol1 ∧ dy (cutT w / 4294967296) 28 ≤ 4 - cut p - tol1
  have a := f_cut w l
  --> a : ↑(cutT w % 4294967296 + 8) ≤ (4 + cR (ext 2 (find (20 + zero) w 0))) * 268435456 ∧ ↑(cutT w / 4294967296 + 8) ≤ (4 - cR (ext 3 (find (20 + zero) w 0))) * 268435456
  have b := (on_find (n := 20 + zero) (d := 0) (w := w) (p := p) (by simpa)).cut
  --> b : cR (ext 2 (find (20 + zero) w (walk p 0))) ≤ cut p ∧ cut p ≤ cR (ext 3 (find (20 + zero) w (walk p 0)))
  push_cast at a; rw [walk] at b
  --> b : cR (ext 2 (find (20 + zero) w 0)) ≤ cut p ∧ cut p ≤ cR (ext 3 (find (20 + zero) w 0))
  --> a : ↑(cutT w % 4294967296) + 8 ≤ … ∧ ↑(cutT w / 4294967296) + 8 ≤ …
  unfold dy tol1; /-> ⊢ ↑(cutT w % 4294967296) / 2 ^ 28 ≤ 4 + cut p - 1 / 2 ^ 25 ∧ ↑(cutT w / 4294967296) / 2 ^ 28 ≤ 4 - cut p - 1 / 2 ^ 25 -/ constructor <;> linarith⟩

theorem on_node (l : n < NS + NW) : On (node n) p ↔ Pre (word (node n)) p :=
  ⟨On.pre, fun h => f_nodes n l ▸ on_find (d := 0) (by simpa)⟩

theorem On.up (h : On j p) (k : isPre (node n) j ≠ 0) (l : n < NS + NW := by omega) : On (node n) p :=
  have ⟨a, b, d⟩ := chk k
  (on_node l).2 (h.pre.of_mod _ a b d)

theorem On.congr (h : On i p) (a : Agree 62 p q) : On i q := have := h.dep_le; h.of_agree a.mono
theorem On.is_leaf : On i p → kid i = 0 → leaf p = i | ⟨_, e⟩, k => e ▸ leaf_eq (e ▸ k)

end
end H
end

section -- H.Side
/-! Differences of orbits along a reference orbit, in the frame of its stable and unstable solutions. -/
namespace H
open Finset
noncomputable section

theorem ric_step {b B ζ p s u w N n m B' ζ' a a' β β' d d0 f t : ℝ} (hb : 0 ≤ b) (hB : 1 ≤ B') (hζ : 0 ≤ ζ') (hs : 0 ≤ s) (hu : 0 ≤ u)
    (hw : 0 ≤ w) (hn : 0 ≤ n) (hN : n ≤ N) (hm : 0 < m) (hβ : 0 ≤ β) (hg : 0 ≤ p * B * d0)
    (ew : w = u + s * ζ) (em : m = 1 - s * N * w) (eB : B' * m = B) (eζ : ζ' * m = b * (ζ + u * N * w))
    (hd : d ≤ s * (p * B * d0) + w * β) (hf : f ≤ n * d) (h1 : β' ≤ β + s * f) (h2 : β ≤ β' + s * f) (h3 : a' ≤ a + u * f)
    (i1 : a ≤ p * B * d0 + ζ * β) (i2 : β ≤ B * t) :
    b * a' ≤ p * b * B' * d0 + ζ' * β' ∧ β' ≤ B' * (t + B' * B * s * (p * s) * N * d0) ∧ B * β ≤ B' * B * s * (p * s) * n * d0 + B' * β' := by
  have N0 := hn.trans hN
  --> N0 : 0 ≤ N
  have f1 : f ≤ n * s * (p * B * d0) + N * w * β := by linear_combination hf + n * hd + w * β * hN
  have f2 : f ≤ N * s * (p * B * d0) + N * w * β := by linear_combination f1 + s * (p * B * d0) * hN
  have k1 : m * β ≤ β' + s * n * s * (p * B * d0) := by linear_combination h2 + s * f1 + β * em
  refine ⟨?_, ?_, by linear_combination B' * k1 - β * eB⟩
  --> ⊢ b * a' ≤ p * b * B' * d0 + ζ' * β'
  · have : p * b * B' = p * B * (b + b * u * N * s + ζ' * s * N * s) :=
      mul_right_cancel₀ hm.ne' (by subst ew em; linear_combination p * b * eB - p * B * s * N * s * eζ)
    linear_combination b * (h3 + i1 + u * f2) + ζ' * (k1 + s * s * (p * B * d0) * hN) - β * eζ - d0 * this
  --> ⊢ β' ≤ B' * (t + B' * B * s * (p * s) * N * d0)
  · have : (2 - m) * β ≤ B' * t := le_of_mul_le_mul_left (by linear_combination i2 + β * sq_nonneg (1 - m) - t * eB) hm
    linear_combination h1 + s * f2 + this + β * em + s * N * s * (p * B * d0) * one_le_pow₀ (n := 2) hB

structure Ric where
  (a b y v r : ℝ)
  k : ℕ
  (X U S B ζ η w Q P N m ω : ℕ → ℝ)
  (hb : 0 < b) (hy : 0 ≤ y) (hv : 0 ≤ v) (hr : 0 ≤ r)
  eX : ∀ j, X (j + 1 + 1) = a - X (j + 1) * X (j + 1) + b * X j
  eU : ∀ j, U (j + 1 + 1) = b * U j - (X (j + 1) + X (j + 1)) * U (j + 1)
  eS : ∀ j < k, S j = b * S (j + 1 + 1) + (X (j + 1) + X (j + 1)) * S (j + 1)
  init : U 0 = 0 ∧ U 1 = 1 ∧ S 0 = 1 ∧ S (k + 1) = 0 ∧ B 0 = 1 ∧ ζ 0 = 0 ∧ η 0 = 0
  ew : ∀ j, w j = |U (j + 1)| + |S (j + 1)| * ζ j
  eQ : ∀ j, Q j = w j * B j
  eP : ∀ j, P j = b ^ (j + 1) * |S (j + 1)| * B j + Q j * η j
  eN : ∀ j, N j = P j * y + Q j * v + r
  em : ∀ j, m j = 1 - |S (j + 1)| * N j * w j
  eB : ∀ j, B (j + 1) = B j / m j
  eζ : ∀ j, ζ (j + 1) = b * (ζ j + |U (j + 1)| * N j * w j) / m j
  eω : ∀ j, ω j = B (j + 1) * B j * |S (j + 1)| * (b ^ (j + 1) * |S (j + 1)|)
  eη : ∀ j, η (j + 1) = η j + ω j * N j
  hm : ∀ j < k, 0 < m j

variable {A : Type} [CommRing A] [Algebra ℝ A] [Nm A] {j : ℕ} {D q u u' : ℕ → A} {x x' : ℕ → ℝ}
def Half (a b : ℝ) (u : ℕ → A) : Prop := ∀ j, u (j + 1 + 1) = ι a - u (j + 1) * u (j + 1) + ι b * u j
omit [Nm A] in
theorem Half.lift {a b} (h : Half a b x) : Half a b fun j => (ι (x j) : A) := fun j => by simp [h j]

macro "push_iota" l:(Lean.Parser.Tactic.location)? : tactic =>
  `(tactic| simp only [map_add, map_sub, map_mul, map_neg, map_pow, map_one, map_zero, map_ofNat, Pi.sub_apply] $(l)?)

namespace Ric
variable (R : Ric)

theorem pos1 (l : j < R.k) (h : 1 ≤ R.B j ∧ 0 ≤ R.ζ j ∧ 0 ≤ R.η j) : (1 ≤ R.B (j + 1) ∧ 0 ≤ R.ζ (j + 1) ∧ 0 ≤ R.η (j + 1)) ∧
    0 ≤ R.w j ∧ 0 ≤ R.Q j ∧ 0 ≤ R.P j ∧ 0 ≤ R.N j ∧ 0 ≤ R.ω j := by
  obtain ⟨_, _, _⟩ := h
  --> left✝¹ : 1 ≤ R.B j;  left✝ : 0 ≤ R.ζ j;  right✝ : 0 ≤ R.η j
  have := R.hb; have := R.hy; have := R.hv; have := R.hr; have m := R.hm j l
  --> this✝² : 0 < R.b;  this✝¹ : 0 ≤ R.y;  this✝ : 0 ≤ R.v;  this : 0 ≤ R.r;  m : 0 < R.m j
  have w : 0 ≤ R.w j := by rw [R.ew]; /-> ⊢ 0 ≤ |R.U (j + 1)| + |R.S (j + 1)| * R.ζ j -/ positivity
  have Q : 0 ≤ R.Q j := by rw [R.eQ]; /-> ⊢ 0 ≤ R.w j * R.B j -/ positivity
  have P : 0 ≤ R.P j := by rw [R.eP]; /-> ⊢ 0 ≤ R.b ^ (j + 1) * |R.S (j + 1)| * R.B j + R.Q j * R.η j -/ positivity
  have N : 0 ≤ R.N j := by rw [R.eN]; /-> ⊢ 0 ≤ R.P j * R.y + R.Q j * R.v + R.r -/ positivity
  have ω : 0 ≤ R.ω j := by rw [R.eω, R.eB]; /-> ⊢ 0 ≤ R.B j / R.m j * R.B j * |R.S (j + 1)| * (R.b ^ (j + 1) * |R.S (j + 1)|) -/ positivity
  refine ⟨⟨?_, by rw [R.eζ]; positivity, by rw [R.eη]; positivity⟩, w, Q, P, N, ω⟩
  --> ⊢ 1 ≤ R.B (j + 1)
  rw [R.eB, one_le_div m, R.em]
  --> ⊢ 1 - |R.S (j + 1)| * R.N j * R.w j ≤ R.B j
  exact (sub_le_self _ (by positivity)).trans ‹_›

theorem pos0 (l : j ≤ R.k) : 1 ≤ R.B j ∧ 0 ≤ R.ζ j ∧ 0 ≤ R.η j := by
  induction j with
  --> l : 0 ≤ R.k  ⊢ 1 ≤ R.B 0 ∧ 0 ≤ R.ζ 0 ∧ 0 ≤ R.η 0
  | zero => simp [R.init]
  --> ih : j ≤ R.k → 1 ≤ R.B j ∧ 0 ≤ R.ζ j ∧ 0 ≤ R.η j;  l : j + 1 ≤ R.k
  --> ⊢ 1 ≤ R.B (j + 1) ∧ 0 ≤ R.ζ (j + 1) ∧ 0 ≤ R.η (j + 1)
  | succ j ih => exact (R.pos1 l (ih (by omega))).1

theorem pos (l : j < R.k) : 0 ≤ R.w j ∧ 0 ≤ R.Q j ∧ 0 ≤ R.P j ∧ 0 ≤ R.N j ∧ 0 ≤ R.ω j := (R.pos1 l (R.pos0 l.le)).2

theorem wronski (l : j ≤ R.k) : |R.S j * R.U (j + 1) - R.b * R.U j * R.S (j + 1)| = 1 := by
  induction j with
  --> l : 0 ≤ R.k  ⊢ |R.S 0 * R.U (0 + 1) - R.b * R.U 0 * R.S (0 + 1)| = 1
  | zero => simp [R.init]
  --> ih : j ≤ R.k → |R.S j * R.U (j + 1) - R.b * R.U j * R.S (j + 1)| = 1;  l : j + 1 ≤ R.k
  --> ⊢ |R.S (j + 1) * R.U (j + 1 + 1) - R.b * R.U (j + 1) * R.S (j + 1 + 1)| = 1
  | succ j ih => rw [← ih (by omega), R.eU, R.eS j l, abs_sub_comm]; /-> ⊢ |R.b * R.U (j + 1) * R.S (j + 1 + 1) - R.S (j + 1) * (R.b * R.U j - (R.X (j + 1) + R.X (j + 1)) * R.U (j + 1))| = |(R.b * R.S (j + 1 + 1) + (R.X (j + 1) + R.X (j + 1)) * R.S (j + 1)) * R.U (j + 1) - R.b * R.U j * R.S (j + 1)| -/ ring_nf

def α (D : ℕ → A) (j : ℕ) := nrm (ι (R.U (j + 1)) * D j - ι (R.U j) * D (j + 1))
def β (D : ℕ → A) (j : ℕ) := nrm (ι (R.S j) * D (j + 1) - ι (R.b * R.S (j + 1)) * D j)
theorem β0 : R.β D 0 = nrm (D 1 - ι (R.b * R.S 1) * D 0) := by simp [β, R.init]

def Inv (D : ℕ → A) (n : ℕ → ℝ) (j : ℕ) : Prop := R.b * R.α D j ≤ R.b ^ (j + 1) * R.B j * nrm (D 0) + R.ζ j * R.β D j ∧
  R.β D j ≤ R.B j * (R.β D 0 + R.η j * nrm (D 0)) ∧ R.β D 0 ≤ (∑ i ∈ range j, R.ω i * n i) * nrm (D 0) + R.B j * R.β D j

variable {R} {n : ℕ → ℝ}

theorem Inv.next (h : R.Inv D n j) (l : j ≤ R.k) :
    nrm (D (j + 1)) ≤ |R.S (j + 1)| * (R.b ^ (j + 1) * R.B j * nrm (D 0)) + R.w j * R.β D j := by
  rw [← one_mul (nrm _), ← R.wronski l]
  --> ⊢ |R.S j * R.U (j + 1) - R.b * R.U j * R.S (j + 1)| * nrm (D (j + 1)) ≤ …
  refine (nm_lower _ _).trans (nle (nadd (nsc (R.S (j + 1) * R.b) (le_refl (R.α D j))) (nsc (R.U (j + 1)) (le_refl (R.β D j)))) (by push_iota; ring) ?_)
  --> ⊢ |R.S (j + 1) * R.b| * R.α D j + |R.U (j + 1)| * R.β D j ≤ …
  rw [abs_mul, abs_of_pos R.hb, R.ew]
  --> ⊢ |R.S (j + 1)| * R.b * R.α D j + |R.U (j + 1)| * R.β D j ≤ … + (|R.U (j + 1)| + |R.S (j + 1)| * R.ζ j) * R.β D j
  linear_combination |R.S (j + 1)| * h.1

theorem Inv.tube (h : R.Inv D n j) (l : j < R.k) : nrm (D (j + 1)) ≤ R.P j * nrm (D 0) + R.Q j * R.β D 0 := by
  have := (R.pos l).1
  --> this : 0 ≤ R.w j
  rw [R.eP, R.eQ]
  --> ⊢ nrm (D (j + 1)) ≤ (R.b ^ (j + 1) * |R.S (j + 1)| * R.B j + R.w j * R.B j * R.η j) * nrm (D 0) + R.w j * R.B j * R.β D 0
  linear_combination h.next l.le + R.w j * h.2.1

variable (R) in
def err (u : ℕ → A) : ℕ → A := u - fun j => ι (R.X j)

theorem inv (o : Half R.a R.b u) (o' : Half R.a R.b u') (l : j ≤ R.k)
    (h : ∀ i < j, nrm (R.err u (i + 1) + R.err u' (i + 1)) ≤ n i ∧ n i ≤ R.N i) : R.Inv (u - u') n j := by
  induction j with
  --> l : 0 ≤ R.k;  h : ∀ i < 0, nrm (R.err u (i + 1) + R.err u' (i + 1)) ≤ n i ∧ n i ≤ R.N i
  --> ⊢ R.Inv (u - u') n 0
  | zero => simp [Inv, α, R.init]
  | succ j ih =>
    --> ih : j ≤ R.k → (∀ i < j, nrm (R.err u (i + 1) + R.err u' (i + 1)) ≤ n i ∧ n i ≤ R.N i) → R.Inv (u - u') n j
    --> l : j + 1 ≤ R.k;  h : ∀ i < j + 1, nrm (R.err u (i + 1) + R.err u' (i + 1)) ≤ n i ∧ n i ≤ R.N i
    --> ⊢ R.Inv (u - u') n (j + 1)
    have ih := ih (by omega) fun i _ => h i (by omega)
    --> ih : R.Inv (u - u') n j
    have ⟨_, _, _⟩ := R.pos0 (j := j) (by omega)
    --> left✝¹ : 1 ≤ R.B j;  left✝ : 0 ≤ R.ζ j;  right✝ : 0 ≤ R.η j
    have hb := R.hb
    --> hb : 0 < R.b
    have ⟨hn, hN⟩ := h j (by omega)
    --> hn : nrm (R.err u (j + 1) + R.err u' (j + 1)) ≤ n j;  hN : n j ≤ R.N j
    have hf := nmul hn (nrf ((u - u') (j + 1)))
    --> hf : nrm ((R.err u (j + 1) + R.err u' (j + 1)) * (u - u') (j + 1)) ≤ n j * nrm ((u - u') (j + 1))
    generalize e : (R.err u (j + 1) + _) * _ = f at hf
    --> f : A;  e : (R.err u (j + 1) + R.err u' (j + 1)) * (u - u') (j + 1) = f
    --> hf : nrm f ≤ n j * nrm ((u - u') (j + 1))
    replace e : (u - u') (j + 1 + 1) = ι R.b * (u - u') j - 2 * ι (R.X (j + 1)) * (u - u') (j + 1) - f := by
      simp only [← e, err, Pi.sub_apply, o j, o' j]; /-> ⊢ (algebraMap ℝ A) R.a - u (j + 1) * u (j + 1) + (algebraMap ℝ A) R.b * u j - ((algebraMap ℝ A) R.a - u' (j + 1) * u' (j + 1) + (algebraMap ℝ A) R.b * u' j) = (algebraMap ℝ A) R.b * (u j - u' j) - 2 * (algebraMap ℝ A) (R.X (j + 1)) * (u (j + 1) - u' (j + 1)) - (u (j + 1) - (algebraMap ℝ A) (R.X (j + 1)) + (u' (j + 1) - (algebraMap ℝ A) (R.X (j + 1)))) * (u (j + 1) - u' (j + 1)) -/ ring
    generalize u - u' = D at *
    --> D : ℕ → A
    --> ih✝ : j ≤ R.k → (∀ i < j, nrm (R.err u (i + 1) + R.err u' (i + 1)) ≤ n i ∧ n i ≤ R.N i) → R.Inv D n j
    --> ih : R.Inv D n j;  hf : nrm f ≤ n j * nrm (D (j + 1))
    --> e : D (j + 1 + 1) = (algebraMap ℝ A) R.b * D j - 2 * (algebraMap ℝ A) (R.X (j + 1)) * D (j + 1) - f
    --> ⊢ R.Inv D n (j + 1)
    have := Nm.nonneg (D 0)
    --> this : 0 ≤ nrm (D 0)
    have s := nsc (R.S (j + 1)) (nrf f)
    --> s : nrm ((algebraMap ℝ A) (R.S (j + 1)) * f) ≤ |R.S (j + 1)| * nrm f
    obtain ⟨a, b, c⟩ := ric_step (β' := R.β D (j + 1)) (a' := R.α D (j + 1)) hb.le (R.pos0 l).1 (R.pos0 l).2.1 (abs_nonneg _) (abs_nonneg _) (R.pos l).1
      ((Nm.nonneg _).trans hn) hN (R.hm j l) (show 0 ≤ R.β D j from Nm.nonneg _) (by positivity) (R.ew j) (R.em j)
      ((eq_div_iff (R.hm j l).ne').1 (R.eB j)) ((eq_div_iff (R.hm j l).ne').1 (R.eζ j)) (ih.next (by omega)) hf
      (nle (nsub (nsc (-1) (le_refl (R.β D j))) s) (by rw [e, R.eS j l]; push_iota; ring) (by simp))
      (nle (nsub (nsc (-1) (le_refl (R.β D (j + 1)))) s) (by rw [e, R.eS j l]; push_iota; ring) (by simp))
      (nle (nadd (nsc (-R.b) (le_refl (R.α D j))) (nsc (R.U (j + 1)) (nrf f))) (by rw [e, R.eU]; push_iota; ring) (by simp [abs_of_pos hb])) ih.1 ih.2.1
    --> a : R.b * R.α D (j + 1) ≤ R.b ^ (j + 1) * R.b * R.B (j + 1) * nrm (D 0) + R.ζ (j + 1) * R.β D (j + 1)
    --> b : R.β D (j + 1) ≤ R.B (j + 1) * (R.β D 0 + R.η j * nrm (D 0) + R.B (j + 1) * R.B j * |R.S (j + 1)| * (R.b ^ (j + 1) * |R.S (j + 1)|) * R.N j * nrm (D 0))
    --> c : R.B j * R.β D j ≤ R.B (j + 1) * R.B j * |R.S (j + 1)| * (R.b ^ (j + 1) * |R.S (j + 1)|) * n j * nrm (D 0) + R.B (j + 1) * R.β D (j + 1)
    rw [Inv, sum_range_succ, R.eη, R.eω]
    --> ⊢ R.b * R.α D (j + 1) ≤ R.b ^ (j + 1 + 1) * R.B (j + 1) * nrm (D 0) + R.ζ (j + 1) * R.β D (j + 1) ∧ R.β D (j + 1) ≤ R.B (j + 1) * (R.β D 0 + (R.η j + R.B (j + 1) * R.B j * |R.S (j + 1)| * (R.b ^ (j + 1) * |R.S (j + 1)|) * R.N j) * nrm (D 0)) ∧ R.β D 0 ≤ (∑ x ∈ range j, R.ω x * n x + R.B (j + 1) * R.B j * |R.S (j + 1)| * (R.b ^ (j + 1) * |R.S (j + 1)|) * n j) * nrm (D 0) + R.B (j + 1) * R.β D (j + 1)
    exact ⟨a, by linear_combination b, by linear_combination c + ih.2.2⟩

variable (R)
def gain : ℝ := R.B R.k * |R.S R.k|
def Fat (u : ℕ → A) : Prop := Half R.a R.b u ∧ ∀ j < R.k, nrm (R.err u (j + 1)) ≤ R.N j / 2
def Thin (x : ℕ → ℝ) : Prop := Half R.a R.b x ∧ |R.err x 0| ≤ R.y / 2 ∧ R.β (R.err x) 0 ≤ R.v / 2
def Near (u : ℕ → A) : Prop := Half R.a R.b u ∧ ∃ x, R.Thin x ∧ ∀ j, nrm (u j - ι (x j)) ≤ R.r / 2
theorem gain_pos : 0 ≤ R.gain := mul_nonneg (zero_le_one.trans (R.pos0 le_rfl).1) (abs_nonneg _)
theorem thin_X : R.Thin R.X := ⟨R.eX, by simp [err, β, div_nonneg, R.hy, R.hv]⟩
variable {R}

theorem Thin.tube (h : R.Thin x) (j) : j < R.k → |R.err x (j + 1)| ≤ R.N j / 2 - R.r / 2 := by
  induction j using Nat.strong_induction_on with | _ j ih => ?_
  --> ih : ∀ m < j, m < R.k → |R.err x (m + 1)| ≤ R.N m / 2 - R.r / 2
  intro l
  --> l : j < R.k
  have ⟨_, _, _, _⟩ := R.pos l
  --> left✝² : 0 ≤ R.w j;  left✝¹ : 0 ≤ R.Q j;  left✝ : 0 ≤ R.P j;  right✝ : 0 ≤ R.N j ∧ 0 ≤ R.ω j
  have : |R.err x (j + 1)| ≤ _ * |R.err x 0| + _ * R.β (R.err x) 0 := (inv h.1 R.eX l.le fun i k =>
    ⟨nle (ih i k (by omega)) (by simp [err]) (by linarith [R.pos (k.trans l), R.hr]), le_rfl⟩).tube l
  --> this : |R.err x (j + 1)| ≤ R.P j * |R.err x 0| + R.Q j * R.β (R.err x) 0
  linear_combination this + R.P j * h.2.1 + R.Q j * h.2.2 - R.eN j / 2

theorem Thin.near (h : R.Thin x) : R.Near fun j => (ι (x j) : A) :=
  ⟨h.1.lift, x, h, fun j => nle (Nm.const 0) (by simp) (by simp [div_nonneg, R.hr])⟩

theorem Near.fat : R.Near u → R.Fat u
  | ⟨o, x, h, g⟩ => ⟨o, fun j l => nle (nadd (nre (h.tube j l)) (g (j + 1))) (by simp [err]) (by simp)⟩

theorem Inv.last (h : R.Inv D n R.k) : R.β D 0 ≤ (∑ i ∈ range R.k, R.ω i * n i) * nrm (D 0) + R.gain * nrm (D (R.k + 1)) := by
  have := (R.pos0 le_rfl).1
  --> this : 1 ≤ R.B R.k
  have : R.β D R.k ≤ _ := nle (nsc (R.S R.k) (nrf (D (R.k + 1)))) (by simp [R.init]) le_rfl
  --> this : R.β D R.k ≤ |R.S R.k| * nrm (D (R.k + 1))
  rw [gain]; /-> ⊢ R.β D 0 ≤ (∑ i ∈ range R.k, R.ω i * n i) * nrm (D 0) + R.B R.k * |R.S R.k| * nrm (D (R.k + 1)) -/ linear_combination h.2.2 + R.B R.k * this

theorem Fat.inv (h : R.Fat u) (g : R.Fat u') (l : j ≤ R.k) : R.Inv (u - u') R.N j :=
  Ric.inv h.1 g.1 l fun i k => ⟨by simpa using nadd (h.2 i (by omega)) (g.2 i (by omega)), le_rfl⟩

theorem Near.start (h : R.Near u) : nrm (R.err u 0) ≤ (R.y + R.r) / 2 ∧ R.β (R.err u) 0 ≤ (R.v + (R.η R.k + R.gain) * R.r) / 2 := by
  have ⟨_, x, t, g⟩ := h
  --> left✝ : Half R.a R.b u;  x : ℕ → ℝ;  t : R.Thin x
  --> g : ∀ (j : ℕ), nrm (u j - (algebraMap ℝ A) (x j)) ≤ R.r / 2
  have l := (h.fat.inv t.near.fat le_rfl).last
  --> l : R.β (u - fun j => (algebraMap ℝ A) (x j)) 0 ≤ (∑ i ∈ range R.k, R.ω i * R.N i) * nrm ((u - fun j => (algebraMap ℝ A) (x j)) 0) + R.gain * nrm ((u - fun j => (algebraMap ℝ A) (x j)) (R.k + 1))
  rw [sum_range_induction _ R.η (by simp [R.init]) _ fun j _ => R.eη j] at l
  --> l : … ≤ R.η R.k * … + …
  have := R.gain_pos; have := (R.pos0 le_rfl).2.2
  --> this✝ : 0 ≤ R.gain;  this : 0 ≤ R.η R.k
  refine ⟨nle (nadd (nre t.2.1) (g 0)) (by simp [err]) (by linarith), nle (nadd (nre t.2.2) l) (by simp [err]; ring) ?_⟩
  --> ⊢ R.v / 2 + (R.η R.k * nrm ((u - fun j => (algebraMap ℝ A) (x j)) 0) + R.gain * nrm ((u - fun j => (algebraMap ℝ A) (x j)) (R.k + 1))) ≤ …
  dsimp; /-> ⊢ R.v / 2 + (R.η R.k * nrm (u 0 - (algebraMap ℝ A) (x 0)) + R.gain * nrm (u (R.k + 1) - (algebraMap ℝ A) (x (R.k + 1)))) ≤ … -/ linear_combination R.η R.k * g 0 + R.gain * g (R.k + 1)

theorem Near.pair (h : R.Near u) (g : R.Near u') {d km : ℝ} (s0 : ℝ) (d0 : nrm (u 0 - u' 0) ≤ d) (dk : nrm (u (R.k + 1) - u' (R.k + 1)) ≤ d) :
    nrm (u 1 - u' 1 - ι s0 * (u 0 - u' 0)) ≤ km * (nrm (R.err u 0) + nrm (R.err u' 0)) * nrm (u 0 - u' 0) +
      (|s0 - R.b * R.S 1| + R.gain + (R.v + (R.η R.k + R.gain) * R.r) * ∑ i ∈ range R.k, R.ω i * R.Q i +
        (R.y + R.r) * max 0 (∑ i ∈ range R.k, R.ω i * R.P i - km)) * d := by
  have l := (inv h.1 g.1 le_rfl fun i k => ⟨Nm.add _ _, by linarith [h.fat.2 i k, g.fat.2 i k]⟩).last
  --> l : R.β (u - u') 0 ≤ (∑ i ∈ range R.k, R.ω i * (nrm (R.err u (i + 1)) + nrm (R.err u' (i + 1)))) * nrm ((u - u') 0) + R.gain * nrm ((u - u') (R.k + 1))
  have t {u : ℕ → A} (h : R.Near u) {i} (k : i < R.k) : nrm (R.err u (i + 1)) ≤ R.P i * nrm (R.err u 0) + R.Q i * R.β (R.err u) 0 :=
    (h.fat.inv R.thin_X.near.fat k.le).tube k
  have s : ∑ i ∈ range R.k, R.ω i * (nrm (R.err u (i + 1)) + nrm (R.err u' (i + 1))) ≤ (nrm (R.err u 0) + nrm (R.err u' 0)) *
      ∑ i ∈ range R.k, R.ω i * R.P i + (R.v + (R.η R.k + R.gain) * R.r) * ∑ i ∈ range R.k, R.ω i * R.Q i := by
    simp only [mul_sum, ← sum_add_distrib]
    --> ⊢ … ≤ ∑ x ∈ range R.k, (… * (R.ω x * R.P x) + (R.v + (R.η R.k + R.gain) * R.r) * (R.ω x * R.Q x))
    refine sum_le_sum fun i k => ?_
    --> i : ℕ;  k : i ∈ range R.k
    --> ⊢ … ≤ … * (R.ω i * R.P i) + (R.v + (R.η R.k + R.gain) * R.r) * (R.ω i * R.Q i)
    rw [mem_range] at k
    --> k : i < R.k
    have ⟨_, _, _, _, _⟩ := R.pos k
    --> left✝³ : 0 ≤ R.w i;  left✝² : 0 ≤ R.Q i;  left✝¹ : 0 ≤ R.P i;  left✝ : 0 ≤ R.N i;  right✝ : 0 ≤ R.ω i
    linear_combination R.ω i * (t h k + t g k + R.Q i * (h.start.2 + g.start.2))
  have : 0 ≤ ∑ i ∈ range R.k, R.ω i * R.Q i := sum_nonneg fun i k => by have ⟨_, _, _, _, _⟩ := R.pos (mem_range.1 k); /-> i : ℕ;  k : i ∈ range R.k;  left✝³ : 0 ≤ R.w i;  left✝² : 0 ≤ R.Q i;  left✝¹ : 0 ≤ R.P i;  left✝ : 0 ≤ R.N i;  right✝ : 0 ≤ R.ω i  ⊢ 0 ≤ R.ω i * R.Q i -/ positivity
  have := R.gain_pos; have := (R.pos0 le_rfl).2.2; have := R.hy; have := R.hv; have := R.hr
  --> this✝³ : 0 ≤ R.gain;  this✝² : 0 ≤ R.η R.k;  this✝¹ : 0 ≤ R.y;  this✝ : 0 ≤ R.v;  this : 0 ≤ R.r
  have := Nm.nonneg (R.err u 0); have := Nm.nonneg (R.err u' 0); have := Nm.nonneg (u 0 - u' 0)
  --> this✝¹ : 0 ≤ nrm (R.err u 0);  this✝ : 0 ≤ nrm (R.err u' 0);  this : 0 ≤ nrm (u 0 - u' 0)
  generalize ∑ i ∈ range R.k, R.ω i * R.Q i = G at *
  --> G : ℝ;  s : … ≤ … + (R.v + (R.η R.k + R.gain) * R.r) * G;  this : 0 ≤ G
  --> ⊢ … ≤ … + (|s0 - R.b * R.S 1| + R.gain + (R.v + (R.η R.k + R.gain) * R.r) * G + …) * d
  generalize ∑ i ∈ range R.k, R.ω i * R.P i = K at *
  --> K : ℝ
  --> s : ∑ i ∈ range R.k, R.ω i * (nrm (R.err u (i + 1)) + nrm (R.err u' (i + 1))) ≤ (nrm (R.err u 0) + nrm (R.err u' 0)) * K + (R.v + (R.η R.k + R.gain) * R.r) * G
  --> ⊢ … ≤ … + (… + (R.y + R.r) * max 0 (K - km)) * d
  simp only [β0, Pi.sub_apply] at l
  --> l : nrm (u 1 - u' 1 - (algebraMap ℝ A) (R.b * R.S 1) * (u 0 - u' 0)) ≤ … * nrm (u 0 - u' 0) + R.gain * nrm (u (R.k + 1) - u' (R.k + 1))
  refine nle (nsub l (nsc (s0 - R.b * R.S 1) d0)) (by push_iota; ring) ?_
  --> ⊢ (∑ i ∈ range R.k, R.ω i * (nrm (R.err u (i + 1)) + nrm (R.err u' (i + 1)))) * nrm (u 0 - u' 0) + R.gain * nrm (u (R.k + 1) - u' (R.k + 1)) + |s0 - R.b * R.S 1| * d ≤ …
  linear_combination nrm (u 0 - u' 0) * (s + (nrm (R.err u 0) + nrm (R.err u' 0)) * le_max_right 0 (K - km) +
    max 0 (K - km) * (h.start.1 + g.start.1)) + R.gain * dk + ((R.v + (R.η R.k + R.gain) * R.r) * G + (R.y + R.r) * max 0 (K - km)) * d0

theorem gain_le {e K : ℝ} : R.gain ≤ |e| + R.gain + (R.v + (R.η R.k + R.gain) * R.r) * ∑ i ∈ range R.k, R.ω i * R.Q i + (R.y + R.r) * max 0 K := by
  have : 0 ≤ ∑ i ∈ range R.k, R.ω i * R.Q i := sum_nonneg fun i k => by have ⟨_, _, _, _, _⟩ := R.pos (mem_range.1 k); positivity
  have := R.gain_pos; have := (R.pos0 le_rfl).2.2; have := R.hy; have := R.hv; have := R.hr
  --> this✝³ : 0 ≤ R.gain;  this✝² : 0 ≤ R.η R.k;  this✝¹ : 0 ≤ R.y;  this✝ : 0 ≤ R.v;  this : 0 ≤ R.r
  exact le_add_of_le_of_nonneg (le_add_of_le_of_nonneg (by simp) (by positivity)) (by positivity)

theorem Thin.inner (h : R.Thin x) (g : R.Thin x') (e : x 0 = x' 0) : |x 1 - x' 1| ≤ R.gain * |x (R.k + 1) - x' (R.k + 1)| ∧
    ∀ j < R.k, (R.gain + R.gain) * R.Q j ≤ 1 → |x (j + 1) - x' (j + 1)| ≤ |x (R.k + 1) - x' (R.k + 1)| / 2 := by
  have i {j} := (h.near (A := ℝ)).fat.inv (j := j) g.near.fat
  --> i : ∀ {j : ℕ}, j ≤ R.k → R.Inv ((fun j => (algebraMap ℝ ℝ) (x j)) - fun j => (algebraMap ℝ ℝ) (x' j)) R.N j
  have l := (i le_rfl).last
  --> l : R.β ((fun j => (algebraMap ℝ ℝ) (x j)) - fun j => (algebraMap ℝ ℝ) (x' j)) 0 ≤ (∑ i ∈ range R.k, R.ω i * R.N i) * nrm (((fun j => (algebraMap ℝ ℝ) (x j)) - fun j => (algebraMap ℝ ℝ) (x' j)) 0) + R.gain * nrm (((fun j => (algebraMap ℝ ℝ) (x j)) - fun j => (algebraMap ℝ ℝ) (x' j)) (R.k + 1))
  simp [β0, e] at l
  --> l : |x 1 - x' 1| ≤ R.gain * |x (R.k + 1) - x' (R.k + 1)|
  refine ⟨l, fun j k m => ?_⟩
  --> j : ℕ;  k : j < R.k;  m : (R.gain + R.gain) * R.Q j ≤ 1
  have t := (i k.le).tube k
  --> t : nrm (((fun j => (algebraMap ℝ ℝ) (x j)) - fun j => (algebraMap ℝ ℝ) (x' j)) (j + 1)) ≤ R.P j * nrm (((fun j => (algebraMap ℝ ℝ) (x j)) - fun j => (algebraMap ℝ ℝ) (x' j)) 0) + R.Q j * R.β ((fun j => (algebraMap ℝ ℝ) (x j)) - fun j => (algebraMap ℝ ℝ) (x' j)) 0
  have := (R.pos k).2.1
  --> this : 0 ≤ R.Q j
  simp [β0, e] at t
  --> t : |x (j + 1) - x' (j + 1)| ≤ R.Q j * |x 1 - x' 1|
  linear_combination t + R.Q j * l + |x (R.k + 1) - x' (R.k + 1)| / 2 * m

end Ric
end
end H
end

section -- H.Win
/-! What `side` and `win` compute. -/
namespace H
open Numerics Fx
noncomputable section

def onward (p q : ℝ) : ℕ → ℝ
  | 0 => p
  | n + 1 => onward q (hen q p) n
theorem onward_eq (j p q) : onward p q (j + 2) = hen (onward p q (j + 1)) (onward p q j) := by
  induction j generalizing p q with
  --> ⊢ onward p q (0 + 2) = hen (onward p q (0 + 1)) (onward p q 0)
  | zero => rfl
  --> ih : ∀ (p q : ℝ), onward p q (j + 2) = hen (onward p q (j + 1)) (onward p q j)
  --> ⊢ onward p q (j + 1 + 2) = hen (onward p q (j + 1 + 1)) (onward p q (j + 1))
  | succ j ih => exact ih ..
theorem precise_eq (n far c0 d0 c1 d1) : precise n far c0 d0 c1 d1 = onward (c0 + d0) (c1 + d1) n := by
  induction n generalizing c0 d0 c1 d1 with rw [precise]
  --> ⊢ (if 0 = 0 then c0 + d0 else precise (0 - 1) far c1 d1 (dyadic far (1.2 - (c1 + d1) ^ 2 + 0.4 * (c0 + d0)) 0 1) ((6 - 5 * c1 * c1 + 2 * c0 - 5 * dyadic far (1.2 - (c1 + d1) ^ 2 + 0.4 * (c0 + d0)) 0 1) / 5 - (2 * c1 + d1) * d1 + 0.4 * d0)) = onward (c0 + d0) (c1 + d1) 0
  | zero => rfl
  --> ih : ∀ (c0 d0 c1 d1 : ℝ), precise n far c0 d0 c1 d1 = onward (c0 + d0) (c1 + d1) n
  --> ⊢ (if n + 1 = 0 then c0 + d0 else precise (n + 1 - 1) far c1 d1 (dyadic far (1.2 - (c1 + d1) ^ 2 + 0.4 * (c0 + d0)) 0 1) ((6 - 5 * c1 * c1 + 2 * c0 - 5 * dyadic far (1.2 - (c1 + d1) ^ 2 + 0.4 * (c0 + d0)) 0 1) / 5 - (2 * c1 + d1) * d1 + 0.4 * d0)) = onward (c0 + d0) (c1 + d1) (n + 1)
  | succ n ih => rw [if_neg n.succ_ne_zero, Nat.add_sub_cancel, ih, onward, hen]; congr 1; /-> ⊢ … + ((6 - 5 * c1 * c1 + 2 * c0 - 5 * dyadic far (1.2 - (c1 + d1) ^ 2 + 0.4 * (c0 + d0)) 0 1) / 5 - (2 * c1 + d1) * d1 + 0.4 * d0) = 6 / 5 - (c1 + d1) ^ 2 + 2 / 5 * (c0 + d0) -/ ring
def Traces (a b x0 x1 xm : ℝ) (far : ℕ) : Prop := far = 0 ∨ a = 1.2 ∧ b = 0.4 ∧ x1 = hen x0 xm
theorem Traces.eq {a b x0 x1 xm far} (h : Traces a b x0 x1 xm far) (j) :
    let X := side.X a b x0 x1 xm far; X (j + 1 + 1) = a - X (j + 1) * X (j + 1) + b * X j := by
  dsimp only; obtain rfl | ⟨rfl, rfl, rfl⟩ := h
  --> ⊢ side.X a b x0 x1 xm 0 (j + 1 + 1) = a - side.X a b x0 x1 xm 0 (j + 1) * side.X a b x0 x1 xm 0 (j + 1) + b * side.X a b x0 x1 xm 0 j
  · rw [side.X]; /-> ⊢ (if j + 1 + 1 = 0 then x0 else if j + 1 + 1 = 1 then x1 else if 0 ≠ 0 ∧ (j + 1 + 1) / 2 = 32 then orbitAt (j + 1 + 1 + 1) 0 xm x0 else a - side.X a b x0 x1 xm 0 (j + 1 + 1 - 1) * side.X a b x0 x1 xm 0 (j + 1 + 1 - 1) + b * side.X a b x0 x1 xm 0 (j + 1 + 1 - 2)) = … -/ simp
  --> ⊢ side.X 1.2 0.4 x0 (hen x0 xm) xm far (j + 1 + 1) = 1.2 - side.X 1.2 0.4 x0 (hen x0 xm) xm far (j + 1) * side.X 1.2 0.4 x0 (hen x0 xm) xm far (j + 1) + 0.4 * side.X 1.2 0.4 x0 (hen x0 xm) xm far j
  suffices e : ∀ j, side.X 1.2 0.4 x0 (hen x0 xm) xm far j = onward xm x0 (j + 1) by rw [e, e, e, onward_eq, hen]; /-> e : ∀ (j : ℕ), side.X 1.2 0.4 x0 (hen x0 xm) xm far j = onward xm x0 (j + 1)  ⊢ 6 / 5 - onward xm x0 (j + 1 + 1) ^ 2 + 2 / 5 * onward xm x0 (j + 1) = 1.2 - onward xm x0 (j + 1 + 1) * onward xm x0 (j + 1 + 1) + 0.4 * onward xm x0 (j + 1) -/ ring
  refine Nat.twoStepInduction ?_ ?_ fun j a b => ?_ <;> rw [side.X] <;> try rfl
  --> a : side.X 1.2 0.4 x0 (hen x0 xm) xm far j = onward xm x0 (j + 1)
  --> b : side.X 1.2 0.4 x0 (hen x0 xm) xm far (j + 1) = onward xm x0 (j + 1 + 1)
  --> ⊢ (if j + 2 = 0 then x0 else if j + 2 = 1 then hen x0 xm else if far ≠ 0 ∧ (j + 2) / 2 = 32 then orbitAt (j + 2 + 1) far xm x0 else 1.2 - side.X 1.2 0.4 x0 (hen x0 xm) xm far (j + 2 - 1) * side.X 1.2 0.4 x0 (hen x0 xm) xm far (j + 2 - 1) + 0.4 * side.X 1.2 0.4 x0 (hen x0 xm) xm far (j + 2 - 2)) = onward xm x0 (j + 2 + 1)
  rw [if_neg (by omega), if_neg (by omega)]; split_ifs
  --> h✝ : far ≠ 0 ∧ (j + 2) / 2 = 32  ⊢ orbitAt (j + 2 + 1) far xm x0 = onward xm x0 (j + 2 + 1)
  · simp [orbitAt, precise_eq]
  --> h✝ : ¬(far ≠ 0 ∧ (j + 2) / 2 = 32)  ⊢ … = onward xm x0 (j + 2 + 1)
  rw [onward_eq (j + 1), ← a, ← b]; generalize hen x0 xm = x1; simp [hen]; /-> ⊢ 1.2 - side.X 1.2 0.4 x0 x1 xm far (j + 1) * side.X 1.2 0.4 x0 x1 xm far (j + 1) + 0.4 * side.X 1.2 0.4 x0 x1 xm far j = 6 / 5 - side.X 1.2 0.4 x0 x1 xm far (j + 1) ^ 2 + 2 / 5 * side.X 1.2 0.4 x0 x1 xm far j -/ ring

def sideS (a b x0 x1 xm : ℝ) (far k j : ℕ) : ℝ := ∏ i ∈ Finset.range j, side.R a b x0 x1 xm far k (k - i)

theorem sideS_abs (a b x0 x1 xm far k j) : side.Z a b x0 x1 xm far k j = |sideS a b x0 x1 xm far k j| ∧ side.W a b x0 x1 xm far k j = b ^ j * |sideS a b x0 x1 xm far k j| := by
  induction j with rw [side.Z, side.W]
  --> ⊢ (if 0 = 0 then 1 else side.Z a b x0 x1 xm far k (0 - 1) * |side.R a b x0 x1 xm far k (k + 1 - 0)|) = |sideS a b x0 x1 xm far k 0| ∧ (if 0 = 0 then 1 else b * side.W a b x0 x1 xm far k (0 - 1) * |side.R a b x0 x1 xm far k (k + 1 - 0)|) = b ^ 0 * |sideS a b x0 x1 xm far k 0|
  | zero => simp [sideS]
  --> ih : side.Z a b x0 x1 xm far k j = |sideS a b x0 x1 xm far k j| ∧ side.W a b x0 x1 xm far k j = b ^ j * |sideS a b x0 x1 xm far k j|
  --> ⊢ (if j + 1 = 0 then 1 else side.Z a b x0 x1 xm far k (j + 1 - 1) * |side.R a b x0 x1 xm far k (k + 1 - (j + 1))|) = |sideS a b x0 x1 xm far k (j + 1)| ∧ (if j + 1 = 0 then 1 else b * side.W a b x0 x1 xm far k (j + 1 - 1) * |side.R a b x0 x1 xm far k (k + 1 - (j + 1))|) = b ^ (j + 1) * |sideS a b x0 x1 xm far k (j + 1)|
  | succ j ih => simp [ih, sideS, Finset.prod_range_succ]; /-> ⊢ b * (b ^ j * |∏ i ∈ Finset.range j, side.R a b x0 x1 xm far k (k - i)|) * |side.R a b x0 x1 xm far k (k - j)| = b ^ (j + 1) * (|∏ i ∈ Finset.range j, side.R a b x0 x1 xm far k (k - i)| * |side.R a b x0 x1 xm far k (k - j)|) -/ ring

def sideRic {b y v r : ℝ} (a x0 x1 xm : ℝ) (far k : ℕ) (hb : 0 < b) (hy : 0 ≤ y) (hv : 0 ≤ v) (hr : 0 ≤ r) (hz : 0 < side.Z a b x0 x1 xm far k k)
    (hm : ∀ i < k, 0 < side.T a b x0 x1 xm far y r k v (9 * i + 8)) (hX : Traces a b x0 x1 xm far) : Ric := by
  let T (i j : ℕ) := side.T a b x0 x1 xm far y r k v (9 * j + i)
  refine ⟨a, b, y, v, r, k, side.X a b x0 x1 xm far, side.U a b x0 x1 xm far, sideS a b x0 x1 xm far k, T 0, T 1, T 3, T 4, T 5, T 6, T 7, T 8, T 11,
    hb, hy, hv, hr, hX.eq, fun j => by rw [side.U]; simp, fun j l => ?_, ?_, ?_, ?_, ?_, ?_, ?_, ?_, ?_, ?_, ?_, hm⟩
  --> j : ℕ;  l : j < k
  --> ⊢ sideS a b x0 x1 xm far k j = b * sideS a b x0 x1 xm far k (j + 1 + 1) + (side.X a b x0 x1 xm far (j + 1) + side.X a b x0 x1 xm far (j + 1)) * sideS a b x0 x1 xm far k (j + 1)
  · rw [(sideS_abs ..).1, abs_pos, sideS, Finset.prod_ne_zero_iff] at hz
    --> hz : ∀ a_1 ∈ Finset.range k, side.R a b x0 x1 xm far k (k - a_1) ≠ 0
    have ne := hz j (by simpa)
    --> ne : side.R a b x0 x1 xm far k (k - j) ≠ 0
    have e := side.R.eq_def a b x0 x1 xm far k (k - j)
    --> e : side.R a b x0 x1 xm far k (k - j) = if k - j = 0 then 0 else one / (b * side.R a b x0 x1 xm far k (k - j - 1) + side.X a b x0 x1 xm far (k + 1 - (k - j)) + side.X a b x0 x1 xm far (k + 1 - (k - j)))
    rw [if_neg (by omega), show k + 1 - (k - j) = j + 1 by omega, Nat.sub_sub, Numerics.one] at e
    --> e : side.R a b x0 x1 xm far k (k - j) = 1 / (b * side.R a b x0 x1 xm far k (k - (j + 1)) + side.X a b x0 x1 xm far (j + 1) + side.X a b x0 x1 xm far (j + 1))
    rw [eq_div_iff (right_ne_zero_of_mul (e ▸ ne) ∘ inv_eq_zero.2)] at e
    --> e : side.R a b x0 x1 xm far k (k - j) * … = 1
    simp only [sideS, Finset.prod_range_succ]
    --> ⊢ ∏ i ∈ Finset.range j, side.R a b x0 x1 xm far k (k - i) = b * ((∏ i ∈ Finset.range j, side.R a b x0 x1 xm far k (k - i)) * side.R a b x0 x1 xm far k (k - j) * side.R a b x0 x1 xm far k (k - (j + 1))) + … * ((∏ i ∈ Finset.range j, side.R a b x0 x1 xm far k (k - i)) * side.R a b x0 x1 xm far k (k - j))
    linear_combination -(∏ i ∈ Finset.range j, side.R a b x0 x1 xm far k (k - i)) * e
  --> ⊢ side.U a b x0 x1 xm far 0 = 0 ∧ side.U a b x0 x1 xm far 1 = 1 ∧ sideS a b x0 x1 xm far k 0 = 1 ∧ sideS a b x0 x1 xm far k (k + 1) = 0 ∧ T 0 0 = 1 ∧ T 1 0 = 0 ∧ T 3 0 = 0
  · simp only [T]; unfold side.U side.T; simp [sideS, Finset.prod_range_succ]; unfold side.R; /-> ⊢ (∏ x ∈ Finset.range k, if k - x = 0 then 0 else one / (b * side.R a b x0 x1 xm far k (k - x - 1) + side.X a b x0 x1 xm far (k + 1 - (k - x)) + side.X a b x0 x1 xm far (k + 1 - (k - x)))) = 0 ∨ (if 0 = 0 then 0 else one / (b * side.R a b x0 x1 xm far k (0 - 1) + side.X a b x0 x1 xm far (k + 1 - 0) + side.X a b x0 x1 xm far (k + 1 - 0))) = 0 -/ simp
  --> ⊢ ∀ (j : ℕ), T 4 j = |side.U a b x0 x1 xm far (j + 1)| + |sideS a b x0 x1 xm far k (j + 1)| * T 1 j
  all_goals
    intro j
    simp only [T, mul_add_one (α := ℕ), Nat.add_assoc, Nat.reduceAdd]
    rw [side.T, if_neg (by omega)]
    simp [Nat.add_assoc, Nat.mul_add_div, sideS_abs, Numerics.one]

def SideIn (a b x0 x1 s0 y v : ℝ) (x : ℕ → ℝ) : Prop := Half a b x ∧ |x 0 - x0| ≤ y / 2 ∧ |x 1 - x1 - s0 * (x 0 - x0)| ≤ v / 2

theorem side_ok {a b x0 x1 xm far s0 y v r km k ni o x x'} (ho : side a b x0 x1 xm far s0 y v r km k ni = o) (hb : 0 < b) (hr : 0 ≤ r)
    (h : SideIn a b x0 x1 s0 y v x) (g : SideIn a b x0 x1 s0 y v x') (hX : Traces a b x0 x1 xm far) : 0 ≤ o ∧ (o < 9 →
    (∀ {A : Type} [CommRing A] [Algebra ℝ A] [Nm A] {u : ℕ → A} {d}, Half a b u → (∀ j, nrm (u j - ι (x j)) ≤ r / 2) →
      (∀ j ≤ k + 1, nrm (u j - ι (x' j)) ≤ d) →
      nrm (u 1 - ι (x' 1) - ι s0 * (u 0 - ι (x' 0))) ≤ |km| * (nrm (u 0 - ι x0) + |x' 0 - x0|) * nrm (u 0 - ι (x' 0)) + o * d) ∧
    (x 0 = x' 0 → |x 1 - x' 1| ≤ o * |x (k + 1) - x' (k + 1)| ∧ ∀ j < k, j < ni → |x (j + 1) - x' (j + 1)| ≤ |x (k + 1) - x' (k + 1)| / 2)) := by
  rcases (iteE ho.symm).symm with ⟨-, rfl⟩ | ⟨⟨hz, hm, hi⟩, e⟩
  --> ho : side a b x0 x1 xm far s0 y v r km k ni = 9
  --> ⊢ 0 ≤ 9 ∧ (9 < 9 → (∀ {A : Type} [inst : CommRing A] [inst_1 : Algebra ℝ A] [inst_2 : Nm A] {u : ℕ → A} {d : ℝ}, Half a b u → … → … → … ≤ … + 9 * d) ∧ (x 0 = x' 0 → |x 1 - x' 1| ≤ 9 * |x (k + 1) - x' (k + 1)| ∧ …))
  · simp
  --> hz : 0 < side.Z a b x0 x1 xm far k k
  --> hm : ∀ i < k, 0 < side.T a b x0 x1 xm far y r k (v + |s0 - b * side.R a b x0 x1 xm far k k| * y) (9 * i + 8)
  --> hi : ∀ i < ni, (side.T a b x0 x1 xm far y r k (v + |s0 - b * side.R a b x0 x1 xm far k k| * y) (9 * k) * side.Z a b x0 x1 xm far k k + side.T a b x0 x1 xm far y r k (v + |s0 - b * side.R a b x0 x1 xm far k k| * y) (9 * k) * side.Z a b x0 x1 xm far k k) * side.T a b x0 x1 xm far y r k (v + |s0 - b * side.R a b x0 x1 xm far k k| * y) (9 * i + 5) ≤ one
  have hy : 0 ≤ y := by linarith [abs_le.1 h.2.1]
  have hv : 0 ≤ v := by linarith [abs_le.1 h.2.2]
  let R := sideRic a x0 x1 xm far k hb hy (by positivity) hr hz hm hX
  have ⟨X0, X1, S1⟩ : R.X 0 = x0 ∧ R.X 1 = x1 ∧ R.b * R.S 1 = b * side.R a b x0 x1 xm far k k := by
    simp [R, sideRic, sideS]; unfold side.X; simp
  have thin {x} (h : SideIn a b x0 x1 s0 y v x) : R.Thin x := by
    refine ⟨h.1, aeq h.2.1 (by simp [Ric.err, X0]), R.β0.trans_le (ale (aeq (aadd h.2.2 (amul (le_refl |s0 - R.b * R.S 1|) h.2.1)) ?_) ?_)⟩
    --> ⊢ R.err x 1 - (algebraMap ℝ ℝ) (R.b * R.S 1) * R.err x 0 = x 1 - x1 - s0 * (x 0 - x0) + (s0 - R.b * R.S 1) * (x 0 - x0)
    · simp [Ric.err, X0, X1]; /-> ⊢ x 1 - x1 - R.b * R.S 1 * (x 0 - x0) = x 1 - x1 - s0 * (x 0 - x0) + (s0 - R.b * R.S 1) * (x 0 - x0) -/ ring
    --> ⊢ v / 2 + |s0 - R.b * R.S 1| * (y / 2) ≤ R.v / 2
    · rw [S1, ← mul_div_assoc, ← add_div]; /-> ⊢ (v + |s0 - b * side.R a b x0 x1 xm far k k| * y) / 2 ≤ R.v / 2 -/ rfl
  simp only [sideS_abs] at e hi
  --> hi : ∀ i < ni, (… * |sideS a b x0 x1 xm far k k| + … * |sideS a b x0 x1 xm far k k|) * … ≤ one
  have le : R.gain ≤ o := R.gain_le.trans e.ge
  refine ⟨R.gain_pos.trans le, fun _ => ⟨fun {A _ _ _ u d} ou n bd => ?_, fun e => ?_⟩⟩
  --> x✝³ : o < 9;  A : Type;  x✝² : CommRing A;  x✝¹ : Algebra ℝ A;  x✝ : Nm A;  u : ℕ → A;  d : ℝ
  --> ou : Half a b u;  n : ∀ (j : ℕ), nrm (u j - (algebraMap ℝ A) (x j)) ≤ r / 2
  --> bd : ∀ j ≤ k + 1, nrm (u j - (algebraMap ℝ A) (x' j)) ≤ d
  --> ⊢ nrm (u 1 - (algebraMap ℝ A) (x' 1) - (algebraMap ℝ A) s0 * (u 0 - (algebraMap ℝ A) (x' 0))) ≤ |km| * (nrm (u 0 - (algebraMap ℝ A) x0) + |x' 0 - x0|) * nrm (u 0 - (algebraMap ℝ A) (x' 0)) + o * d
  · refine (Ric.Near.pair (km := km) ⟨ou, x, thin h, n⟩ (thin g).near s0 (bd 0 (by omega)) (bd _ le_rfl)).trans ?_
    --> ⊢ km * (nrm (R.err u 0) + nrm (R.err (fun j => (algebraMap ℝ A) (x' j)) 0)) * nrm (u 0 - (algebraMap ℝ A) (x' 0)) + (|s0 - R.b * R.S 1| + R.gain + (R.v + (R.η R.k + R.gain) * R.r) * ∑ i ∈ Finset.range R.k, R.ω i * R.Q i + (R.y + R.r) * max 0 (∑ i ∈ Finset.range R.k, R.ω i * R.P i - km)) * d ≤ …
    rw [S1]
    --> ⊢ … + (|s0 - b * side.R a b x0 x1 xm far k k| + R.gain + … + …) * d ≤ …
    refine add_le_add ?_ (congrArg (· * d) e).ge
    --> ⊢ km * (nrm (R.err u 0) + nrm (R.err (fun j => (algebraMap ℝ A) (x' j)) 0)) * nrm (u 0 - (algebraMap ℝ A) (x' 0)) ≤ |km| * (nrm (u 0 - (algebraMap ℝ A) x0) + |x' 0 - x0|) * nrm (u 0 - (algebraMap ℝ A) (x' 0))
    simp only [Ric.err, Pi.sub_apply, X0, ← map_sub]
    --> ⊢ km * (nrm (u 0 - (algebraMap ℝ A) x0) + nrm ((algebraMap ℝ A) (x' 0 - x0))) * nrm (u 0 - (algebraMap ℝ A) (x' 0)) ≤ …
    gcongr
    --> ⊢ 0 ≤ nrm (u 0 - (algebraMap ℝ A) (x' 0))
    exacts [Nm.nonneg _, add_nonneg (Nm.nonneg _) (Nm.nonneg _), le_abs_self _, Nm.const _]
  --> x✝ : o < 9;  e : x 0 = x' 0
  --> ⊢ |x 1 - x' 1| ≤ o * |x (k + 1) - x' (k + 1)| ∧ ∀ j < k, j < ni → |x (j + 1) - x' (j + 1)| ≤ |x (k + 1) - x' (k + 1)| / 2
  · have ⟨p, q⟩ := (thin h).inner (thin g) e
    --> p : |x 1 - x' 1| ≤ R.gain * |x (R.k + 1) - x' (R.k + 1)|
    --> q : ∀ j < R.k, (R.gain + R.gain) * R.Q j ≤ 1 → |x (j + 1) - x' (j + 1)| ≤ |x (R.k + 1) - x' (R.k + 1)| / 2
    exact ⟨p.trans (mul_le_mul_of_nonneg_right le (abs_nonneg _)), fun j l m => q j l (hi j m)⟩

def Tube (x0 y0 U Y V : ℝ) (x : ℤ → ℝ) (t : ℤ) : Prop := Orb x ∧ |x t - x0| ≤ Y ∧ |x (t - 1) - y0 - U * (x t - x0)| ≤ V

theorem Tube.sides {x0 y0 U Y V x t} (h : Tube x0 y0 U Y V x t) (g s : ℝ) :
    SideIn 7.5 2.5 (-2.5 * x0) (-2.5 * y0) s (5 * Y) (5 * (V + |s - U| * Y)) (fun j => -2.5 * x (t - j)) ∧
    SideIn 1.2 0.4 x0 (1.2 - x0 * x0 + 0.4 * y0 - Y * Y / 2) (g + 0.4 * s - 2 * x0) (2 * Y)
      (0.8 * V + (Y + 2 * |g + 0.4 * (s - U)|) * Y) fun j => x (t + j) := by
  obtain ⟨o, a, b⟩ := h
  --> o : Orb x;  a : |x t - x0| ≤ Y;  b : |x (t - 1) - y0 - U * (x t - x0)| ≤ V
  have k (v) := abs_le.1 (amul (le_refl |v|) a)
  --> k : ∀ (v : ℝ), -(|v| * Y) ≤ v * (x t - x0) ∧ v * (x t - x0) ≤ |v| * Y
  have q := ahi (amul a a)
  --> q : (x t - x0) * (x t - x0) ≤ Y * Y
  rw [abs_le] at a b
  --> a : -Y ≤ x t - x0 ∧ x t - x0 ≤ Y
  --> b : -V ≤ x (t - 1) - y0 - U * (x t - x0) ∧ x (t - 1) - y0 - U * (x t - x0) ≤ V
  refine ⟨⟨fun j => ?_, amk ?_ ?_, amk ?_ ?_⟩, fun j => ?_, amk ?_ ?_, amk ?_ ?_⟩ <;>
    push_cast [← add_assoc, ← sub_sub, sub_zero, add_zero, Algebra.algebraMap_self_apply, o t, hen]
  --> j : ℕ
  --> ⊢ -2.5 * x (t - ↑j - 1 - 1) = 7.5 - -2.5 * x (t - ↑j - 1) * (-2.5 * x (t - ↑j - 1)) + 2.5 * (-2.5 * x (t - ↑j))
  · rw [o.back (t - j - 1), sub_add_cancel, neh]; /-> ⊢ -2.5 * (5 / 2 * (x (t - ↑j - 1) ^ 2 + x (t - ↑j)) - 3) = … -/ ring
  on_goal 5 => rw [o (t + j + 1), add_sub_cancel_right, hen]; /-> j : ℕ  ⊢ 6 / 5 - x (t + ↑j + 1) ^ 2 + 2 / 5 * x (t + ↑j) = 1.2 - x (t + ↑j + 1) * x (t + ↑j + 1) + 0.4 * x (t + ↑j) -/ ring
  --> ⊢ -2.5 * x t - -2.5 * x0 ≤ 5 * Y / 2
  all_goals linarith [k (s - U), k (g + 0.4 * (s - U)), sq_nonneg (x t - x0)]

theorem win_ok {x0 y0 U Y V g r m k ni o x x' t} (ho : win x0 y0 U Y V g r m k ni = o) (lt : o < 3.6) (hr : 0 ≤ r)
    (h : Tube x0 y0 U Y V x t) (h' : Tube x0 y0 U Y V x' t) : 0 ≤ o ∧
    (∀ {A : Type} [CommRing A] [Algebra ℝ A] [Nm A] {u : ℤ → A} {c σ D}, Hyp c x x' σ t u D → 2 * tol ≤ r → m < 80 →
      Reach c x σ t (t + k + 1) → nrm ((ι g + (u t - ι x0) + ι (x' t - x0)) * (u t - ι (x' t))) ≤
      (nrm (u t - ι x0) + |x' t - x0|) / 4 * nrm (u t - ι (x' t)) + o * D) ∧
    (x t = x' t → |x (t + 1) - x' (t + 1)| ≤ o * |x (t + k + 1) - x' (t + k + 1)| ∧
      ∀ j < k, j < ni → |x (t + j + 1) - x' (t + j + 1)| ≤ |x (t + k + 1) - x' (t + k + 1)| / 2) := by
  simp only [win] at ho
  generalize Numerics.slope m _ _ _ _ = s at ho
  --> s : ℝ
  --> ho : 0.4 * side 7.5 2.5 (-2.5 * x0) (-2.5 * y0) 0 0 s (5 * Y) (5 * (V + |s - U| * Y)) (5 * r) 0.18 m 0 + side 1.2 0.4 x0 (1.2 - x0 * x0 + 0.4 * y0 - Y * Y / 2) (y0 - 5 * Y * Y / 4) (if 148 < k then 30 else 0) (g + 0.4 * s - 2 * x0) (2 * Y) (0.8 * V + (Y + 2 * |g + 0.4 * (s - U)|) * Y) (2 * r) 7e-2 k ni = o
  generalize e1 : side 7.5 .. = o1 at ho
  --> o1 : ℝ
  --> e1 : side 7.5 2.5 (-2.5 * x0) (-2.5 * y0) 0 0 s (5 * Y) (5 * (V + |s - U| * Y)) (5 * r) 0.18 m 0 = o1
  --> ho : 0.4 * o1 + … = o
  generalize e2 : side 1.2 .. = o2 at ho
  --> o2 : ℝ
  --> e2 : side 1.2 0.4 x0 (1.2 - x0 * x0 + 0.4 * y0 - Y * Y / 2) (y0 - 5 * Y * Y / 4) (if 148 < k then 30 else 0) (g + 0.4 * s - 2 * x0) (2 * Y) (0.8 * V + (Y + 2 * |g + 0.4 * (s - U)|) * Y) (2 * r) 7e-2 k ni = o2
  --> ho : 0.4 * o1 + o2 = o
  obtain ⟨p1, a⟩ := side_ok e1 (by norm_num) (by positivity) (h.sides g s).1 (h'.sides g s).1 (.inl rfl)
  --> p1 : 0 ≤ o1
  obtain ⟨p2, b⟩ := side_ok e2 (by norm_num) (by positivity) (h.sides g s).2 (h'.sides g s).2 (.inr ⟨rfl, rfl, by rw [hen]; /-> ⊢ 1.2 - x0 * x0 + 0.4 * y0 - Y * Y / 2 = 6 / 5 - x0 ^ 2 + 2 / 5 * (y0 - 5 * Y * Y / 4) -/ ring⟩)
  --> p2 : 0 ≤ o2
  clear e1 e2
  obtain ⟨a, -⟩ := a (by linarith)
  obtain ⟨b, i⟩ := b (by linarith)
  --> i : x (t + ↑0) = x' (t + ↑0) → |x (t + ↑1) - x' (t + ↑1)| ≤ o2 * |x (t + ↑(k + 1)) - x' (t + ↑(k + 1))| ∧ ∀ j < k, j < ni → |x (t + ↑(j + 1)) - x' (t + ↑(j + 1))| ≤ |x (t + ↑(k + 1)) - x' (t + ↑(k + 1))| / 2
  refine ⟨by linarith, fun {A _ _ _ u c σ D} H le ml re => ?_, fun e => ?_⟩
  --> A : Type;  x✝² : CommRing A;  x✝¹ : Algebra ℝ A;  x✝ : Nm A;  u : ℤ → A;  c : Seq → ℝ;  σ : ℤ → Bool
  --> D : ℝ;  H : Hyp c x x' σ t u D;  le : 2 * tol ≤ r;  ml : m < 80;  re : Reach c x σ t (t + ↑k + 1)
  --> ⊢ nrm (((algebraMap ℝ A) g + (u t - (algebraMap ℝ A) x0) + (algebraMap ℝ A) (x' t - x0)) * (u t - (algebraMap ℝ A) (x' t))) ≤ (nrm (u t - (algebraMap ℝ A) x0) + |x' t - x0|) / 4 * nrm (u t - (algebraMap ℝ A) (x' t)) + o * D
  · have sc {u : A} {x v} (h : nrm (u - ι x) ≤ v) : nrm (ι (-2.5) * u - ι (-2.5 * x)) ≤ 2.5 * v :=
      nle (nsc (-2.5) h) (by rw [map_mul, mul_sub]) (by norm_num [abs_of_pos])
    have a := a (u := fun j => ι (-2.5) * u (t - j)) (fun j => by
      --> j : ℕ
      --> ⊢ (fun j => (algebraMap ℝ A) (-2.5) * u (t - ↑j)) (j + 1 + 1) = (algebraMap ℝ A) 7.5 - (fun j => (algebraMap ℝ A) (-2.5) * u (t - ↑j)) (j + 1) * (fun j => (algebraMap ℝ A) (-2.5) * u (t - ↑j)) (j + 1) + (algebraMap ℝ A) 2.5 * (fun j => (algebraMap ℝ A) (-2.5) * u (t - ↑j)) j
      have e := H.orb (t - j - 1)
      --> e : u (t - ↑j - 1 + 1) = (algebraMap ℝ A) (6 / 5) - u (t - ↑j - 1) * u (t - ↑j - 1) + (algebraMap ℝ A) (2 / 5) * u (t - ↑j - 1 - 1)
      push_cast [← sub_sub]
      --> ⊢ -↑2.5 * u (t - ↑j - 1 - 1) = (algebraMap ℝ A) 7.5 - -↑2.5 * u (t - ↑j - 1) * (-↑2.5 * u (t - ↑j - 1)) + (algebraMap ℝ A) 2.5 * (-↑2.5 * u (t - ↑j))
      rw [sub_add_cancel] at e
      --> e : u (t - ↑j) = …
      simp only [e, Algebra.algebraMap_eq_smul_one, smul_mul_assoc, mul_smul_comm, one_mul, neg_mul, mul_neg]; /-> ⊢ -(2.5 • u (t - ↑j - 1 - 1)) = 7.5 • 1 - -(2.5 • -(2.5 • (u (t - ↑j - 1) * u (t - ↑j - 1)))) + -(2.5 • 2.5 • ((6 / 5) • 1 - u (t - ↑j - 1) * u (t - ↑j - 1) + (2 / 5) • u (t - ↑j - 1 - 1))) -/ module)
      (fun j => (sc (H.near _)).trans (by linarith)) fun j l => sc (H.bound _ ⟨by omega, by omega⟩)
    --> a : nrm ((algebraMap ℝ A) (-2.5) * u (t - ↑1) - (algebraMap ℝ A) (-2.5 * x' (t - ↑1)) - (algebraMap ℝ A) s * ((algebraMap ℝ A) (-2.5) * u (t - ↑0) - (algebraMap ℝ A) (-2.5 * x' (t - ↑0)))) ≤ |0.18| * (nrm ((algebraMap ℝ A) (-2.5) * u (t - ↑0) - (algebraMap ℝ A) (-2.5 * x0)) + |-2.5 * x' (t - ↑0) - -2.5 * x0|) * nrm ((algebraMap ℝ A) (-2.5) * u (t - ↑0) - (algebraMap ℝ A) (-2.5 * x' (t - ↑0))) + o1 * (2.5 * D)
    have b := b (u := fun j => u (t + j)) (fun j => by norm_num [← add_assoc, H.orb (t + j + 1)])
      (fun j => (H.near _).trans (by linarith)) fun j l => H.bound _ ⟨by omega, fun i a _ => re.2 i a (by omega)⟩
    --> b : nrm (u (t + ↑1) - (algebraMap ℝ A) (x' (t + ↑1)) - (algebraMap ℝ A) (g + 0.4 * s - 2 * x0) * (u (t + ↑0) - (algebraMap ℝ A) (x' (t + ↑0)))) ≤ |7e-2| * (nrm (u (t + ↑0) - (algebraMap ℝ A) x0) + |x' (t + ↑0) - x0|) * nrm (u (t + ↑0) - (algebraMap ℝ A) (x' (t + ↑0))) + o2 * D
    simp only [Nat.cast_zero, Nat.cast_one, sub_zero, add_zero, ← mul_sub (-2.5 : ℝ), abs_mul] at a b
    --> a : nrm ((algebraMap ℝ A) (-2.5) * u (t - 1) - (algebraMap ℝ A) (-2.5 * x' (t - 1)) - (algebraMap ℝ A) s * ((algebraMap ℝ A) (-2.5) * u t - (algebraMap ℝ A) (-2.5 * x' t))) ≤ |0.18| * (nrm ((algebraMap ℝ A) (-2.5) * u t - (algebraMap ℝ A) (-2.5 * x0)) + |(-2.5)| * |x' t - x0|) * nrm ((algebraMap ℝ A) (-2.5) * u t - (algebraMap ℝ A) (-2.5 * x' t)) + o1 * (2.5 * D)
    --> b : nrm (u (t + 1) - (algebraMap ℝ A) (x' (t + 1)) - … * (u t - (algebraMap ℝ A) (x' t))) ≤ |7e-2| * (nrm (u t - (algebraMap ℝ A) x0) + |x' t - x0|) * nrm (u t - (algebraMap ℝ A) (x' t)) + o2 * D
    refine nle (nsub (nsc (-0.16) a) b) ?_ ?_
    --> ⊢ … * (u t - (algebraMap ℝ A) (x' t)) = (algebraMap ℝ A) (-0.16) * ((algebraMap ℝ A) (-2.5) * u (t - 1) - (algebraMap ℝ A) (-2.5 * x' (t - 1)) - (algebraMap ℝ A) s * ((algebraMap ℝ A) (-2.5) * u t - (algebraMap ℝ A) (-2.5 * x' t))) - (u (t + 1) - (algebraMap ℝ A) (x' (t + 1)) - (algebraMap ℝ A) (g + 0.4 * s - 2 * x0) * (u t - (algebraMap ℝ A) (x' t)))
    · simp only [H.orb t, h'.1 t, hen, Algebra.algebraMap_eq_smul_one, mul_sub, sub_mul, add_mul, smul_mul_assoc, mul_smul_comm, one_mul, mul_one]
      --> ⊢ g • u t + (u t * u t - x0 • u t) + (x' t - x0) • u t - x' t • (g • 1 + (u t - x0 • 1) + (x' t - x0) • 1) = -2.5 • -0.16 • u (t - 1) - (-2.5 * x' (t - 1)) • -0.16 • 1 - (-2.5 • s • -0.16 • u t - (-2.5 * x' t) • s • -0.16 • 1) - ((6 / 5) • 1 - u t * u t + (2 / 5) • u (t - 1) - (6 / 5 - x' t ^ 2 + 2 / 5 * x' (t - 1)) • 1 - ((g + 0.4 * s - 2 * x0) • u t - x' t • (g + 0.4 * s - 2 * x0) • 1))
      module
    --> ⊢ |(-0.16)| * (|0.18| * (nrm ((algebraMap ℝ A) (-2.5) * u t - (algebraMap ℝ A) (-2.5 * x0)) + |(-2.5)| * |x' t - x0|) * nrm ((algebraMap ℝ A) (-2.5) * u t - (algebraMap ℝ A) (-2.5 * x' t)) + o1 * (2.5 * D)) + (|7e-2| * … * nrm (u t - (algebraMap ℝ A) (x' t)) + o2 * D) ≤ (nrm (u t - (algebraMap ℝ A) x0) + |x' t - x0|) / 4 * nrm (u t - (algebraMap ℝ A) (x' t)) + o * D
    · have := Nm.nonneg (u t - ι x0)
      --> this : 0 ≤ nrm (u t - (algebraMap ℝ A) x0)
      grw [sc (nrf _), sc (nrf _)]
      --> ⊢ |(-0.16)| * (|0.18| * (2.5 * nrm (u t - (algebraMap ℝ A) x0) + |(-2.5)| * |x' t - x0|) * (2.5 * nrm (u t - (algebraMap ℝ A) (x' t))) + o1 * (2.5 * D)) + … ≤ …
      · norm_num [abs_of_pos, ← ho]; /-> ⊢ 4 / 25 * (9 / 50 * (5 / 2 * nrm (u t - (algebraMap ℝ A) x0) + 5 / 2 * |x' t - x0|) * (5 / 2 * nrm (u t - (algebraMap ℝ A) (x' t))) + o1 * (5 / 2 * D)) + (7 / 100 * … * nrm (u t - (algebraMap ℝ A) (x' t)) + o2 * D) ≤ … + (2 / 5 * o1 + o2) * D -/ linarith
      --> ⊢ 0 ≤ nrm ((algebraMap ℝ A) (-2.5) * u t - (algebraMap ℝ A) (-2.5 * x' t))
      · exact Nm.nonneg _
  --> e : x t = x' t
  --> ⊢ |x (t + 1) - x' (t + 1)| ≤ o * |x (t + ↑k + 1) - x' (t + ↑k + 1)| ∧ ∀ j < k, j < ni → |x (t + ↑j + 1) - x' (t + ↑j + 1)| ≤ |x (t + ↑k + 1) - x' (t + ↑k + 1)| / 2
  · have i := i (by simpa)
    --> i : |x (t + ↑1) - x' (t + ↑1)| ≤ o2 * |x (t + ↑(k + 1)) - x' (t + ↑(k + 1))| ∧ ∀ j < k, j < ni → |x (t + ↑(j + 1)) - x' (t + ↑(j + 1))| ≤ |x (t + ↑(k + 1)) - x' (t + ↑(k + 1))| / 2
    push_cast [← add_assoc] at i
    --> i : |x (t + 1) - x' (t + 1)| ≤ o2 * |x (t + ↑k + 1) - x' (t + ↑k + 1)| ∧ ∀ j < k, j < ni → |x (t + ↑j + 1) - x' (t + ↑j + 1)| ≤ |x (t + ↑k + 1) - x' (t + ↑k + 1)| / 2
    exact ⟨i.1.trans (by gcongr; linarith), i.2⟩

end
end H
end

section -- H.Spine
/-! The checked boxes give the geometric facts. -/
namespace H
open Numerics Fx
noncomputable section
variable {p : Seq} {i k l h d n u : ℕ} {x x' : ℤ → ℝ} {σ σ' : ℤ → Bool} {t : ℤ} {a : ℝ}

theorem two56_eq : two56 = 1 / 2 ^ 56 := by norm_num [two56]
theorem two28_eq : two28 = 1 / 2 ^ 28 := by norm_num [two28]
theorem wideR_eq (h l) : dy (l % 268435456) 112 + dy (l / 268435456 % 268435456) 84 + dy (h % 268435456) 56 +
    dy (h / 268435456 % 2147483648) 28 - dy 4 0 = wideR h l := by simp only [dy, wideR, two56_eq]; push_cast; /-> ⊢ ↑(l % 268435456) / 2 ^ 112 + ↑(l / 268435456 % 268435456) / 2 ^ 84 + ↑(h % 268435456) / 2 ^ 56 + ↑(h / 268435456 % 2147483648) / 2 ^ 28 - 4 / 2 ^ 0 = ((↑(l % 268435456) + 268435456 * ↑(l / 268435456 % 268435456)) * (1 / 2 ^ 56) + (↑(h % 268435456) + 268435456 * ↑(h / 268435456 % 2147483648))) * (1 / 2 ^ 56) - 4 -/ ring
theorem bU_eq : dy (box n 4 % 562949953421312) 44 - dy 16 0 = bU n := by norm_num [dy, bU]
theorem bQ_eq : dy (box n 5 % 536870912) 16 - dy 4096 0 = bQ n := by norm_num [dy, bQ]

def chart (n : ℕ) (a : ℝ) : ℝ := bC n + bU n * a + bQ n * (a * a)
def InBox (n : ℕ) (x : ℤ → ℝ) (t : ℤ) : Prop :=
  box n 7 ≠ 0 ∧ ∃ v : ℝ, AL v (dy 1 0) ∧ |v * 2 ^ 30| ≤ (box n 7 : ℝ) ∧ chart n (x t - bX n) + bS n * v = x (t - 1)
def Within (h : ℕ) (a : ℝ) : Prop := h ≤ 72057594037927936 ∧ |a| ≤ h / 2 ^ 56

theorem Within.unit (w : Within h a) : AL a (dy 1 0) := ale w.2 (by have := w.1; rify at this; rw [dy0]; push_cast; /-> this : ↑h ≤ 72057594037927936  ⊢ ↑h / 2 ^ 56 ≤ 1 -/ linarith)
theorem Within.sub (w : Within h a) : Sub 56 (72057594037927936 - h + h) h a := by
  have := abs_le.1 w.2
  --> this : -(↑h / 2 ^ 56) ≤ a ∧ a ≤ ↑h / 2 ^ 56
  rw [Nat.sub_add_cancel w.1]; /-> ⊢ Sub 56 72057594037927936 h a -/ apply amk <;> push_cast <;> linarith

theorem InBox.off : InBox n x t → |x (t - 1) - chart n (x t - bX n)| ≤ bV n
  | ⟨_, v, _, b, e⟩ => aeq (amul le_rfl (by have := abs_le.1 b; apply @amk v <;> linarith)) (by linarith)

theorem InBox.tube (b : InBox n x t) (w : Within h (x t - bX n)) (o : Orb x) (o' : Orb x') (e : x' t = x t)
    (k : |x' (t + 1) - x (t + 1)| ≤ 1 / 2 ^ 76) :
    Tube (bX n) (bC n) (bU n) (h * two56) (bV n + |bQ n| * (h * two56) ^ 2 + two56 * 5 / 2097152) x' t := by
  rw [Tube, e, two56_eq]
  --> ⊢ Orb x' ∧ |x t - bX n| ≤ ↑h * (1 / 2 ^ 56) ∧ |x' (t - 1) - bC n - bU n * (x t - bX n)| ≤ bV n + |bQ n| * (↑h * (1 / 2 ^ 56)) ^ 2 + 1 / 2 ^ 56 * 5 / 2097152
  exact ⟨o', by linarith [w.2], ale (aeq (aadd (aadd b.off (amul (le_refl |bQ n|) (amul w.2 w.2))) (amul (ady 5 1) k))
    (by rw [o, o', e, hen, hen, chart, dy]; ring)) (le_of_eq (by rw [dy]; /-> ⊢ bV n + |bQ n| * (↑h / 2 ^ 56 * (↑h / 2 ^ 56)) + ↑5 / 2 ^ 1 * (1 / 2 ^ 76) = … -/ ring))⟩

variable [Checked]

theorem boxHull_ok (H : boxHull n i h ≠ 0) (lg : Leg cut x σ t) (on : On i (past σ t)) (w : Within h (x t - bX n))
    (off : |x (t - 1) - chart n (x t - bX n)| ≤ bS n) : InBox n x t := by
  obtain ⟨v, hv, e⟩ := unit_mul off
  --> v : ℝ;  hv : AL v (dy 1 0);  e : x (t - 1) - chart n (x t - bX n) = bS n * v
  replace e := (eq_add_of_sub_eq' e).symm
  --> e : chart n (x t - bX n) + bS n * v = x (t - 1)
  have key {k l h m b pol} (H : hulls k l h m (word i) b pol (box n 0) (box n 1) (box n 2) (box n 3) (box n 4) (box n 5) (scaleH n) (scaleL n) ≠ 0)
      (hm : m ≤ 80) (hk : k ≠ 0) (lo : l ≤ (x t - bX n + 1) * 2 ^ 56) (hi : (x t - bX n + 1) * 2 ^ 56 ≤ l + 2 * (k * h : ℕ)) : Hull (pack b b) v := by
    induction k generalizing l with
    --> H : hulls 0 l h m (word i) b pol (box n 0) (box n 1) (box n 2) (box n 3) (box n 4) (box n 5) (scaleH n) (scaleL n) ≠ 0
    --> hk : 0 ≠ 0;  hi : (x t - bX n + 1) * 2 ^ 56 ≤ ↑l + 2 * ↑(0 * h)
    | zero => contradiction
    | succ k ih =>
      --> ih : ∀ {l : ℕ}, hulls k l h m (word i) b pol (box n 0) (box n 1) (box n 2) (box n 3) (box n 4) (box n 5) (scaleH n) (scaleL n) ≠ 0 → k ≠ 0 → ↑l ≤ (x t - bX n + 1) * 2 ^ 56 → (x t - bX n + 1) * 2 ^ 56 ≤ ↑l + 2 * ↑(k * h) → Hull (pack b b) v
      --> H : hulls (k + 1) l h m (word i) b pol (box n 0) (box n 1) (box n 2) (box n 3) (box n 4) (box n 5) (scaleH n) (scaleL n) ≠ 0
      --> hk : k + 1 ≠ 0;  hi : (x t - bX n + 1) * 2 ^ 56 ≤ ↑l + 2 * ↑((k + 1) * h)
      rw [hulls, if_neg hk, ite_ne_right_iff] at H
      --> H : hull m (word i) b pol (l + h) h (box n 0) (box n 1) (box n 2) (box n 3) (box n 4) (box n 5) (scaleH n) (scaleL n) = pack b b ∧ hulls (k + 1 - 1) (l + 2 * h) h m (word i) b pol (box n 0) (box n 1) (box n 2) (box n 3) (box n 4) (box n 5) (scaleH n) (scaleL n) ≠ 0
      push_cast at hi ih
      --> hi : (x t - bX n + 1) * 2 ^ 56 ≤ ↑l + 2 * ((↑k + 1) * ↑h)
      --> ih : ∀ {l : ℕ}, … → k ≠ 0 → ↑l ≤ (x t - bX n + 1) * 2 ^ 56 → (x t - bX n + 1) * 2 ^ 56 ≤ ↑l + 2 * (↑k * ↑h) → Hull (pack b b) v
      by_cases g : (x t - bX n + 1) * 2 ^ 56 ≤ l + 2 * h
      --> g : (x t - bX n + 1) * 2 ^ 56 ≤ ↑l + 2 * ↑h
      · refine hull_ok H.1.symm w.unit hv ?_ (by apply amk <;> push_cast <;> linarith)
        simp only [wideR_eq, bU_eq, bQ_eq]
        --> ⊢ Back m (word i) (wideR (box n 0) (box n 1) + (x t - bX n)) (wideR (box n 2) (box n 3) + bU n * (x t - bX n) + bQ n * ((x t - bX n) * (x t - bX n)) + wideR (scaleH n) (scaleL n) * v)
        exact ⟨x, σ, t, lg.1, add_sub_cancel _ _, e, on.pre, fun s _ _ => lg.ok s⟩
      --> g : ¬(x t - bX n + 1) * 2 ^ 56 ≤ ↑l + 2 * ↑h
      · exact ih H.2 (by rintro rfl; exact g (by simpa using hi)) (by push_cast; linarith) (by push_cast; /-> ⊢ (x t - bX n + 1) * 2 ^ 56 ≤ ↑l + 2 * ↑h + 2 * (↑k * ↑h) -/ linarith)
  have s := abs_le.1 w.sub
  --> s : -↑h ≤ (x t - bX n + 1) * 2 ^ 56 - ↑(72057594037927936 - h + h) ∧ (x t - bX n + 1) * 2 ^ 56 - ↑(72057594037927936 - h + h) ≤ ↑h
  have pos := Nat.two_pow_pos (box n 8 / 1024)
  --> pos : 0 < 2 ^ (box n 8 / 1024)
  have := cle (le_smul_ceilDiv (b := h) pos)
  --> this : ↑h ≤ ↑(2 ^ (box n 8 / 1024) • (h ⌈/⌉ 2 ^ (box n 8 / 1024)))
  rw [Nat.cast_add] at s
  --> s : -↑h ≤ (x t - bX n + 1) * 2 ^ 56 - (↑(72057594037927936 - h) + ↑h) ∧ (x t - bX n + 1) * 2 ^ 56 - (↑(72057594037927936 - h) + ↑h) ≤ ↑h
  have ⟨a, b⟩ := key H (min_le_right _ _) pos.ne' (by linarith) (le_trans (by linarith) (add_le_add le_rfl (mul_le_mul_of_nonneg_left this zero_le_two)))
  --> a : (1 + v) * 2 ^ 30 < ↑(pack (if box n 7 = 0 then 0 else 1073741824 + box n 7) (if box n 7 = 0 then 0 else 1073741824 + box n 7) % 4294967296)
  --> b : (1 - v) * 2 ^ 30 < ↑(pack (if box n 7 = 0 then 0 else 1073741824 + box n 7) (if box n 7 = 0 then 0 else 1073741824 + box n 7) / 4294967296)
  simp only [pack_mod, pack_div, Nat.cast_min, lt_min_iff] at a b
  --> a : (1 + v) * 2 ^ 30 < ↑(if box n 7 = 0 then 0 else 1073741824 + box n 7) ∧ (1 + v) * 2 ^ 30 < ↑4294967295
  --> b : (1 - v) * 2 ^ 30 < ↑(if box n 7 = 0 then 0 else 1073741824 + box n 7) ∧ (1 - v) * 2 ^ 30 < ↑4294967295
  split_ifs at a b with z <;> push_cast at a b
  --> z : box n 7 = 0;  a : (1 + v) * 2 ^ 30 < 0 ∧ (1 + v) * 2 ^ 30 < 4294967295
  --> b : (1 - v) * 2 ^ 30 < 0 ∧ (1 - v) * 2 ^ 30 < 4294967295
  · linarith
  --> z : ¬box n 7 = 0;  a : (1 + v) * 2 ^ 30 < 1073741824 + ↑(box n 7) ∧ (1 + v) * 2 ^ 30 < 4294967295
  --> b : (1 - v) * 2 ^ 30 < 1073741824 + ↑(box n 7) ∧ (1 - v) * 2 ^ 30 < 4294967295
  · exact ⟨z, v, hv, by apply amk <;> linarith, e⟩

theorem InBox.ann (b : InBox n x t) (H : boxAnn n i (σ t).toNat d l h k u ≠ 0) (lg : Leg cut x σ t) (on : On i (past σ t))
    (ha : AL (x t - bX n) (dy 1 0)) (sa : Sub 56 (l + h) h (x t - bX n)) : Post k (kBig u) x σ (t + 1) := by
  obtain ⟨z, v, hv, r, e⟩ := b
  --> z : box n 7 ≠ 0;  v : ℝ;  hv : AL v (dy 1 0);  r : |v * 2 ^ 30| ≤ ↑(box n 7)
  --> e : chart n (x t - bX n) + bS n * v = x (t - 1)
  have sv : Sub 30 (1073741824 - box n 7 + box n 7) (box n 7) v := by
    rw [Nat.sub_add_eq_max]; norm_num [Sub, AL, abs_le] at hv r ⊢; clear * - hv r; /-> hv : -1 ≤ v ∧ v ≤ 1;  r : |v| * 1073741824 ≤ ↑(box n 7)  ⊢ (1073741824 ≤ (v + 1) * 1073741824 + ↑(box n 7) ∧ 0 ≤ v + 1) ∧ (v + 1) * 1073741824 ≤ ↑(box n 7) + max 1073741824 ↑(box n 7) -/ grind
  rw [boxAnn, if_neg z] at H
  --> H : annDrv d l h (1073741824 - box n 7) (box n 7) k u (push (trunc (word i)) (σ t).toNat) (box n 0) (box n 1) (box n 2) (box n 3) (box n 4) (box n 5) (scaleH n) (scaleL n) ≠ 0
  generalize 1073741824 - box n 7 = vl at H sv
  --> vl : ℕ
  --> H : annDrv d l h vl (box n 7) k u (push (trunc (word i)) (σ t).toNat) (box n 0) (box n 1) (box n 2) (box n 3) (box n 4) (box n 5) (scaleH n) (scaleL n) ≠ 0
  --> sv : Sub 30 (vl + box n 7) (box n 7) v
  generalize box n 7 = vh at H sv
  --> vh : ℕ
  --> H : annDrv d l h vl vh k u (push (trunc (word i)) (σ t).toNat) (box n 0) (box n 1) (box n 2) (box n 3) (box n 4) (box n 5) (scaleH n) (scaleL n) ≠ 0
  --> sv : Sub 30 (vl + vh) vh v
  refine by_contra fun np => H ?_
  --> np : ¬Post k (kBig u) x σ (t + 1)
  --> ⊢ annDrv d l h vl vh k u (push (trunc (word i)) (σ t).toNat) (box n 0) (box n 1) (box n 2) (box n 3) (box n 4) (box n 5) (scaleH n) (scaleL n) = 0
  clear H
  induction d using fuel generalizing l h vl vh with | _ d ih => ?_
  --> ih : d ≠ 0 → ∀ {l h : ℕ}, Sub 56 (l + h) h (x t - bX n) → ∀ (vl vh : ℕ), Sub 30 (vl + vh) vh v → annDrv (d - 1) l h vl vh k u (push (trunc (word i)) (σ t).toNat) (box n 0) (box n 1) (box n 2) (box n 3) (box n 4) (box n 5) (scaleH n) (scaleL n) = 0
  refine bisect rfl (annDrv.eq_def ..) (ite_eq_left_iff.2 fun _ => annLeaf_ok rfl ha hv ?_ sa sv) fun k =>
    (sa.split sv _ 1).imp (fun s => ih k s.1 _ _ s.2) fun s => ih k s.1 _ _ s.2
  --> x✝ : ¬annWide d (l + h) h 72057594037927936 ≠ 0  ⊢ (long)
  simp only [wideR_eq, bU_eq, bQ_eq]
  --> ⊢ Ann 248 k u 0 (push (trunc (word i)) (σ t).toNat) (hen (wideR (box n 0) (box n 1) + (x t - bX n)) (wideR (box n 2) (box n 3) + bU n * (x t - bX n) + bQ n * ((x t - bX n) * (x t - bX n)) + wideR (scaleH n) (scaleL n) * v)) (wideR (box n 0) (box n 1) + (x t - bX n))
  exact ⟨x, σ, t + 1, lg.1, fun s _ => (neg_le_neg tol_lt.le).trans (lg.ok s).2, np, 0, rfl, by simp [lg.1 t, ← e, chart, bX, bC, bS], by simp [bX],
    trunc_lt _, by simpa using on.pre.trunc.push, (Nat.div_eq_of_lt (kBig_lt u)).symm, rfl, by simp⟩

theorem Post.reach {K} (h : Post (k + 2) K x σ (t + 1)) : Reach cut x σ t (t + k + 1) := ⟨by omega, fun j a _ => by
  --> ⊢ tol1 < yy cut x σ j
  obtain ⟨i, rfl⟩ := Int.le.dest (Int.add_one_le_of_lt a)
  --> i : ℕ;  a : t < t + 1 + ↑i;  x✝ : t + 1 + ↑i < t + ↑k + 1  ⊢ tol1 < yy cut x σ (t + 1 + ↑i)
  exact (h.2.2 (by omega)).2.2 i (by omega)⟩

omit [Checked] in
theorem far_of {A : Type} [CommRing A] [Algebra ℝ A] [Nm A] {b d : A} {r v w o D θ G : ℝ} (h : nrm (b * d) ≤ w / 4 * nrm d + o * D)
    (g : nrm (b - ι r) ≤ v) (hD : 0 ≤ D) (pos : 0 < G) (l : G ≤ |r| - v - w / 4) (k : o ≤ θ * G) : nrm d ≤ θ * D := by
  have := Nm.nonneg d
  --> this : 0 ≤ nrm d
  exact le_of_mul_le_mul_left (by linear_combination h + nm_factor g d + nrm d * l + D * k) pos

def side' (x : ℤ → ℝ) (σ : ℤ → Bool) (t : ℤ) := -sg (σ t) * x t

theorem cellBox_ok {a b} (H : cellBox n i (σ t).toNat a b ≠ 0) (lg : Leg cut x σ t) (on : On i (past σ t))
    (lo : cellT a ≤ side' x σ t) (hi : side' x σ t ≤ cellT b) : Within (box n 9) (x t - bX n) ∧ InBox n x t := by
  obtain ⟨l, a, b, s, H⟩ := chk H
  --> H✝ : cellBox n i (σ t).toNat a✝ b✝ ≠ 0;  lo : cellT a✝ ≤ side' x σ t;  hi : side' x σ t ≤ cellT b✝
  --> l : box n 9 ≤ 72057594037927936
  --> a : (if (σ t).toNat = 0 then bX n else -bX n) - ↑(box n 9) * two56 ≤ cellT a✝
  --> b : cellT b✝ ≤ (if (σ t).toNat = 0 then bX n else -bX n) + ↑(box n 9) * two56
  --> s : 2 + |bC n| + ↑(box n 9) * two56 * (|bU n| + ↑(box n 9) * two56 * |bQ n|) ≤ bS n
  --> H : boxHull n i (box n 9) ≠ 0
  simp only [two56_eq, side'] at a b s lo hi
  --> lo : cellT a✝ ≤ -sg (σ t) * x t;  hi : -sg (σ t) * x t ≤ cellT b✝
  --> a : (if (σ t).toNat = 0 then bX n else -bX n) - ↑(box n 9) * (1 / 2 ^ 56) ≤ cellT a✝
  --> b : cellT b✝ ≤ (if (σ t).toNat = 0 then bX n else -bX n) + ↑(box n 9) * (1 / 2 ^ 56)
  --> s : 2 + |bC n| + ↑(box n 9) * (1 / 2 ^ 56) * (|bU n| + ↑(box n 9) * (1 / 2 ^ 56) * |bQ n|) ≤ bS n
  have w : Within (box n 9) (x t - bX n) := ⟨l, by revert a b lo hi; /-> a b : ℕ  ⊢ cellT a ≤ -sg (σ t) * x t → -sg (σ t) * x t ≤ cellT b → (if (σ t).toNat = 0 then bX n else -bX n) - ↑(box n 9) * (1 / 2 ^ 56) ≤ cellT a → cellT b ≤ (if (σ t).toNat = 0 then bX n else -bX n) + ↑(box n 9) * (1 / 2 ^ 56) → |x t - bX n| ≤ ↑(box n 9) / 2 ^ 56 -/ cases σ t <;> norm_num <;> intros <;> apply amk <;> linarith⟩
  exact ⟨w, boxHull_ok H lg on w (ale (asub (lg.ok (t - 1)).1.1 (aadd (aadd le_rfl (amul le_rfl w.2)) (amul le_rfl (amul w.2 w.2)))) (by linarith))⟩

def Close (x x' : ℤ → ℝ) (σ σ' : ℤ → Bool) (t : ℤ) : Prop := Leg cut x σ t ∧ Leg cut x' σ' t ∧ σ' t = σ t ∧
  Agree 62 (past σ t) (past σ' t) ∧ (|x t - x' t| ≤ tol1 ∨ Agree 62 (fut σ (t + 1)) (fut σ' (t + 1)))
def Level (x x' : ℤ → ℝ) (σ : ℤ → Bool) (t : ℤ) (Y : ℝ) : Prop :=
  (Y ≤ yy cut x σ t → fk (fut σ (t + 1)) 248 < kBig (un (past σ t))) ∧
  (Y < max (yy cut x σ t) (yy cut x' σ t) → Far cut x x' σ t (max (yy cut x σ t) (yy cut x' σ t)))

theorem chain_ok {a} (H : chainOk i (σ t).toNat a k ≠ 0) (cl : Close x x' σ σ' t) (on : On i (past σ t)) : Level x x' σ t (1 / 256) := by
  obtain ⟨lg, lg', es, ag, cl⟩ := cl
  --> lg : Leg cut x σ t;  lg' : Leg cut x' σ' t;  es : σ' t = σ t;  ag : Agree 62 (past σ t) (past σ' t)
  --> cl : |x t - x' t| ≤ tol1 ∨ Agree 62 (fut σ (t + 1)) (fut σ' (t + 1))
  obtain ⟨t0, t1, t2, top, ok, wn⟩ := chk H
  --> t0 : cellT a ≤ -2
  --> t1 : cellT (a + k) + 1 / 256 > if (σ t).toNat = 0 then cR (ext 3 i) else -cR (ext 2 i)
  --> t2 : cellT (a + k + 2) - two28 > if (σ t).toNat = 0 then cR (ext 3 i) else -cR (ext 2 i)
  --> top : keyLe (2 * NU + a + k + 2) (ext 0 i) ≠ 0
  --> ok : ∀ e < k + 2, cellOk i (σ t).toNat (a + e) (a + k + 2) ≠ 0
  --> wn : ∀ e < k, cellWin i (σ t).toNat (a + e) ≠ 0
  have mono {e f} (l : e ≤ f) (m : f ≤ k + 2) : cellT (a + e) ≤ cellT (a + f) ∧ kBig (2 * NU + (a + e)) ≤ kBig (2 * NU + (a + f)) := by
    induction f, l using Nat.le_induction with
    --> m : e ≤ k + 2  ⊢ cellT (a + e) ≤ cellT (a + e) ∧ kBig (2 * NU + (a + e)) ≤ kBig (2 * NU + (a + e))
    | base => simp
    | succ f _ ih =>
      --> ih : f ≤ k + 2 → cellT (a + e) ≤ cellT (a + f) ∧ kBig (2 * NU + (a + e)) ≤ kBig (2 * NU + (a + f))
      --> m : f + 1 ≤ k + 2
      --> ⊢ cellT (a + e) ≤ cellT (a + (f + 1)) ∧ kBig (2 * NU + (a + e)) ≤ kBig (2 * NU + (a + (f + 1)))
      have ⟨p, q, _⟩ := chk (ok f m); have ⟨r, s⟩ := ih (by omega)
      --> p : cellT (a + f) + 8 * two28 ≤ cellT (a + f + 1)
      --> q : keyLe (2 * NU + (a + f)) (2 * NU + (a + f) + 1) ≠ 0
      --> right✝ : (∀ j < 3, uK (2 * NU + (a + f)) j = 0) ∧ cellBox (NS + (a + f)) i (σ t).toNat (a + f) (a + f + 1) ≠ 0 ∧ boxAnn (NS + (a + f)) i (σ t).toNat 13 (72057594037927936 - box (NS + (a + f)) 9) (box (NS + (a + f)) 9) 1 (2 * NU + (a + f)) ≠ 0 ∧ (a + k + 2 < a + f + 3 ∨ boxAnn (NS + (a + f)) i (σ t).toNat 13 (72057594037927936 - box (NS + (a + f)) 9) (box (NS + (a + f)) 9) 0 (2 * NU + (a + f) + 2) ≠ 0)
      --> r : cellT (a + e) ≤ cellT (a + f);  s : kBig (2 * NU + (a + e)) ≤ kBig (2 * NU + (a + f))
      exact ⟨by rw [← add_assoc]; linarith [two28_eq], s.trans (keyLe_ok q)⟩
  have place {y τ} (lg : Leg cut y τ t) (on : On i (past τ t)) (es : τ t = σ t) : ∃ e < k + 2, cellT (a + e) ≤ side' y τ t ∧
      side' y τ t ≤ cellT (a + (e + 1)) ∧ (1 / 256 ≤ yy cut y τ t → e < k) ∧ kBig (2 * NU + (a + e)) < fk (fut τ (t + 1)) 248 ∧
      (e < k → fk (fut τ (t + 1)) 248 < kBig (2 * NU + (a + (e + 2)))) := by
    have le : side' y τ t + yy cut y τ t ≤ if (σ t).toNat = 0 then cR (ext 3 i) else -cR (ext 2 i) := by
      rw [side', yy, es]; /-> ⊢ -sg (σ t) * y t + sg (σ t) * (y t - cut (past τ t)) ≤ if (σ t).toNat = 0 then cR (ext 3 i) else -cR (ext 2 i) -/ cases σ t <;> norm_num <;> linarith [on.cut]
    obtain ⟨e, l, lo, hi⟩ : ∃ e < k + 2, cellT (a + e) ≤ side' y τ t ∧ side' y τ t ≤ cellT (a + (e + 1)) := by
      by_contra! h
      --> h : ∀ e < k + 2, cellT (a + e) ≤ side' y τ t → cellT (a + (e + 1)) < side' y τ t  ⊢ False
      have (e : ℕ) : e ≤ k + 2 → cellT (a + e) ≤ side' y τ t := e.rec
        (fun _ => t0.trans (abs_le.1 (by simpa [side'] using (lg.ok t).1.1)).1) fun e ih l => (h e l (ih (by omega))).le
      have : cellT (a + k + 2) ≤ _ := this _ le_rfl
      --> this : cellT (a + k + 2) ≤ side' y τ t
      linarith [(lg.ok t).2, two28_eq, show tol = _ from tol.eq_1]
    obtain ⟨-, -, -, b, p, q⟩ := chk (es ▸ ok e l)
    --> b : cellBox (NS + (a + e)) i (τ t).toNat (a + e) (a + e + 1) ≠ 0
    --> p : boxAnn (NS + (a + e)) i (τ t).toNat 13 (72057594037927936 - box (NS + (a + e)) 9) (box (NS + (a + e)) 9) 1 (2 * NU + (a + e)) ≠ 0
    --> q : a + k + 2 < a + e + 3 ∨ boxAnn (NS + (a + e)) i (τ t).toNat 13 (72057594037927936 - box (NS + (a + e)) 9) (box (NS + (a + e)) 9) 0 (2 * NU + (a + e) + 2) ≠ 0
    have ⟨w, b⟩ := cellBox_ok b lg on lo hi
    --> w : Within (box (NS + (a + e)) 9) (y t - bX (NS + (a + e)));  b : InBox (NS + (a + e)) y t
    exact ⟨e, l, lo, hi, fun _ => not_le.1 fun m => by linarith [(mono m l.le).1], (b.ann p lg on w.unit w.sub).2.1 rfl,
      fun _ => (b.ann (q.resolve_left (by omega)) lg on w.unit w.sub).1 rfl⟩
  obtain ⟨e, l, lo, hi, out, p, q⟩ := place lg on rfl
  --> e : ℕ;  l : e < k + 2;  lo : cellT (a + e) ≤ side' x σ t;  hi : side' x σ t ≤ cellT (a + (e + 1))
  --> out : 1 / 256 ≤ yy cut x σ t → e < k;  p : kBig (2 * NU + (a + e)) < fk (fut σ (t + 1)) 248
  --> q : e < k → fk (fut σ (t + 1)) 248 < kBig (2 * NU + (a + (e + 2)))
  obtain ⟨e', l', lo', hi', out', p', q'⟩ := place lg' (on.congr ag) es
  --> e' : ℕ;  l' : e' < k + 2;  lo' : cellT (a + e') ≤ side' x' σ' t
  --> hi' : side' x' σ' t ≤ cellT (a + (e' + 1));  out' : 1 / 256 ≤ yy cut x' σ' t → e' < k
  --> p' : kBig (2 * NU + (a + e')) < fk (fut σ' (t + 1)) 248
  --> q' : e' < k → fk (fut σ' (t + 1)) 248 < kBig (2 * NU + (a + (e' + 2)))
  refine ⟨fun y => (q (out y)).trans_le ((mono (by have := out y; omega) le_rfl).2.trans (.trans (keyLe_ok (by simpa only [add_assoc] using top)) on.key.1)), fun y => ?_⟩
  --> y : 1 / 256 < max (yy cut x σ t) (yy cut x' σ t)
  --> ⊢ Far cut x x' σ t (max (yy cut x σ t) (yy cut x' σ t))
  have m : min e e' < k := min_lt_iff.2 ((le_max_iff.1 y.le).imp out fun y => out' (by rwa [yy, es, ← cut_loc ag]))
  have sep {e e' F F' u u'} (l : e' < k + 2) (hi : u ≤ cellT (a + (e + 1))) (lo : cellT (a + e') ≤ u') (q : e < k → F < kBig (2 * NU + (a + (e + 2))))
      (p : kBig (2 * NU + (a + e')) < F') (cl : |u' - u| ≤ tol1 ∨ F / 2 ^ 186 = F' / 2 ^ 186) (hi' : u' ≤ cellT (a + (e' + 1))) (m : min e e' < k) :
      u' ≤ cellT (a + (min e e' + 2)) := by
    by_cases g : e' ≤ e + 1
    --> g : e' ≤ e + 1
    · exact hi'.trans (mono (by omega) (by omega)).1
    --> g : ¬e' ≤ e + 1
    rcases cl with cl | cl
    --> cl : |u' - u| ≤ tol1
    · have := (chk (ok (e + 1) (by omega))).1
      --> this : cellT (a + (e + 1)) + 8 * two28 ≤ cellT (a + (e + 1) + 1)
      rw [min_eq_left (by omega)]; refine le_trans ?_ this; /-> ⊢ u' ≤ cellT (a + (e + 1)) + 8 * two28 -/ linarith [ahi cl, two28_eq, tol1.eq_1]
    --> cl : F / 2 ^ 186 = F' / 2 ^ 186
    · have := (mono (e := e + 2) (by omega) l.le).2
      --> this : kBig (2 * NU + (a + (e + 2))) ≤ kBig (2 * NU + (a + e'))
      have z := (chk (ok e' l)).2.2.1
      --> z : ∀ j < 3, uK (2 * NU + (a + e')) j = 0
      simp only [kBig_eq (2 * NU + (a + e')), z 0 (by omega), z 1 (by omega), z 2 (by omega)] at this p
      --> this : kBig (2 * NU + (a + (e + 2))) ≤ 2 ^ 62 * (2 ^ 62 * (2 ^ 62 * uK (2 * NU + (a + e')) 3 + 0) + 0) + 0
      --> p : 2 ^ 62 * (2 ^ 62 * (2 ^ 62 * uK (2 * NU + (a + e')) 3 + 0) + 0) + 0 < F'
      omega
  replace cl : |side' x σ t - side' x' σ' t| ≤ tol1 ∨ fk (fut σ' (t + 1)) (62 + 186) / 2 ^ 186 = fk (fut σ (t + 1)) (62 + 186) / 2 ^ 186 :=
    cl.imp (by simp only [side', es, ← mul_sub]; simp) fun h => by rw [fk_div, fk_div, fk_eq.2 h]
  obtain ⟨b, an, wn⟩ := chk (wn _ m)
  --> b : cellBox (NS + NC + (a + min e e')) i (σ t).toNat (a + min e e') (a + min e e' + 2) ≠ 0
  --> an : boxAnn (NS + NC + (a + min e e')) i (σ t).toNat 13 (72057594037927936 - box (NS + NC + (a + min e e')) 9) (box (NS + NC + (a + min e e')) 9) (box (NS + NC + (a + min e e')) 11 + 2) (2 * NU + NC + (a + min e e')) ≠ 0
  have ⟨w', b'⟩ := cellBox_ok (es ▸ b) lg' (on.congr ag) ((mono (min_le_right ..) l'.le).1.trans lo')
    (sep l' hi lo' q p' (by rwa [abs_sub_comm, eq_comm]) hi' m)
  --> w' : Within (box (NS + NC + (a + min e e')) 9) (x' t - bX (NS + NC + (a + min e e')))
  --> b' : InBox (NS + NC + (a + min e e')) x' t
  have ⟨w, b⟩ := cellBox_ok b lg on ((mono (min_le_left ..) l.le).1.trans lo) (min_comm e e' ▸ sep l hi' lo q' p cl hi (by omega))
  --> w : Within (box (NS + NC + (a + min e e')) 9) (x t - bX (NS + NC + (a + min e e')))
  --> b : InBox (NS + NC + (a + min e e')) x t
  replace wn := wn.resolve_left b.1
  generalize gap .. = g at wn
  --> g : ℝ
  --> wn : boxWin (NS + NC + (a + min e e')) (box (NS + NC + (a + min e e')) 9) g 0 < 0.99 * min 3 (|g| - 2.5 * (↑(box (NS + NC + (a + min e e')) 9) * two56) - two28)
  generalize eG : min (3 : ℝ) _ = G at wn
  --> G : ℝ;  eG : min 3 (|g| - 2.5 * (↑(box (NS + NC + (a + min e e')) 9) * two56) - two28) = G
  --> wn : boxWin (NS + NC + (a + min e e')) (box (NS + NC + (a + min e e')) 9) g 0 < 0.99 * G
  have ⟨G3, Gl⟩ := le_min_iff.1 eG.ge
  --> G3 : G ≤ 3;  Gl : G ≤ |g| - 2.5 * (↑(box (NS + NC + (a + min e e')) 9) * two56) - two28
  obtain ⟨pos, W, -⟩ := win_ok (boxWin.eq_1 ..).symm (wn.trans (by linarith)) (by norm_num [two56])
    (b.tube w lg.1 lg.1 rfl (by simp)) (b'.tube w' lg'.1 lg'.1 rfl (by simp))
  --> pos : 0 ≤ boxWin (NS + NC + (a + min e e')) (box (NS + NC + (a + min e e')) 9) g 0
  intro A _ _ _ D u h
  --> A : Type;  D : ℝ;  u : ℤ → A;  h : Hyp cut x x' σ t u D
  --> ⊢ nrm (u t - (algebraMap ℝ A) (x' t)) ≤ 0.99 * min 1 (max (yy cut x σ t) (yy cut x' σ t) / tol1) * D
  have e : nrm (u t - ι (bX (NS + NC + (a + min e e')))) ≤ _ := nle (nadd (h.near t) (nre w.2)) (by simp) le_rfl
  --> l : e✝ < k + 2;  lo : cellT (a + e✝) ≤ side' x σ t;  hi : side' x σ t ≤ cellT (a + (e✝ + 1))
  --> out : 1 / 256 ≤ yy cut x σ t → e✝ < k;  p : kBig (2 * NU + (a + e✝)) < fk (fut σ (t + 1)) 248
  --> q : e✝ < k → fk (fut σ (t + 1)) 248 < kBig (2 * NU + (a + (e✝ + 2)));  m : min e✝ e' < k
  --> b✝ : cellBox (NS + NC + (a + min e✝ e')) i (σ t).toNat (a + min e✝ e') (a + min e✝ e' + 2) ≠ 0
  --> an : boxAnn (NS + NC + (a + min e✝ e')) i (σ t).toNat 13 (72057594037927936 - box (NS + NC + (a + min e✝ e')) 9) (box (NS + NC + (a + min e✝ e')) 9) (box (NS + NC + (a + min e✝ e')) 11 + 2) (2 * NU + NC + (a + min e✝ e')) ≠ 0
  --> w' : Within (box (NS + NC + (a + min e✝ e')) 9) (x' t - bX (NS + NC + (a + min e✝ e')))
  --> b' : InBox (NS + NC + (a + min e✝ e')) x' t
  --> w : Within (box (NS + NC + (a + min e✝ e')) 9) (x t - bX (NS + NC + (a + min e✝ e')))
  --> b : InBox (NS + NC + (a + min e✝ e')) x t
  --> eG : min 3 (|g| - 2.5 * (↑(box (NS + NC + (a + min e✝ e')) 9) * two56) - two28) = G
  --> wn : boxWin (NS + NC + (a + min e✝ e')) (box (NS + NC + (a + min e✝ e')) 9) g 0 < 0.99 * G
  --> Gl : G ≤ |g| - 2.5 * (↑(box (NS + NC + (a + min e✝ e')) 9) * two56) - two28
  --> pos : 0 ≤ boxWin (NS + NC + (a + min e✝ e')) (box (NS + NC + (a + min e✝ e')) 9) g 0
  --> e : nrm (u t - (algebraMap ℝ A) (bX (NS + NC + (a + min e✝ e')))) ≤ 2 * tol + ↑(box (NS + NC + (a + min e✝ e')) 9) / 2 ^ 56
  rw [min_eq_left (by rw [tol1]; linarith), mul_one]
  --> ⊢ nrm (u t - (algebraMap ℝ A) (x' t)) ≤ 0.99 * D
  exact far_of (r := g) (W h (by norm_num [two56, tol]) (by omega) (b.ann an lg on w.unit w.sub).reach)
    (nle (nadd e (nre w'.2)) (by ring) le_rfl) h.nonneg (by linarith) (by rw [two56_eq, two28_eq] at Gl; linarith [w'.2, tol.eq_1]) wn.le

theorem leaf_facts (p) : type_of% ((f_leaves _ (on_leaf p).lt).neg_resolve_left (kid_leaf p)) :=
  (f_leaves _ (on_leaf p).lt).neg_resolve_left (kid_leaf p)

def bY (n : ℕ) : ℝ := box n 9 / 2 ^ 56
theorem bY_mem (l : n < NS) : 16 * tol ≤ bY n := by have := (f_spine n l).1; rify at this; rw [tol, bY]; /-> this : 65536 ≤ ↑(box n 9)  ⊢ 16 * (1 / 2 ^ 44) ≤ ↑(box n 9) / 2 ^ 56 -/ linarith
theorem spine_ok (l : n < NS) (z : n ≠ 0) : spineOk n (box n 12) ≠ 0 := (f_spine n l).2.2.1.resolve_left z
theorem On.off (on : On (node n) p) : |H.cut p - bX n| ≤ offCut n :=
  amk (le_max_of_le_left (by linarith [on.cut])) (le_max_of_le_right (by linarith [on.cut]))

theorem On.within (on : On (node n) p) (l : n < NS) (z : n ≠ 0) (m : k < NS) (le : box n 9 ≤ box k 9) (y : |a - H.cut p| ≤ bY k) :
    Within (outer k) (a - bX n) := by
  have := (f_spine k m).2.1
  --> this : box k 9 ≤ 281474976710656
  refine ⟨by unfold outer; omega, ale (aeq (aadd y (on.off.trans (chk (spine_ok l z)).2.2.2.1)) (by simp)) ?_⟩
  --> ⊢ bY k + ↑(box n 9 / 16) * two56 ≤ ↑(outer k) / 2 ^ 56
  rw [outer, Nat.cast_add, bY, two56_eq]
  --> ⊢ ↑(box k 9) / 2 ^ 56 + ↑(box n 9 / 16) * (1 / 2 ^ 56) ≤ (↑(box k 9) + ↑(box k 9 / 16)) / 2 ^ 56
  linarith [cle (Nat.div_le_div_right (c := 16) le)]

theorem child (l : n < NS) (z : n ≠ 0) (lg : Leg cut x σ t) (on : On (node n) (past σ t))
    (y : |x t - cut (past σ t)| ≤ bY (box n 12)) (b : InBox (box n 12) x t) : InBox n x t := by
  obtain ⟨lt, pre, le, -, ne, H, -⟩ := chk (spine_ok l z)
  --> lt : box n 12 < n;  pre : isPre (node (box n 12)) (node n) ≠ 0;  le : box n 9 ≤ box (box n 12) 9
  --> ne : nested n (box n 12) ≤ bS n;  H : boxHull n (node n) (outer (box n 12)) ≠ 0
  have w := on.within l z (lt.trans l) le y
  --> w : Within (outer (box n 12)) (x t - bX n)
  refine boxHull_ok H lg on w (.trans ?_ ne)
  --> ⊢ |x (t - 1) - chart n (x t - bX n)| ≤ nested n (box n 12)
  have a := w.2; rw [← mul_one_div, ← two56_eq] at a
  --> a : |x t - bX n| ≤ ↑(outer (box n 12)) * two56
  exact aeq (aadd (aadd le_rfl (amul a (aadd le_rfl (amul a le_rfl)))) b.off) (by unfold chart; ring)

theorem column (l : n < NS) (lg : Leg cut x σ t) (on : On (node n) (past σ t)) (y : |x t - cut (past σ t)| ≤ bY n) : InBox n x t := by
  induction n using Nat.strong_induction_on with | _ n ih => ?_
  --> ih : ∀ m < n, m < NS → On (node m) (past σ t) → |x t - cut (past σ t)| ≤ bY m → InBox m x t
  obtain rfl | z := eq_or_ne n 0
  --> ih : ∀ m < 0, m < NS → On (node m) (past σ t) → |x t - cut (past σ t)| ≤ bY m → InBox m x t
  --> l : 0 < NS;  on : On (node 0) (past σ t);  y : |x t - cut (past σ t)| ≤ bY 0  ⊢ InBox 0 x t
  · have := abs_le.1 (lg.ok (t - 1)).1.1
    --> this : -2 ≤ x (t - 1) ∧ x (t - 1) ≤ 2
    simp only [InBox, chart, f_base]
    --> ⊢ 1073741824 ≠ 0 ∧ ∃ v, AL v (dy 1 0) ∧ |v * 2 ^ 30| ≤ ↑1073741824 ∧ 0 + 0 * (x t - bX 0) + 0 * ((x t - bX 0) * (x t - bX 0)) + 2 * v = x (t - 1)
    refine ⟨by simp, x (t - 1) / 2, amk ?_ ?_, amk ?_ ?_, by ring⟩ <;> norm_num <;> linarith
  --> z : n ≠ 0
  obtain ⟨lt, pre, le, -⟩ := chk (spine_ok l z)
  --> lt : box n 12 < n;  pre : isPre (node (box n 12)) (node n) ≠ 0;  le : box n 9 ≤ box (box n 12) 9
  replace y : _ ≤ bY (box n 12) := y.trans (by unfold bY; /-> ⊢ ↑(box n 9) / 2 ^ 56 ≤ ↑(box (box n 12) 9) / 2 ^ 56 -/ gcongr)
  --> y : |x t - cut (past σ t)| ≤ bY (box n 12)
  exact child l z lg on y (ih _ lt (lt.trans l) (on.up pre) y)

theorem winT_box (l : n < NS) (lt : winT n < 3) (lg : Leg cut x σ t) (on : On (node n) (past σ t)) (y : |x t - cut (past σ t)| ≤ bY n) :
    InBox n x t ∧ Within (outer n) (x t - bX n) ∧ Post (box n 11 + 2) (kBig (ext 0 (node n))) x σ (t + 1) ∧ 0 ≤ offCut n ∧
      boxWin n (outer n) 0 (80 * box n 13) = winT n - 2.5 * offCut n := by
  obtain ⟨z, e⟩ := (iteE (winT.eq_1 n)).resolve_left fun h => by linarith
  --> z : ¬box n 11 = 0
  --> e : winT n = if ∀ s < 2, boxAnn n (node n) s 13 (72057594037927936 - outer n) (outer n) (box n 11 + 2) (ext 0 (node n)) ≠ 0 then boxWin n (outer n) 0 (80 * box n 13) + 2.5 * offCut n else 9
  obtain ⟨an, e⟩ := (iteE e).resolve_right fun h => by linarith
  --> an : ∀ s < 2, boxAnn n (node n) s 13 (72057594037927936 - outer n) (outer n) (box n 11 + 2) (ext 0 (node n)) ≠ 0
  --> e : winT n = boxWin n (outer n) 0 (80 * box n 13) + 2.5 * offCut n
  have b := column l lg on y
  --> b : InBox n x t
  have w := on.within l (by rintro rfl; simp [f_base] at z) l le_rfl y
  --> w : Within (outer n) (x t - bX n)
  exact ⟨b, w, b.ann (an _ (σ t).toNat_lt) lg on w.unit w.sub, (abs_nonneg _).trans on.off, by linarith⟩

omit [Checked] in
theorem recentre {A : Type} [CommRing A] [Algebra ℝ A] [Nm A] {u d : A} {x c a e o D : ℝ} (off : |c - a| ≤ e) (bd : nrm d ≤ D)
    (h : nrm ((ι 0 + (u - ι a) + ι (x - a)) * d) ≤ (nrm (u - ι a) + |x - a|) / 4 * nrm d + (o - 2.5 * e) * D) :
    nrm ((u - ι c + ι (x - c)) * d) ≤ (nrm (u - ι c) + |x - c|) / 4 * nrm d + o * D := by
  have p : nrm (u - ι a) ≤ _ := nle (nadd (nrf (u - ι c)) (nre off)) (by simp) le_rfl
  --> p : nrm (u - (algebraMap ℝ A) a) ≤ nrm (u - (algebraMap ℝ A) c) + e
  have := Nm.nonneg d; have := (abs_nonneg _).trans off
  --> this✝ : 0 ≤ nrm d;  this : 0 ≤ e
  exact nle (nsub h (nmul (nadd (nre off) (nre off)) bd)) (by push_iota; /-> ⊢ (u - (algebraMap ℝ A) c + ((algebraMap ℝ A) x - (algebraMap ℝ A) c)) * d = (0 + (u - (algebraMap ℝ A) a) + ((algebraMap ℝ A) x - (algebraMap ℝ A) a)) * d - ((algebraMap ℝ A) c - (algebraMap ℝ A) a + ((algebraMap ℝ A) c - (algebraMap ℝ A) a)) * d -/ ring)
    (by linear_combination nrm d / 4 * (p + abs_sub_le x c a + off) + e / 2 * bd)

theorem winT_ok (l : n < NS) (lt : winT n < 3) (on : On (node n) p) : CW cut p (bY n) (winT n) := by
  intro A _ _ _ x x' σ σ' t D u lg lg' a a' y y' h
  --> A : Type;  x x' : ℤ → ℝ;  σ σ' : ℤ → Bool;  t : ℤ;  D : ℝ;  u : ℤ → A;  lg : Leg cut x σ t
  --> lg' : Leg cut x' σ' t;  a : Agree 62 p (past σ t);  a' : Agree 62 p (past σ' t)
  --> y : |x t - cut p| ≤ bY n;  y' : |x' t - cut p| ≤ bY n;  h : Hyp cut x x' σ t u D
  --> ⊢ nrm ((u t - (algebraMap ℝ A) (cut p) + (algebraMap ℝ A) (x' t - cut p)) * (u t - (algebraMap ℝ A) (x' t))) ≤ (nrm (u t - (algebraMap ℝ A) (cut p)) + |x' t - cut p|) / 4 * nrm (u t - (algebraMap ℝ A) (x' t)) + winT n * D
  have ⟨b, w, po, _, e⟩ := winT_box l lt lg (on.congr a) (cut_loc a ▸ y)
  --> b : InBox n x t;  w : Within (outer n) (x t - bX n)
  --> po : Post (box n 11 + 2) (kBig (ext 0 (node n))) x σ (t + 1);  left✝ : 0 ≤ offCut n
  --> e : boxWin n (outer n) 0 (80 * box n 13) = winT n - 2.5 * offCut n
  have ⟨b', w', _⟩ := winT_box l lt lg' (on.congr a') (cut_loc a' ▸ y')
  --> b' : InBox n x' t;  w' : Within (outer n) (x' t - bX n)
  --> right✝ : Post (box n 11 + 2) (kBig (ext 0 (node n))) x' σ' (t + 1) ∧ 0 ≤ offCut n ∧ boxWin n (outer n) 0 (80 * box n 13) = winT n - 2.5 * offCut n
  exact recentre on.off (h.bound t ⟨by omega, by omega⟩) ((win_ok e (by linarith) (by norm_num [two56])
    (b.tube w lg.1 lg.1 rfl (by simp)) (b'.tube w' lg'.1 lg'.1 rfl (by simp))).2.1 h (by norm_num [two56, tol]) (by omega) po.reach)

theorem Ok.abs (o : Ok cut x σ t) (l : n < NS) (y : yy cut x σ t ≤ bY n) : |x t - cut (past σ t)| ≤ bY n :=
  abs_yy (c := cut) ▸ amk y (by linarith [o.2, bY_mem l, tol_pos])

theorem level (l : n < NS) (cl : Close x x' σ σ' t) (on : On (node n) (past σ t)) : Level x x' σ t (bY n) := by
  induction n using Nat.strong_induction_on with | _ n ih => ?_
  --> ih : ∀ m < n, m < NS → On (node m) (past σ t) → Level x x' σ t (bY m)
  obtain rfl | z := eq_or_ne n 0
  --> ih : ∀ m < 0, m < NS → On (node m) (past σ t) → Level x x' σ t (bY m);  l : 0 < NS
  --> on : On (node 0) (past σ t)  ⊢ Level x x' σ t (bY 0)
  · obtain ⟨-, -, -, -, l, pre⟩ := leaf_facts (past σ t)
    --> l : classOf (leaf (past σ t)) < NW
    --> pre : isPre (node (NS + classOf (leaf (past σ t)))) (leaf (past σ t)) ≠ 0
    convert chain_ok (f_chains _ l _ (σ t).toNat_lt) cl ((on_leaf _).up pre) using 1
    --> ⊢ bY 0 = 1 / 256
    norm_num [bY, f_base]
  --> z : n ≠ 0
  obtain ⟨lt, pre, le, off, -, -, an⟩ := chk (spine_ok l z)
  --> lt : box n 12 < n;  pre : isPre (node (box n 12)) (node n) ≠ 0;  le : box n 9 ≤ box (box n 12) 9
  --> off : offCut n ≤ ↑(box n 9 / 16) * two56;  an : box n 9 = box (box n 12) 9 ∨ annulus n (box n 12) ≠ 0
  have ih := ih _ lt (lt.trans l) (on.up pre)
  --> ih : Level x x' σ t (bY (box n 12))
  rcases an with e | an
  --> e : box n 9 = box (box n 12) 9
  · rwa [bY, e]
  --> an : annulus n (box n 12) ≠ 0
  obtain ⟨wn, an⟩ := chk an
  --> wn : 1.4 * winT (box n 12) ≤ (↑(box n 9) * two56 - 20480 * two56) * min 1 (↑(box n 9) * two56 * 33554432)
  --> an : ∀ s < 2, boxAnn n (node n) s 19 (if s = 0 then 72057594037927936 - outer (box n 12) else 72057594037927936 + (box n 9 - box n 9 / 16)) ((outer (box n 12) - (box n 9 - box n 9 / 16) + 1) / 2) 0 (ext 0 (node n)) ≠ 0
  obtain ⟨lg, lg', es, ag, -⟩ := cl
  --> lg : Leg cut x σ t;  lg' : Leg cut x' σ' t;  es : σ' t = σ t;  ag : Agree 62 (past σ t) (past σ' t)
  have big := bY_mem l; have pos := tol_pos
  --> big : 16 * tol ≤ bY n;  pos : 0 < tol
  refine ⟨fun y => (le_total _ _).elim ih.1 fun y' => ?_, fun y => (lt_or_ge _ _).elim ih.2 fun y' => ?_⟩
  --> y : bY n ≤ yy cut x σ t;  y' : yy cut x σ t ≤ bY (box n 12)
  --> ⊢ fk (fut σ (t + 1)) 248 < kBig (un (past σ t))
  · have y' := (lg.ok t).abs (lt.trans l) y'
    --> y' : |x t - cut (past σ t)| ≤ bY (box n 12)
    have w := on.within l z (lt.trans l) le y'
    --> w : Within (outer (box n 12)) (x t - bX n)
    refine (((child l z lg on y' (column (lt.trans l) lg (on.up pre) y')).ann (an _ (σ t).toNat_lt) lg on w.unit ?_).1 rfl).trans_le on.key.1
    --> ⊢ Sub 56 ((if (σ t).toNat = 0 then 72057594037927936 - outer (box n 12) else 72057594037927936 + (box n 9 - box n 9 / 16)) + (outer (box n 12) - (box n 9 - box n 9 / 16) + 1) / 2) ((outer (box n 12) - (box n 9 - box n 9 / 16) + 1) / 2) (x t - bX n)
    have a := Nat.cast_sub (R := ℝ) (Nat.div_le_self (box n 9) 16)
    --> a : ↑(box n 9 - box n 9 / 16) = ↑(box n 9) - ↑(box n 9 / 16)
    generalize box n 9 - _ = m at a
    --> m : ℕ;  a : ↑m = ↑(box n 9) - ↑(box n 9 / 16)
    --> ⊢ Sub 56 ((if (σ t).toNat = 0 then … else 72057594037927936 + m) + (outer (box n 12) - m + 1) / 2) ((outer (box n 12) - m + 1) / 2) (x t - bX n)
    have b := cle (show outer (box n 12) ≤ m + 2 * ((outer (box n 12) - m + 1) / 2) by omega)
    --> b : ↑(outer (box n 12)) ≤ ↑(m + 2 * ((outer (box n 12) - m + 1) / 2))
    have d := abs_le.1 w.2; have e := abs_le.1 (on.off.trans off)
    --> d : -(↑(outer (box n 12)) / 2 ^ 56) ≤ x t - bX n ∧ x t - bX n ≤ ↑(outer (box n 12)) / 2 ^ 56
    --> e : -(↑(box n 9 / 16) * two56) ≤ cut (past σ t) - bX n ∧ cut (past σ t) - bX n ≤ ↑(box n 9 / 16) * two56
    push_cast [two56_eq, bY, yy] at b e y
    --> y : ↑(box n 9) / 2 ^ 56 ≤ sg (σ t) * (x t - cut (past σ t))
    --> b : ↑(outer (box n 12)) ≤ ↑m + 2 * ↑((outer (box n 12) - m + 1) / 2)
    --> e : -(↑(box n 9 / 16) * (1 / 2 ^ 56)) ≤ cut (past σ t) - bX n ∧ cut (past σ t) - bX n ≤ ↑(box n 9 / 16) * (1 / 2 ^ 56)
    revert y; /-> ⊢ ↑(box n 9) / 2 ^ 56 ≤ sg (σ t) * (x t - cut (past σ t)) → … -/ cases σ t <;> intro y <;> apply amk <;> norm_num [w.1] at y ⊢ <;> linarith
  --> y : bY n < max (yy cut x σ t) (yy cut x' σ t)
  --> y' : max (yy cut x σ t) (yy cut x' σ t) ≤ bY (box n 12)
  --> ⊢ Far cut x x' σ t (max (yy cut x σ t) (yy cut x' σ t))
  intro A _ _ _ D u h
  --> A : Type;  D : ℝ;  u : ℤ → A;  h : Hyp cut x x' σ t u D
  --> ⊢ nrm (u t - (algebraMap ℝ A) (x' t)) ≤ 0.99 * min 1 (max (yy cut x σ t) (yy cut x' σ t) / tol1) * D
  have o := lg.ok t
  --> o : Ok cut x σ t
  have o' : Ok cut x' σ t := by rw [Ok, yy, ← es, cut_loc ag]; /-> ⊢ Trap x' t ∧ -tol ≤ sg (σ' t) * (x' t - cut (past σ' t)) -/ exact lg'.ok t
  replace wn : 1.4 * winT (box n 12) ≤ (bY n - 5 * tol) * min 1 (bY n / tol1) := by convert wn using 3 <;> norm_num [bY, tol, tol1, two56] <;> ring
  have w3 : winT (box n 12) < 3 := by
    grw [min_le_left] at wn
    --> wn : 1.4 * winT (box n 12) ≤ (bY n - 5 * tol) * 1
    · have := (f_spine n l).2.1; rify at this; rw [bY] at wn; /-> wn : 1.4 * winT (box n 12) ≤ (↑(box n 9) / 2 ^ 56 - 5 * tol) * 1;  this : ↑(box n 9) ≤ 281474976710656 -/ linarith
    --> ⊢ 0 ≤ bY n - 5 * tol
    · linarith
  have ⟨p, q⟩ := max_le_iff.1 y'
  --> p : yy cut x σ t ≤ bY (box n 12);  q : yy cut x' σ t ≤ bY (box n 12)
  have e : nrm (u t - ι (cut (past σ t))) ≤ _ := nle (nadd (h.near t) (nre (@abs_yy cut x σ t).ge)) (by simp) le_rfl
  --> e : nrm (u t - (algebraMap ℝ A) (cut (past σ t))) ≤ 2 * tol + |yy cut x σ t|
  refine far_of (r := x t - cut (past σ t) + (x' t - cut (past σ t))) (G := 0.75 * (bY n - 5 * tol))
    (winT_ok (lt.trans l) w3 (on.up pre) lg lg' .rfl ag (o.abs (lt.trans l) p) (o'.abs (lt.trans l) q) h)
    (nle (h.near t) (by simp) le_rfl) h.nonneg (by linarith) ?_ ?_
  --> ⊢ 0.75 * (bY n - 5 * tol) ≤ |x t - cut (past σ t) + (x' t - cut (past σ t))| - 2 * tol - (nrm (u t - (algebraMap ℝ A) (cut (past σ t))) + |x' t - cut (past σ t)|) / 4
  · rw [← abs_yy, show |_ + (x' t - _)| = |yy cut x σ t + yy cut x' σ t| by simp [yy, ← mul_add]]
    --> ⊢ 0.75 * (bY n - 5 * tol) ≤ |yy cut x σ t + yy cut x' σ t| - 2 * tol - (… + |yy cut x' σ t|) / 4
    have o := o.2; have o' := o'.2
    --> o : -tol ≤ yy cut x σ t;  o' : -tol ≤ yy cut x' σ t
    clear * - o o' e y pos; grind
  --> ⊢ winT (box n 12) ≤ 0.99 * min 1 (max (yy cut x σ t) (yy cut x' σ t) / tol1) * (0.75 * (bY n - 5 * tol))
  · have := pos.trans tol_lt
    --> this : 0 < tol1
    have : 0 < bY n - 5 * tol := by linarith
    have : 0 < bY n := by linarith
    grw [← y]; /-> ⊢ winT (box n 12) ≤ 0.99 * min 1 (bY n / tol1) * (0.75 * (bY n - 5 * tol)) -/ linarith [show 0 ≤ (bY n - 5 * tol) * min 1 (bY n / tol1) by positivity]

def radius (p : Seq) : ℝ := if box (cov (leaf p)) 7 = 0 then 16 * tol else bY (cov (leaf p))

theorem cov_lt (p) : cov (leaf p) < NS := (leaf_facts p).2.1
theorem on_cov (p) : On (node (cov (leaf p))) p := have := cov_lt p; (on_leaf p).up (leaf_facts p).2.2.1
theorem radius_le (p) : radius p ≤ bY (cov (leaf p)) := by unfold radius; split_ifs; /-> h✝ : box (cov (leaf p)) 7 = 0  ⊢ 16 * tol ≤ bY (cov (leaf p)) -/ exacts [bY_mem (cov_lt p), le_rfl]
theorem cov_core (z : box (cov (leaf p)) 7 ≠ 0) : box (cov (leaf p)) 13 ≠ 0 := (leaf_facts p).2.2.2.1.resolve_left z
theorem Leg.inBox (lg : Leg cut x σ t) (y : yy cut x σ t ≤ bY (cov (leaf (past σ t)))) : InBox (cov (leaf (past σ t))) x t :=
  column (cov_lt _) lg (on_cov _) ((lg.ok t).abs (cov_lt _) y)
theorem Leg.radius (lg : Leg cut x σ t) : radius (past σ t) = bY (cov (leaf (past σ t))) ∨ bY (cov (leaf (past σ t))) < yy cut x σ t :=
  (le_or_gt _ _).imp (fun y => if_neg (lg.inBox y).1) id
theorem core_win (z : box (cov (leaf p)) 7 ≠ 0) : winT (cov (leaf p)) ≤ tol / 50 ∧ winT (cov (leaf p)) < 3 := by
  have := ((f_spine _ (cov_lt p)).2.2.2.resolve_left (cov_core z)).1
  --> this : winT (cov (leaf p)) ≤ two56 * 81.92
  constructor <;> linarith [two56_eq, tol.eq_1]

@[reducible] instance geometry : Geom where
  c := cut
  K p := kSeq (un p)
  rho := radius
  c_loc := cut_loc
  K_loc _ _ h := by simp only [un, leaf_loc h]
  rho_loc _ _ h := by simp only [radius, leaf_loc h]
  c_mem p := have := On.cut (p := p) ⟨0, rfl⟩; ⟨f_crange.1.trans_le this.1, this.2.trans_lt f_crange.2⟩
  rho_mem p := by
    --> ⊢ 16 * tol ≤ radius p ∧ radius p ≤ tol1 / 4
    unfold radius; split_ifs with z
    --> z : box (cov (leaf p)) 7 = 0  ⊢ 16 * tol ≤ 16 * tol ∧ 16 * tol ≤ tol1 / 4
    · norm_num [tol, tol1]
    --> z : ¬box (cov (leaf p)) 7 = 0  ⊢ 16 * tol ≤ bY (cov (leaf p)) ∧ bY (cov (leaf p)) ≤ tol1 / 4
    have := ((f_spine _ (cov_lt p)).2.2.2.resolve_left (cov_core z)).2.2.1
    --> this : box (cov (leaf p)) 9 ≤ 536870912
    exact ⟨bY_mem (cov_lt p), by rify at this; rw [bY, tol1]; /-> this : ↑(box (cov (leaf p)) 9) ≤ 536870912  ⊢ ↑(box (cov (leaf p)) 9) / 2 ^ 56 ≤ 1 / 2 ^ 25 / 4 -/ linarith⟩
  prune lg y := dev_of_fk <| by
    --> ⊢ fk (fut σ✝ (t✝ + 1)) 248 < fk (kSeq (un (past σ✝ t✝))) 248
    rw [fk_kSeq _ le_rfl, Nat.sub_self, pow_zero, Nat.div_one]
    --> ⊢ fk (fut σ✝ (t✝ + 1)) 248 < kBig (un (past σ✝ t✝))
    exact (level (cov_lt _) ⟨lg, lg, rfl, .rfl, .inr .rfl⟩ (on_cov _)).1 (lg.radius.elim (· ▸ y) le_of_lt)
  far {x x' σ σ' t} lg lg' e cl y := by
    --> ⊢ Far cut x x' σ t (max (yy cut x σ t) (yy cut x' σ t))
    have ag : Agree 62 _ _ := agree_past fun s a b => e s a b.le
    --> ag : Agree 62 (past σ t) (past σ' t)
    have es := (e t (by omega) le_rfl).symm
    --> es : σ' t = σ t
    refine (level (cov_lt _) ⟨lg, lg', es, ag, cl⟩ (on_cov _)).2 (lg.radius.elim (· ▸ y) lt_max_of_lt_left)
  core p A _ _ _ x x' σ σ' t D u lg lg' a a' y := by
    --> ⊢ |x' t - cut p| ≤ radius p → Hyp cut x x' σ t u D → nrm ((u t - (algebraMap ℝ A) (cut p) + (algebraMap ℝ A) (x' t - cut p)) * (u t - (algebraMap ℝ A) (x' t))) ≤ (nrm (u t - (algebraMap ℝ A) (cut p)) + |x' t - cut p|) / 4 * nrm (u t - (algebraMap ℝ A) (x' t)) + tol / 50 * D
    have := core_win (column (cov_lt p) lg ((on_cov p).congr a) (cut_loc a ▸ y.trans (radius_le p))).1
    --> this : winT (cov (leaf p)) ≤ tol / 50 ∧ winT (cov (leaf p)) < 3
    exact CW.mono (winT_ok (cov_lt p) this.2 (on_cov p)) (radius_le p) this.1 lg lg' a a' y
  follow {x σ t} lg y := by
    --> ⊢ Agree 80 (fut σ (t + 1)) (kSeq (un (past σ t))) ∧ Reach cut x σ t (t + 81) ∧ Inner cut x σ t
    replace y := y.trans (radius_le _)
    --> y : yy cut x σ t ≤ bY (cov (leaf (past σ t)))
    have z := (lg.inBox y).1
    --> z : box (cov (leaf (past σ t))) 7 ≠ 0
    have ⟨le, lt⟩ := core_win z
    --> le : winT (cov (leaf (past σ t))) ≤ tol / 50;  lt : winT (cov (leaf (past σ t))) < 3
    have co := cov_core z
    --> co : box (cov (leaf (past σ t))) 13 ≠ 0
    obtain ⟨-, k, -, e3, e2⟩ := (f_spine _ (cov_lt _)).2.2.2.resolve_left co
    --> k : 80 ≤ box (cov (leaf (past σ t))) 11
    --> e3 : uK (ext 0 (node (cov (leaf (past σ t))))) 3 = uK (ext 1 (node (cov (leaf (past σ t))))) 3
    --> e2 : uK (ext 0 (node (cov (leaf (past σ t))))) 2 / 17592186044416 = uK (ext 1 (node (cov (leaf (past σ t))))) 2 / 17592186044416
    have ⟨b, w, po, _, e⟩ := winT_box (cov_lt _) lt lg (on_cov _) ((lg.ok t).abs (cov_lt _) y)
    --> b : InBox (cov (leaf (past σ t))) x t
    --> w : Within (outer (cov (leaf (past σ t)))) (x t - bX (cov (leaf (past σ t))))
    --> po : Post (box (cov (leaf (past σ t))) 11 + 2) (kBig (ext 0 (node (cov (leaf (past σ t)))))) x σ (t + 1)
    --> left✝ : 0 ≤ offCut (cov (leaf (past σ t)))
    --> e : boxWin (cov (leaf (past σ t))) (outer (cov (leaf (past σ t)))) 0 (80 * box (cov (leaf (past σ t))) 13) = winT (cov (leaf (past σ t))) - 2.5 * offCut (cov (leaf (past σ t)))
    have key := (on_cov (past σ t)).key
    --> key : kBig (ext 0 (node (cov (leaf (past σ t))))) ≤ kBig (un (past σ t)) ∧ kBig (un (past σ t)) ≤ kBig (ext 1 (node (cov (leaf (past σ t)))))
    generalize cov (leaf (past σ t)) = n at *
    --> y : yy cut x σ t ≤ bY n;  z : box n 7 ≠ 0;  le : winT n ≤ tol / 50;  lt : winT n < 3
    --> co : box n 13 ≠ 0;  k : 80 ≤ box n 11;  e3 : uK (ext 0 (node n)) 3 = uK (ext 1 (node n)) 3
    --> e2 : uK (ext 0 (node n)) 2 / 17592186044416 = uK (ext 1 (node n)) 2 / 17592186044416;  b : InBox n x t
    --> w : Within (outer n) (x t - bX n);  po : Post (box n 11 + 2) (kBig (ext 0 (node n))) x σ (t + 1)
    --> left✝ : 0 ≤ offCut n;  e : boxWin n (outer n) 0 (80 * box n 13) = winT n - 2.5 * offCut n
    --> key : kBig (ext 0 (node n)) ≤ kBig (un (past σ t)) ∧ kBig (un (past σ t)) ≤ kBig (ext 1 (node n))
    refine ⟨?_, ⟨by omega, fun j a _ => po.reach.2 j a (by omega)⟩, fun ou ov eu ev hu hv => ?_⟩
    --> ⊢ Agree 80 (fut σ (t + 1)) (kSeq (un (past σ t)))
    · have ⟨l, e, _⟩ := po.2.2 (by omega)
      --> l : box n 11 + 2 ≤ 250
      --> e : fk (fut σ (t + 1)) (box n 11 + 2 - 2) = kBig (ext 0 (node n)) / 2 ^ (250 - (box n 11 + 2))
      --> right✝ : ∀ i < box n 11 + 2 - 2, tol1 < yy Tabs.c x σ (t + 1 + ↑i)
      refine (fk_eq.1 (e.trans (.trans (by congr 2; omega) (fk_kSeq (ext 0 (node n)) (by omega)).symm))).mono.trans (fk_eq.1 ?_)
      --> ⊢ fk (kSeq (ext 0 (node n))) 80 = fk (kSeq (un (past σ t))) 80
      rw [fk_kSeq _ (by omega), fk_kSeq _ (by omega)]
      --> ⊢ kBig (ext 0 (node n)) / 2 ^ (248 - 80) = kBig (un (past σ t)) / 2 ^ (248 - 80)
      have := kBig_eq (ext 0 (node n)); have := kBig_eq (ext 1 (node n)); have := uK_lts (ext 1 (node n))
      --> this✝¹ : kBig (ext 0 (node n)) = 2 ^ 62 * (2 ^ 62 * (2 ^ 62 * uK (ext 0 (node n)) 3 + uK (ext 0 (node n)) 2) + uK (ext 0 (node n)) 1) + uK (ext 0 (node n)) 0
      --> this✝ : kBig (ext 1 (node n)) = 2 ^ 62 * (2 ^ 62 * (2 ^ 62 * uK (ext 1 (node n)) 3 + uK (ext 1 (node n)) 2) + uK (ext 1 (node n)) 1) + uK (ext 1 (node n)) 0
      --> this : uK (ext 1 (node n)) 0 < 2 ^ 62 ∧ uK (ext 1 (node n)) 1 < 2 ^ 62 ∧ uK (ext 1 (node n)) 2 < 2 ^ 62
      omega
    --> ou : Orb u✝;  ov : Orb v✝;  eu : u✝ t = x t;  ev : v✝ t = x t
    --> hu : |u✝ (t + 1) - x (t + 1)| ≤ 1 / 2 ^ 76;  hv : |v✝ (t + 1) - x (t + 1)| ≤ 1 / 2 ^ 76
    --> ⊢ ∃ k, t < k ∧ Reach cut x σ t k ∧ |u✝ (t + 1) - v✝ (t + 1)| ≤ tol / 50 * |u✝ k - v✝ k| ∧ ∀ (s : ℤ), t < s → s ≤ t + 80 → |u✝ s - v✝ s| ≤ |u✝ k - v✝ k| / 2
    have ⟨p, q⟩ := (win_ok e (by linarith) (by norm_num [two56]) (b.tube w lg.1 ou eu hu) (b.tube w lg.1 ov ev hv)).2.2 (eu.trans ev.symm)
    --> p : |u✝ (t + 1) - v✝ (t + 1)| ≤ (winT n - 2.5 * offCut n) * |u✝ (t + ↑(box n 11) + 1) - v✝ (t + ↑(box n 11) + 1)|
    --> q : ∀ j < box n 11, j < min (80 * box n 13) 80 → |u✝ (t + ↑j + 1) - v✝ (t + ↑j + 1)| ≤ |u✝ (t + ↑(box n 11) + 1) - v✝ (t + ↑(box n 11) + 1)| / 2
    refine ⟨_, by omega, po.reach, p.trans (by gcongr; linarith), fun s a _ => ?_⟩
    --> s : ℤ;  a : t < s;  x✝ : s ≤ t + 80
    --> ⊢ |u✝ s - v✝ s| ≤ |u✝ (t + ↑(box n 11) + 1) - v✝ (t + ↑(box n 11) + 1)| / 2
    obtain ⟨j, rfl⟩ := Int.le.dest (Int.add_one_le_of_lt a)
    --> j : ℕ;  a : t < t + 1 + ↑j;  x✝ : t + 1 + ↑j ≤ t + 80
    --> ⊢ |u✝ (t + 1 + ↑j) - v✝ (t + 1 + ↑j)| ≤ |u✝ (t + ↑(box n 11) + 1) - v✝ (t + ↑(box n 11) + 1)| / 2
    exact add_right_comm t j 1 ▸ q j (by omega) (by omega)

end
end H
end

section -- H.Kappa
/-! The shipped model. -/
namespace H
open Numerics Fx
noncomputable section
variable [Checked] {q : Seq} {n u : ℕ}

@[reducible] instance rate : Rate := ⟨zR, f_z.1, f_z.2.1⟩
theorem zero_eq : zero = 0 := Nat.add_left_cancel f_top
theorem zR_eq : zR = z := rfl
theorem zN_ok : z * 2 ^ 28 ≤ zN ∧ zN ≤ z * 2 ^ 28 + 1 := by have := f_z; rw [zR_eq, two28_eq] at this; /-> this : 0.68 < z ∧ z < 0.681 ∧ z ≤ ↑zN * (1 / 2 ^ 28) ∧ ↑zN * (1 / 2 ^ 28) ≤ z + 1 / 2 ^ 28 ∧ z ≤ ↑zU * two60 ∧ ↑zU * two60 ≤ z + two60 -/ constructor <;> linarith

omit [Checked] in
theorem cast_div (a b : ℕ) (h : 0 < b := by omega) : b * (a / b : ℕ) ≤ (a : ℝ) ∧ (a : ℝ) + 1 ≤ b * ((a / b : ℕ) + 1) :=
  ⟨mod_cast Nat.mul_div_le a b, mod_cast Nat.lt_mul_div_succ a h⟩
omit [Checked] in
theorem cast_sub (a b : ℕ) : (a : ℝ) - b ≤ (a - b : ℕ) := sub_le_iff_le_add.2 (mod_cast le_tsub_add)

theorem zT_ok (t) : z ^ t * 2 ^ 35 ≤ zT t := by
  induction t with rw [zT]
  --> ⊢ z ^ 0 * 2 ^ 35 ≤ ↑(if 0 = 0 then 34359738368 else zT (0 - 1) * zN / 268435456 + 1)
  | zero => norm_num
  | succ t ih =>
    --> ih : z ^ t * 2 ^ 35 ≤ ↑(zT t)
    --> ⊢ z ^ (t + 1) * 2 ^ 35 ≤ ↑(if t + 1 = 0 then 34359738368 else zT (t + 1 - 1) * zN / 268435456 + 1)
    have := cast_div (zT t * zN) 268435456
    --> this : ↑268435456 * ↑(zT t * zN / 268435456) ≤ ↑(zT t * zN) ∧ ↑(zT t * zN) + 1 ≤ ↑268435456 * (↑(zT t * zN / 268435456) + 1)
    norm_num at this ⊢; /-> this : 268435456 * ↑(zT t * zN / 268435456) ≤ ↑(zT t) * ↑zN ∧ ↑(zT t) * ↑zN + 1 ≤ 268435456 * (↑(zT t * zN / 268435456) + 1)  ⊢ z ^ (t + 1) * 34359738368 ≤ ↑(zT t * zN / 268435456) + 1 -/ linear_combination this.2 / 2 ^ 28 + (zT t : ℝ) * zN_ok.1 / 2 ^ 28 + mul_le_mul_of_nonneg_left ih z_pos.le

def state (q : Seq) : ℕ := 2 * leaf (tail q) + (q 0).toNat
def kap (q : Seq) : ℝ := kapR (state q)

theorem state_div (q) : state q / 2 = leaf (tail q) := by have := (q 0).toNat_lt; unfold state; /-> this : (q 0).toNat < 2  ⊢ (2 * leaf (tail q) + (q 0).toNat) / 2 = leaf (tail q) -/ omega
theorem state_lt (q) : state q < 2 * NT := by have := state_div q; have := (on_leaf (tail q)).lt; /-> this✝ : state q / 2 = leaf (tail q);  this : leaf (tail q) < NT -/ omega
theorem state_kid (q) : kid (state q / 2) = 0 := state_div q ▸ kid_leaf _
theorem state_cons (s q) : state (cons s q) = 2 * nx (state q) + s.toNat := by simp [state, nx_leaf]
theorem state_loc : Loc 63 state := fun _ _ h => by rw [state, leaf_loc h.tail, h 0 (by omega), state]
theorem kap_loc : Loc 63 kap := fun _ _ h => congrArg kapR (state_loc h)

theorem kapR_top (q : ℕ) : kapTop q ≤ kapR q * 2 ^ 56 ∧ kapR q * 2 ^ 56 ≤ kapTop q + 1 := by
  have : 2 ^ 28 * kapTop q ≤ kapL q + 2 ^ 28 * kapH q ∧ kapL q + 2 ^ 28 * kapH q ≤ 2 ^ 28 * (kapTop q + 1) := by unfold kapTop; /-> ⊢ 2 ^ 28 * (kapH q + kapL q / 268435456) ≤ kapL q + 2 ^ 28 * kapH q ∧ kapL q + 2 ^ 28 * kapH q ≤ 2 ^ 28 * (kapH q + kapL q / 268435456 + 1) -/ omega
  rify at this; rw [kapR, two28_eq, two56_eq]; /-> this : 2 ^ 28 * ↑(kapTop q) ≤ ↑(kapL q) + 2 ^ 28 * ↑(kapH q) ∧ ↑(kapL q) + 2 ^ 28 * ↑(kapH q) ≤ 2 ^ 28 * (↑(kapTop q) + 1)  ⊢ ↑(kapTop q) ≤ (↑(kapL q) * (1 / 2 ^ 28) + ↑(kapH q)) * (1 / 2 ^ 56) * 2 ^ 56 ∧ (↑(kapL q) * (1 / 2 ^ 28) + ↑(kapH q)) * (1 / 2 ^ 56) * 2 ^ 56 ≤ ↑(kapTop q) + 1 -/ constructor <;> linarith

theorem kap_mem (q) : 1 / 8 ≤ kap q ∧ kap q ≤ 9 / 8 := by
  obtain ⟨-, a, b, -⟩ := (f_kappa _ (state_lt q)).neg_resolve_left (state_kid q)
  --> a : 9007199254740992 ≤ kapTop (state q);  b : kapTop (state q) < 81064793292668928
  rw [← Nat.add_one_le_iff] at b; rify at a b
  --> a : 9007199254740992 ≤ ↑(kapTop (state q));  b : ↑(kapTop (state q)) + 1 ≤ 81064793292668928
  unfold kap; /-> ⊢ 1 / 8 ≤ kapR (state q) ∧ kapR (state q) ≤ 9 / 8 -/ constructor <;> linarith [kapR_top (state q)]
theorem kap_bdd : Bdd kap (9 / 8) := fun q => amk (kap_mem q).2 (by linarith [kap_mem q])

omit [Checked] in
theorem state_words (i) (s : Bool) : kapW i s.toNat = kapTop (2 * i + s.toNat) ∧
    kapN i s.toNat = kapL (2 * i + s.toNat) % 268435456 + 268435456 * nx (2 * i + s.toNat) := by
  simp [kapW, kapN, stateT, Nat.mul_add_div]
omit [Checked] in
theorem after_eq (i) (s : Bool) : after i s.toNat = nx (2 * i + s.toNat) := by rw [after, (state_words i s).2]; /-> ⊢ (kapL (2 * i + s.toNat) % 268435456 + 268435456 * nx (2 * i + s.toNat)) / 268435456 = nx (2 * i + s.toNat) -/ omega
theorem after_leaf (p) (s : Bool) : after (leaf p) s.toNat = leaf (cons s p) := by rw [after_eq, nx_leaf]
theorem On.next {i} (h : On i q) (s : Bool) : On (nx (2 * i + s.toNat)) (cons s q) := h.elim fun d e => ⟨d + 1, by rw [← e, nx_walk]⟩

theorem kapW_ok (p) (s : Bool) : kapW (leaf p) s.toNat ≤ kap (cons s p) * 2 ^ 56 ∧ kap (cons s p) * 2 ^ 56 ≤ kapW (leaf p) s.toNat + 1 :=
  (state_words _ s).1 ▸ kapR_top _

theorem kap_eq (p) (s : Bool) : dy (kapN (leaf p) s.toNat % 268435456) 84 + dy (kapW (leaf p) s.toNat % 268435456) 56 +
    dy (kapW (leaf p) s.toNat / 268435456 % 536870912) 28 = kap (cons s p) := by
  have l : kapW (leaf p) s.toNat < 2 ^ 57 := by rify; /-> ⊢ ↑(kapW (leaf p) s.toNat) < 2 ^ 57 -/ linarith [kapW_ok p s, kap_mem (cons s p)]
  have : kapN (leaf p) s.toNat % 268435456 + 2 ^ 28 * (kapW (leaf p) s.toNat % 268435456) + 2 ^ 56 * (kapW (leaf p) s.toNat / 268435456 % 536870912) =
      kapL (2 * leaf p + s.toNat) + 2 ^ 28 * kapH (2 * leaf p + s.toNat) := by simp only [state_words, kapTop] at l ⊢; /-> l : kapH (2 * leaf p + s.toNat) + kapL (2 * leaf p + s.toNat) / 268435456 < 2 ^ 57  ⊢ (kapL (2 * leaf p + s.toNat) % 268435456 + 268435456 * nx (2 * leaf p + s.toNat)) % 268435456 + 2 ^ 28 * ((kapH (2 * leaf p + s.toNat) + kapL (2 * leaf p + s.toNat) / 268435456) % 268435456) + 2 ^ 56 * ((kapH (2 * leaf p + s.toNat) + kapL (2 * leaf p + s.toNat) / 268435456) / 268435456 % 536870912) = … -/ omega
  replace := congr(($this : ℝ)); push_cast at this
  --> this : ↑(kapN (leaf p) s.toNat % 268435456) + 268435456 * ↑(kapW (leaf p) s.toNat % 268435456) + 72057594037927936 * ↑… = ↑(kapL (2 * leaf p + s.toNat)) + 268435456 * ↑(kapH (2 * leaf p + s.toNat))
  simp only [dy, kap, kapR, state, tail_cons, cons_zero, two28_eq, two56_eq]; /-> ⊢ ↑(kapN (leaf p) s.toNat % 268435456) / 2 ^ 84 + ↑(kapW (leaf p) s.toNat % 268435456) / 2 ^ 56 + ↑… / 2 ^ 28 = (↑(kapL (2 * leaf p + s.toNat)) * (1 / 2 ^ 28) + ↑(kapH (2 * leaf p + s.toNat))) * (1 / 2 ^ 56) -/ linarith

theorem on_along {i} (h : On i q) (u) : ∀ a, On (along a u i) (app (kSeq u) a q)
  | 0 => by rwa [along]
  | a + 1 => by rw [along]; /-> ⊢ On (if a + 1 = 0 then i else after (along (a + 1 - 1) u i) (kSym u (248 - (a + 1)))) (app (kSeq u) (a + 1) q) -/ simpa [← kSeq_eq, after_eq, app] using (on_along h u a).next _
theorem along_leaf (u q) : ∀ a, along a u (leaf q) = leaf (app (kSeq u) a q)
  | 0 => by rw [along]; /-> ⊢ (if 0 = 0 then leaf q else after (along (0 - 1) u (leaf q)) (kSym u (248 - 0))) = leaf (app (kSeq u) 0 q) -/ rfl
  | a + 1 => by rw [along]; /-> ⊢ (if a + 1 = 0 then leaf q else after (along (a + 1 - 1) u (leaf q)) (kSym u (248 - (a + 1)))) = leaf (app (kSeq u) (a + 1) q) -/ simp [← kSeq_eq, after_leaf, app, along_leaf u q a]

end
end H
end

section -- H.Tube0
/-! The hand-written steps of the generated proofs about linear models and the tables made from them. -/
namespace Fx
open H
variable {x y e s r a W S S1 : ℝ} {m l O O2 u : ℕ}

theorem size_eq (hm : m = max l (O2 - l) - O) (o : Nat.beq O2 (Nat.add O O) = true) (h : AL (y - (dy l u - dy O u)) (dy 0 0)) : |y| = dy m u := by
  obtain rfl : O2 = O + O := Nat.eq_of_beq_eq_true o
  obtain rfl : y = dy l u - dy O u := by simpa [AL, sub_eq_zero] using h
  --> ⊢ |dy l u - dy O u| = dy m u
  obtain e | e : l = O + m ∨ O = l + m := by omega
  all_goals rw [e]; simp [dy, add_div, abs_div]
theorem size_hi (k : |y| = a) (g : AL (x - y) e) : AL x (a + e) := aeq (aadd k.le g) (by ring)
theorem size_lo (k : |y| = a) (g : AL (x - y) e) : a - e ≤ |x| := by unfold AL at g; /-> g : |x - y| ≤ e -/ grind
theorem asq (h : AL (dy 1 1 * (r * r)) s) : AL (r * r - s) s := by have := ahi h; norm_num [dy] at this; /-> this : 1 / 2 * (r * r) ≤ s -/ apply amk <;> nlinarith
theorem grow (h : AL W (dy 1 0 + S)) (k : S ≤ S1) : AL W (dy 1 0 + S1) := ale h (by linarith)
theorem unit_grow (h : AL W (dy 1 0)) (k : 0 ≤ S := by repeat with_reducible first | exact dy_nonneg _ _ | apply add_nonneg) : AL W (dy 1 0 + S) := ale h (by linarith)

theorem lohner {p q ex ey Q D e1 e2 : ℝ} (hx : AL (x - p * W) ex) (hy : AL (y - q * W) ey) (hp : a ≤ |p|) (hq : AL q Q) (D0 : dy 0 0 ≤ D)
    (e0 : dy 0 0 ≤ e1) (k1 : ex - a * D ≤ e1) (k2 : ey + Q * D ≤ e2) (k3 : S + D ≤ S1) (hW : AL W (dy 1 0 + S)) :
    ∃ W1, AL W1 (dy 1 0 + S1) ∧ S ≤ S1 ∧ (∀ {V}, AL (W - V) S → AL (W1 - V) S1) ∧ AL (x - p * W1) e1 ∧ AL (y - q * W1) e2 := by
  rw [dy0, Nat.cast_zero] at D0 e0
  --> D0 : 0 ≤ D;  e0 : 0 ≤ e1
  have ⟨b, hb, e⟩ := unit_mul (ale (w := |p| * D + e1) hx (by nlinarith))
  --> b : ℝ;  hb : AL b (dy 1 0);  e : x - p * W = (|p| * D + e1) * b
  have d : AL (sg (0 ≤ p) * D * b) D := ale (amul (amul (abs_sg _).le (abs_of_nonneg D0).le) hb) (by simp)
  have := sg_abs 0 p; rw [sub_zero] at this
  --> this : sg (decide (0 ≤ p)) * p = |p|
  exact ⟨_, ale (aadd hW d) (by linarith), by linarith, fun h => ale (aeq (aadd h d) (by ring)) k3,
    ale (aeq (amul (abs_of_nonneg e0).le hb) (by linear_combination e - D * b * this)) (by simp), ale (aeq (asub hy (amul hq d)) (by ring)) k2⟩
theorem asym (h : AL (x - y) e) : AL (y - x) e := (abs_sub_comm ..).trans_le h
theorem far_in (hl : a ≤ |x|) (h : AL x y) (k : dy 1 0 + y - a ≤ dy m 24) : ¬m < 16777216 := by unfold AL at h; norm_num [dy] at k; rify; /-> h : |x| ≤ y;  k : 1 + y ≤ ↑m / 16777216 + a  ⊢ ¬↑m < 16777216 -/ linarith
end Fx

namespace H
open Numerics Fx
noncomputable section
variable {p : Seq} {x : ℤ → ℝ} {σ : ℤ → Bool} {t : ℤ} {st acc hi lo hi' lo' m w g r s cw w1 g1 y k n j : ℕ} {i : Option ℕ} {d X Y v v' : ℝ} {F : ℕ → ℕ → ℕ}

macro "reals" loc:(Lean.Parser.Tactic.location)? : tactic => `(tactic| push_cast [dy, AL, abs_le, tol, tol1, sg_true, sg_false] $[$loc]?)
theorem dy_min (a b e) : dy (min a b) e = min (dy a e) (dy b e) := Monotone.map_min (f := (dy · e)) fun _ _ h => dy_le h e
theorem le_dy (h : v ≤ dy hi k) (l : hi ≤ hi' := by omega) : v ≤ dy hi' k := h.trans (dy_le l k)
theorem dy_or (h : v ≤ dy hi k) (g : v ≤ dy lo k) (l : min hi lo ≤ hi' := by omega) : v ≤ dy hi' k := le_dy (dy_min .. ▸ le_min h g) l

def slopeR (st : ℕ) : ℝ := dy (st / 281474976710656 % 65536) 11 - dy 16 0
def colR (j : ℕ) : ℝ := dy (2 * j + 1) 11 - dy 2 0
def Lines (st : ℕ) (d Y : ℝ) (hi lo : ℕ) : Prop := dy 3 0 + (Y - slopeR st * d) ≤ dy hi 21 ∧ dy 3 0 + -(Y - slopeR st * d) ≤ dy lo 21
def In (st : ℕ) (d Y : ℝ) : Prop := Lines st d Y (st % 16777216) (st / 16777216 % 16777216)

theorem slope_le (st) : AL (slopeR st) 16 := by
  have := cle (Nat.mod_lt (st / 281474976710656) (show 0 < 65536 by omega)).le
  --> this : ↑(st / 281474976710656 % 65536) ≤ ↑65536
  unfold slopeR; reals at this ⊢; /-> this : ↑(st / 281474976710656 % 65536) ≤ 65536  ⊢ -16 ≤ ↑(st / 281474976710656 % 65536) / 2 ^ 11 - 16 / 2 ^ 0 ∧ ↑(st / 281474976710656 % 65536) / 2 ^ 11 - 16 / 2 ^ 0 ≤ 16 -/ constructor <;> linarith [Nat.cast_nonneg (α := ℝ) (st / 281474976710656 % 65536)]
theorem Lines.all (hY : AL Y 2) (hd : AL d v) (l : v ≤ 1 / 8 := by norm_num [dy]) : Lines st d Y 16777215 16777215 := by
  have := asub hY (amul (slope_le st) hd); unfold Lines; reals at this ⊢; /-> this : -(2 + 16 * v) ≤ Y - slopeR st * d ∧ Y - slopeR st * d ≤ 2 + 16 * v  ⊢ 3 / 2 ^ 0 + (Y - slopeR st * d) ≤ 16777215 / 2 ^ 21 ∧ 3 / 2 ^ 0 + -(Y - slopeR st * d) ≤ 16777215 / 2 ^ 21 -/ constructor <;> linarith
theorem Lines.min (h : Lines st d Y hi lo) (g : Lines st d Y hi' lo') (l : min hi hi' ≤ m ∧ min lo lo' ≤ n ∧ acc / 281474976710656 = st / 281474976710656) :
    Lines acc d Y m n := by rw [Lines, slopeR, l.2.2]; /-> ⊢ dy 3 0 + (Y - (dy (st / 281474976710656 % 65536) 11 - dy 16 0) * d) ≤ dy m 21 ∧ dy 3 0 + -(Y - (dy (st / 281474976710656 % 65536) 11 - dy 16 0) * d) ≤ dy n 21 -/ exact ⟨dy_or h.1 g.1, dy_or h.2 g.2⟩
theorem Lines.widen (h : Lines acc d Y hi lo) (g : Lines acc d Y 16777215 16777215) : In (widen acc hi lo) d Y := h.min g (by unfold Numerics.widen; omega)
theorem In.mono (h : In acc d Y) : In (widen acc hi lo) d Y := Lines.min h h (by unfold widen; omega)
theorem In.al (h : In st d Y) : AL (Y - slopeR st * d - (dy (st % 16777216) 22 - dy (st / 16777216 % 16777216) 22))
    (dy (st % 16777216) 22 + dy (st / 16777216 % 16777216) 22 - dy 3 0) := by have ⟨a, b⟩ := h; reals at a b ⊢; constructor <;> linarith
theorem In.ne (h : In st d Y) : st % 281474976710656 ≠ 0 := fun _ => by have a := le_dy (hi' := 0) h.1; have b := le_dy (hi' := 0) h.2; reals at a b; /-> a : 3 / 2 ^ 0 + (Y - slopeR st * d) ≤ 0 / 2 ^ 21;  b : 3 / 2 ^ 0 + -(Y - slopeR st * d) ≤ 0 / 2 ^ 21  ⊢ False -/ linarith

def sgN (g : ℕ) : ℝ := dy (2 * (g % 2)) 0 - dy 1 0
theorem sgN_eq (g) : sgN g = if g % 2 = 0 then -1 else 1 := by rcases g.mod_two_eq_zero_or_one with h | h <;> norm_num [sgN, h]
theorem sgN_bool (b : Bool) : sgN b.toNat = sg b := by cases b <;> simp [sgN_eq]
theorem sgN_add (g s) : sgN (g + s) = -(sgN g * sgN s) := by simp only [sgN_eq]; /-> ⊢ (if (g + s) % 2 = 0 then -1 else 1) = -((if g % 2 = 0 then -1 else 1) * if s % 2 = 0 then -1 else 1) -/ grind
theorem abs_sgN (g) : AL (sgN g) 1 := by rw [sgN_eq, AL]; /-> ⊢ |if g % 2 = 0 then -1 else 1| ≤ 1 -/ split_ifs <;> simp
theorem Pre.push' (h : Pre w p) (b : Bool) : Pre (Numerics.push w b.toNat) (H.cons b p) := (h.cons b).trunc

def lam : ℝ := dy (lam0 % 268435456) 140 + dy (lam1 % 268435456) 112 + dy (lam2 % 268435456) 84 + dy (lam3 % 268435456) 56 + dy (lam4 % 536870912) 28
def five (a b c d e : ℕ) : ℝ := dy (a % 268435456) 140 + dy (b % 268435456) 112 + dy (c % 268435456) 84 + dy (d % 268435456) 56 + dy (e % 2147483648) 28 - dy 4 0
def kapOf (a b : ℕ) : ℝ := dy (b % 268435456) 84 + dy (a % 268435456) 56 + dy (a / 268435456 % 536870912) 28

variable [Checked]

theorem lam_eq : lam = z⁻¹ := by rw [← zR_eq, zR, one_div, inv_inv]; simp only [lam, longR, dy, two28_eq]; /-> ⊢ ↑(lam0 % 268435456) / 2 ^ 140 + ↑(lam1 % 268435456) / 2 ^ 112 + ↑(lam2 % 268435456) / 2 ^ 84 + ↑(lam3 % 268435456) / 2 ^ 56 + ↑(lam4 % 536870912) / 2 ^ 28 = ((((↑(lam0 % 268435456) * (1 / 2 ^ 28) + ↑(lam1 % 268435456)) * (1 / 2 ^ 28) + ↑(lam2 % 268435456)) * (1 / 2 ^ 28) + ↑(lam3 % 268435456)) * (1 / 2 ^ 28) + ↑(lam4 % 536870912)) * (1 / 2 ^ 28) -/ ring

def xs (g : ℕ) (σ : ℤ → Bool) (t : ℤ) : ℝ := sgN g * (z * sg (σ t) * Rs kap σ t)
theorem xs_le (g σ t) : AL (xs g σ t) 2.5 :=
  ale (amul (abs_sgN g) (amul (amul (abs_of_pos z_pos).le (abs_sg _).le) (kap_bdd.R ..))) (by linarith [Rate.hi])
theorem xs_succ (g σ t) : xs g σ t = z * (xs (g + (σ t).toNat) σ (t + 1) - sgN (g + (σ t).toNat) * kap (past σ (t + 1))) := by
  rw [xs, Rs, kap_bdd.split _ _ 1, Rn_fut]; simp [T, term, gb, app, xs, sgN_add, sgN_bool]; /-> ⊢ sgN g * (z * sg (σ t) * (kap (past σ (t + 1)) - z * sg (σ (t + 1)) * Rs kap σ (t + 1))) = z * (-(sgN g * sg (σ t) * (z * sg (σ (t + 1)) * Rs kap σ (t + 1))) + sgN g * sg (σ t) * kap (past σ (t + 1))) -/ ring

/-- `(X, Y)` is a point whose place in the model, with the sign that `g` gives, is at least `v`. -/
def Fwd (m : ℕ) (i : Option ℕ) (w g : ℕ) (X Y v : ℝ) : Prop := ∃ x σ t, Leg cut x σ t ∧ X = x t ∧ Y = x (t - 1) ∧
  Pre w (past σ t) ∧ (m ≤ w ∧ m ≤ 512 ∧ w < 2097152) ∧ (∀ j ∈ i, j = leaf (past σ t)) ∧ v ≤ xs g σ t

theorem Fwd.le : Fwd m i w g X Y v → v ≤ 2.5 | ⟨_, _, _, h⟩ => h.2.2.2.2.2.2.trans (ahi (xs_le ..))

theorem Fwd.next (h : Fwd m i w g X Y v) : ∃ s p, Pre w p ∧ (m ≤ w ∧ w < 2097152) ∧ (∀ j ∈ i, j = leaf p) ∧ -tol ≤ sg s * (X - cut p) ∧
    ∀ {v'}, v' ≤ v / z + sgN (g + s.toNat) * kap (cons s p) → Fwd m (i.map (after · s.toNat)) (push w s.toNat) (g + s.toNat) (hen X Y) X v' := by
  obtain ⟨x, σ, t, l, rfl, rfl, p, b, e, h⟩ := h
  --> x : ℤ → ℝ;  σ : ℤ → Bool;  t : ℤ;  l : Leg cut x σ t;  p : Pre w (past σ t)
  --> b : m ≤ w ∧ m ≤ 512 ∧ w < 2097152;  e : ∀ j ∈ i, j = leaf (past σ t);  h : v ≤ xs g σ t
  --> ⊢ ∃ s p, Pre w p ∧ (m ≤ w ∧ w < 2097152) ∧ (∀ j ∈ i, j = leaf p) ∧ -tol ≤ sg s * (x t - cut p) ∧ ∀ {v' : ℝ}, … → Fwd m … (push w s.toNat) (g + s.toNat) (hen (x t) (x (t - 1))) (x t) v'
  refine ⟨σ t, _, p, by omega, e, (l.ok t).2, fun k => ⟨x, σ, _, l.mono (t + 1), (l.1 t).symm, by simp, p.push, by unfold push trunc; omega, ?_, ?_⟩⟩
  --> k : v'✝ ≤ v / z + sgN (g + (σ t).toNat) * kap (cons (σ t) (past σ t))
  --> ⊢ ∀ j ∈ Option.map (fun x => after x (σ t).toNat) i, j = leaf (past σ (t + 1))
  · cases i <;> simp_all [after_leaf, past_succ]
  --> k : v'✝ ≤ v / z + sgN (g + (σ t).toNat) * kap (cons (σ t) (past σ t))
  --> ⊢ v'✝ ≤ xs (g + (σ t).toNat) σ (t + 1)
  · rw [xs_succ, ← div_le_iff₀' z_pos, past_succ] at h; /-> h : v / z ≤ xs (g + (σ t).toNat) σ (t + 1) - sgN (g + (σ t).toNat) * kap (cons (σ t) (past σ t)) -/ linarith

def CutOk (cw : ℕ) (p : Seq) : Prop := dy (cw % 4294967296) 28 ≤ 4 + cut p - tol ∧ dy (cw / 4294967296) 28 ≤ 4 - cut p - tol
theorem Pre.cutOk (h : Pre w p) (l : w < 2097152) : CutOk (cutT w) p :=
  (Tabs.cut l h).imp (·.trans (sub_le_sub_left tol_lt.le _)) (·.trans (sub_le_sub_left tol_lt.le _))
theorem CutOk.side {b} (h : CutOk cw p) (y : -tol ≤ sg b * (X - cut p)) (k1 : X + dy 4 0 ≤ dy hi 28) (k2 : dy 4 0 - X ≤ dy lo 28) :
    onSide cw (1 - b.toNat) hi lo = 0 := by
  have ⟨a, c⟩ := h
  --> a : dy (cw % 4294967296) 28 ≤ 4 + cut p - tol;  c : dy (cw / 4294967296) 28 ≤ 4 - cut p - tol
  cases b <;> refine Nat.sub_eq_zero_of_le (ule ?_) <;> reals at a c y k1 k2 <;> linarith
theorem sym_eq {b : Bool} (h : onSide cw (1 - b.toNat) hi lo = 0) (hs : s = min (cw / 4294967296 - lo) 1) (k : max s (cw % 4294967296 - hi) ≠ 0) :
    s = b.toNat := by have := b.toNat_le; unfold onSide at h; /-> h : (if 1 - b.toNat = 0 then cw % 4294967296 - hi else cw / 4294967296 - lo) = 0;  this : b.toNat ≤ 1 -/ split_ifs at h <;> omega

theorem On.kapMax (h : On j p) (l : k < 4) : kapEnd (2 * leaf p + k % 2) (k / 2) ≤ kapMax j k := by
  obtain ⟨d, rfl⟩ := h
  --> d : ℕ  ⊢ kapEnd (2 * leaf p + k % 2) (k / 2) ≤ Numerics.kapMax (walk p d) k
  have : Antitone fun d => Numerics.kapMax (walk p d) k := antitone_nat_of_succ_le fun d => by
    --> ⊢ Numerics.kapMax (walk p (d + 1)) k ≤ Numerics.kapMax (walk p d) k
    have := f_kapMax _ (walk_ok p d).1 k l
    --> this : (if kid (walk p d) = 0 then kapEnd (2 * walk p d + k % 2) (k / 2) else max (Numerics.kapMax (kid (walk p d)) k) (Numerics.kapMax (kid (walk p d) + 1) k)) ≤ Numerics.kapMax (walk p d) k
    rw [walk, down]; split_ifs at this ⊢; /-> h✝ : kid (walk p d) = 0;  this : kapEnd (2 * walk p d + k % 2) (k / 2) ≤ Numerics.kapMax (walk p d) k  ⊢ Numerics.kapMax (walk p d) k ≤ Numerics.kapMax (walk p d) k -/ rfl
    --> h✝ : ¬kid (walk p d) = 0;  this : … ≤ Numerics.kapMax (walk p d) k
    --> ⊢ Numerics.kapMax (kid (walk p d) + (p d).toNat) k ≤ Numerics.kapMax (walk p d) k
    cases p d; /-> ⊢ Numerics.kapMax (kid (walk p d) + false.toNat) k ≤ Numerics.kapMax (walk p d) k -/ exacts [le_of_max_le_left this, le_of_max_le_right this]
  refine le_trans ?_ (this (le_max_left d 62))
  --> ⊢ kapEnd (2 * leaf p + k % 2) (k / 2) ≤ (fun d => Numerics.kapMax (walk p d) k) (max d 62)
  simpa only [walk_stop (leaf_def p ▸ kid_leaf p) (le_max_right d _), ← leaf_def, if_pos (kid_leaf p)] using f_kapMax _ (on_leaf p).lt k l

theorem Pre.kapT_ok (h : Pre w p) (l : 2 ≤ w) (g) : 2 - sgN g * kap p ≤ dy (kapT (2 * w + g % 2)) 28 := by
  have ⟨e, h⟩ := (pre_iff l).1 h
  --> e : w % 2 = (p 0).toNat;  h : Pre (w / 2) (H.tail p)
  refine dy_or (hi := kapEnd (state p) (g % 2)) (lo := 1073741823) ?_ (by reals; linarith [abs_le.1 (amul (abs_sgN g) (kap_bdd p))]) (min_le_min_right _ ?_)
  --> ⊢ 2 - sgN g * kap p ≤ dy (kapEnd (state p) (g % 2)) 28
  · have a := kapR_top (state p); have b := cast_div (kapTop (state p)) 268435456; have c := cast_sub 536870912 (kapTop (state p) / 268435456)
    --> a : ↑(kapTop (state p)) ≤ kapR (state p) * 2 ^ 56 ∧ kapR (state p) * 2 ^ 56 ≤ ↑(kapTop (state p)) + 1
    --> b : ↑268435456 * ↑(kapTop (state p) / 268435456) ≤ ↑(kapTop (state p)) ∧ ↑(kapTop (state p)) + 1 ≤ ↑268435456 * (↑(kapTop (state p) / 268435456) + 1)
    --> c : ↑536870912 - ↑(kapTop (state p) / 268435456) ≤ ↑(536870912 - kapTop (state p) / 268435456)
    rw [kapEnd, sgN_eq, kap]; /-> ⊢ 2 - (if g % 2 = 0 then -1 else 1) * kapR (state p) ≤ dy (if g % 2 = 0 then 536870913 + kapTop (state p) / 268435456 else 536870912 - kapTop (state p) / 268435456) 28 -/ split_ifs <;> reals at b c ⊢ <;> linarith
  --> ⊢ kapEnd (state p) (g % 2) ≤ kapMax (find (20 + zero) ((2 * w + g % 2) / 4) 0) ((2 * w + g % 2) / 2 % 2 + (2 * w + g % 2) % 2 * 2)
  · rw [show (2 * w + g % 2) / 4 = w / 2 by omega]
    --> ⊢ kapEnd (state p) (g % 2) ≤ kapMax (find (20 + zero) (w / 2) 0) …
    exact (congrArg₂ kapEnd (by unfold state; lia) (by omega)).trans_le ((on_find (d := 0) (drop_zero ▸ h)).kapMax (p := H.tail p) (by omega))

theorem Fwd.rough (h : Fwd m none w g X Y v) (k1 : X + dy 4 0 ≤ dy hi 28) (k2 : dy 4 0 - X ≤ dy lo 28) (hc : cw = cutT w)
    (hs : s = min (cw / 4294967296 - lo) 1) (k : max s (cw % 4294967296 - hi) ≠ 0) (hg : g1 = g + s) (hw : w1 = push w s)
    (le : v' ≤ v / z + 2 - dy (kapT (2 * w1 + g1 % 2)) 28) (pos : 0 < m := by decide) : Fwd m none w1 g1 (hen X Y) X v' := by
  have ⟨b, p, pre, l, _, y, h⟩ := h.next
  --> b : Bool;  p : Seq;  pre : Pre w p;  l : m ≤ w ∧ w < 2097152;  left✝ : ∀ j ∈ none, j = leaf p
  --> y : -tol ≤ sg b * (X - cut p)
  --> h : ∀ {v' : ℝ}, v' ≤ v / z + sgN (g + b.toNat) * kap (cons b p) → Fwd m (Option.map (fun x => after x b.toNat) none) (push w b.toNat) (g + b.toNat) (hen X Y) X v'
  subst hc hg hw
  --> hs : s = min (cutT w / 4294967296 - lo) 1;  k : max s (cutT w % 4294967296 - hi) ≠ 0
  --> le : v' ≤ v / z + 2 - dy (kapT (2 * push w s + (g + s) % 2)) 28
  --> ⊢ Fwd m none (push w s) (g + s) (hen X Y) X v'
  obtain rfl := sym_eq ((pre.cutOk l.2).side y k1 k2) hs k
  --> hs : b.toNat = min (cutT w / 4294967296 - lo) 1;  k : max b.toNat (cutT w % 4294967296 - hi) ≠ 0
  --> le : v' ≤ v / z + 2 - dy (kapT (2 * push w b.toNat + (g + b.toNat) % 2)) 28
  --> ⊢ Fwd m none (push w b.toNat) (g + b.toNat) (hen X Y) X v'
  exact h (by linarith [(pre.push' b).kapT_ok (by unfold push trunc; omega) (g + b.toNat)])

theorem xiMul_ok (h : v + 6 ≤ dy y 60) : z * v + 4 ≤ dy (xiMul y) 60 := by
  obtain ⟨-, -, -, -, a, b⟩ := f_z
  --> a : zR ≤ ↑zU * two60;  b : ↑zU * two60 ≤ zR + two60
  rw [xiMul]; rw [zR_eq, two60] at a b; generalize zU = u at *
  --> u : ℕ;  a : z ≤ ↑u * 0.5 ^ 60;  b : ↑u * 0.5 ^ 60 ≤ z + 0.5 ^ 60
  --> ⊢ z * v + 4 ≤ dy (y / 1073741824 * (u / 1073741824) + (y / 1073741824 * (u % 1073741824) + y % 1073741824 * (u / 1073741824)) / 1073741824 + 4611686018427387912 - 6 * u) 60
  have e : y * u = _ := congr($(dm y 1073741824) * $(dm u 1073741824))
  --> e : y * u = (1073741824 * (y / 1073741824) + y % 1073741824) * (1073741824 * (u / 1073741824) + u % 1073741824)
  have := mul_le_mul' (hmod y 1073741824 rfl) (hmod u 1073741824 rfl)
  --> this : y % 1073741824 * (u % 1073741824) ≤ Nat.sub 1073741824 1 * Nat.sub 1073741824 1
  generalize f : _ - 6 * u = r
  --> r : ℕ
  --> f : y / 1073741824 * (u / 1073741824) + (y / 1073741824 * (u % 1073741824) + y % 1073741824 * (u / 1073741824)) / 1073741824 + 4611686018427387912 - 6 * u = r
  --> ⊢ z * v + 4 ≤ dy r 60
  have c := cle (show y * u + 2 ^ 60 * (2 ^ 62 + 6) ≤ 2 ^ 60 * (r + 6 * u) by rw [e]; clear e; norm_num at this; ring_nf at f this ⊢; omega)
  --> c : ↑(y * u + 2 ^ 60 * (2 ^ 62 + 6)) ≤ ↑(2 ^ 60 * (r + 6 * u))
  reals at h c ⊢; /-> h : v + 6 ≤ ↑y / 2 ^ 60;  c : ↑y * ↑u + 5316911983139663498532757268762460160 ≤ 1152921504606846976 * (↑r + 6 * ↑u)  ⊢ z * v + 4 ≤ ↑r / 2 ^ 60 -/ linear_combination mul_le_mul_of_nonneg_left h z_pos.le + (y : ℝ) * a / 2 ^ 60 + 6 * b + c / 2 ^ 120

theorem xiStep_ok (h : v + 4 ≤ dy y 60) (g p) (s : Bool) : z * (v - sgN g * kap (cons s p)) + 4 ≤ dy (xiStep g (kapW (leaf p) s.toNat) y) 60 := by
  have := cast_sub 144115188075855872 (kapW (leaf p) s.toNat)
  --> this : ↑144115188075855872 - ↑(kapW (leaf p) s.toNat) ≤ ↑(144115188075855872 - kapW (leaf p) s.toNat)
  apply xiMul_ok; rw [sgN_eq]; /-> ⊢ v - (if g % 2 = 0 then -1 else 1) * kap (cons s p) + 6 ≤ dy (y + 16 * if g % 2 = 0 then 144115188075855873 + kapW (leaf p) s.toNat else 144115188075855872 - kapW (leaf p) s.toNat) 60 -/ split_ifs <;> reals at h this ⊢ <;> linarith [kapW_ok p s]

def Valid (m D : ℕ) (F : ℕ → ℕ → ℕ) : Prop := ∀ ⦃i w g X Y v hi lo⦄, Fwd m i w g X Y v → X + dy 4 0 ≤ dy hi 28 → dy 4 0 - X ≤ dy lo 28 →
  v + 4 ≤ dy (F (xiRow w g m) (xiCol g hi lo / D)) 28
def Hop (F : ℕ → ℕ → ℕ) (r : ℕ) (v : ℝ) : Prop := v + 4 ≤ dy (r / 4294967296) 28 + z ^ (r / 16777216 % 256) * dy (F (r / 16384 % 1024) (r % 16384)) 28

theorem Hop.of (h : v + 4 ≤ dy y 28 + z ^ k * dy (F m n) 28) (e : y ≤ r / 4294967296 ∧ r / 16777216 % 256 ≤ k ∧ r / 16384 % 1024 = m ∧ r % 16384 = n) : Hop F r v := by
  obtain ⟨a, b, rfl, rfl⟩ := e
  --> a : y ≤ r / 4294967296;  b : r / 16777216 % 256 ≤ k
  --> h : v + 4 ≤ dy y 28 + z ^ k * dy (F (r / 16384 % 1024) (r % 16384)) 28
  exact h.trans (add_le_add (dy_le a _) (mul_le_mul_of_nonneg_right (z_anti b) (dy_nonneg ..)))
theorem Hop.fail (hr : r = 9223372036854775808) (h : v ≤ 2.5) : r ≠ 0 ∧ Hop F r v :=
  ⟨by omega, le_add_of_le_of_nonneg (by norm_num [hr, dy]; linarith) (mul_nonneg (zp _).le (dy_nonneg ..))⟩
theorem Hop.land (hr : r = land w g hi lo) (h : v + 4 ≤ dy (F (xiRow w g 128) (xiCol g hi lo / 131072)) 28) : Hop F r v :=
  .of (y := 0) (k := 0) (h.trans_eq (by rw [pow_zero, one_mul, dy.eq_1 0]; simp; rfl)) (by
    --> ⊢ 0 ≤ r / 4294967296 ∧ r / 16777216 % 256 ≤ 0 ∧ r / 16384 % 1024 = xiRow w g 128 ∧ r % 16384 = xiCol g hi lo / 131072
    have : xiCol g hi lo ≤ 1073741823 := min_le_right ..
    unfold Numerics.land xiRow at *; /-> hr : r = (w % 128 * 2 + g % 2) * 16384 + xiCol g hi lo / 131072;  h : v + 4 ≤ dy (F (w % 128 * 2 + g % 2) (xiCol g hi lo / 131072)) 28  ⊢ 0 ≤ r / 4294967296 ∧ r / 16777216 % 256 ≤ 0 ∧ r / 16384 % 1024 = w % 128 * 2 + g % 2 ∧ r % 16384 = xiCol g hi lo / 131072 -/ omega)
theorem Hop.back (hr : r = hopBack w g y) (h : ∀ r, r = y → Hop F r (v / z + 2 - dy (kapT (2 * w + g % 2)) 28)) : r ≠ 0 ∧ Hop F r v := by
  replace h := h y rfl
  --> h : Hop F y (v / z + 2 - dy (kapT (2 * w + g % 2)) 28)
  rw [hopBack] at hr; rw [Hop] at h
  --> hr : r = (xiMul (y + kapT (2 * w + g % 2) * 4294967296) / 4294967296 + 1) * 4294967296 + (y + 16777216) % 4294967296
  --> h : v / z + 2 - dy (kapT (2 * w + g % 2)) 28 + 4 ≤ dy (y / 4294967296) 28 + z ^ (y / 16777216 % 256) * dy (F (y / 16384 % 1024) (y % 16384)) 28
  have := @xiMul_ok (y + kapT (2 * w + g % 2) * 4294967296) (v / z - z ^ (y / 16777216 % 256) * dy (F (y / 16384 % 1024) (y % 16384)) 28) _
    (by have := cast_div y 4294967296; reals at h this ⊢; /-> h : v / z + 2 - ↑(kapT (2 * w + g % 2)) / 2 ^ 28 + 4 ≤ ↑(y / 4294967296) / 2 ^ 28 + z ^ (y / 16777216 % 256) * (↑(F (y / 16384 % 1024) (y % 16384)) / 2 ^ 28);  this : 4294967296 * ↑(y / 4294967296) ≤ ↑y ∧ ↑y + 1 ≤ 4294967296 * (↑(y / 4294967296) + 1)  ⊢ v / z - z ^ (y / 16777216 % 256) * (↑(F (y / 16384 % 1024) (y % 16384)) / 2 ^ 28) + 6 ≤ (↑y + ↑(kapT (2 * w + g % 2)) * 4294967296) / 2 ^ 60 -/ linarith)
  --> this : z * (v / z - z ^ (y / 16777216 % 256) * dy (F (y / 16384 % 1024) (y % 16384)) 28) + 4 ≤ dy (xiMul (y + kapT (2 * w + g % 2) * 4294967296)) 60
  generalize xiMul _ = a at this hr
  --> a : ℕ
  --> this : z * (v / z - z ^ (y / 16777216 % 256) * dy (F (y / 16384 % 1024) (y % 16384)) 28) + 4 ≤ dy a 60
  --> hr : r = (a / 4294967296 + 1) * 4294967296 + (y + 16777216) % 4294967296
  rw [mul_sub, mul_div_cancel₀ _ z_pos.ne', sub_add_eq_add_sub, sub_le_iff_le_add, ← mul_assoc, ← pow_succ'] at this
  --> this : v + 4 ≤ dy a 60 + z ^ (y / 16777216 % 256 + 1) * dy (F (y / 16384 % 1024) (y % 16384)) 28
  exact ⟨by omega, .of (y := a / 4294967296 + 1) (this.trans (add_le_add (by have := cast_div a 4294967296; reals at this ⊢; linarith) le_rfl)) (by omega)⟩

end
end H
end

section -- H.Table
/-! The tables of strips, and of places in the model. -/
namespace H
open Numerics Fx
noncomputable section
variable {p : Seq} {x : ℤ → ℝ} {σ : ℤ → Bool} {t : ℤ} {st acc hi lo m w g r s y k n j q u stop : ℕ} {i : Option ℕ} {d X Y v : ℝ} {F G : ℕ → ℕ → ℕ}

theorem has_cell (l : m ≤ n) (a : m ≤ v) (b : v ≤ n + 1) : ∃ j : ℕ, (m ≤ j ∧ j ≤ n) ∧ j ≤ v ∧ v ≤ j + 1 := by
  induction n, l using Nat.le_induction with
  --> b : v ≤ ↑m + 1  ⊢ ∃ j, (m ≤ j ∧ j ≤ m) ∧ ↑j ≤ v ∧ v ≤ ↑j + 1
  | base => exact ⟨m, by omega, a, b⟩
  --> ih : v ≤ ↑n + 1 → ∃ j, (m ≤ j ∧ j ≤ n) ∧ ↑j ≤ v ∧ v ≤ ↑j + 1;  b : v ≤ ↑(n + 1) + 1
  --> ⊢ ∃ j, (m ≤ j ∧ j ≤ n + 1) ∧ ↑j ≤ v ∧ v ≤ ↑j + 1
  | succ n l ih => exact (le_total v (n + 1)).elim (fun h => (ih h).imp fun j k => ⟨by omega, k.2⟩) fun h => ⟨n + 1, by omega, by simpa, b⟩

theorem Pre.shorter (h : Pre w p) : Pre (shorter w) p ∧ shorter w ≤ max w 1 := by
  fun_induction Numerics.shorter w generalizing p with
  --> h✝ : x✝ < 4;  h : Pre x✝ p  ⊢ Pre 1 p ∧ 1 ≤ max x✝ 1
  | case1 => simp [pre_small]
  --> k : ¬w < 4
  --> ih : ∀ {p : Seq}, Pre (w / 2) p → Pre (Numerics.shorter (w / 2)) p ∧ Numerics.shorter (w / 2) ≤ max (w / 2) 1
  --> ⊢ Pre (2 * Numerics.shorter (w / 2) + w % 2) p ∧ 2 * Numerics.shorter (w / 2) + w % 2 ≤ max w 1
  | case2 w k ih => have ⟨a, b⟩ := ih h.tail; /-> a : Pre (Numerics.shorter (w / 2)) (H.tail p);  b : Numerics.shorter (w / 2) ≤ max (w / 2) 1 -/ exact ⟨by simpa [((pre_iff (by omega)).1 h).1] using a.cons (p 0), by omega⟩
theorem Word.longer (h : Word n w p) : longer w = 2 ^ n := by
  induction n generalizing w p with (have := h.2; rw [Numerics.longer])
  --> h : Word 0 w p;  this : 2 ^ 0 ≤ w ∧ w < 2 * 2 ^ 0
  --> ⊢ (if w < 2 then 1 else 2 * Numerics.longer (w / 2)) = 2 ^ 0
  | zero => exact if_pos this.2
  --> ih : ∀ {p : Seq} {w : ℕ}, Word n w p → Numerics.longer w = 2 ^ n;  h : Word (n + 1) w p
  --> this : 2 ^ (n + 1) ≤ w ∧ w < 2 * 2 ^ (n + 1)
  --> ⊢ (if w < 2 then 1 else 2 * Numerics.longer (w / 2)) = 2 ^ (n + 1)
  | succ n ih => rw [if_neg (by omega), ih h.tail, pow_succ']
theorem In.addCell (h : In acc d Y) : In (addCell w st j k acc) d Y := by
  have ite {c} [Decidable c] {a b} (h : In a d Y) (g : In b d Y) : In (if c then a else b) d Y := by split_ifs <;> assumption
  fx_open e := addImage.eq_def st j k acc
  --> t0 t1 t2 t3 t4 t5 t6 t7 near ok0 more : ℕ
  --> ht0 : t0 = 268435440 - (134217720 - 8 * (st % 16777216)) - 8 * (st / 16777216 % 16777216)
  --> ht1 : t1 = 684403928 - (321991488 - t0 / 5 - 65520 * (j % 4096)) - 16 * (j % 4096 * (j % 4096)) - 16384 * (k % 4096)
  --> ht2 : t2 = 64 * (st / 281474976710656 % 65536)
  --> ht3 : t3 = 1730074 - (838848 - t2 / 5) - 128 * (j % 4096)
  --> ht4 : t4 = 8 * (33554430 - (33554430 - st / 16777216 % 16777216 - st % 16777216))
  --> ht5 : t5 = 167772163 - (53687088 - t4 / 5)
  --> ht6 : t6 = max (t1 % 268435456) (268435456 - t1 % 268435456) - 134217728
  --> ht7 : t7 = max (t3 % 2097152) (2097152 - t3 % 2097152) - 1048576
  --> hnear : near = 151150592 - (134348799 - t5 % 134217728 - t7 / 8) - t6
  --> hok0 : ok0 = if t1 / 268435456 = 1 ∧ t5 / 134217728 = 1 then 1 else 0
  --> e : addImage st j k acc = if ok0 ≠ 0 then if near < 16777216 then acc else more else widen acc 16777216 16777216
  fx_open f := hmore
  --> t10 t11 t12 t13 t14 t15 t16 t17 t18 hi1 t20 lo1 t22 hi2 lo2 ok1 : ℕ
  --> ht10 : t10 = max (acc / 281474976710656 % 65536) (65536 - acc / 281474976710656 % 65536) - 32768
  --> ht11 : t11 = 17591917543425 - acc / 281474976710656 % 65536 * (t1 % 268435456)
  --> ht12 : t12 = 19360833520 - (17246765008 - t11 / 2048 - 16 * (t1 % 268435456) - 16384 * (j % 4096) - 65536 * (acc / 281474976710656 % 65536))
  --> ht13 : t13 = 113380399590 - acc / 281474976710656 % 65536 * (t3 % 2097152)
  --> ht14 : t14 = 145186720 - (116596627 - t13 / 2048 - 16 * (t3 % 2097152) - 512 * (acc / 281474976710656 % 65536))
  --> ht15 : t15 = t5 % 134217728 * t10;  ht16 : t16 = 2147483635 - (2147483632 - t15 / 2048)
  --> ht17 : t17 = max (t14 % 67108864) (67108864 - t14 % 67108864) - 33554432
  --> ht18 : t18 = 85932900240 - (85932900240 - t17 - 8 * (10737418226 - (10737418226 - t16 % 4294967296 - t12 % 8589934592)))
  --> hhi1 : hi1 = t18 / 64 - 530579455
  --> ht20 : t20 = 85932900240 - (17213423512 - t17 - 8 * (t16 % 4294967296)) - 8 * (t12 % 8589934592)
  --> hlo1 : lo1 = t20 / 64 - 530579454;  ht22 : t22 = 3 * t10
  --> hhi2 : hi2 = 10534913 - (8435712 - t22 / 2 - 2048 * (j % 4096)) - 0
  --> hlo2 : lo2 = 10534913 - (49152 - t22 / 2) - 2048 * (j % 4096)
  --> hok1 : ok1 = if t12 / 8589934592 = 1 ∧ t14 / 67108864 = 1 then 1 else 0
  --> f : more = if ok1 ≠ 0 then widen acc (min hi1 hi2) (min lo1 lo2) else widen acc hi2 lo2
  rw [Numerics.addCell, e, f]; /-> ⊢ In (if st % 281474976710656 = 0 ∨ max j (k + 1) < 819 ∨ 1 < w ∧ wrongSide w (536870912 + (j + 1) * 262144) (1610612736 - j * 262144) ≠ 0 then acc else if ok0 ≠ 0 then if near < 16777216 then acc else if ok1 ≠ 0 then widen acc (min hi1 hi2) (min lo1 lo2) else widen acc hi2 lo2 else widen acc 16777216 16777216) d Y -/ exact ite h (ite (ite h (ite h.mono h.mono)) h.mono)

variable [Checked]

def Trail (k w : ℕ) (x : ℤ → ℝ) (σ : ℤ → Bool) (t : ℤ) : Prop :=
  Orb x ∧ Pre w (past σ t) ∧ (∀ s, t - 1 - k ≤ s → Trap x s) ∧ ∀ i : ℕ, 2 ^ (i + 1) ≤ w → Ok cut x σ (t - 1 - i)
theorem Trail.mono (h : Trail k w x σ t) (p : Pre u (past σ t)) (l : n ≤ k ∧ u ≤ max w 1 := by omega) : Trail n u x σ t :=
  ⟨h.1, p, fun s _ => h.2.2.1 s (by omega), fun i _ => h.2.2.2 i (by have := i.two_pow_pos; /-> this : 0 < 2 ^ i  ⊢ 2 ^ (i + 1) ≤ w -/ omega)⟩
theorem Trail.back (h : Trail (k + 1) w x σ t) : Trail k (max (w / 2) 1) x σ (t - 1) :=
  ⟨h.1, max_rec' (Pre · _) (by simpa using h.2.1.tail) (pre_small one_lt_two _), fun s _ => h.2.2.1 s (by omega),
    fun i _ => by convert h.2.2.2 (i + 1) (by have := i.two_pow_pos; omega) using 1; /-> ⊢ t - 1 - 1 - ↑i = t - 1 - ↑(i + 1) -/ omega⟩

def Strips (k : ℕ) (S : ℕ → ℕ) : Prop :=
  ∀ ⦃w x σ t j⦄, Trail k w x σ t → j < 4096 → AL (x t - colR j) (dy 3 11) → In (S (w * 4096 + j)) (x t - colR j) (x (t - 1))

theorem Strips.step {S S' acc : ℕ → ℕ} {sw : ℕ → ℕ → ℕ → ℕ → ℕ → ℕ} (h : Strips k S)
    (f : ∀ n stop w x acc, sw n stop w x acc = if n ≤ stop then acc else sw (n - 1) stop w x (addCell w (S (max (w / 2) 1 * 4096 + (n - 1))) (n - 1) x acc))
    (e : ∀ i, S' i = let st := S (shorter (i / 4096) * 4096 + i % 4096)
      if i / 4096 < m then S i else sw (lastCol st) (firstCol st) (i / 4096) (i % 4096) (acc i)) : Strips (k + 1) S' := by
  intro w x σ t c tr l hx
  --> w : ℕ;  x : ℤ → ℝ;  σ : ℤ → Bool;  t : ℤ;  c : ℕ;  tr : Trail (k + 1) w x σ t;  l : c < 4096
  --> hx : AL (x t - colR c) (dy 3 11)  ⊢ In (S' (w * 4096 + c)) (x t - colR c) (x (t - 1))
  rw [e, show (w * 4096 + c) / 4096 = w by omega, Nat.mul_add_mod_of_lt l]; dsimp only; split_ifs
  --> h✝ : w < m  ⊢ In (S (w * 4096 + c)) (x t - colR c) (x (t - 1))
  · exact h (tr.mono tr.2.1) l hx
  --> h✝ : ¬w < m
  --> ⊢ In (sw (lastCol (S (shorter w * 4096 + c))) (firstCol (S (shorter w * 4096 + c))) w c (acc (w * 4096 + c))) (x t - colR c) (x (t - 1))
  have ⟨hY, tp⟩ := tr.2.2.1 (t - 1) (by omega); have := abs_le.1 hY
  --> hY : |x (t - 1)| ≤ 2;  tp : -6 / 5 ≤ max (x (t - 1)) (x (t - 1 + 1))
  --> this : -2 ≤ x (t - 1) ∧ x (t - 1) ≤ 2
  have ⟨j, ⟨_, lj⟩, j1, j2⟩ := @has_cell 0 4095 (1024 * (x (t - 1) + 2)) (by omega) (by push_cast; linarith) (by push_cast; /-> ⊢ 1024 * (x (t - 1) + 2) ≤ 4095 + 1 -/ linarith)
  --> j : ℕ;  left✝ : 0 ≤ j;  lj : j ≤ 4095;  j1 : ↑j ≤ 1024 * (x (t - 1) + 2)
  --> j2 : 1024 * (x (t - 1) + 2) ≤ ↑j + 1
  have hy : AL (x (t - 1) - colR j) (dy 1 11) := by unfold colR; reals; /-> ⊢ -(1 / 2 ^ 11) ≤ x (t - 1) - ((2 * ↑j + 1) / 2 ^ 11 - 2 / 2 ^ 0) ∧ x (t - 1) - ((2 * ↑j + 1) / 2 ^ 11 - 2 / 2 ^ 0) ≤ 1 / 2 ^ 11 -/ constructor <;> linarith
  have hz := h tr.back (Nat.lt_succ_of_le lj) (le_dy hy)
  --> hz : In (S (max (w / 2) 1 * 4096 + j)) (x (t - 1) - colR j) (x (t - 1 - 1))
  have hit (acc) : In (addCell w (S (max (w / 2) 1 * 4096 + j)) j c acc) (x t - colR c) (x (t - 1)) := by
    generalize S _ = st at hz ⊢
    --> st : ℕ;  hz : In st (x (t - 1) - colR j) (x (t - 1 - 1))
    --> ⊢ In (addCell w st j c acc) (x t - colR c) (x (t - 1))
    rw [addCell, if_neg]
    --> ⊢ In (addImage st j c acc) (x t - colR c) (x (t - 1))
    · have o := tr.1 (t - 1); rw [sub_add_cancel] at o
      --> o : x t = hen (x (t - 1)) (x (t - 1 - 1))
      rw [o, ← Nat.mod_eq_of_lt l] at hx; rw [← @Nat.mod_eq_of_lt j 4096 (by omega)] at hy hz
      --> hx : AL (hen (x (t - 1)) (x (t - 1 - 1)) - colR (c % 4096)) (dy 3 11)
      --> hy : AL (x (t - 1) - colR (j % 4096)) (dy 1 11)
      --> hz : In st (x (t - 1) - colR (j % 4096)) (x (t - 1 - 1))
      simpa only [← o, Nat.mod_eq_of_lt l] using addImage_ok (acc := acc) rfl hy hz.al hx hY
    --> ⊢ ¬(st % 281474976710656 = 0 ∨ max j (c + 1) < 819 ∨ 1 < w ∧ wrongSide w (536870912 + (j + 1) * 262144) (1610612736 - j * 262144) ≠ 0)
    rintro (e | e | ⟨a, e⟩)
    --> e : st % 281474976710656 = 0  ⊢ False
    · exact hz.ne e
    --> e : max j (c + 1) < 819  ⊢ False
    · have ⟨a, b⟩ : j + 1 ≤ 819 ∧ c + 2 ≤ 819 := by omega
      rify at a b; rw [colR] at hx; reals at hx; rw [sub_add_cancel, le_max_iff] at tp; /-> tp : -6 / 5 ≤ x (t - 1) ∨ -6 / 5 ≤ x t;  a : ↑j + 1 ≤ 819;  b : ↑c + 2 ≤ 819;  hx : -(3 / 2 ^ 11) ≤ x t - ((2 * ↑c + 1) / 2 ^ 11 - 2 / 2 ^ 0) ∧ x t - ((2 * ↑c + 1) / 2 ^ 11 - 2 / 2 ^ 0) ≤ 3 / 2 ^ 11 -/ rcases tp with _ | _ <;> linarith
    --> a : 1 < w;  e : wrongSide w (536870912 + (j + 1) * 262144) (1610612736 - j * 262144) ≠ 0  ⊢ False
    · have := cast_sub 1610612736 (j * 262144)
      --> this : ↑1610612736 - ↑(j * 262144) ≤ ↑(1610612736 - j * 262144)
      rw [wrongSide, ((pre_iff a).1 tr.2.1).1] at e
      --> e : onSide (cutT (trunc (w / 2))) (1 - (past σ t 0).toNat) (536870912 + (j + 1) * 262144) (1610612736 - j * 262144) ≠ 0
      refine e ((tr.2.1.tail.trunc.cutOk (trunc_lt _)).side (X := x (t - 1)) (by simpa [yy] using (tr.2.2.2 0 a).2) ?_ ?_) <;> reals at this ⊢ <;> linarith
  have ⟨p, _⟩ := tr.2.1.shorter; have ⟨a, b⟩ := h (tr.mono p) l hx
  --> p : Pre (shorter w) (past σ t);  right✝ : shorter w ≤ max w 1
  --> a : dy 3 0 + (x (t - 1) - slopeR (S (shorter w * 4096 + c)) * (x t - colR c)) ≤ dy (S (shorter w * 4096 + c) % 16777216) 21
  --> b : dy 3 0 + -(x (t - 1) - slopeR (S (shorter w * 4096 + c)) * (x t - colR c)) ≤ dy (S (shorter w * 4096 + c) / 16777216 % 16777216) 21
  generalize S (shorter w * _ + _) = st at a b ⊢
  --> st : ℕ;  a : dy 3 0 + (x (t - 1) - slopeR st * (x t - colR c)) ≤ dy (st % 16777216) 21
  --> b : dy 3 0 + -(x (t - 1) - slopeR st * (x t - colR c)) ≤ dy (st / 16777216 % 16777216) 21
  --> ⊢ In (sw (lastCol st) (firstCol st) w c (acc (w * 4096 + c))) (x t - colR c) (x (t - 1))
  suffices ∀ n stop acc, In acc (x t - colR c) (x (t - 1)) ∨ stop ≤ j ∧ j < n → In (sw n stop w c acc) (x t - colR c) (x (t - 1)) from this _ _ _ (.inr <| by
    --> this : ∀ (n stop acc : ℕ), In acc (x t - colR c) (x (t - 1)) ∨ stop ≤ j ∧ j < n → In (sw n stop w c acc) (x t - colR c) (x (t - 1))
    --> ⊢ firstCol st ≤ j ∧ j < lastCol st
    have s := amul (slope_le st) hx; reals at a b s
    --> a : 3 / 2 ^ 0 + (x (t - 1) - slopeR st * (x t - colR c)) ≤ ↑(st % 16777216) / 2 ^ 21
    --> b : 3 / 2 ^ 0 + -(x (t - 1) - slopeR st * (x t - colR c)) ≤ ↑(st / 16777216 % 16777216) / 2 ^ 21
    --> s : -(16 * (3 / 2 ^ 11)) ≤ slopeR st * (x t - colR c) ∧ slopeR st * (x t - colR c) ≤ 16 * (3 / 2 ^ 11)
    have : 2048 * j + 2097152 ≤ st % 16777216 + 24 * 2048 ∧ 10485760 ≤ st / 16777216 % 16777216 + 2048 * (j + 25) := by
      constructor <;> apply ule <;> push_cast <;> linarith
    unfold firstCol lastCol; /-> ⊢ (10485760 - st / 16777216 % 16777216) / 2048 - 25 ≤ j ∧ j < min ((st % 16777216 - 2097152) / 2048 + 25) 4096 -/ omega)
  --> ⊢ ∀ (n stop acc : ℕ), In acc (x t - colR c) (x (t - 1)) ∨ stop ≤ j ∧ j < n → In (sw n stop w c acc) (x t - colR c) (x (t - 1))
  intro n stop
  --> n stop : ℕ  ⊢ ∀ (acc : ℕ), …
  induction n using fuel with | _ n ih => ?_
  --> ih : n ≠ 0 → ∀ (acc : ℕ), In acc (x t - colR c) (x (t - 1)) ∨ stop ≤ j ∧ j < n - 1 → In (sw (n - 1) stop w c acc) (x t - colR c) (x (t - 1))
  intro acc k; rw [f]; split_ifs
  --> h : Strips k✝ S
  --> e : ∀ (i : ℕ), S' i = let st := …; if i / 4096 < m then S i else sw (lastCol st) (firstCol st) (i / 4096) (i % 4096) (acc✝ i)
  --> tr : Trail (k✝ + 1) w x σ t;  acc : ℕ;  k : In acc (x t - colR c) (x (t - 1)) ∨ stop ≤ j ∧ j < n
  --> h✝ : n ≤ stop  ⊢ In acc (x t - colR c) (x (t - 1))
  · exact k.resolve_right (by omega)
  --> h : Strips k✝ S
  --> e : ∀ (i : ℕ), S' i = let st := …; if i / 4096 < m then S i else sw (lastCol st) (firstCol st) (i / 4096) (i % 4096) (acc✝ i)
  --> tr : Trail (k✝ + 1) w x σ t;  acc : ℕ;  k : In acc (x t - colR c) (x (t - 1)) ∨ stop ≤ j ∧ j < n
  --> h✝ : ¬n ≤ stop
  --> ⊢ In (sw (n - 1) stop w c (addCell w (S (max (w / 2) 1 * 4096 + (n - 1))) (n - 1) c acc)) (x t - colR c) (x (t - 1))
  exact ih (by omega) _ ((eq_or_ne j (n - 1)).elim (fun e => .inl (e ▸ hit _)) fun _ => k.imp In.addCell (by omega))

theorem strip0_ok : Strips 0 strip0 := fun w x σ t j h _ _ => by
  --> ⊢ In (strip0 (w * 4096 + j)) (x t - colR j) (x (t - 1))
  have := abs_le.1 (h.2.2.1 (t - 1) (by omega)).1
  --> this : -2 ≤ x (t - 1) ∧ x (t - 1) ≤ 2
  norm_num [strip0, In, Lines, slopeR, dy]; /-> ⊢ 3 + x (t - 1) ≤ 5 ∧ 3 ≤ 5 + x (t - 1) -/ constructor <;> linarith
theorem strip_ok : Strips 18 strip := strip0_ok
  |>.step sweep0.eq_def strip1.eq_def
  |>.step sweep1.eq_def strip2.eq_def
  |>.step sweep2.eq_def strip3.eq_def
  |>.step sweep3.eq_def strip4.eq_def
  |>.step sweep4.eq_def strip5.eq_def
  |>.step sweep5.eq_def strip6.eq_def
  |>.step sweep6.eq_def strip7.eq_def
  |>.step sweep7.eq_def strip8.eq_def
  |>.step sweep8.eq_def strip9.eq_def
  |>.step sweep9.eq_def strip10.eq_def
  |>.step sweep10.eq_def strip11.eq_def
  |>.step sweep11.eq_def strip12.eq_def
  |>.step sweep12.eq_def strip13.eq_def
  |>.step sweep13.eq_def strip14.eq_def
  |>.step sweep14.eq_def strip15.eq_def
  |>.step sweep15.eq_def strip16.eq_def
  |>.step sweep16.eq_def strip17.eq_def
  |>.step sweep17.eq_def strip.eq_def

theorem Trail.lines (tr : Trail 18 u x σ t) (wd : Word n w (past σ t)) (ok : ∀ s, t - n - 3 ≤ s → Ok cut x σ s) (l : k < 4096) (lr : r ≤ 16)
    (hx : AL (x t - colR k) (dy (2 * r + 1) 11)) : In (lines r (w * 4096 + k)) (x t - colR k) (x (t - 1)) := by
  have all {st} := Lines.all (st := st) (tr.2.2.1 (t - 1) (by omega)).1 (le_dy (hi' := 33) hx)
  --> all : ∀ {st : ℕ}, Lines st (x t - colR k) (x (t - 1)) 16777215 16777215
  have b := abs_le.1 (tr.2.2.1 t (by omega)).1
  --> b : -2 ≤ x t ∧ x t ≤ 2
  rw [colR] at hx; reals at hx
  --> hx : -((2 * ↑r + 1) / 2 ^ 11) ≤ x t - ((2 * ↑k + 1) / 2 ^ 11 - 2 / 2 ^ 0) ∧ x t - ((2 * ↑k + 1) / 2 ^ 11 - 2 / 2 ^ 0) ≤ (2 * ↑r + 1) / 2 ^ 11
  have ⟨j, lj, j1, j2⟩ := @has_cell (k - r) (min (k + r) 4095) (1024 * (x t + 2)) (by omega)
    (by rcases le_total r k with h | h <;> simp only [Nat.cast_sub, Nat.sub_eq_zero_of_le, h, Nat.cast_zero] <;> linarith)
    (by push_cast [← sub_le_iff_le_add]; /-> ⊢ 1024 * (x t + 2) - 1 ≤ min (↑k + ↑r) 4095 -/ apply le_min <;> linarith)
  --> j : ℕ;  lj : k - r ≤ j ∧ j ≤ min (k + r) 4095;  j1 : ↑j ≤ 1024 * (x t + 2)
  --> j2 : 1024 * (x t + 2) ≤ ↑j + 1
  have hy : AL (x t - colR j) (dy 1 11) := by unfold colR; reals; /-> ⊢ -(1 / 2 ^ 11) ≤ x t - ((2 * ↑j + 1) / 2 ^ 11 - 2 / 2 ^ 0) ∧ x t - ((2 * ↑j + 1) / 2 ^ 11 - 2 / 2 ^ 0) ≤ 1 / 2 ^ 11 -/ constructor <;> linarith
  obtain ⟨h, lh, w3⟩ : ∃ h < 8, Word (n + 3) (w + longer w * (7 + h)) (past σ t) := by
    generalize past σ t = p at wd
    --> p : Seq;  wd : Word n w p  ⊢ ∃ h < 8, Word (n + 3) (w + longer w * (7 + h)) p
    have (i : ℕ) := (p i).toNat_le
    --> this : ∀ (i : ℕ), (p i).toNat ≤ 1
    exact ⟨(p n).toNat + 2 * (p (n + 1)).toNat + 4 * (p (n + 2)).toNat, by linarith [this n, this (n + 1), this (n + 2)], by convert wd.ext.ext.ext using 1; rw [wd.longer]; /-> ⊢ w + 2 ^ n * (7 + ((p n).toNat + 2 * (p (n + 1)).toNat + 4 * (p (n + 2)).toNat)) = w + 2 ^ n * (1 + (p n).toNat) + 2 ^ (n + 1) * (1 + (p (n + 1)).toNat) + 2 ^ (n + 1 + 1) * (1 + (p (n + 1 + 1)).toNat) -/ ring⟩
  have hz := strip_ok ⟨tr.1, w3.1, tr.2.2.1, fun i k => ok _ (by have := (Nat.pow_lt_pow_iff_right one_lt_two).1 (k.trans_lt (w3.2.2.trans_eq (pow_succ' 2 _).symm)); omega)⟩ (by omega) (le_dy hy)
  --> hz : In (strip ((w + longer w * (7 + h)) * 4096 + j)) (x t - colR j) (x (t - 1))
  suffices ∀ m acc, In acc (x t - colR k) (x (t - 1)) ∨ 8 * (j + r - k) + h < m → In (gather m r w k acc) (x t - colR k) (x (t - 1)) by
    --> this : ∀ (m acc : ℕ), In acc (x t - colR k) (x (t - 1)) ∨ 8 * (j + r - k) + h < m → In (gather m r w k acc) (x t - colR k) (x (t - 1))
    rw [Numerics.lines, show (w * 4096 + k) / 4096 = w by omega, Nat.mul_add_mod_of_lt l]; /-> ⊢ In (gather (16 * r + 8 + zero) r w k (strip (if (fun j => strip (shorter w * 4096 + j % 4096) % 281474976710656) (w * 4096 + k) ≠ 0 then w * 4096 + k else if (fun j => strip (shorter w * 4096 + j % 4096) % 281474976710656) (w * 4096 + k - r) ≠ 0 then w * 4096 + k - r else w * 4096 + k + r) / 281474976710656 * 281474976710656)) (x t - colR k) (x (t - 1)) -/ exact this _ _ (.inr (by omega))
  intro m
  --> m : ℕ  ⊢ ∀ (acc : ℕ), …
  induction m using fuel with | _ m ih => ?_
  --> ih : m ≠ 0 → ∀ (acc : ℕ), In acc (x t - colR k) (x (t - 1)) ∨ 8 * (j + r - k) + h < m - 1 → In (gather (m - 1) r w k acc) (x t - colR k) (x (t - 1))
  intro acc c; rw [gather]; split_ifs with m0
  --> acc : ℕ;  c : In acc (x t - colR k) (x (t - 1)) ∨ 8 * (j + r - k) + h < m;  m0 : m = 0
  --> ⊢ In acc (x t - colR k) (x (t - 1))
  · exact c.resolve_right (by omega)
  --> acc : ℕ;  c : In acc (x t - colR k) (x (t - 1)) ∨ 8 * (j + r - k) + h < m;  m0 : ¬m = 0
  --> ⊢ In (gather (m - 1) r w k (merge acc (strip ((w + longer w * (7 + (m - 1) % 8)) * 4096 + (k + (m - 1) / 8 - r) % 4096)) ((m - 1) / 8) r)) (x t - colR k) (x (t - 1))
  refine ih m0 _ (or_iff_not_imp_right.2 fun _ => c.elim (fun h => by simp only [merge]; split_ifs; exacts [h, h.mono]) fun _ => ?_)
  --> x✝¹ : ¬8 * (j + r - k) + h < m - 1;  x✝ : 8 * (j + r - k) + h < m  ⊢ In … (x t - colR k) (x (t - 1))
  have e : (k + (m - 1) / 8 : ℕ) = ((j + r : ℕ) : ℝ) := congrArg _ (by omega)
  rw [show (m - 1) % 8 = h by omega, show (k + (m - 1) / 8 - r) % 4096 = j by omega]
  --> ⊢ In (merge acc (strip ((w + longer w * (7 + h)) * 4096 + j)) ((m - 1) / 8) r) (x t - colR k) (x (t - 1))
  generalize strip _ = st at hz ⊢; generalize (m - 1) / 8 = c at e ⊢
  --> st : ℕ;  hz : In st (x t - colR j) (x (t - 1));  c : ℕ;  e : ↑(k + c) = ↑(j + r)
  --> ⊢ In (merge acc st c r) (x t - colR k) (x (t - 1))
  rw [merge, if_neg hz.ne]; refine Lines.widen ?_ all
  clear * - hz hy e; unfold In Lines slopeR colR at *
  --> hy : AL (x t - (dy (2 * j + 1) 11 - dy 2 0)) (dy 1 11)
  --> hz : dy 3 0 + (x (t - 1) - (dy (st / 281474976710656 % 65536) 11 - dy 16 0) * (x t - (dy (2 * j + 1) 11 - dy 2 0))) ≤ dy (st % 16777216) 21 ∧ dy 3 0 + -(x (t - 1) - (dy (st / 281474976710656 % 65536) 11 - dy 16 0) * (x t - (dy (2 * j + 1) 11 - dy 2 0))) ≤ dy (st / 16777216 % 16777216) 21
  --> ⊢ (long)
  generalize acc / _ % _ = u, st / 281474976710656 % _ = v at hz ⊢
  --> v : ℕ
  --> hz : dy 3 0 + (x (t - 1) - (dy v 11 - dy 16 0) * …) ≤ dy (st % 16777216) 21 ∧ dy 3 0 + -(x (t - 1) - (dy v 11 - dy 16 0) * …) ≤ dy (st / 16777216 % 16777216) 21
  --> ⊢ dy 3 0 + (x (t - 1) - (dy u 11 - dy 16 0) * (x t - (dy (2 * k + 1) 11 - dy 2 0))) ≤ dy (st % 16777216 + (max (u - v) (v - u) / 2 + 1) + (u * r + 32768 * c) - (u * c + 32768 * r)) 21 ∧ dy 3 0 + -(x (t - 1) - (dy u 11 - dy 16 0) * (x t - (dy (2 * k + 1) 11 - dy 2 0))) ≤ dy (st / 16777216 % 16777216 + (max (u - v) (v - u) / 2 + 1) + (u * c + 32768 * r) - (u * r + 32768 * c)) 21
  generalize f : max (u - v) _ / 2 + 1 = d
  --> d : ℕ;  f : max (u - v) (v - u) / 2 + 1 = d
  --> ⊢ … ≤ dy (st % 16777216 + d + (u * r + 32768 * c) - (u * c + 32768 * r)) 21 ∧ … ≤ dy (st / 16777216 % 16777216 + d + (u * c + 32768 * r) - (u * r + 32768 * c)) 21
  have ⟨a, b⟩ : u ≤ v + 2 * d ∧ v ≤ u + 2 * d := by omega
  rify at a b; have := amul (@amk (u - v) (2 * d) (by linarith) (by linarith)) hy
  --> a : ↑u ≤ ↑v + 2 * ↑d;  b : ↑v ≤ ↑u + 2 * ↑d
  --> this : AL ((↑u - ↑v) * (x t - (dy (2 * j + 1) 11 - dy 2 0))) (2 * ↑d * dy 1 11)
  replace e := congr((u - 32768) * $e)
  --> e : (↑u - 32768) * ↑(k + c) = (↑u - 32768) * ↑(j + r)
  reals at this hz e ⊢; constructor <;> grw [← cast_sub] <;> push_cast <;> linarith

theorem Valid.step {h} (V : Valid 128 131072 F) (l : m = 128 ∧ h = 65536 ∨ m = 512 ∧ h = 4096) (H : ∀ q n, let via r := landed r (F (r / 16384 % 1024) (r % 16384))
    G q n = max (if n = 0 then 0 else G q (n - 1)) (max (via (hop (m + q / 2) q n h 0)) (via (hop (m + q / 2) q n h 1)))) : Valid m (2 * h) G := by
  rintro i w g _ _ v hi lo ⟨x, σ, t, lg, rfl, rfl, p, b, -, le⟩ k1 k2
  --> i : Option ℕ;  w g : ℕ;  v : ℝ;  hi lo : ℕ;  x : ℤ → ℝ;  σ : ℤ → Bool;  t : ℤ;  lg : Leg cut x σ t
  --> p : Pre w (past σ t);  b : m ≤ w ∧ m ≤ 512 ∧ w < 2097152;  le : v ≤ xs g σ t
  --> k1 : x t + dy 4 0 ≤ dy hi 28;  k2 : dy 4 0 - x t ≤ dy lo 28
  --> ⊢ v + 4 ≤ dy (G (xiRow w g m) (xiCol g hi lo / (2 * h))) 28
  replace p : Pre (m + xiRow w g m / 2) (past σ t) := by
    rcases l with ⟨rfl, -⟩ | ⟨rfl, -⟩ <;> [apply p.of_mod 7; apply p.of_mod 9] <;> (try unfold xiRow) <;> omega
  have ⟨e, lq⟩ : g % 2 = xiRow w g m % 2 ∧ xiRow w g m < 1024 := by have := @Nat.mod_lt w m; unfold xiRow; /-> this : 0 < m → w % m < m  ⊢ g % 2 = (w % m * 2 + g % 2) % 2 ∧ w % m * 2 + g % 2 < 1024 -/ omega
  generalize xiRow w g m = q at *
  --> q : ℕ;  p : Pre (m + q / 2) (past σ t);  e : g % 2 = q % 2;  lq : q < 1024
  --> ⊢ v + 4 ≤ dy (G q (xiCol g hi lo / (2 * h))) 28
  rw [xs, sgN, e] at le
  --> le : v ≤ (dy (2 * (q % 2)) 0 - dy 1 0) * (z * sg (σ t) * Rs kap σ t)
  have f : Fwd 128 none (m + q / 2) q _ _ v := ⟨x, σ, t, lg, rfl, rfl, p, by omega, nofun, le⟩
  --> f : Fwd 128 none (m + q / 2) q (x t) (x (t - 1)) v
  have bx := abs_le.1 (lg.ok t).1.1
  --> bx : -2 ≤ x t ∧ x t ≤ 2
  obtain ⟨n, ln, c, ec, lc, hx⟩ : ∃ n ≤ xiCol g hi lo / (2 * h), ∃ c, (if q % 2 = 0 then 1073741824 - (2 * n + 1) * h else (2 * n + 1) * h) = c ∧
      c < 1073741824 ∧ AL (x t - (dy c 28 - dy 2 0)) (dy h 28) := by
    have : 2 ^ 28 * (2 + sgN g * x t) - 1 ≤ xiCol g hi lo := by
      rw [xiCol, sgN_eq, Nat.cast_min]; grw [← cast_sub]; /-> ⊢ 2 ^ 28 * (2 + (if g % 2 = 0 then -1 else 1) * x t) - 1 ≤ min (↑(if g % 2 = 0 then lo else hi) - ↑536870912) ↑1073741823 -/ split_ifs <;> reals at k1 k2 ⊢ <;> apply le_min <;> linarith
    have top : xiCol g hi lo ≤ 1073741823 := min_le_right ..
    have d := cast_div (xiCol g hi lo) (2 * h); have bx := abs_le.1 (amul (abs_sgN g) (lg.ok t).1.1)
    --> d : ↑(2 * h) * ↑(xiCol g hi lo / (2 * h)) ≤ ↑(xiCol g hi lo) ∧ ↑(xiCol g hi lo) + 1 ≤ ↑(2 * h) * (↑(xiCol g hi lo / (2 * h)) + 1)
    --> bx : -(1 * 2) ≤ sgN g * x t ∧ sgN g * x t ≤ 1 * 2
    have h0 : (0 : ℝ) < (2 * h : ℕ) := Nat.cast_pos.2 (by omega)
    have ⟨n, ⟨_, ln⟩, a, b⟩ := @has_cell 0 (xiCol g hi lo / (2 * h)) (2 ^ 28 * (2 + sgN g * x t) / (2 * h : ℕ)) bot_le
      (by rw [le_div_iff₀ h0, Nat.cast_zero]; linarith) (by rw [div_le_iff₀ h0]; /-> ⊢ 2 ^ 28 * (2 + sgN g * x t) ≤ (↑(xiCol g hi lo / (2 * h)) + 1) * ↑(2 * h) -/ linarith)
    --> n : ℕ;  left✝ : 0 ≤ n;  ln : n ≤ xiCol g hi lo / (2 * h)
    --> a : ↑n ≤ 2 ^ 28 * (2 + sgN g * x t) / ↑(2 * h);  b : 2 ^ 28 * (2 + sgN g * x t) / ↑(2 * h) ≤ ↑n + 1
    have lt : 0 < (2 * n + 1) * h ∧ (2 * n + 1) * h < 1073741824 := by rcases l with ⟨-, rfl⟩ | ⟨-, rfl⟩ <;> omega
    rw [le_div_iff₀ h0] at a; rw [div_le_iff₀ h0] at b; rw [sgN_eq, e] at a b
    --> a : ↑n * ↑(2 * h) ≤ 2 ^ 28 * (2 + (if q % 2 = 0 then -1 else 1) * x t)
    --> b : 2 ^ 28 * (2 + (if q % 2 = 0 then -1 else 1) * x t) ≤ (↑n + 1) * ↑(2 * h)
    refine ⟨n, ln, _, rfl, by split_ifs <;> omega, ?_⟩
    --> ⊢ AL (x t - (dy (if q % 2 = 0 then 1073741824 - (2 * n + 1) * h else (2 * n + 1) * h) 28 - dy 2 0)) (dy h 28)
    split_ifs at a b ⊢ <;> (try rw [dy, Nat.cast_sub lt.2.le]) <;> reals at a b ⊢ <;> constructor <;> linarith
  refine le_dy ?_ (monotone_nat_of_le_succ (f := G q) (fun n => (le_max_left ..).trans (H q (n + 1)).ge) ln)
  --> ⊢ v + 4 ≤ dy (G q n) 28
  have hz := strip_ok (j := c / 262144) ⟨lg.1, p, fun s _ => (lg.ok s).1, fun i k => lg.ok _ (by have := (Nat.pow_le_pow_iff_right one_lt_two).1 (k.trans (show _ ≤ 2 ^ 10 by omega)); /-> i : ℕ;  k : 2 ^ (i + 1) ≤ m + q / 2;  this : i + 1 ≤ 10  ⊢ t - 80 ≤ t - 1 - ↑i -/ omega)⟩
    (by omega) (by have a := cast_div c 262144; have b := le_dy (hi' := 65536) hx; unfold colR; reals at a b ⊢; /-> a : 262144 * ↑(c / 262144) ≤ ↑c ∧ ↑c + 1 ≤ 262144 * (↑(c / 262144) + 1);  b : -(65536 / 2 ^ 28) ≤ x t - (↑c / 2 ^ 28 - 2 / 2 ^ 0) ∧ x t - (↑c / 2 ^ 28 - 2 / 2 ^ 0) ≤ 65536 / 2 ^ 28  ⊢ -(3 / 2 ^ 11) ≤ x t - ((2 * ↑(c / 262144) + 1) / 2 ^ 11 - 2 / 2 ^ 0) ∧ x t - ((2 * ↑(c / 262144) + 1) / 2 ^ 11 - 2 / 2 ^ 0) ≤ 3 / 2 ^ 11 -/ constructor <;> linarith)
  --> hz : In (strip ((m + q / 2) * 4096 + c / 262144)) (x t - colR (c / 262144)) (x (t - 1))
  have ⟨s, p, pre, lw, _, y, nx⟩ := f.next
  --> s : Bool;  p : Seq;  pre : Pre (m + q / 2) p;  lw : 128 ≤ m + q / 2 ∧ m + q / 2 < 2097152
  --> left✝ : ∀ j ∈ none, j = leaf p;  y : -tol ≤ sg s * (x t - cut p)
  --> nx : ∀ {v' : ℝ}, v' ≤ v / z + sgN (q + s.toNat) * kap (cons s p) → Fwd 128 (Option.map (fun x => after x s.toNat) none) (push (m + q / 2) s.toNat) (q + s.toNat) (hen (x t) (x (t - 1))) (x t) v'
  obtain ⟨ne, k⟩ : hop (m + q / 2) q n h s.toNat ≠ 0 ∧ Hop F (hop (m + q / 2) q n h s.toNat) v := by
    simp only [hop, ec]
    rw [stripAt, min_eq_left (by omega), if_neg (not_or_intro hz.ne (not_not.2 ((pre.cutOk lw.2).side y ?_ ?_)))]
    --> ⊢ takeOff (push (m + q / 2) s.toNat) (q + s.toNat) (strip ((m + q / 2) * 4096 + c / 262144)) c h ≠ 0 ∧ Hop F (takeOff (push (m + q / 2) s.toNat) (q + s.toNat) (strip ((m + q / 2) * 4096 + c / 262144)) c h) v
    · have ⟨W, hW, e⟩ := unit_mul hx
      --> W : ℝ;  hW : AL W (dy 1 0);  e : x t - (dy c 28 - dy 2 0) = dy h 28 * W
      have a := hz.al; have b := @nx (v / z + 2 - dy (kapT (2 * push (m + q / 2) s.toNat + (q + s.toNat) % 2)) 28)
        (by linarith [(pre.push' s).kapT_ok (by unfold push trunc; omega) (q + s.toNat)])
      --> a : AL (x (t - 1) - slopeR (strip ((m + q / 2) * 4096 + c / 262144)) * (x t - colR (c / 262144)) - (dy (strip ((m + q / 2) * 4096 + c / 262144) % 16777216) 22 - dy (strip ((m + q / 2) * 4096 + c / 262144) / 16777216 % 16777216) 22)) (dy (strip ((m + q / 2) * 4096 + c / 262144) % 16777216) 22 + dy (strip ((m + q / 2) * 4096 + c / 262144) / 16777216 % 16777216) 22 - dy 3 0)
      --> b : Fwd 128 (Option.map (fun x => after x s.toNat) none) (push (m + q / 2) s.toNat) (q + s.toNat) (hen (x t) (x (t - 1))) (x t) (v / z + 2 - dy (kapT (2 * push (m + q / 2) s.toNat + (q + s.toNat) % 2)) 28)
      rw [eq_add_of_sub_eq' e] at a b
      --> a : AL (x (t - 1) - … * (dy c 28 - dy 2 0 + dy h 28 * W - colR (c / 262144)) - …) …
      --> b : Fwd 128 … (push (m + q / 2) s.toNat) (q + s.toNat) (hen (dy c 28 - dy 2 0 + dy h 28 * W) (x (t - 1))) (dy c 28 - dy 2 0 + dy h 28 * W) …
      refine takeOff_ok V rfl hW (Y := x (t - 1)) ?_ f.le ?_ <;> rwa [Nat.mod_eq_of_lt lc, @Nat.mod_eq_of_lt h _ (by omega)]
    --> ⊢ x t + dy 4 0 ≤ dy (536870912 + c + h) 28
    all_goals have := cast_sub (1610612736 + h) c; reals at hx this ⊢; linarith
  refine le_dy ?_ (.trans ((show ∀ f : ℕ → ℕ, f s.toNat ≤ max (f 0) (f 1) by cases s <;> simp) fun s => let r := hop (m + q / 2) q n h s
    landed r (F (r / 16384 % 1024) (r % 16384))) ((le_max_right ..).trans (H q n).ge))
  --> ⊢ v + 4 ≤ dy (let r := hop (m + q / 2) q n h s.toNat; landed r (F (r / 16384 % 1024) (r % 16384))) 28
  clear * - ne k; dsimp only; generalize hop .. = r at *
  --> r : ℕ;  ne : r ≠ 0;  k : Hop F r v  ⊢ v + 4 ≤ dy (landed r (F (r / 16384 % 1024) (r % 16384))) 28
  rw [landed, if_neg ne]; refine k.trans ?_
  --> ⊢ dy (r / 4294967296) 28 + z ^ (r / 16777216 % 256) * dy (F (r / 16384 % 1024) (r % 16384)) 28 ≤ dy (r / 4294967296 + zT (r / 16777216 % 256) * (F (r / 16384 % 1024) (r % 16384) / 8 + 1) / 4294967296 + 2) 28
  generalize F .. = y, r / _ % 256 = n
  --> y : ℕ
  --> ⊢ dy (r / 4294967296) 28 + z ^ n * dy y 28 ≤ dy (r / 4294967296 + zT n * (y / 8 + 1) / 4294967296 + 2) 28
  have a := (cast_div y 8).2; have b := (cast_div (zT n * (y / 8 + 1)) 4294967296).2
  --> a : ↑y + 1 ≤ ↑8 * (↑(y / 8) + 1)
  --> b : ↑(zT n * (y / 8 + 1)) + 1 ≤ ↑4294967296 * (↑(zT n * (y / 8 + 1) / 4294967296) + 1)
  reals at a b ⊢; /-> a : ↑y + 1 ≤ 8 * (↑(y / 8) + 1);  b : ↑(zT n) * (↑(y / 8) + 1) + 1 ≤ 4294967296 * (↑(zT n * (y / 8 + 1) / 4294967296) + 1)  ⊢ ↑(r / 4294967296) / 2 ^ 28 + z ^ n * (↑y / 2 ^ 28) ≤ (↑(r / 4294967296) + ↑(zT n * (y / 8 + 1) / 4294967296) + 2) / 2 ^ 28 -/ linear_combination ((y : ℝ) * zT_ok n + (zT n : ℝ) * (a + zero_le_one' ℝ) + 8 * b) / 2 ^ 63

theorem xiT_ok : ∀ k, Valid 128 131072 (xiT k)
  | 0 => fun _ _ _ _ _ _ _ _ h _ _ => by rw [xiT]; norm_num [dy]; /-> ⊢ x✝⁴ + 4 ≤ 13 / 2 -/ linarith [h.le]
  | k + 1 => (xiT_ok k).step (.inl ⟨rfl, rfl⟩) fun q n => by rw [xiT]; simp only [k.succ_ne_zero, if_false, hopT, Nat.add_sub_cancel]

theorem twin_ok {G : ℕ → ℕ → ℕ} {q n a b c d : ℕ} (h : v ≤ dy (G q n) 28) (l : v ≤ 8) (e : g % 2 = 0 ∧ q = c ∧ n = d ∨ g % 2 = 1 ∧ q = a ∧ n = b) :
    v ≤ dy (if g % 2 = 0 then twin (G a b) (G c d) / 4294967296 else twin (G a b) (G c d) % 4294967296) 28 := by
  refine le_dy (show v ≤ dy (min (G q n) 4294967295) 28 by rw [min_def]; split_ifs; exacts [h, l.trans (by norm_num [dy])]) ?_
  --> ⊢ min (G q n) 4294967295 ≤ if g % 2 = 0 then twin (G a b) (G c d) / 4294967296 else twin (G a b) (G c d) % 4294967296
  clear h; unfold twin; /-> ⊢ min (G q n) 4294967295 ≤ if g % 2 = 0 then (min (G a b) 4294967295 + 4294967296 * G c d) / 4294967296 else (min (G a b) 4294967295 + 4294967296 * G c d) % 4294967296 -/ obtain ⟨_, rfl, rfl⟩ | ⟨_, rfl, rfl⟩ := e <;> split_ifs <;> omega

def Ends (w g hi lo : ℕ) (v : ℝ) : Prop := ∀ m, v + 4 ≤ dy (xi w g hi lo m) 28
theorem Fwd.ends (h : Fwd 512 i w g X Y v) (k1 : X + dy 4 0 ≤ dy hi 28) (k2 : dy 4 0 - X ≤ dy lo 28) : Ends w g hi lo v := fun m => by
  --> ⊢ v + 4 ≤ dy (xi w g hi lo m) 28
  have V : Valid 128 131072 xiC := xiT_ok _
  have le : v + 4 ≤ 8 := by linarith [h.le]
  by_cases k : m < 512 <;> simp only [xi, k, if_true, if_false, twinC, twinF] <;>
    [refine twin_ok (V (have ⟨x, σ, t, a, b, c, d, _, f⟩ := h; ⟨x, σ, t, a, b, c, d, by omega, f⟩ : Fwd 128 i w g X Y v) k1 k2) le ?_;
      refine twin_ok (V.step (G := xiF) (.inr ⟨rfl, rfl⟩) (fun q n => by rw [xiF, xiRaw]) h k1 k2) le ?_] <;>
    clear * - <;> simp only [xiRow, xiCol] <;> split_ifs <;> first | contradiction | omega

theorem Fwd.now (h : Fwd 512 i w g X Y v) (k1 : X + dy 4 0 ≤ dy hi 28) (k2 : dy 4 0 - X ≤ dy lo 28) (e : r = xi w g hi lo 0 * 4294967296) : v + 4 ≤ dy r 60 := by
  have := h.ends k1 k2 0; rw [e]; reals at this ⊢; /-> this : v + 4 ≤ ↑(xi w g hi lo 0) / 2 ^ 28  ⊢ v + 4 ≤ ↑(xi w g hi lo 0) * 4294967296 / 2 ^ 60 -/ linarith

theorem Fwd.branch {f : ℕ → ℕ} (h : Fwd 512 (some q) w g X Y v) (hr : r = min n (max (f 0) (f 1))) (k : v + 4 ≤ dy n 60) (k1 : X + dy 4 0 ≤ dy hi 28)
    (k2 : dy 4 0 - X ≤ dy lo 28) (H : ∀ s v r, r = f s → onSide (cutT w) (1 - s) hi lo = 0 → Fwd 512 (some (after q s)) (push w s) (g + s) (hen X Y) X v →
      ∃ y, r = xiStep (g + s) (kapW q s) y ∧ v + 4 ≤ dy y 60) : v + 4 ≤ dy r 60 := by
  have ⟨s, p, pre, l, e, y, h⟩ := h.next
  --> s : Bool;  p : Seq;  pre : Pre w p;  l : 512 ≤ w ∧ w < 2097152;  e : ∀ j ∈ some q, j = leaf p
  --> y : -tol ≤ sg s * (X - cut p)
  --> h : ∀ {v' : ℝ}, v' ≤ v / z + sgN (g + s.toNat) * kap (cons s p) → Fwd 512 (Option.map (fun x => after x s.toNat) (some q)) (push w s.toNat) (g + s.toNat) (hen X Y) X v'
  have ⟨y, a, b⟩ := H _ _ _ rfl ((pre.cutOk l.2).side y k1 k2) (h le_rfl)
  --> y : ℕ;  a : f s.toNat = xiStep (g + s.toNat) (kapW q s.toNat) y
  --> b : v / z + sgN (g + s.toNat) * kap (cons s p) + 4 ≤ dy y 60
  have := xiStep_ok b (g + s.toNat) p s
  --> this : z * (v / z + sgN (g + s.toNat) * kap (cons s p) - sgN (g + s.toNat) * kap (cons s p)) + 4 ≤ dy (xiStep (g + s.toNat) (kapW (leaf p) s.toNat) y) 60
  rw [add_sub_cancel_right, mul_div_cancel₀ _ z_pos.ne', ← e q rfl, ← a] at this
  --> this : v + 4 ≤ dy (f s.toNat) 60
  exact dy_or k this (by cases s <;> simp [hr])

def Follows (x : ℤ → ℝ) (σ : ℤ → Bool) (t : ℤ) (u n : ℕ) : Prop := ∀ j < n, σ (t + (j : ℕ)) = kSeq u j ∧ tol1 < yy cut x σ (t + j)
def Done (x : ℤ → ℝ) (σ : ℤ → Bool) (t : ℤ) (J u q g r : ℕ) : Prop :=
  r < 9223372036854775808 → Follows x σ t u J ∧ (q = leaf (past σ (t + J)) → xs g σ (t + J) + 4 ≤ dy r 60)
def Fol (Q : ℕ → Prop) (n stop u q w g : ℕ) (X Y : ℝ) : Prop := ∃ x σ t, ∃ i J : ℕ, Q = Done x σ t J u q g ∧ X = x (t + i) ∧ Y = x (t + i - 1) ∧
  Leg cut x σ t ∧ Pre w (past σ (t + i)) ∧ Follows x σ t u i ∧ i + n = 248 ∧ J + stop = 248 ∧ i ≤ J ∧ 512 ≤ w ∧ w < 2097152

theorem Fol.fail {Q} (h : Fol Q n stop u q w g X Y) (hr : r = 9223372036854775808) : Q r := by
  obtain ⟨_, _, _, _, _, rfl, -⟩ := h; /-> w✝⁴ : ℤ → ℝ;  w✝³ : ℤ → Bool;  w✝² : ℤ  ⊢ Done w✝⁴ w✝³ w✝² w✝ u q g r -/ exact fun _ => by omega
theorem Fol.last {Q} (h : Fol Q n stop u q w g X Y) (k : ¬n > stop) (H : ∀ v, Fwd 512 (some q) w g X Y v → v + 4 ≤ dy r 60) : Q r := by
  obtain ⟨x, σ, t, i, J, rfl, a, b, l, p, f, _⟩ := h
  --> x : ℤ → ℝ;  σ : ℤ → Bool;  t : ℤ;  i J : ℕ;  a : X = x (t + ↑i);  b : Y = x (t + ↑i - 1)
  --> l : Leg cut x σ t;  p : Pre w (past σ (t + ↑i));  f : Follows x σ t u i
  --> right✝ : i + n = 248 ∧ J + stop = 248 ∧ i ≤ J ∧ 512 ≤ w ∧ w < 2097152  ⊢ Done x σ t J u q g r
  obtain rfl : i = J := by omega
  --> ⊢ Done x σ t i u q g r
  exact fun _ => ⟨f, fun e => H _ ⟨x, σ, _, l.mono (t + i), a, b, p, by omega, by simpa, le_rfl⟩⟩
theorem Fol.step {Q} (h : Fol Q n stop u q w g X Y) (k : n > stop) (k1 : X + dy 4 0 ≤ dy hi 28) (k2 : dy 4 0 - X ≤ dy lo 28)
    (hs : s = kSym u (n - 1)) (o : onSide (cutT w) s hi lo ≠ 0) : Fol Q (n - 1) stop u q (push w s) g (hen X Y) X := by
  obtain ⟨x, σ, t, i, J, e, rfl, rfl, l, p, f, _⟩ := h
  --> x : ℤ → ℝ;  σ : ℤ → Bool;  t : ℤ;  i J : ℕ;  e : Q = Done x σ t J u q g
  --> k1 : x (t + ↑i) + dy 4 0 ≤ dy hi 28;  k2 : dy 4 0 - x (t + ↑i) ≤ dy lo 28;  l : Leg cut x σ t
  --> p : Pre w (past σ (t + ↑i));  f : Follows x σ t u i
  --> right✝ : i + n = 248 ∧ J + stop = 248 ∧ i ≤ J ∧ 512 ≤ w ∧ w < 2097152
  --> ⊢ Fol Q (n - 1) stop u q (push w s) g (hen (x (t + ↑i)) (x (t + ↑i - 1))) (x (t + ↑i))
  rw [show n - 1 = 247 - i by omega, ← kSeq_eq] at hs; subst hs
  --> o : onSide (cutT w) (kSeq u i).toNat hi lo ≠ 0
  --> ⊢ Fol Q (n - 1) stop u q (push w (kSeq u i).toNat) g (hen (x (t + ↑i)) (x (t + ↑i - 1))) (x (t + ↑i))
  have y := onSide_ok _ (by omega) p k1 k2 o
  --> y : tol1 < sg (kSeq u i) * (x (t + ↑i) - Tabs.c (past σ (t + ↑i)))
  have s := sg_eq y ((neg_le_neg tol_lt.le).trans (l.ok (t + i)).2)
  --> s : σ (t + ↑i) = kSeq u i
  rw [← s] at y ⊢
  --> y : tol1 < sg (σ (t + ↑i)) * (x (t + ↑i) - Tabs.c (past σ (t + ↑i)))
  --> ⊢ Fol Q (n - 1) stop u q (push w (σ (t + ↑i)).toNat) g (hen (x (t + ↑i)) (x (t + ↑i - 1))) (x (t + ↑i))
  exact ⟨x, σ, t, i + 1, J, e, by simp [← add_assoc, l.1 _], by simp [← add_assoc], l, by simpa [add_assoc] using p.push,
    Nat.forall_lt_succ_right.2 ⟨f, s, y⟩, by unfold push trunc; /-> ⊢ i + 1 + (n - 1) = 248 ∧ J + stop = 248 ∧ i + 1 ≤ J ∧ 512 ≤ min (2 * w + (σ (t + ↑i)).toNat) (1048576 + (2 * w + (σ (t + ↑i)).toNat) % 1048576) ∧ min (2 * w + (σ (t + ↑i)).toNat) (1048576 + (2 * w + (σ (t + ↑i)).toNat) % 1048576) < 2097152 -/ omega⟩

omit [Checked] in
theorem Tube.param {U G V S} (h : Tube X Y U G V x t) (k : dy 0 0 ≤ S) :
    ∃ a W, AL a (dy 1 0) ∧ AL W (dy 1 0 + S) ∧ x t = X + G * a ∧ x (t - 1) = Y + V * W + U * (G * a) :=
  have ⟨a, ha, e⟩ := unit_mul h.2.1; have ⟨W, hW, f⟩ := unit_mul h.2.2
  ⟨a, W, ha, unit_grow hW (by simpa using k), by linarith, by linear_combination f + U * e⟩

end
end H
end

section -- H.Measure
/-! The linear equation for a correction to the model, and the measure that says when it can be solved. -/
namespace H
open Finset Fx Function Classical
noncomputable section
variable {p q f : Seq} {n m j : ℕ} {h k A : Seq → ℝ} {B V : ℝ} {δ : ℕ → ℝ}

def ind (P : Prop) : ℝ := if P then 1 else 0
@[simp] theorem ind_true : ind True = 1 := by simp [ind]
@[simp] theorem ind_false : ind False = 0 := by simp [ind]
theorem ind_and (P Q) : ind (P ∧ Q) = ind P * ind Q := by by_cases P <;> simp [*]
def cyl (n : ℕ) (p q : Seq) : ℝ := ind (Agree n p q)
def minus : Seq := fun _ => false

@[simp] theorem agree_zero : Agree 0 p q := nofun
@[simp] theorem tail_drop : tail (drop n f) = drop (n + 1) f := by simp [← drop_one]
@[simp] theorem drop_tail : drop n (tail f) = drop (n + 1) f := by simp [← drop_one, add_comm]
@[simp] theorem drop_head : drop n f 0 = f n := rfl
theorem cons_drop : cons (f n) (drop (n + 1) f) = drop n f := by simpa using cons_tail (drop n f)
theorem Agree.drop (a : Agree n p q) (j) : Agree (n - j) (drop j p) (drop j q) := fun i _ => a _ (by omega)
theorem agree_update (b) : Agree n p (update p n b) := fun i k => by simp [k.ne]
theorem Agree.update (a : Agree m p q) (n b) : Agree m (update p n b) (update q n b) := fun i k => by simp [update_apply, a i k]
theorem cyl_loc : Loc n (cyl n p) := fun _ _ a => congrArg ind (propext ⟨(·.trans a), (·.trans a.symm)⟩)
theorem Agree.cyl (a : Agree n p q) : cyl n p = cyl n q := funext fun _ => congrArg ind (propext ⟨a.symm.trans, a.trans⟩)
theorem cyl_succ : cyl (n + 1) p q = ind (p 0 = q 0) * cyl n (tail p) (tail q) := by
  rw [cyl, Agree, Nat.forall_lt_succ_left, ind_and]; /-> ⊢ ind (p 0 = q 0) * ind (∀ m < n, p (m + 1) = q (m + 1)) = ind (p 0 = q 0) * cyl n (tail p) (tail q) -/ rfl

/-- Whether a future is above the point that has the symbols `p (n - 1), …, p 0` and then meets the cut. -/
def abv (p : Seq) : ℕ → Seq → ℝ
  | 0, f => ind (f 0)
  | n + 1, f => ind (f 0) - sg (p n) * ind (p n = f 0) * abv p n (tail f)

theorem abv_minus : ∀ n, abv p n minus = 0
  | 0 => by simp [abv, minus]
  | n + 1 => by simp [abv, minus, show tail minus = minus from rfl, abv_minus n]

variable [Rate]

def eps (f : Seq) (i : ℕ) : ℝ := -(z ^ i * sg (gb f i))
@[simp] theorem eps_zero : eps f 0 = 1 := by simp [eps, gb]
theorem eps_succ : eps f (n + 1) = -(z * sg (f n)) * eps f n := by simp only [eps, sg_gb]; /-> ⊢ -(z ^ (n + 1) * -(sg (gb f n) * sg (f n))) = -(z * sg (f n)) * -(z ^ n * sg (gb f n)) -/ ring

class Tips where
  tip : Seq → Seq
  depth : Seq → ℕ
  loc : ∀ {p q}, Agree (depth p) p q → depth q = depth p ∧ tip q = tip p
  closed : ∀ s p, depth (cons s p) ≤ depth p + 1
  ends : ∀ p, drop 147 (tip p) = minus

export Tips (tip depth)
variable [Tips]

theorem Agree.depth (a : Agree n p q) (l : m ≤ n + 1 := by omega) : depth p < m ↔ depth q < m :=
  ⟨fun k => by rwa [(Tips.loc a.mono).1], fun k => by rwa [(Tips.loc a.symm.mono).1]⟩
theorem depth_drop (p) : ∀ n, depth p ≤ depth (drop n p) + n
  | 0 => by simp
  | n + 1 => by linarith [depth_drop p n, cons_drop ▸ Tips.closed (p n) (drop (n + 1) p)]
theorem depth_app (f p) : ∀ n, depth (app f n p) ≤ depth p + n
  | 0 => le_rfl
  | n + 1 => (Tips.closed _ _).trans (Nat.succ_le_succ (depth_app f p n))

def Dk (k : Seq → ℝ) (q : Seq) : ℝ := R k q (tip (tail q))

def alongTip (A : Seq → ℝ) : (Seq → ℝ) →ₗ[ℝ] Seq → ℝ :=
  .pi fun p => ∑ s, ∑ i ∈ range 147, (z * eps (tip p) i * A (drop i (tip p))) • .proj (app (tip p) i (cons s p))
theorem alongTip_eq : alongTip A h p = ∑ s, ∑ i ∈ range 147, z * eps (tip p) i * A (drop i (tip p)) * h (app (tip p) i (cons s p)) := by
  simp [alongTip]
def TT := alongTip (ind <| · 0)
def DD : (Seq → ℝ) →ₗ[ℝ] Seq → ℝ := .id - TT
theorem DD_eq : DD h = h - TT h := rfl

theorem Bdd.reduce (b : Bdd k B) : DD (fun p => ∑ s, H.R k (cons s p) minus) p = ∑ s, Dk k (cons s p) := by
  have (q f) (n : ℕ) : T k q f n + eps f n * H.R k (app f n q) minus =
      H.R k q minus - ∑ i ∈ range n, z * eps f i * ind (f i) * ∑ s, H.R k (cons s (app f i q)) minus := by
    induction n with
    --> ⊢ T k q f 0 + eps f 0 * H.R k (app f 0 q) minus = H.R k q minus - ∑ i ∈ range 0, …
    | zero => simp [T, app]
    | succ n ih =>
      --> ih : T k q f n + eps f n * H.R k (app f n q) minus = H.R k q minus - ∑ i ∈ range n, z * eps f i * ind (f i = true) * ∑ s, H.R k (cons s (app f i q)) minus
      --> ⊢ T k q f (n + 1) + eps f (n + 1) * H.R k (app f (n + 1) q) minus = H.R k q minus - ∑ i ∈ range (n + 1), …
      have e (q) : H.R k q minus = k q + z * H.R k (cons false q) minus := (b.split q minus 1).trans (by simp [T, H.term, gb, app, minus]; /-> ih : T k q✝ f n + eps f n * H.R k (app f n q✝) minus = H.R k q✝ minus - ∑ i ∈ range n, z * eps f i * ind (f i = true) * ∑ s, H.R k (cons s (app f i q✝)) minus  ⊢ Rn k q minus 1 = H.R k (cons false q) minus ∨ z = 0 -/ exact .inl rfl)
      rw [sum_range_succ, ← sub_sub, ← ih, e (app f n q), T_succ, eps_succ, app, eps]
      --> ⊢ T k q f n - z ^ n * sg (gb f n) * k (app f n q) + -(z * sg (f n)) * -(z ^ n * sg (gb f n)) * H.R k (cons (f n) (app f n q)) minus = T k q f n + -(z ^ n * sg (gb f n)) * (k (app f n q) + z * H.R k (cons false (app f n q)) minus) - z * -(z ^ n * sg (gb f n)) * ind (f n = true) * ∑ s, H.R k (cons s (app f n q)) minus
      cases f n <;> simp <;> ring
  rw [DD_eq, Pi.sub_apply, TT, alongTip_eq, ← sum_sub_distrib]
  --> ⊢ ∑ x, (H.R k (cons x p) minus - ∑ i ∈ range 147, z * eps (tip p) i * ind (drop i (tip p) 0 = true) * ∑ s, H.R k (cons s (app (tip p) i (cons x p))) minus) = ∑ s, Dk k (cons s p)
  exact sum_congr rfl fun s _ => (this ..).symm.trans (by rw [Dk, tail_cons, b.split _ (tip p) 147, Rn, Tips.ends, eps]; /-> s : Bool;  x✝ : s ∈ univ  ⊢ T k (cons s p) (tip p) 147 + -(z ^ 147 * sg (gb (tip p) 147)) * H.R k (app (tip p) 147 (cons s p)) minus = T k (cons s p) (tip p) 147 - z ^ 147 * sg (gb (tip p) 147) * H.R k (app (tip p) 147 (cons s p)) minus -/ ring)

theorem alongTip_step : alongTip (abv p j) (cyl (n + 1) (drop j p)) q = z * (alongTip (abv p (j + 1)) (cyl n (drop (j + 1) p)) q +
    DD (cyl n (drop (j + 1) p)) q + cyl n (drop (j + 1) p) q * (abv p j (tip q) - 1)) := by
  have sh {F : ℕ → ℝ} (e : F 147 = 0) : ∑ i ∈ range 147, F i = ∑ i ∈ range 147, F (i + 1) + F 0 := by
    rw [← sum_range_succ', sum_range_succ _ 147, e, add_zero]
  have (s : Bool) : ∑ i ∈ range 147, z * eps (tip q) i * abv p j (drop i (tip q)) * cyl (n + 1) (drop j p) (app (tip q) i (cons s q)) =
      z * ∑ i ∈ range 147, z * eps (tip q) i * (abv p (j + 1) (drop i (tip q)) - ind (tip q i)) * cyl n (drop (j + 1) p) (app (tip q) i (cons s q)) +
      z * abv p j (tip q) * (ind (p j = s) * cyl n (drop (j + 1) p) q) := by
    rw [sh (by simp [Tips.ends, abv_minus]), mul_sum]
    --> ⊢ ∑ i ∈ range 147, z * eps (tip q) (i + 1) * abv p j (drop (i + 1) (tip q)) * cyl (n + 1) (drop j p) (app (tip q) (i + 1) (cons s q)) + z * eps (tip q) 0 * abv p j (drop 0 (tip q)) * cyl (n + 1) (drop j p) (app (tip q) 0 (cons s q)) = ∑ i ∈ range 147, z * (… * …) + …
    refine congrArg₂ _ (sum_congr rfl fun i _ => ?_) (by simp [cyl_succ, app])
    --> i : ℕ;  x✝ : i ∈ range 147
    --> ⊢ z * eps (tip q) (i + 1) * abv p j (drop (i + 1) (tip q)) * cyl (n + 1) (drop j p) (app (tip q) (i + 1) (cons s q)) = z * (z * eps (tip q) i * (abv p (j + 1) (drop i (tip q)) - ind (tip q i = true)) * cyl n (drop (j + 1) p) (app (tip q) i (cons s q)))
    by_cases e : p j = tip q i <;> simp [cyl_succ, app, abv, eps_succ, e]; /-> e : p j = tip q i  ⊢ z * (z * sg (tip q i) * eps (tip q) i) * abv p j (drop (i + 1) (tip q)) * … = z * (z * eps (tip q) i * (sg (tip q i) * abv p j (drop (i + 1) (tip q))) * cyl n (drop (j + 1) p) (app (tip q) i (cons s q))) -/ ring
  simp only [DD_eq, Pi.sub_apply, TT, alongTip_eq, this, Fintype.sum_bool, mul_sub, sub_mul, sum_sub_distrib, drop_head]
  cases p j <;> simp <;> ring

def folded (A : Seq → ℝ) (q : Seq) (a : ℕ) : ℝ := ∑ s, -sg (gb q a ^^ s) * A (app q a (cons s (tip q))) / z ^ a
def steps (n : ℕ) (p : Seq) (A : Seq → ℝ) (q : Seq) : ℝ :=
  alongTip A (cyl n p) q + ∑ a ∈ range (depth q + 1 - n), cyl n p (drop a q) * folded A q a

theorem steps_succ (h : depth (drop (j + 1) p) < n → abv p j (tip (drop (j + 1) p)) = 1) :
    steps (n + 1) (drop j p) (abv p j) = z • (steps n (drop (j + 1) p) (abv p (j + 1)) + DD (cyl n (drop (j + 1) p))) := by
  funext q
  --> q : Seq  ⊢ steps (n + 1) (drop j p) (abv p j) q = (z • …) q
  simp only [steps, alongTip_step, Pi.smul_apply, Pi.add_apply, Nat.add_sub_add_right, smul_eq_mul]
  --> ⊢ z * ((alongTip (abv p (j + 1))) (cyl n (drop (j + 1) p)) q + DD (cyl n (drop (j + 1) p)) q + cyl n (drop (j + 1) p) q * (abv p j (tip q) - 1)) + ∑ x ∈ range (depth q - n), cyl (n + 1) (drop j p) (drop x q) * folded (abv p j) q x = z * ((alongTip (abv p (j + 1))) (cyl n (drop (j + 1) p)) q + ∑ a ∈ range (depth q + 1 - n), cyl n (drop (j + 1) p) (drop a q) * folded (abv p (j + 1)) q a + DD (cyl n (drop (j + 1) p)) q)
  rcases lt_or_ge (depth q) n with l | l
  --> l : depth q < n
  · rw [Nat.sub_eq_zero_of_le l, Nat.sub_eq_zero_of_le l.le]
    --> ⊢ … + ∑ x ∈ range 0, … = z * (… + ∑ a ∈ range 0, … + DD (cyl n (drop (j + 1) p)) q)
    by_cases a : Agree n (drop (j + 1) p) q
    --> a : Agree n (drop (j + 1) p) q
    · simp [← (Tips.loc (a.symm.mono l.le)).2, h (a.depth.2 l)]
    --> a : ¬Agree n (drop (j + 1) p) q
    · simp [cyl, a]
  --> l : n ≤ depth q
  have e0 : folded (abv p (j + 1)) q 0 = abv p j (tip q) - 1 := by cases e : p j <;> simp [folded, gb, app, abv, e]; /-> e : p j = false  ⊢ abv p j (tip q) + -1 = abv p j (tip q) - 1 -/ ring
  have e (a) : cyl (n + 1) (drop j p) (drop a q) * folded (abv p j) q a = z * (cyl n (drop (j + 1) p) (drop (a + 1) q) * folded (abv p (j + 1)) q (a + 1)) := by
    have := z_pos
    --> this : 0 < z
    simp only [cyl_succ, folded, gb, app, abv, drop_head]
    --> ⊢ ind (p j = q a) * cyl n (tail (drop j p)) (tail (drop a q)) * ∑ s, -sg (gb q a ^^ s) * abv p j (app q a (cons s (tip q))) / z ^ a = z * (… * ∑ s, -sg (gb q a ^^ q a ^^ s) * (ind (cons (q a) (app q a (cons s (tip q))) 0 = true) - sg (p j) * ind (p j = cons (q a) (app q a (cons s (tip q))) 0) * abv p j (tail (cons (q a) (app q a (cons s (tip q)))))) / z ^ (a + 1))
    cases p j <;> cases q a <;> simp <;> field_simp <;> ring_nf <;> simp
  simp only [Nat.succ_sub l, sum_range_succ', e0, e, ← mul_sum, drop_zero]; /-> ⊢ … + z * ∑ i ∈ range (depth q - n), cyl n (drop (j + 1) p) (drop (i + 1) q) * folded (abv p (j + 1)) q (i + 1) = z * (… + (∑ i ∈ range (depth q - n), cyl n (drop (j + 1) p) (drop (i + 1) q) * folded (abv p (j + 1)) q (i + 1) + cyl n (drop (j + 1) p) q * (abv p j (tip q) - 1)) + DD (cyl n (drop (j + 1) p)) q) -/ ring

def stair (n : ℕ) (p : Seq) := steps 0 p (abv p n)
def errs (n : ℕ) (p : Seq) := ∑ i ∈ range (n + 1), z ^ i • DD (cyl (n - i) (drop i p))

theorem cyl_eq (h : ∀ j, depth (drop (j + 1) p) + (j + 1) < n → abv p j (tip (drop (j + 1) p)) = 1) :
    ind (depth p < n) • cyl n p = z ^ n • stair n p + errs n p := by
  suffices ∀ j ≤ n, ind (depth p < n) • cyl n p = z ^ j • steps (n - j) (drop j p) (abv p j) + ∑ i ∈ range (j + 1), z ^ i • DD (cyl (n - i) (drop i p)) by
    --> this : ∀ j ≤ n, ind (depth p < n) • cyl n p = z ^ j • steps (n - j) (drop j p) (abv p j) + ∑ i ∈ range (j + 1), z ^ i • DD (cyl (n - i) (drop i p))
    rw [this n le_rfl, Nat.sub_self]; unfold stair steps; rw [(@agree_zero _ p).cyl]; /-> ⊢ (z ^ n • fun q => (alongTip (abv p n)) (cyl 0 p) q + ∑ a ∈ range (depth q + 1 - 0), cyl 0 p (drop a q) * folded (abv p n) q a) + ∑ i ∈ range (n + 1), z ^ i • DD (cyl (n - i) (drop i p)) = (z ^ n • fun q => (alongTip (abv p n)) (cyl 0 p) q + ∑ a ∈ range (depth q + 1 - 0), cyl 0 p (drop a q) * folded (abv p n) q a) + errs n p -/ rfl
  intro j l
  --> j : ℕ;  l : j ≤ n
  induction j with
  | zero =>
    --> l : 0 ≤ n
    --> ⊢ ind (depth p < n) • cyl n p = z ^ 0 • steps (n - 0) (drop 0 p) (abv p 0) + ∑ i ∈ range (0 + 1), z ^ i • DD (cyl (n - i) (drop i p))
    have e (q a) : folded (abv p 0) q a = if a = 0 then -1 else 0 := by cases a <;> simp [folded, abv, app, gb, neg_div]
    funext q
    --> q : Seq  ⊢ (ind (depth p < n) • cyl n p) q = (… + …) q
    simp [steps, e, DD_eq, show alongTip (abv p 0) = TT from rfl]
    --> ⊢ ind (depth p < n) * cyl n p q = (TT (cyl n p) q + if n ≤ depth q then -cyl n p q else 0) + (cyl n p q - TT (cyl n p) q)
    by_cases a : Agree n p q
    --> a : Agree n p q
    · rw [a.depth]; rcases lt_or_ge (depth q) n with l | l <;> [simp [l, l.not_ge]; simp [l, l.not_gt]]; /-> l : n ≤ depth q  ⊢ 0 = TT (cyl n p) q + -cyl n p q + (cyl n p q - TT (cyl n p) q) -/ ring
    --> a : ¬Agree n p q
    · simp [cyl, a]
  --> ih : j ≤ n → ind (depth p < n) • cyl n p = z ^ j • steps (n - j) (drop j p) (abv p j) + ∑ i ∈ range (j + 1), z ^ i • DD (cyl (n - i) (drop i p))
  --> l : j + 1 ≤ n
  --> ⊢ ind (depth p < n) • cyl n p = z ^ (j + 1) • steps (n - (j + 1)) (drop (j + 1) p) (abv p (j + 1)) + ∑ i ∈ range (j + 1 + 1), z ^ i • DD (cyl (n - i) (drop i p))
  | succ j ih => rw [ih (by omega), show n - j = n - (j + 1) + 1 by omega, steps_succ fun _ => h j (by omega), sum_range_succ _ (j + 1)]; /-> ⊢ z ^ j • z • (… + DD (cyl (n - (j + 1)) (drop (j + 1) p))) + ∑ i ∈ range (j + 1), z ^ i • DD (cyl (n - i) (drop i p)) = z ^ (j + 1) • steps (n - (j + 1)) (drop (j + 1) p) (abv p (j + 1)) + (∑ x ∈ range (j + 1), z ^ x • DD (cyl (n - x) (drop x p)) + z ^ (j + 1) • DD (cyl (n - (j + 1)) (drop (j + 1) p))) -/ module

theorem DD_cyl (l : n ≤ depth p) : DD (cyl n p) = -z ^ n • (stair n p - if n = 0 then 0 else stair (n - 1) (tail p)) := by
  have e {n p} (l : n ≤ depth p) : 0 = z ^ n • stair n p + errs n p := by
    simpa [l.not_gt] using cyl_eq (n := n) (p := p) fun j _ => by have := depth_drop p (j + 1); /-> j : ℕ;  x✝ : depth (drop (j + 1) p) + (j + 1) < n;  this : depth p ≤ depth (drop (j + 1) p) + (j + 1)  ⊢ abv p j (tip (drop (j + 1) p)) = 1 -/ omega
  rcases n with _ | n
  --> l : 0 ≤ depth p  ⊢ DD (cyl 0 p) = -z ^ 0 • (stair 0 p - if 0 = 0 then 0 else stair (0 - 1) (tail p))
  · simpa [errs, eq_neg_iff_add_eq_zero, add_comm] using (e l).symm
  --> l : n + 1 ≤ depth p
  --> ⊢ DD (cyl (n + 1) p) = -z ^ (n + 1) • (stair (n + 1) p - if n + 1 = 0 then 0 else stair (n + 1 - 1) (tail p))
  have : errs (n + 1) p = z • errs n (tail p) + DD (cyl (n + 1) p) := by rw [errs, sum_range_succ']; /-> ⊢ ∑ k ∈ range (n + 1), z ^ (k + 1) • DD (cyl (n + 1 - (k + 1)) (drop (k + 1) p)) + z ^ 0 • DD (cyl (n + 1 - 0) (drop 0 p)) = … -/ simp [errs, smul_sum, pow_succ', mul_smul]
  rw [if_neg (by omega), Nat.add_sub_cancel]
  --> ⊢ DD (cyl (n + 1) p) = -z ^ (n + 1) • (stair (n + 1) p - stair n (tail p))
  linear_combination (norm := module) z • @e n (tail p) (by linarith [drop_one ▸ depth_drop p 1]) - e l - this

def Meas (n : ℕ) (h : Seq → ℝ) : Prop := ∀ ⦃p q⦄, Agree n p q → Agree (depth p) p q → h p = h q
theorem Loc.meas (l : Loc n h) : Meas n h := fun _ _ a _ => l a

theorem Meas.along (l : Meas (n + 1) h) : Meas n (alongTip A h) := fun p q a b => by
  --> ⊢ (alongTip A) h p = (alongTip A) h q
  simp only [alongTip_eq, Tips.loc b]; congr! 3 with s _ i
  --> s : Bool;  a✝¹ : s ∈ univ;  i : ℕ;  a✝ : i ∈ range 147
  --> ⊢ h (app (tip p) i (cons s p)) = h (app (tip p) i (cons s q))
  exact l ((a.cons s).app _ i).mono (((b.cons s).app _ i).mono (by grw [depth_app, Tips.closed]))

theorem meas_stair : Meas 0 (stair n p) := fun q r a b => by
  --> ⊢ stair n p q = stair n p r
  refine congrArg₂ (· + ·) (Meas.along (fun _ _ _ _ => cyl_loc agree_zero) a b) (sum_congr (by rw [(Tips.loc b).1]) fun i k => ?_)
  --> i : ℕ;  k : i ∈ range (depth r + 1 - 0)
  --> ⊢ cyl 0 p (drop i q) * folded (abv p n) q i = cyl 0 p (drop i r) * folded (abv p n) r i
  have := b.mono ((Tips.loc b).1 ▸ mem_range_succ_iff.1 k)
  --> this : Agree i q r
  simp [cyl, folded, this.gb, this.app_eq, Tips.loc b]

abbrev Dual := (Seq → ℝ) →ₗ[ℝ] ℝ

def Steady (μ : Dual) (n : ℕ) (V : ℝ) (δ : ℕ → ℝ) : Prop :=
  (∀ {h B}, Meas n h → Bdd h B → |μ (DD h)| ≤ V * B) ∧ ∀ m p, m ≤ max n (depth p) → |μ (DD (cyl m p))| ≤ z ^ m * δ m

theorem Steady.succ {μ} (s : Steady μ n V δ) (slow : 25 * δ n ≤ 34 * δ (n + 1)) : ∃ ν, Steady ν (n + 1) V δ ∧ ∀ h, Meas n h → ν h = μ h := by
  obtain ⟨E, hE⟩ : ∃ E : (Seq → ℝ) →ₗ[ℝ] Seq → ℝ, ∀ h p, E h p = if depth p < n + 1 then (h (update p n true) + h (update p n false)) / 2 else h p :=
    ⟨.pi fun p => if depth p < n + 1 then (2⁻¹ : ℝ) • ∑ b, .proj (update p n b) else .proj p, fun h p => by rw [LinearMap.pi_apply]; split_ifs <;> simp; /-> h : Seq → ℝ;  p : Seq;  h✝ : depth p < n + 1  ⊢ 2⁻¹ * h (update p n true) + 2⁻¹ * h (update p n false) = (h (update p n true) + h (update p n false)) / 2 -/ ring⟩
  have same (h) (l : Meas n h) : (μ ∘ₗ (TT + DD ∘ₗ E)) h = μ h := by
    have : E h = h := funext fun p => by rw [hE]; split_ifs; rw [← l (agree_update _), ← l (agree_update _)]; simp; /-> p : Seq;  h✝ : depth p < n + 1  ⊢ Agree (depth p) p (update p n false) -/ all_goals first | rfl | exact (agree_update _).mono
    simp [this, DD_eq]
  have dd {h} (l : Meas (n + 1) h) : (μ ∘ₗ (TT + DD ∘ₗ E)) (DD h) = μ (DD (E h)) := by rw [DD_eq, map_sub, same (TT h) l.along]; /-> ⊢ (μ ∘ₗ (TT + DD ∘ₗ E)) h - μ (TT h) = μ (DD (E h)) -/ simp
  refine ⟨_, ⟨fun {h B} l b => (congrArg _ (dd l)).trans_le (s.1 (fun ⦃p q⦄ a d => ?_) fun p => ?_), fun m p l => ?_⟩, same⟩
  --> h : Seq → ℝ;  B : ℝ;  l : Meas (n + 1) h;  b : Bdd h B;  p q : Seq;  a : Agree n p q
  --> d : Agree (depth p) p q  ⊢ E h p = E h q
  · simp only [hE, Tips.loc d]; split_ifs with k
    --> k : depth p < n + 1
    --> ⊢ (h (update p n true) + h (update p n false)) / 2 = (h (update q n true) + h (update q n false)) / 2
    · have e (b) : Agree (n + 1) (update p n b) (update q n b) := agree_succ.2 ⟨a.update n b, by simp⟩
      simp only [fun b => l (e b) ((e b).mono ((agree_update b).depth.1 k).le)]
    --> k : ¬depth p < n + 1  ⊢ h p = h q
    · exact l d.mono d
  --> h : Seq → ℝ;  B : ℝ;  l : Meas (n + 1) h;  b : Bdd h B;  p : Seq  ⊢ |E h p| ≤ B
  · rw [hE]; split_ifs
    --> h✝ : depth p < n + 1  ⊢ |(h (update p n true) + h (update p n false)) / 2| ≤ B
    exacts [by grw [abs_div, abs_add_le, b _, b _]; simp, b p]
  --> m : ℕ;  p : Seq;  l : m ≤ max (n + 1) (depth p)
  --> ⊢ |(μ ∘ₗ (TT + DD ∘ₗ E)) (DD (cyl m p))| ≤ z ^ m * δ m
  rw [@dd (cyl m p) fun q r a d => congrArg ind (propext ?_)]
  --> ⊢ |μ (DD (E (cyl m p)))| ≤ z ^ m * δ m
  · by_cases k : m = n + 1 ∧ depth p < n + 1
    --> k : m = n + 1 ∧ depth p < n + 1
    · obtain ⟨rfl, k⟩ := k
      --> k : depth p < n + 1;  l : n + 1 ≤ max (n + 1) (depth p)
      --> ⊢ |μ (DD (E (cyl (n + 1) p)))| ≤ z ^ (n + 1) * δ (n + 1)
      have e : E (cyl (n + 1) p) = (2⁻¹ : ℝ) • cyl n p := funext fun q => by
        --> q : Seq  ⊢ E (cyl (n + 1) p) q = (2⁻¹ • cyl n p) q
        have (b : Bool) : Agree n p (update q n b) ↔ Agree n p q := ⟨(·.trans (agree_update b).symm), (·.trans (agree_update b))⟩
        simp only [hE, cyl, agree_succ, this, Pi.smul_apply]
        --> ⊢ (if depth q < n + 1 then (ind (Agree n p q ∧ p n = update q n true n) + ind (Agree n p q ∧ p n = update q n false n)) / 2 else ind (Agree n p q ∧ p n = q n)) = 2⁻¹ • ind (Agree n p q)
        by_cases a : Agree n p q
        --> a : Agree n p q
        exacts [by cases p n <;> simp [a, a.depth.1 k], by simp [a]]
      have := s.2 n p (by omega)
      --> this : |μ (DD (cyl n p))| ≤ z ^ n * δ n
      simp [e, pow_succ]; /-> ⊢ 2⁻¹ * |μ (DD (cyl n p))| ≤ z ^ n * z * δ (n + 1) -/ nlinarith [Rate.lo, abs_nonneg (μ (DD (cyl n p))), mul_le_mul_of_nonneg_left slow (mul_pos (zp n) z_pos).le]
    --> k : ¬(m = n + 1 ∧ depth p < n + 1)
    convert s.2 m p (by omega); funext q
    --> q : Seq  ⊢ E (cyl m p) q = cyl m p q
    rw [hE]; split_ifs with j; swap; /-> j : ¬depth q < n + 1  ⊢ cyl m p q = cyl m p q -/ rfl
    --> j : depth q < n + 1  ⊢ (cyl m p (update q n true) + cyl m p (update q n false)) / 2 = cyl m p q
    suffices ∀ b, cyl m p (update q n b) = cyl m p q by simp [this]
    refine fun b => (le_or_gt m n).elim (fun _ => cyl_loc (agree_update b).symm.mono) fun _ => ?_
    --> b : Bool;  x✝ : n < m
    have {r} (a : Agree n q r) : ¬Agree m p r := fun d => by have := (a.trans d.symm.mono).depth.1 j; /-> r : Seq;  a : Agree n q r;  d : Agree m p r;  this : depth p < n + 1  ⊢ False -/ omega
    simp [cyl, this .rfl, this (agree_update b)]
  --> q r : Seq;  a : Agree (n + 1) q r;  d : Agree (depth q) q r  ⊢ Agree m p q ↔ Agree m p r
  · have {q r} (a : Agree (n + 1) q r) (d : Agree (depth q) q r) (e : Agree m p q) : Agree m p r :=
      e.trans ((le_max_iff.1 l).elim (a.mono ·) fun k => d.mono (not_lt.1 (mt e.depth.2 k.not_gt)))
    exact ⟨this a d, this a.symm ((Tips.loc d).1 ▸ d.symm)⟩

theorem Steady.lift {μ} (s : Steady μ 0 V δ) (slow : ∀ n < 80, 25 * δ n ≤ 34 * δ (n + 1)) : ∀ n ≤ 80, ∃ ν, Steady ν n V δ ∧ ∀ h, Meas 0 h → ν h = μ h
  | 0, _ => ⟨μ, s, fun _ _ => rfl⟩
  | n + 1, l => have ⟨_, s, e⟩ := s.lift slow n (by omega); (s.succ (slow n l)).imp fun _ k => ⟨k.1, fun h l => (k.2 h fun _ _ _ => l agree_zero).trans (e h l)⟩

theorem Steady.mass {μ} (s : Steady μ 80 V δ) (d : depth p < n) (l : n ≤ 80)
    (h : ∀ j, depth (drop (j + 1) p) + (j + 1) < n → abv p j (tip (drop (j + 1) p)) = 1) :
    AL (μ (cyl n p) - z ^ n * μ (stair n p)) (z ^ n * ∑ i ∈ range (n + 1), δ i) := by
  have e := congrArg μ (cyl_eq h)
  --> e : μ (ind (depth p < n) • cyl n p) = μ (z ^ n • stair n p + errs n p)
  simp [d, errs] at e
  --> e : μ (cyl n p) = z ^ n * μ (stair n p) + ∑ x ∈ range (n + 1), z ^ x * μ (DD (cyl (n - x) (drop x p)))
  rw [e, add_sub_cancel_left, ← sum_range_reflect δ, mul_sum]; refine (abs_sum_le_sum_abs ..).trans (sum_le_sum fun i k => ?_)
  --> i : ℕ;  k : i ∈ range (n + 1)
  --> ⊢ |z ^ i * μ (DD (cyl (n - i) (drop i p)))| ≤ z ^ n * δ (n + 1 - 1 - i)
  rw [← pow_mul_pow_sub z (mem_range_succ_iff.1 k), mul_assoc]; /-> ⊢ |z ^ i * μ (DD (cyl (n - i) (drop i p)))| ≤ z ^ i * (z ^ (n - i) * δ (n + 1 - 1 - i)) -/ exact amul (abs_of_pos (zp i)).le (s.2 (n - i) _ (by omega))

def pad (v : Fin n → Bool) : Seq := fun i => if h : i < n then v ⟨i, h⟩ else false
omit [Rate] [Tips] in
theorem agree_pad (n p) : Agree n p (pad fun i : Fin n => p i) := fun i k => by simp [pad, k]
omit [Rate] [Tips] in
theorem Loc.max (l : Loc n k) : ∃ q, Bdd k |k q| :=
  (Finite.exists_max fun v : Fin n → Bool => |k (pad v)|).elim fun v h => ⟨pad v, fun p => l (agree_pad n p) ▸ h _⟩

theorem Steady.solve {μ G g W} {ℓ : Dual} (s : Steady μ 80 V δ) (B0 : 0 < B) (W0 : 0 < W) (loc : Loc 80 tip)
    (prior : ∀ k N, 0 < N → Loc 81 k → Bdd k N → ℓ k = 0 → Bdd (Dk k) (N / B) → ∀ q, |k q| < N)
    (mass : 3.2 * V * B < μ 1) (lG : Loc 81 G) (bG : Bdd G W) (sum : ∀ p, ∑ s, G (cons s p) = g p) (neg : μ g ≤ -6.4 * V * B * W) :
    ∃ k, Loc 81 k ∧ Bdd k (B * W) ∧ Bdd (Dk k) W ∧ G ≤ Dk k := by
  have key {k e} (l : Loc 81 k) (z : ℓ k = 0) (b : Bdd (Dk k) e) : Bdd k (B * e) ∧ |μ fun p => ∑ s, Dk k (cons s p)| ≤ V * (6.4 * (B * e)) := by
    have ⟨q, m⟩ := l.max
    --> q : Seq;  m : Bdd k |k q|
    have b : Bdd k (B * e) := fun p => (m p).trans <| not_lt.1 fun g =>
      (prior k _ ((mul_nonneg B0.le b.nonneg).trans_lt g) l m z (fun p => (b p).trans ((le_div_iff₀' B0).2 g.le)) q).false
    simp only [← b.reduce]
    --> ⊢ Bdd k (B * e) ∧ |μ fun p => DD (fun p => ∑ s, R k (cons s p) minus) p| ≤ V * (6.4 * (B * e))
    exact ⟨b, s.1 (fun p q a _ => by simp only [l.R (a.cons _)]) fun p => by rw [Fintype.sum_bool]; /-> p : Seq  ⊢ |R k (cons true p) minus + R k (cons false p) minus| ≤ 6.4 * (B * e) -/ exact ale (aadd (b.R ..) (b.R ..)) (by linarith)⟩
  have smul (a : ℝ) (k q) : Dk (a • k) q = a * Dk k q := by simp only [Dk, R, ← tsum_mul_left]; congr; funext i; simp [term]; /-> i : ℕ  ⊢ z ^ i * sg (gb (tip (tail q)) i) * (a * k (app (tip (tail q)) i q)) = a * (z ^ i * sg (gb (tip (tail q)) i) * k (app (tip (tail q)) i q)) -/ ring
  let X : ((Fin 81 → Bool) → ℝ) →ₗ[ℝ] Seq → ℝ := .funLeft ℝ ℝ fun p i => p i
  have lX (v) : Loc 81 (X v) := fun p q a => congrArg v (funext fun i => a i i.2)
  have lD (v) : Loc 81 (Dk (X v)) := fun p q a => by rw [Dk, loc a.tail, (lX v).R a, Dk]
  let L : _ × ℝ →ₗ[ℝ] ((Fin 81 → Bool) → ℝ) × ℝ := ⟨⟨fun v => (fun p => Dk (X v.1) (pad p) + v.2, ℓ (X v.1)), fun u v => by
    --> u v : ((Fin 81 → Bool) → ℝ) × ℝ
    --> ⊢ (fun p => Dk (X (u + v).1) (pad p) + (u + v).2, ℓ (X (u + v).1)) = (fun p => Dk (X u.1) (pad p) + u.2, ℓ (X u.1)) + (fun p => Dk (X v.1) (pad p) + v.2, ℓ (X v.1))
    ext <;> simp [Dk, (lX u.1).max.choose_spec.R_add (lX v.1).max.choose_spec]; ring⟩, fun a v => by ext <;> simp [smul, mul_add]⟩
  have sol {v c G} (l : Loc 81 G) (e : L (v, c) = (G ∘ pad, 0)) : ℓ (X v) = 0 ∧ ∀ q, Dk (X v) q = G q - c :=
    ⟨congr($e.2), fun q => by rw [lD v (agree_pad 81 q), l (agree_pad 81 q)]; /-> lG : Loc 81 G✝;  bG : Bdd G✝ W;  sum : ∀ (p : Seq), ∑ s, G✝ (cons s p) = g p;  v : (Fin 81 → Bool) → ℝ;  c : ℝ;  l : Loc 81 G;  e : L (v, c) = (G ∘ pad, 0);  q : Seq  ⊢ Dk (X v) (pad fun i => q ↑i) = G (pad fun i => q ↑i) - c -/ exact eq_sub_of_add_eq congr($e.1 _)⟩
  have inj : Injective L := (injective_iff_map_eq_zero L).2 fun (v, c) e => by
    --> x✝ : ((Fin 81 → Bool) → ℝ) × ℝ;  v : (Fin 81 → Bool) → ℝ;  c : ℝ;  e : L (v, c) = 0  ⊢ (v, c) = 0
    have ⟨z, e⟩ := sol (G := 0) (fun _ _ _ => rfl) e
    --> z : ℓ (X v) = 0;  e : ∀ (q : Seq), Dk (X v) q = 0 q - c
    have ⟨b, m⟩ := key (e := |c|) (lX v) z fun q => by simp [e]
    --> b : Bdd (X v) (B * |c|);  m : |μ fun p => ∑ s, Dk (X v) (cons s p)| ≤ V * (6.4 * (B * |c|))
    rw [show (fun p => ∑ s, Dk (X v) (cons s p)) = (-2 * c) • 1 by funext; simp [e], map_smul] at m
    --> m : |(-2 * c) • μ 1| ≤ V * (6.4 * (B * |c|))
    obtain rfl : c = 0 := abs_nonpos_iff.1 (by simp at m; /-> m : 2 * |c| * |μ 1| ≤ V * (6.4 * (B * |c|))  ⊢ |c| ≤ 0 -/ nlinarith [le_abs_self (μ 1)])
    --> ⊢ (v, 0) = 0
    ext p; simpa [X, pad] using b (pad p); /-> ⊢ (v, 0).2 = 0.2 -/ rfl
  have ⟨(v, c), e⟩ := LinearMap.surjective_of_injective inj (G ∘ pad, 0)
  --> v : (Fin 81 → Bool) → ℝ;  c : ℝ;  e : L (v, c) = (G ∘ pad, 0)
  have ⟨z, e⟩ := sol lG e
  --> z : ℓ (X v) = 0;  e : ∀ (q : Seq), Dk (X v) q = G q - c
  have d : Bdd (Dk (X v)) (W + |c|) := fun q => e q ▸ asub (bG q) le_rfl
  have ⟨b, m⟩ := key (lX v) z d
  --> b : Bdd (X v) (B * (W + |c|))
  --> m : |μ fun p => ∑ s, Dk (X v) (cons s p)| ≤ V * (6.4 * (B * (W + |c|)))
  rw [show (fun p => ∑ s, Dk (X v) (cons s p)) = g - (2 * c) • 1 by funext; simp [e, ← sum], map_sub, map_smul, abs_le, smul_eq_mul] at m
  --> m : -(V * (6.4 * (B * (W + |c|)))) ≤ μ g - 2 * c * μ 1 ∧ μ g - 2 * c * μ 1 ≤ V * (6.4 * (B * (W + |c|)))
  have c0 : c ≤ 0 := not_lt.1 fun p => by rw [abs_of_pos p] at m; /-> m : -(V * (6.4 * (B * (W + c)))) ≤ μ g - 2 * c * μ 1 ∧ μ g - 2 * c * μ 1 ≤ V * (6.4 * (B * (W + c)));  p : 0 < c  ⊢ False -/ nlinarith only [m.1, p, mass, neg]
  have a : AL (W / (W + |c|)) _ := (abs_of_nonneg (by positivity)).le
  --> a : AL (W / (W + |c|)) (W / (W + |c|))
  refine ⟨(W / (W + |c|)) • X v, fun p q a => by simp [lX v a], fun q => ale (amul a (b q)) (by field_simp; /-> q : Seq  ⊢ 1 ≤ 1 -/ rfl),
    fun q => smul .. ▸ ale (amul a (d q)) (by field_simp; rfl), fun q => ?_⟩
  --> q : Seq  ⊢ G q ≤ Dk ((W / (W + |c|)) • X v) q
  rw [smul, e]; field_simp; rw [abs_of_nonpos c0]; /-> ⊢ G q * (W + -c) ≤ W * (G q - c) -/ nlinarith only [c0, ahi (bG q)]

end
end H
end

section -- H.Keys
/-! The base tree, and keys for futures. -/
namespace H
open Numerics Fx Finset
noncomputable section
variable {p q f : Seq} {i d n x l w : ℕ} {g : Bool}

theorem fk_cons (s f m) : fk (cons s f) (m + 1) = if s then 2 ^ (m + 1) - 1 - fk f m else fk f m := by
  induction m with
  --> ⊢ fk (cons s f) (0 + 1) = if s = true then 2 ^ (0 + 1) - 1 - fk f 0 else fk f 0
  | zero => cases s <;> rfl
  --> ih : fk (cons s f) (m + 1) = if s = true then 2 ^ (m + 1) - 1 - fk f m else fk f m
  --> ⊢ fk (cons s f) (m + 1 + 1) = if s = true then 2 ^ (m + 1 + 1) - 1 - fk f (m + 1) else fk f (m + 1)
  | succ m ih => have := fk_lt f m; rw [fk, ih, fk, cons_succ, pow_succ _ (m + 1)]; /-> this : fk f m < 2 ^ m  ⊢ (2 * if s = true then 2 ^ (m + 1) - 1 - fk f m else fk f m) + ((if s = true then 2 ^ (m + 1) - 1 - fk f m else fk f m) + (f m).toNat) % 2 = if s = true then 2 ^ (m + 1) * 2 - 1 - (2 * fk f m + (fk f m + (f m).toNat) % 2) else 2 * fk f m + (fk f m + (f m).toNat) % 2 -/ split_ifs <;> omega

def atCut : Seq := cons true (cons true minus)
theorem fk_minus (n) : fk minus n = 0 := by induction n <;> simp [fk, minus, *]

theorem abv_eq (m) : abv p n f = ind (fk (app p n atCut) (m + 2 + n) + (gb p n).toNat ≤ fk f (m + 2 + n)) := by
  induction n generalizing f with rw [← cons_tail f, abv, app, gb, cons_zero]
  | zero =>
    --> ⊢ ind (f 0 = true) = ind (fk atCut (m + 2 + 0) + false.toNat ≤ fk (cons (f 0) (tail f)) (m + 2 + 0))
    have := fk_lt (tail f) (m + 1)
    --> this : fk (tail f) (m + 1) < 2 ^ (m + 1)
    simp only [add_zero, atCut, fk_cons, fk_minus, pow_succ _ (m + 1)]; congr 1; /-> ⊢ (f 0 = true) = ((if True then 2 ^ (m + 1) * 2 - 1 - if True then 2 ^ (m + 1) - 1 - 0 else 0 else if True then 2 ^ (m + 1) - 1 - 0 else 0) + false.toNat ≤ if f 0 = true then 2 ^ (m + 1) * 2 - 1 - fk (tail f) (m + 1) else fk (tail f) (m + 1)) -/ cases f 0 <;> simp <;> omega
  | succ n ih =>
    --> ih : ∀ {f : Seq}, abv p n f = ind (fk (app p n atCut) (m + 2 + n) + (gb p n).toNat ≤ fk f (m + 2 + n))
    --> ⊢ ind (f 0 = true) - sg (p n) * ind (p n = f 0) * abv p n (tail (cons (f 0) (tail f))) = ind (fk (cons (p n) (app p n atCut)) (m + 2 + (n + 1)) + (gb p n ^^ p n).toNat ≤ fk (cons (f 0) (tail f)) (m + 2 + (n + 1)))
    have := fk_lt (tail f) (m + 2 + n); have := fk_lt (app p n atCut) (m + 2 + n)
    --> this✝ : fk (tail f) (m + 2 + n) < 2 ^ (m + 2 + n)
    --> this : fk (app p n atCut) (m + 2 + n) < 2 ^ (m + 2 + n)
    simp only [← add_assoc, fk_cons, ih, tail_cons, pow_succ _ (m + 2 + n)]; clear ih
    --> ⊢ ind (f 0 = true) - sg (p n) * ind (p n = f 0) * ind (fk (app p n atCut) (m + 2 + n) + (gb p n).toNat ≤ fk (tail f) (m + 2 + n)) = ind ((if p n = true then 2 ^ (m + 2 + n) * 2 - 1 - fk (app p n atCut) (m + 2 + n) else fk (app p n atCut) (m + 2 + n)) + (gb p n ^^ p n).toNat ≤ if f 0 = true then 2 ^ (m + 2 + n) * 2 - 1 - fk (tail f) (m + 2 + n) else fk (tail f) (m + 2 + n))
    cases f 0 <;> cases p n <;> cases gb p n <;> simp [ind] <;> grind

theorem abv_app : abv p n (app p n f) = ind (gb p n ^^ f 0) := by
  induction n with
  --> ⊢ abv p 0 (app p 0 f) = ind ((gb p 0 ^^ f 0) = true)
  | zero => simp [abv, app, gb]
  --> ih : abv p n (app p n f) = ind ((gb p n ^^ f 0) = true)
  --> ⊢ abv p (n + 1) (app p (n + 1) f) = ind ((gb p (n + 1) ^^ f 0) = true)
  | succ n ih => simp only [abv, app, gb, tail_cons, ih]; /-> ⊢ ind (cons (p n) (app p n f) 0 = true) - sg (p n) * ind (p n = cons (p n) (app p n f) 0) * ind ((gb p n ^^ f 0) = true) = ind ((gb p n ^^ p n ^^ f 0) = true) -/ cases f 0 <;> cases p n <;> cases gb p n <;> simp

theorem abv_loc : ∀ n, Loc (n + 1) (abv p n)
  | 0, _, _, a => by simp [abv, a 0]
  | n + 1, _, _, a => by simp [abv, a 0, abv_loc n a.tail]

def KeyIs (f : Seq) (g : Bool) (x l : ℕ) : Prop := l < 2 ^ 20 ∧ x / 2 * 2 ^ 20 + l = fk f 82 ∧ x % 2 = g.toNat
def Key (n : ℕ) (p : Seq) (x l : ℕ) : Prop := KeyIs (app p n atCut) (gb p n) x l

theorem KeyIs.step (h : KeyIs f g x l) (s) : KeyIs (cons s f) (g ^^ s) (prepend s.toNat x) (lowKey s.toNat x l) := by
  have : fk f 82 / 2 = _ := fk_div f 81 1; have := fk_lt f 81
  --> this✝ : fk f 82 / 2 = fk f 81;  this : fk f 81 < 2 ^ 81
  rw [KeyIs] at h ⊢; rw [fk_cons, prepend, lowKey]
  --> h : l < 2 ^ 20 ∧ x / 2 * 2 ^ 20 + l = fk f 82 ∧ x % 2 = g.toNat  ⊢ (long)
  cases s <;> cases g <;> simp only [Bool.toNat_true, Bool.toNat_false, Bool.xor_false, Bool.xor_true, Bool.not_true, Bool.not_false,
    one_ne_zero, Bool.false_eq_true, if_true, if_false] at h ⊢ <;> omega

theorem Key.abv_eq {y m} (h : Key n p x l) (k : KeyIs f g y m) (le : n ≤ 80) :
    abv p n f = ind (x / 2 * 2 ^ 20 + l + x % 2 ≤ y / 2 * 2 ^ 20 + m) := by
  rw [H.abv_eq (80 - n), show 80 - n + 2 + n = 82 by omega, h.2.1, h.2.2, k.2.1]

theorem Key.congr (h : Key n p x l) (a : Agree n p q) : Key n q x l := by rwa [Key, ← a.gb, ← a.app_eq]

theorem Word.key (h : Word n w p) : Key n p (keyOf n w 0) (keyOf n w 1) := by
  suffices ∀ m i x l, i + m = n → Key i p x l → Key n p (keyFrom m (w / 2 ^ i) x l 0) (keyFrom m (w / 2 ^ i) x l 1) by
    --> this : ∀ (m i x l : ℕ), i + m = n → Key i p x l → Key n p (keyFrom m (w / 2 ^ i) x l 0) (keyFrom m (w / 2 ^ i) x l 1)
    simpa [keyOf] using this n 0 4611686018427387904 0 (by omega) (by simp [Key, KeyIs, app, gb, atCut, fk_cons, fk_minus])
  intro m
  --> m : ℕ
  --> ⊢ ∀ (i x l : ℕ), i + m = n → Key i p x l → Key n p (keyFrom m (w / 2 ^ i) x l 0) (keyFrom m (w / 2 ^ i) x l 1)
  induction m with (intro i x l e k; unfold keyFrom)
  --> i x l : ℕ;  e : i + 0 = n;  k : Key i p x l
  --> ⊢ Key n p (if 0 = 0 then if 0 = 0 then x else l else keyFrom (0 - 1) (w / 2 ^ i / 2) (prepend (w / 2 ^ i % 2) x) (lowKey (w / 2 ^ i % 2) x l) 0) (if 0 = 0 then if 1 = 0 then x else l else keyFrom (0 - 1) (w / 2 ^ i / 2) (prepend (w / 2 ^ i % 2) x) (lowKey (w / 2 ^ i % 2) x l) 1)
  | zero => exact e ▸ k
  | succ m ih =>
    --> ih : ∀ (i x l : ℕ), i + m = n → Key i p x l → Key n p (keyFrom m (w / 2 ^ i) x l 0) (keyFrom m (w / 2 ^ i) x l 1)
    --> i x l : ℕ;  e : i + (m + 1) = n;  k : Key i p x l
    --> ⊢ Key n p (if m + 1 = 0 then if 0 = 0 then x else l else keyFrom (m + 1 - 1) (w / 2 ^ i / 2) (prepend (w / 2 ^ i % 2) x) (lowKey (w / 2 ^ i % 2) x l) 0) (if m + 1 = 0 then if 1 = 0 then x else l else keyFrom (m + 1 - 1) (w / 2 ^ i / 2) (prepend (w / 2 ^ i % 2) x) (lowKey (w / 2 ^ i % 2) x l) 1)
    simpa [← h.bit (show i < n by omega), Nat.toNat_testBit, Nat.div_div_eq_div_mul, pow_succ] using ih (i + 1) _ _ (by omega) (k.step (p i))

theorem common_ok (n u a v b) : common n u a v b ≤ n ∧ Agree (common n u a v b) (drop a (kSeq u)) (drop b (kSeq v)) := by
  fun_induction common n u a v b with
  --> h✝ : n✝ = 0 ∨ kSym u (247 - a✝) ≠ kSym v (247 - b✝)
  --> ⊢ 0 ≤ n✝ ∧ Agree 0 (drop a✝ (kSeq u)) (drop b✝ (kSeq v))
  | case1 => simp
  | case2 n a b h ih =>
    --> h : ¬(n = 0 ∨ kSym u (247 - a) ≠ kSym v (247 - b))
    --> ih : common (n - 1) u (a + 1) v (b + 1) ≤ n - 1 ∧ Agree (common (n - 1) u (a + 1) v (b + 1)) (drop (a + 1) (kSeq u)) (drop (b + 1) (kSeq v))
    --> ⊢ common (n - 1) u (a + 1) v (b + 1) + 1 ≤ n ∧ Agree (common (n - 1) u (a + 1) v (b + 1) + 1) (drop a (kSeq u)) (drop b (kSeq v))
    exact ⟨by omega, by rw [← cons_drop, ← @cons_drop _ b, show kSeq u a = kSeq v b by simp_all [kSeq]]; /-> ⊢ Agree … (cons (kSeq v b) (drop (a + 1) (kSeq u))) (cons (kSeq v b) (drop (b + 1) (kSeq v))) -/ exact ih.2.cons _⟩

variable [Checked]

theorem On.known_ok (h : On i p) (l : n ≤ 248) : known n i ≤ n ∧ Agree (known n i) (kSeq (ext 0 i)) (K p) := by
  have ⟨a, b⟩ : known n i ≤ n ∧ Agree (known n i) (kSeq (ext 0 i)) (kSeq (ext 1 i)) := by
    unfold known; split_ifs with e
    --> e : Numerics.ext 0 i = Numerics.ext 1 i
    --> ⊢ n ≤ n ∧ Agree n (kSeq (Numerics.ext 0 i)) (kSeq (Numerics.ext 1 i))
    exacts [⟨le_rfl, e ▸ .rfl⟩, by simpa using common_ok n _ 0 _ 0]
  refine ⟨a, fk_eq.1 (?_ : _ = fk (kSeq _) _)⟩
  --> ⊢ fk (kSeq (Numerics.ext 0 i)) (known n i) = fk (kSeq (un p)) (known n i)
  simp only [← fk_eq, fk_kSeq _ (a.trans l)] at b ⊢
  --> b : kBig (Numerics.ext 0 i) / 2 ^ (248 - known n i) = kBig (Numerics.ext 1 i) / 2 ^ (248 - known n i)
  --> ⊢ kBig (Numerics.ext 0 i) / 2 ^ (248 - known n i) = kBig (un p) / 2 ^ (248 - known n i)
  exact le_antisymm (Nat.div_le_div_right h.key.1) (b ▸ Nat.div_le_div_right h.key.2)

theorem inner_kid (h : base (walk p d) = 1) : kid (walk p d) ≠ 0 ∧ base (walk p (d + 1)) ≠ 0 := by
  have ⟨a, b⟩ := (if_pos h).mp (f_inner.2 _ (walk_ok p d).1).1
  --> a : kid (walk p d) ≠ 0;  b : ∀ b < 2, base (kid (walk p d) + b) ≠ 0
  exact ⟨a, by simpa [walk, down, a] using b _ (p d).toNat_lt⟩

theorem has_base (p) : ∃ d, base (walk p d) ≠ 1 := ⟨62, fun h => (inner_kid h).1 (leaf_def p ▸ kid_leaf p)⟩
def bDep (p : Seq) : ℕ := Nat.find (has_base p)
def bNode (p : Seq) : ℕ := walk p (bDep p)
def len (p : Seq) : ℕ := max 80 (base (bNode p))

theorem low_walk : ∀ {d}, d ≤ bDep p → base (walk p d) ≠ 0 ∧ dep (walk p d) = d
  | 0, _ => by simp [walk, f_root, f_inner.1]
  | _ + 1, l => (inner_kid (not_not.1 (Nat.find_min (has_base p) l))).symm.imp id dep_walk

theorem dep_bNode (p) : dep (bNode p) = bDep p := (low_walk le_rfl).2
theorem on_bNode (p) : On (bNode p) p := ⟨_, rfl⟩
theorem base_bNode (p) : 1 < base (bNode p) := Nat.one_lt_iff_ne_zero_and_ne_one.2 ⟨(low_walk le_rfl).1, Nat.find_spec (has_base p)⟩

theorem On.high (h : On i p) (k : base i ≠ 1) : bs i = bNode p ∧ (i = bNode p ∨ base i = 0 ∧ bDep p < dep i) := by
  obtain ⟨d, rfl⟩ := h
  --> d : ℕ;  k : base (walk p d) ≠ 1
  --> ⊢ bs (walk p d) = bNode p ∧ (walk p d = bNode p ∨ base (walk p d) = 0 ∧ bDep p < dep (walk p d))
  replace k : bDep p ≤ d := Nat.find_min' _ k
  have := base_bNode p
  --> this : 1 < base (bNode p)
  induction d, k using Nat.le_induction with
  --> ⊢ bs (walk p (bDep p)) = bNode p ∧ (walk p (bDep p) = bNode p ∨ base (walk p (bDep p)) = 0 ∧ bDep p < dep (walk p (bDep p)))
  | base => rw [← bNode, bs, if_neg (by omega)]; /-> ⊢ bNode p = bNode p ∧ (bNode p = bNode p ∨ base (bNode p) = 0 ∧ bDep p < dep (bNode p)) -/ simp
  | succ d l ih =>
    --> l : bDep p ≤ d
    --> ih : bs (walk p d) = bNode p ∧ (walk p d = bNode p ∨ base (walk p d) = 0 ∧ bDep p < dep (walk p d))
    --> ⊢ bs (walk p (d + 1)) = bNode p ∧ (walk p (d + 1) = bNode p ∨ base (walk p (d + 1)) = 0 ∧ bDep p < dep (walk p (d + 1)))
    by_cases k : kid (walk p d) = 0
    --> k : kid (walk p d) = 0
    · rwa [walk_stop k d.le_succ]
    --> k : ¬kid (walk p d) = 0
    have := ((if_neg (by grind)).mp (f_inner.2 _ (walk_ok p d).1).1 _ (p d).toNat_lt).2
    --> this : kid (walk p d) = 0 ∨ base (kid (walk p d) + (p d).toNat) = 0 ∧ bs (kid (walk p d) + (p d).toNat) = bs (walk p d)
    rw [dep_walk k, walk, down, if_neg k]; /-> ⊢ bs (kid (walk p d) + (p d).toNat) = bNode p ∧ (kid (walk p d) + (p d).toNat = bNode p ∨ base (kid (walk p d) + (p d).toNat) = 0 ∧ bDep p < d + 1) -/ omega

theorem leaf_high (p) : bs (leaf p) = bNode p ∧ (leaf p = bNode p ∨ base (leaf p) = 0 ∧ bDep p < dep (leaf p)) :=
  (on_leaf p).high fun h => (inner_kid (leaf_def p ▸ h)).1 (leaf_def p ▸ kid_leaf p)

theorem len_ok (p) : 80 ≤ len p ∧ len p ≤ 147 ∧ bDep p ≤ 53 ∧ Agree (len p) (kSeq (ext 0 (bNode p))) (K p) := by
  have ⟨a, b, e⟩ := (f_inner.2 _ (on_bNode p).lt).2.resolve_left (not_lt.2 (base_bNode p))
  --> a : base (bNode p) ≤ 147;  b : dep (bNode p) ≤ 53
  --> e : known (max 80 (base (bNode p))) (bNode p) = max 80 (base (bNode p))
  unfold len
  --> ⊢ 80 ≤ max 80 (base (bNode p)) ∧ max 80 (base (bNode p)) ≤ 147 ∧ bDep p ≤ 53 ∧ Agree (max 80 (base (bNode p))) (kSeq (Numerics.ext 0 (bNode p))) (K p)
  exact ⟨by omega, by omega, dep_bNode p ▸ b, ((on_bNode p).known_ok (by omega)).2.mono e.ge⟩

theorem bNode_loc (a : Agree (bDep p) p q) : bDep q = bDep p ∧ bNode q = bNode p :=
  have : bDep p = bDep q := Nat.find_congr (x := bDep p) (p := fun d => base (walk p d) ≠ 1) (q := fun d => base (walk q d) ≠ 1)
    (Nat.find_spec (has_base p)) fun d l => by simp only [walk_loc d (a.mono l)]
  ⟨this.symm, by rw [bNode, ← this]; /-> ⊢ walk q (bDep p) = bNode p -/ exact (walk_loc _ a).symm⟩

@[reducible] instance tips : Tips where
  tip p i := i < len p && kSeq (ext 0 (bNode p)) i
  depth := bDep
  loc a := by simp only [len, bNode_loc a, true_and]; /-> ⊢ (fun i => decide (i < max 80 (base (bNode p✝))) && kSeq (Numerics.ext 0 (bNode p✝)) i) = fun i => decide (i < max 80 (base (bNode p✝))) && kSeq (Numerics.ext 0 (bNode p✝)) i -/ rfl
  closed s p := Nat.find_min' _ (nx_walk .. ▸ ((if_neg (base_bNode p).ne').mp (f_inner.2 _ (on_bNode p).lt).1 _ s.toNat_lt).1)
  ends p := funext fun i => by have := len_ok p; simp [drop, minus]; /-> this : 80 ≤ len p ∧ len p ≤ 147 ∧ bDep p ≤ 53 ∧ Agree (len p) (kSeq (Numerics.ext 0 (bNode p))) (K p)  ⊢ 147 + i < len p → kSeq (Numerics.ext 0 (bNode p)) (147 + i) = false -/ omega

theorem tip_agree (p) : Agree (len p) (tip p) (K p) := fun i l => by simpa [tip, l] using (len_ok p).2.2.2 i l
theorem tip_loc : Loc 53 tip := fun p _ a => (Tips.loc (a.mono (len_ok p).2.2.1)).2.symm

theorem Leg.fk_le {x σ t} (l : Leg c x σ t) : fk (fut σ (t + 1)) 80 ≤ fk (tip (past σ t)) 80 := by
  rw [fk_eq.2 ((tip_agree _).mono (len_ok _).1)]
  --> ⊢ fk (fut σ (t + 1)) 80 ≤ fk (K (past σ t)) 80
  refine (le_total _ _).elim (fun y => (fk_eq.2 (Geom.follow l y).1).le) fun y => not_lt.1 fun h => ?_
  --> y : rho (past σ t) ≤ yy c x σ t;  h : fk (K (past σ t)) 80 < fk (fut σ (t + 1)) 80  ⊢ False
  have ⟨n, _, d⟩ := Geom.prune l y; have ⟨m, _, e⟩ := dev_of_fk h
  --> n : ℕ;  left✝¹ : n < 248;  d : Dev n (fut σ (t + 1)) (K (past σ t));  m : ℕ;  left✝ : m < 80
  --> e : Dev m (K (past σ t)) (fut σ (t + 1))
  simpa [(d.le e.agree.symm).antisymm (e.le d.agree.symm), d.lo] using e.hi

theorem Adm.abv_one (h : Adm p) (j) (l : depth (drop (j + 1) p) + (j + 1) < 80) : abv p j (tip (drop (j + 1) p)) = 1 := by
  have ⟨x, σ, t, lg, a, e⟩ := h !gb p j
  --> x : ℤ → ℝ;  σ : ℤ → Bool;  t : ℤ;  lg : Leg c x σ (t - 80);  a : Agree 80 p (past σ t)
  --> e : σ t = !gb p j
  have ap (i) (k : i ≤ j) : app p i (fut σ t) = fut σ (t - i) := by
    induction i with
    --> k : 0 ≤ j  ⊢ app p 0 (fut σ t) = fut σ (t - ↑0)
    | zero => simp [app]
    --> ih : i ≤ j → app p i (fut σ t) = fut σ (t - ↑i);  k : i + 1 ≤ j
    --> ⊢ app p (i + 1) (fut σ t) = fut σ (t - ↑(i + 1))
    | succ i ih => rw [app, ih (by omega), a i (by omega)]; funext n; /-> n : ℕ  ⊢ cons (past σ t i) (fut σ (t - ↑i)) n = fut σ (t - ↑(i + 1)) n -/ cases n <;> exact congrArg σ (by omega)
  have le := (lg.mono (t - j - 1)).fk_le
  --> le : fk (fut σ (t - ↑j - 1 + 1)) 80 ≤ fk (tip (past σ (t - ↑j - 1))) 80
  rw [sub_add_cancel, ← ap j le_rfl, (Tips.loc (p := drop (j + 1) p) (q := past σ (t - j - 1)) fun i _ => (a _ (by omega)).trans (congrArg σ (by omega))).2] at le
  --> le : fk (app p j (fut σ t)) 80 ≤ fk (tip (drop (j + 1) p)) 80
  have := @abv_app p (fut σ t) j
  --> this : abv p j (app p j (fut σ t)) = ind ((gb p j ^^ fut σ t 0) = true)
  rw [abv_eq (78 - j), show 78 - j + 2 + j = 80 by omega] at this ⊢
  --> this : ind (fk (app p j atCut) 80 + (gb p j).toNat ≤ fk (app p j (fut σ t)) 80) = ind ((gb p j ^^ fut σ t 0) = true)
  --> ⊢ ind (fk (app p j atCut) 80 + (gb p j).toNat ≤ fk (tip (drop (j + 1) p)) 80) = 1
  simp [e, ind] at this ⊢; /-> this : fk (app p j atCut) 80 + (gb p j).toNat ≤ fk (app p j (fut σ t)) 80  ⊢ fk (app p j atCut) 80 + (gb p j).toNat ≤ fk (tip (drop (j + 1) p)) 80 -/ omega

end
end H
end

section -- H.Model
/-! The partial sums of the model along K. -/
namespace H
open Numerics Fx
noncomputable section
variable [Checked] {p q r : Seq} {u j n m y J : ℕ} {V : ℝ} {up : Bool}

theorem has_home (l : u < NU) : ∃ p, un p = u ∧ home (un p) = leaf p := by
  have ⟨_, a, b, c, _⟩ := f_units u l
  --> left✝ : unitOk u ≠ 0;  a : find (62 + zero) (word (home u)) 0 = home u;  b : kid (home u) = 0
  --> c : src (home u) = u;  right✝ : 62 ≤ cutOff u ∨ along (cutOff u) u (after (home u) 0) = endState u
  have : On (home u) (word (home u)).testBit := a ▸ on_find (d := 0) (by simp [Pre, a])
  exact ⟨_, by rw [un, this.is_leaf b, c]; /-> ⊢ u = u ∧ home u = home u -/ simp⟩
theorem unit_ok (p) : unitOk (un p) ≠ 0 := (f_units _ (leaf_facts p).1).1
theorem cutOff_eq (h : home (un p) = leaf p) (k : wideH (un p) ≠ 0) : cutOff (un p) = len p := by rw [cutOff, if_neg k, h, (leaf_high p).1, len]
theorem cutOff_le (h : home (un p) = leaf p) : cutOff (un p) ≤ 147 := by
  by_cases k : wideH (un p) = 0
  --> k : wideH (un p) = 0
  exacts [by rw [cutOff, if_pos k]; omega, cutOff_eq h k ▸ (len_ok p).2.1]

theorem endState_eq (h : home (un p) = leaf p) (b) : endState (un p) = leaf (app (kSeq (un p)) (cutOff (un p)) (cons b p)) := by
  have e : endState (un p) = leaf (app (kSeq (un p)) (cutOff (un p)) (cons true p)) := by rw [endState, h, ← along_leaf, ← after_leaf, Bool.toNat_true]
  cases b; swap; /-> ⊢ endState (un p) = leaf (app (kSeq (un p)) (cutOff (un p)) (cons true p)) -/ exact e
  --> ⊢ endState (un p) = leaf (app (kSeq (un p)) (cutOff (un p)) (cons false p))
  rcases (f_units (un p) (leaf_facts p).1).2.2.2.2 with k | k
  --> k : 62 ≤ cutOff (un p)
  exacts [e.trans (leaf_loc ((agree_app _ _ _ _).mono k)), by rw [← k, h, ← along_leaf, ← after_leaf, Bool.toNat_false]]

theorem next_eq (u q) (l : j < 248 := by omega) : kSym u (248 - j - 1) = (kSeq u j).toNat ∧ kBit u (248 - j - 1) = (gb (kSeq u) (j + 1)).toNat ∧
    after (leaf (app (kSeq u) j q)) (kSeq u j).toNat = leaf (app (kSeq u) (j + 1) q) := by
  rw [show 248 - j - 1 = 247 - j by omega]; /-> ⊢ kSym u (247 - j) = (kSeq u j).toNat ∧ kBit u (247 - j) = (gb (kSeq u) (j + 1)).toNat ∧ … -/ exact ⟨(kSeq_eq ..).symm, (gb_kSeq u l).symm, after_leaf ..⟩

def psum (b : Bool) (p : Seq) (n : ℕ) : ℝ := T kap (cons b p) (kSeq (un p)) (n + 1)
def top (b : Bool) (p : Seq) : ℝ := psum b p (cutOff (un p))
def scaled (p : Seq) (y : ℕ) : ℝ := z ^ cutOff (un p) * (dy y 60 - 4)
def spilt (p : Seq) : ℝ := z ^ cutOff (un p) * dy (spill (un p)) 60

theorem padding_eq (p) : padding (un p) = slack * z ^ cutOff (un p) + spilt p ∧ 0 ≤ spilt p :=
  ⟨by rw [padding, spilt, zP, zR_eq, two60, dy]; ring, mul_nonneg (zp _).le (dy_nonneg ..)⟩

theorem scales : 1 / 2 ^ 80 ≤ sizeW ∧ 4 * sizeW ≤ sizeE ∧ sizeW ≤ gain * sizeW ∧ slack = 4.4 * gain * sizeW + 22 * sizeE ∧ 0 < slack ∧ 2 * slack ≤ 1 / 2 ^ 56 := by
  have ⟨a, b, c, _⟩ := f_sizes; rify at a b
  --> c : 2 * slack ≤ two56;  right✝ : 3.2 * variation * ↑gain < totalMass;  a : 1048576 ≤ ↑(dat 4)
  --> b : 4 * ↑(dat 4) ≤ ↑(dat 5)
  have ⟨a, b⟩ : 1 / 2 ^ 80 ≤ sizeW ∧ 4 * sizeW ≤ sizeE := by rw [sizeW, sizeE, two100, two84, two56_eq, two28_eq]; /-> ⊢ 1 / 2 ^ 80 ≤ ↑(dat 4) * (1 / 2 ^ 56 * (1 / 2 ^ 28) / 65536) ∧ 4 * (↑(dat 4) * (1 / 2 ^ 56 * (1 / 2 ^ 28) / 65536)) ≤ ↑(dat 5) * (1 / 2 ^ 56 * (1 / 2 ^ 28) / 65536) -/ constructor <;> linarith
  have : sizeW ≤ gain * sizeW := le_mul_of_one_le_left (by linarith) (Nat.one_le_cast.2 f_prior.2.1)
  exact ⟨a, b, this, rfl, by rw [slack]; linarith, two56_eq ▸ c⟩

theorem partial_sum {a b c d e} (hr : V = «partial» (248 - j) (248 - J) u (leaf (tail (app (kSeq u) j q))) (app (kSeq u) j q 0).toNat (gb (kSeq u) j).toNat a b c d e)
    (lt : V < 5) (k : j + m = J ∧ J ≤ 147) (h : AL (z ^ j * (lam * five a b c d e) - T kap q (kSeq u) j) ((1 - z ^ j) * 10 / 2 ^ 140)) :
    AL (z ^ J * V - T kap q (kSeq u) (J + 1)) (10 / 2 ^ 140) := by
  induction m using fuel generalizing j a b c d e with | _ m ih => ?_
  --> ih : m ≠ 0 → ∀ {j a b c d e : ℕ}, V = «partial» (248 - j) (248 - J) u (leaf (tail (app (kSeq u) j q))) (app (kSeq u) j q 0).toNat (gb (kSeq u) j).toNat a b c d e → j + (m - 1) = J ∧ J ≤ 147 → AL (z ^ j * (lam * five a b c d e) - T kap q (kSeq u) j) ((1 - z ^ j) * 10 / 2 ^ 140) → AL (z ^ J * V - T kap q (kSeq u) (J + 1)) (10 / 2 ^ 140)
  have ⟨a, b, c, d, e, g, hr⟩ := (partial_ok hr).resolve_left (by linarith)
  --> hr✝ : V = «partial» (248 - j) (248 - J) u (leaf (tail (app (kSeq u) j q))) (app (kSeq u) j q 0).toNat (gb (kSeq u) j).toNat a✝ b✝ c✝ d✝ e✝
  --> h : AL (z ^ j * (lam * five a✝ b✝ c✝ d✝ e✝) - T kap q (kSeq u) j) ((1 - z ^ j) * 10 / 2 ^ 140)
  --> g : AL (lam * five a✝ b✝ c✝ d✝ e✝ - sgN (gb (kSeq u) j).toNat * kapOf (kapW (leaf (tail (app (kSeq u) j q))) (app (kSeq u) j q 0).toNat) (kapN (leaf (tail (app (kSeq u) j q))) (app (kSeq u) j q 0).toNat) - five a b c d e) (dy 3 140)
  --> hr : V = if 248 - j > 248 - J then «partial» (248 - j - 1) (248 - J) u (after (leaf (tail (app (kSeq u) j q))) (app (kSeq u) j q 0).toNat) (kSym u (248 - j - 1)) (kBit u (248 - j - 1)) a b c d e else longR (e % 2147483648) d c b a - 4
  rw [kapOf, kap_eq, cons_tail, sgN_bool] at g
  --> g : AL (lam * five a✝ b✝ c✝ d✝ e✝ - sg (gb (kSeq u) j) * kap (app (kSeq u) j q) - five a b c d e) (dy 3 140)
  replace h : AL (z ^ j * five a b c d e - T kap q (kSeq u) (j + 1)) ((1 - z ^ (j + 1)) * 10 / 2 ^ 140) :=
    ale (aeq (asub h (amul (abs_of_pos (zp j)).le g)) (by rw [T_succ]; ring)) (by rw [dy, pow_succ z]; /-> ⊢ (1 - z ^ j) * 10 / 2 ^ 140 + z ^ j * (↑3 / 2 ^ 140) ≤ (1 - z ^ j * z) * 10 / 2 ^ 140 -/ nlinarith only [zp j, Rate.hi])
  rcases iteE hr with ⟨_, hr⟩ | ⟨_, hV⟩
  --> left✝ : 248 - j > 248 - J
  --> hr : V = «partial» (248 - j - 1) (248 - J) u (after (leaf (tail (app (kSeq u) j q))) (app (kSeq u) j q 0).toNat) (kSym u (248 - j - 1)) (kBit u (248 - j - 1)) a b c d e
  · have ⟨x, y, _⟩ := next_eq (j := j) u q
    --> x : kSym u (248 - j - 1) = (kSeq u j).toNat;  y : kBit u (248 - j - 1) = (gb (kSeq u) (j + 1)).toNat
    --> right✝ : after (leaf (app (kSeq u) j q)) (kSeq u j).toNat = leaf (app (kSeq u) (j + 1) q)
    rw [x, y, after_leaf, cons_tail, Nat.sub_sub] at hr
    --> hr : V = «partial» (248 - (j + 1)) (248 - J) u (leaf (app (kSeq u) j q)) (kSeq u j).toNat (gb (kSeq u) (j + 1)).toNat a b c d e
    exact ih (by omega) hr (by omega) (aeq h (by have := z_pos; rw [lam_eq, pow_succ]; /-> this : 0 < z  ⊢ z ^ j * z * (z⁻¹ * five a b c d e) - T kap q (kSeq u) (j + 1) = z ^ j * five a b c d e - T kap q (kSeq u) (j + 1) -/ field_simp))
  --> left✝ : ¬248 - j > 248 - J;  hV : V = longR (e % 2147483648) d c b a - 4
  obtain rfl : j = J := by omega
  --> ⊢ AL (z ^ j * V - T kap q (kSeq u) (j + 1)) (10 / 2 ^ 140)
  exact ale (aeq h (by simp only [hV, five, longR, dy, two28_eq]; ring)) (by linarith [zp (j + 1)])

def Bound (up : Bool) (V : ℝ) (q : Seq) (u j y : ℕ) : Prop := V - sg up * T kap q (kSeq u) (j + 1) ≤ z ^ j * (dy y 60 - 4)

theorem sgN_up (a b : Bool) : sgN (a.toNat + 1 + b.toNat) = sg a * sg b := by cases a <;> cases b <;> simp [sgN_eq]
theorem Bound.mono (h : Bound up V q u j y) (l : y ≤ m) : Bound up V q u j m := h.trans (mul_le_mul_of_nonneg_left (sub_le_sub_right (dy_le l _) _) (zp j).le)
theorem Bound.step (h : Bound up V q u (j + 1) y) :
    Bound up V q u j (xiStep ((gb (kSeq u) (j + 1)).toNat + 1 + up.toNat) (kapW (leaf (app (kSeq u) j q)) (kSeq u j).toNat) y) := by
  have := xiStep_ok (sub_add_cancel (dy y 60) 4).le ((gb (kSeq u) (j + 1)).toNat + 1 + up.toNat) (app (kSeq u) j q) (kSeq u j)
  --> this : z * (dy y 60 - 4 - sgN ((gb (kSeq u) (j + 1)).toNat + 1 + up.toNat) * kap (cons (kSeq u j) (app (kSeq u) j q))) + 4 ≤ dy (xiStep ((gb (kSeq u) (j + 1)).toNat + 1 + up.toNat) (kapW (leaf (app (kSeq u) j q)) (kSeq u j).toNat) y) 60
  rw [sgN_up] at this; rw [Bound, T_succ, app] at h; unfold Bound
  --> h : V - sg up * (T kap q (kSeq u) (j + 1) - z ^ (j + 1) * sg (gb (kSeq u) (j + 1)) * kap (cons (kSeq u j) (app (kSeq u) j q))) ≤ z ^ (j + 1) * (dy y 60 - 4)
  --> this : z * (dy y 60 - 4 - sg (gb (kSeq u) (j + 1)) * sg up * …) + 4 ≤ …
  --> ⊢ V - sg up * T kap q (kSeq u) (j + 1) ≤ z ^ j * (dy … 60 - 4)
  linear_combination h + mul_le_mul_of_nonneg_left this (zp j).le

theorem margins_ok {r} (hr : r = margins (248 - j) (248 - J) up.toNat u (leaf (app (kSeq u) j q)) y) (lt : r < 2 ^ 63) (k : j + m = J ∧ J ≤ 147) : y < 2 ^ 63 ∧
    (Bound up V q u J y → Bound up V q u j r ∧ ∀ n < J, j ≤ n → gb (kSeq u) (n + 1) = up → Bound up V q u n 4611686018427387888) := by
  induction m using fuel generalizing j r with | _ m ih => ?_
  --> ih : m ≠ 0 → ∀ {j r : ℕ}, r = margins (248 - j) (248 - J) up.toNat u (leaf (app (kSeq u) j q)) y → r < 2 ^ 63 → j + (m - 1) = J ∧ J ≤ 147 → y < 2 ^ 63 ∧ (Bound up V q u J y → Bound up V q u j r ∧ ∀ n < J, j ≤ n → gb (kSeq u) (n + 1) = up → Bound up V q u n 4611686018427387888)
  have ⟨a, b, c⟩ := next_eq (j := j) u q
  --> a : kSym u (248 - j - 1) = (kSeq u j).toNat;  b : kBit u (248 - j - 1) = (gb (kSeq u) (j + 1)).toNat
  --> c : after (leaf (app (kSeq u) j q)) (kSeq u j).toNat = leaf (app (kSeq u) (j + 1) q)
  rw [margins, a, b, c, Nat.sub_sub] at hr
  by_cases e : 248 - j ≤ 248 - J
  --> e : 248 - j ≤ 248 - J
  · obtain rfl : j = J := by omega
    --> ⊢ y < 2 ^ 63 ∧ (Bound up V q u j y → Bound up V q u j r ∧ ∀ n < j, …)
    rw [if_pos (.inl e), if_pos e] at hr; subst hr; /-> ih : m ≠ 0 → ∀ {j_1 r_1 : ℕ}, r_1 = margins (248 - j_1) (248 - j) up.toNat u (leaf (app (kSeq u) j_1 q)) r → r_1 < 2 ^ 63 → j_1 + (m - 1) = j ∧ j ≤ 147 → r < 2 ^ 63 ∧ (Bound up V q u j r → Bound up V q u j_1 r_1 ∧ …)  ⊢ r < 2 ^ 63 ∧ (Bound up V q u j r → …) -/ exact ⟨lt, fun h => ⟨h, by omega⟩⟩
  --> e : ¬248 - j ≤ 248 - J
  rw [if_neg e] at hr
  have ⟨_, hr⟩ := (iteE hr).resolve_left (by omega); have ⟨no, hr⟩ := (iteE hr).resolve_left (by omega)
  --> left✝ : ¬(248 - j ≤ 248 - J ∨ 9223372036854775808 ≤ margins (248 - (j + 1)) (248 - J) up.toNat u (leaf (app (kSeq u) (j + 1) q)) y)
  --> no : ¬((gb (kSeq u) (j + 1)).toNat = up.toNat ∧ 4611686018427387888 < xiStep ((gb (kSeq u) (j + 1)).toNat + 1 + up.toNat) (kapW (leaf (app (kSeq u) j q)) (kSeq u j).toNat) (margins (248 - (j + 1)) (248 - J) up.toNat u (leaf (app (kSeq u) (j + 1) q)) y))
  --> hr : r = xiStep ((gb (kSeq u) (j + 1)).toNat + 1 + up.toNat) (kapW (leaf (app (kSeq u) j q)) (kSeq u j).toNat) (margins (248 - (j + 1)) (248 - J) up.toNat u (leaf (app (kSeq u) (j + 1) q)) y)
  refine (@ih (by omega) (j + 1) _ rfl (by omega) (by omega)).imp_right fun g h => ?_
  --> g : Bound up V q u J y → Bound up V q u (j + 1) (margins (248 - (j + 1)) (248 - J) up.toNat u (leaf (app (kSeq u) (j + 1) q)) y) ∧ ∀ n < J, j + 1 ≤ n → gb (kSeq u) (n + 1) = up → Bound up V q u n 4611686018427387888
  --> h : Bound up V q u J y
  --> ⊢ Bound up V q u j r ∧ ∀ n < J, j ≤ n → gb (kSeq u) (n + 1) = up → Bound up V q u n 4611686018427387888
  refine ⟨hr ▸ (g h).1.step, fun n l m e => m.lt_or_eq.elim ((g h).2 n l · e) ?_⟩
  --> ih : m✝ ≠ 0 → ∀ {j r : ℕ}, … → r < 2 ^ 63 → j + (m✝ - 1) = J ∧ J ≤ 147 → …;  k : j + m✝ = J ∧ J ≤ 147
  --> n : ℕ;  l : n < J;  m : j ≤ n;  e : gb (kSeq u) (n + 1) = up
  --> ⊢ j = n → Bound up V q u n 4611686018427387888
  rintro rfl; /-> l : j < J;  m : j ≤ j;  e : gb (kSeq u) (j + 1) = up  ⊢ Bound up V q u j 4611686018427387888 -/ exact (g h).1.step.mono (not_lt.1 fun k => no ⟨congrArg _ e, k⟩)

theorem beyond_ok (e : gb (kSeq u) (n + 1) = true) (k : j + m = n ∧ y + n < 248) :
    Bound false (z ^ n / 2 ^ 56 - T kap q (kSeq u) (n + 1)) q u j (beyond (248 - j) y u (leaf (app (kSeq u) j q))) := by
  induction m using fuel generalizing j with | _ m ih => ?_
  --> ih : m ≠ 0 → ∀ {j : ℕ}, j + (m - 1) = n ∧ y + n < 248 → Bound false (z ^ n / 2 ^ 56 - T kap q (kSeq u) (n + 1)) q u j (beyond (248 - j) y u (leaf (app (kSeq u) j q)))
  have ⟨a, b, c⟩ := next_eq (j := j) u q
  --> a : kSym u (248 - j - 1) = (kSeq u j).toNat;  b : kBit u (248 - j - 1) = (gb (kSeq u) (j + 1)).toNat
  --> c : after (leaf (app (kSeq u) j q)) (kSeq u j).toNat = leaf (app (kSeq u) (j + 1) q)
  rw [beyond, a, b, c, if_neg (by omega), Nat.sub_sub]
  --> ⊢ Bound false … q u j (max ((gb (kSeq u) (j + 1)).toNat * 4611686018427387920) (xiStep ((gb (kSeq u) (j + 1)).toNat + 1) (kapW (leaf (app (kSeq u) j q)) (kSeq u j).toNat) (beyond (248 - (j + 1)) y u (leaf (app (kSeq u) (j + 1) q)))))
  obtain rfl | _ := eq_or_ne j n
  --> e : gb (kSeq u) (j + 1) = true
  --> ih : m ≠ 0 → ∀ {j_1 : ℕ}, j_1 + (m - 1) = j ∧ y + j < 248 → Bound false (z ^ j / 2 ^ 56 - T kap q (kSeq u) (j + 1)) q u j_1 (beyond (248 - j_1) y u (leaf (app (kSeq u) j_1 q)))
  --> k : j + m = j ∧ y + j < 248  ⊢ Bound false (z ^ j / 2 ^ 56 - T kap q (kSeq u) (j + 1)) q u j …
  · exact .mono (by norm_num [Bound, e, dy]; linarith) (le_max_left ..)
  --> h✝ : j ≠ n
  · have := (@ih (by omega) (j + 1) (by omega)).step
    --> this : Bound false (z ^ n / 2 ^ 56 - T kap q (kSeq u) (n + 1)) q u j (xiStep ((gb (kSeq u) (j + 1)).toNat + 1 + false.toNat) (kapW (leaf (app (kSeq u) j q)) (kSeq u j).toNat) (beyond (248 - (j + 1)) y u (leaf (app (kSeq u) (j + 1) q))))
    rw [Bool.toNat_false, add_zero] at this; /-> this : Bound false … q u j (xiStep ((gb (kSeq u) (j + 1)).toNat + 1) … …) -/ exact this.mono (le_max_right ..)

theorem edge_ok {b : Bool} (h : home (un p) = leaf p) (k : up = true ∨ wideH (un p) ≠ 0) : rest (un p) up.toNat < 2 ^ 63 ∧
    (∀ y, AL (edge (un p) b.toNat up.toNat y - (sg up * top b p + scaled p y)) (10 / 2 ^ 140)) ∧ edgeOk (un p) b.toNat up.toNat ≠ 0 ∧
    ∀ n < cutOff (un p), gb (kSeq (un p)) (n + 1) = up → sg up * top b p + scaled p (rest (un p) up.toNat) + spilt p + z ^ n / 2 ^ 56 ≤ sg up * psum b p n := by
  have ok : edgeOk (un p) b.toNat up.toNat ≠ 0 := by
    have ⟨a, c⟩ := chk (unit_ok p); cases up
    --> a : ∀ s < 2, edgeOk (un p) s 1 ≠ 0
    --> c : wideH (un p) = 0 ∨ (∀ s < 2, edgeOk (un p) s 0 ≠ 0) ∧ zoneOk (un p) (if thin (un p) = 0 then rest (un p) 1 else tubeAt (un p) tolW (wideV (un p)) (cutOff (un p)) 1) ≠ 0
    --> k : false = true ∨ wideH (un p) ≠ 0  ⊢ edgeOk (un p) b.toNat false.toNat ≠ 0
    exacts [(c.resolve_left (k.resolve_left nofun)).1 _ b.toNat_lt, a _ b.toNat_lt]
  have ⟨m, s, _⟩ := chk ok
  --> m : margins top248 (248 - cutOff (un p)) up.toNat (un p) (after (home (un p)) b.toNat) (rest (un p) up.toNat + spill (un p)) < 9223372036854775808
  --> s : sumT (un p) b.toNat < 5
  --> right✝ : if wideH (un p) = 0 then 2 * sizeW + padding (un p) < edge (un p) b.toNat up.toNat (rest (un p) up.toNat) else |edge (un p) b.toNat up.toNat (rest (un p) up.toNat)| + padding (un p) < 0.99 * sizeW
  rw [f_top, h, after_leaf] at m
  --> m : margins 248 (248 - cutOff (un p)) up.toNat (un p) (leaf (cons b p)) … < 9223372036854775808
  have ⟨a, c⟩ := margins_ok (j := 0) (q := cons b p) (V := sg up * top b p + scaled p (rest (un p) up.toNat) + spilt p) rfl m ⟨zero_add _, cutOff_le h⟩
  --> a : rest (un p) up.toNat + spill (un p) < 2 ^ 63
  have d := partial_sum (j := 0) (q := cons b p) (u := un p) (by rw [sumT, f_top, h]; rfl) s ⟨zero_add _, cutOff_le h⟩ (by norm_num [AL, T, five, dy])
  --> d : AL (z ^ cutOff (un p) * sumT (un p) b.toNat - T kap (cons b p) (kSeq (un p)) (cutOff (un p) + 1)) (10 / 2 ^ 140)
  refine ⟨Nat.lt_of_add_right_lt a, fun y => ale (aeq (amul (abs_sg up).le d) ?_) (by simp), ok, fun n l e => ?_⟩
  --> y : ℕ
  --> ⊢ edge (un p) b.toNat up.toNat y - (sg up * top b p + scaled p y) = sg up * (z ^ cutOff (un p) * sumT (un p) b.toNat - T kap (cons b p) (kSeq (un p)) (cutOff (un p) + 1))
  · rw [edge, top, psum, scaled, zP, zR_eq, two60, dy]; /-> ⊢ z ^ cutOff (un p) * (↑y * 0.5 ^ 60 - 4 + if up.toNat = 0 then -sumT (un p) b.toNat else sumT (un p) b.toNat) - (sg up * … + z ^ cutOff (un p) * (↑y / 2 ^ 60 - 4)) = sg up * (z ^ cutOff (un p) * sumT (un p) b.toNat - T kap (cons b p) (kSeq (un p)) (cutOff (un p) + 1)) -/ cases up <;> simp <;> ring
  --> n : ℕ;  l : n < cutOff (un p);  e : gb (kSeq (un p)) (n + 1) = up
  have := (c (by simp only [Bound, top, psum, scaled, spilt]; reals; linarith)).2 n l bot_le e
  --> this : Bound up (sg up * top b p + scaled p (rest (un p) up.toNat) + spilt p) (cons b p) (un p) n 4611686018427387888
  rw [Bound, dy] at this; rw [psum]; push_cast at this; /-> this : … + spilt p - sg up * T kap (cons b p) (kSeq (un p)) (n + 1) ≤ z ^ n * (4611686018427387888 / 2 ^ 60 - 4)  ⊢ … ≤ sg up * T kap (cons b p) (kSeq (un p)) (n + 1) -/ linarith

def Under (b : Bool) (p : Seq) (v : ℝ) : Prop := ∀ n < 248, gb (kSeq (un p)) (n + 1) = true → v + z ^ n / 2 ^ 56 ≤ psum b p n

theorem under_home (h : home (un p) = leaf p) (b) : Under b p (top b p + scaled p (rest (un p) true.toNat) - spilt p) := fun n l e => by
  --> ⊢ top b p + scaled p (rest (un p) true.toNat) - spilt p + z ^ n / 2 ^ 56 ≤ psum b p n
  rcases lt_or_ge n (cutOff (un p)) with k | k
  --> k : n < cutOff (un p)
  · have := (edge_ok (b := b) h (.inl rfl)).2.2.2 n k e; rw [sg_true] at this; /-> this : 1 * top b p + scaled p (rest (un p) true.toNat) + spilt p + z ^ n / 2 ^ 56 ≤ 1 * psum b p n -/ linarith [padding_eq p]
  --> k : cutOff (un p) ≤ n
  have (a m : ℕ) (k : m + n < 248) : zeros a (un p) m + n < 248 := by
    have := gb_kSeq (un p) l; rw [e] at this
    --> this : true.toNat = kBit (un p) (247 - n)
    fun_induction zeros a (un p) m with
    --> h✝ : n✝ = 0 ∨ kBit (un p) m✝ ≠ 0;  k : m✝ + n < 248  ⊢ m✝ + n < 248
    | case1 => exact k
    --> g : ¬(a = 0 ∨ kBit (un p) m ≠ 0);  ih : m + 1 + n < 248 → zeros (a - 1) (un p) (m + 1) + n < 248
    --> ⊢ zeros (a - 1) (un p) (m + 1) + n < 248
    | case2 a m g ih => exact ih (not_le.1 fun _ => g (.inr (by rw [show m = 247 - n by omega, ← this]; /-> x✝ : 248 ≤ m + 1 + n  ⊢ true.toNat ≠ 0 -/ decide)))
  have a := beyond_ok (q := cons b p) e ⟨Nat.add_sub_cancel' k, this (248 - cutOff (un p)) 0 (by omega)⟩
  --> a : Bound false (z ^ n / 2 ^ 56 - T kap (cons b p) (kSeq (un p)) (n + 1)) (cons b p) (un p) (cutOff (un p)) (beyond (248 - cutOff (un p)) (zeros (248 - cutOff (un p)) (un p) 0) (un p) (leaf (app (kSeq (un p)) (cutOff (un p)) (cons b p))))
  have c := cle (show beyondAt (un p) (cutOff (un p)) + rest (un p) true.toNat ≤ 2 ^ 63 + spill (un p) by rw [Bool.toNat_true]; unfold spill; generalize beyondAt _ _ + _ = v; /-> v : ℕ  ⊢ v ≤ 2 ^ 63 + (v - 9223372036854775808) -/ omega)
  --> c : ↑(beyondAt (un p) (cutOff (un p)) + rest (un p) true.toNat) ≤ ↑(2 ^ 63 + spill (un p))
  rw [← endState_eq h b] at a; unfold Bound endState at a; unfold beyondAt at c
  --> a : z ^ n / 2 ^ 56 - … - sg false * T kap (cons b p) (kSeq (un p)) (cutOff (un p) + 1) ≤ z ^ cutOff (un p) * (dy (beyond (248 - cutOff (un p)) … (un p) (along (cutOff (un p)) (un p) (after (home (un p)) 1))) 60 - 4)
  --> c : ↑(beyond (248 - cutOff (un p)) (zeros (248 - cutOff (un p)) (un p) 0) (un p) (along (cutOff (un p)) (un p) (after (home (un p)) 1)) + rest (un p) true.toNat) ≤ ↑(2 ^ 63 + spill (un p))
  unfold top psum scaled spilt; reals at a c ⊢; /-> a : … - -1 * … ≤ z ^ cutOff (un p) * (↑… / 2 ^ 60 - 4);  c : ↑(beyond (248 - cutOff (un p)) … (un p) …) + ↑(rest (un p) true.toNat) ≤ 9223372036854775808 + ↑(spill (un p))  ⊢ T kap (cons b p) (kSeq (un p)) (cutOff (un p) + 1) + z ^ cutOff (un p) * (↑(rest (un p) true.toNat) / 2 ^ 60 - 4) - z ^ cutOff (un p) * (↑(spill (un p)) / 2 ^ 60) + z ^ n / 2 ^ 56 ≤ T kap (cons b p) (kSeq (un p)) (n + 1) -/ linear_combination a + mul_le_mul_of_nonneg_left c (zp (cutOff (un p))).le / 2 ^ 60

theorem excess_ok (e a b : ℕ) : let d := (kapR a - kapR b) * if e ≤ 64 then 2 ^ 84 else 2 ^ 56
    d ≤ excess e a b + 1 ∧ (0 < excess e a b → excess e a b ≤ d + 1) := by
  have {a b : ℕ} {d : ℝ} (h : AL (d - (a - b)) 1) : d ≤ (a - b : ℕ) + 1 ∧ (0 < a - b → (a - b : ℕ) ≤ d + 1) :=
    ⟨by linarith [cast_sub a b, ahi h], fun _ => by rw [Nat.cast_sub (by omega)]; /-> d : ℝ;  h : AL (d - (↑a - ↑b)) 1;  x✝ : 0 < a - b  ⊢ ↑a - ↑b ≤ d + 1 -/ linarith [abs_le.1 h]⟩
  unfold excess; split_ifs <;> apply this
  --> h✝ : e ≤ 64  ⊢ AL ((kapR a - kapR b) * 2 ^ 84 - (↑(kapRel a b) - ↑(kapRel b a))) 1
  · have := congr(($(show kapH a - kapH b + kapH b = kapH b - kapH a + kapH a by omega) : ℝ))
    --> this : ↑(kapH a - kapH b + kapH b) = ↑(kapH b - kapH a + kapH a)
    push_cast [kapR, kapRel, two28_eq, two56_eq] at this ⊢; /-> this : ↑(kapH a - kapH b) + ↑(kapH b) = ↑(kapH b - kapH a) + ↑(kapH a)  ⊢ AL (((↑(kapL a) * (1 / 2 ^ 28) + ↑(kapH a)) * (1 / 2 ^ 56) - (↑(kapL b) * (1 / 2 ^ 28) + ↑(kapH b)) * (1 / 2 ^ 56)) * 2 ^ 84 - (↑(kapL a) + 268435456 * ↑(kapH a - kapH b) - (↑(kapL b) + 268435456 * ↑(kapH b - kapH a)))) 1 -/ apply amk <;> linarith
  --> h✝ : ¬e ≤ 64  ⊢ AL ((kapR a - kapR b) * 2 ^ 56 - (↑(kapTop a) - ↑(kapTop b))) 1
  · apply amk <;> linarith [kapR_top a, kapR_top b]

theorem drift_ok (e u q r) (k : j + m = n ∧ n < 248) : (T kap q (kSeq u) (j + 1) - T kap r (kSeq u) (j + 1) - (T kap q (kSeq u) (n + 1) - T kap r (kSeq u) (n + 1))) *
    (if e ≤ 64 then 2 ^ 84 else 2 ^ 56) ≤ z ^ j * drift (248 - j) e u (state (app (kSeq u) j q)) (state (app (kSeq u) j r)) := by
  induction m generalizing j with
  --> k : j + 0 = n ∧ n < 248
  | zero => have := z_pos; simp [← k.1]; /-> this : 0 < z  ⊢ 0 ≤ z ^ j * ↑(drift (248 - j) e u (state (app (kSeq u) j q)) (state (app (kSeq u) j r))) -/ positivity
  | succ m ih =>
    --> ih : ∀ {j : ℕ}, j + m = n ∧ n < 248 → ((T kap q (kSeq u) (j + 1) - T kap r (kSeq u) (j + 1) - (T kap q (kSeq u) (n + 1) - T kap r (kSeq u) (n + 1))) * if e ≤ 64 then 2 ^ 84 else 2 ^ 56) ≤ z ^ j * ↑(drift (248 - j) e u (state (app (kSeq u) j q)) (state (app (kSeq u) j r)))
    --> k : j + (m + 1) = n ∧ n < 248
    replace ih := @ih (j + 1) (by omega)
    --> ih : ((T kap q (kSeq u) (j + 1 + 1) - T kap r (kSeq u) (j + 1 + 1) - …) * if e ≤ 64 then 2 ^ 84 else 2 ^ 56) ≤ z ^ (j + 1) * ↑(drift (248 - (j + 1)) e u (state (app (kSeq u) (j + 1) q)) (state (app (kSeq u) (j + 1) r)))
    rw [drift, (next_eq (j := j) u q).1, ← state_cons, ← state_cons, Nat.sub_sub]
    simp only [T_succ (n := j + 1), app, kap.eq_1 (cons _ _)] at ih
    --> ih : ((T kap q (kSeq u) (j + 1) - z ^ (j + 1) * sg (gb (kSeq u) (j + 1)) * kapR (state (cons (kSeq u j) (app (kSeq u) j q))) - (T kap r (kSeq u) (j + 1) - z ^ (j + 1) * sg (gb (kSeq u) (j + 1)) * kapR (state (cons (kSeq u j) (app (kSeq u) j r)))) - …) * if e ≤ 64 then 2 ^ 84 else 2 ^ 56) ≤ z ^ (j + 1) * ↑(drift (248 - (j + 1)) e u (state (cons (kSeq u j) (app (kSeq u) j q))) (state (cons (kSeq u j) (app (kSeq u) j r))))
    --> ⊢ (long)
    have ex (a b) := (excess_ok e a b).1
    --> ex : ∀ (a b : ℕ), ((kapR a - kapR b) * if e ≤ 64 then 2 ^ 84 else 2 ^ 56) ≤ ↑(excess e a b) + 1
    --> ⊢ (long)
    generalize (if e ≤ 64 then _ else _ : ℝ) = M at ih ex ⊢
    --> M : ℝ;  ex : ∀ (a b : ℕ), (kapR a - kapR b) * M ≤ ↑(excess e a b) + 1  ⊢ (long)
    split_ifs with c
    --> c : 248 - j = 0 ∨ nx (state (app (kSeq u) j q)) = nx (state (app (kSeq u) j r))  ⊢ … * M ≤ z ^ j * ↑0
    · rw [state_cons, c.resolve_left (by omega), ← state_cons, drift, if_pos (.inr rfl)] at ih; push_cast at ih ⊢; /-> ih : (T kap q (kSeq u) (j + 1) - … - (T kap r (kSeq u) (j + 1) - z ^ (j + 1) * sg (gb (kSeq u) (j + 1)) * kapR …) - (T kap q (kSeq u) (n + 1) - T kap r (kSeq u) (n + 1))) * M ≤ z ^ (j + 1) * 0  ⊢ … ≤ z ^ j * 0 -/ linarith
    --> c : ¬(248 - j = 0 ∨ nx (state (app (kSeq u) j q)) = nx (state (app (kSeq u) j r)))
    --> ⊢ … * M ≤ z ^ j * ↑((excess e (state (cons (kSeq u j) (app (kSeq u) j q))) (state (cons (kSeq u j) (app (kSeq u) j r))) + excess e (state (cons (kSeq u j) (app (kSeq u) j r))) (state (cons (kSeq u j) (app (kSeq u) j q))) + drift (248 - (j + 1)) e u (state (cons (kSeq u j) (app (kSeq u) j q))) (state (cons (kSeq u j) (app (kSeq u) j r)))) * 11 / 16 + 2)
    generalize state (cons _ (app _ j q)) = a, state (cons (kSeq u j) (app (kSeq u) j r)) = b at ih ⊢
    --> a b : ℕ
    --> ih : (T kap q (kSeq u) (j + 1) - … * kapR a - (T kap r (kSeq u) (j + 1) - … * kapR b) - …) * M ≤ z ^ (j + 1) * ↑(drift (248 - (j + 1)) e u a b)
    --> ⊢ … ≤ z ^ j * ↑((excess e a b + excess e b a + drift (248 - (j + 1)) e u a b) * 11 / 16 + 2)
    generalize drift .. = d at ih ⊢
    --> d : ℕ;  ih : … ≤ z ^ (j + 1) * ↑d  ⊢ … ≤ z ^ j * ↑((excess e a b + excess e b a + d) * 11 / 16 + 2)
    have := (cast_div ((excess e a b + excess e b a + d) * 11) 16).2
    --> this : ↑((excess e a b + excess e b a + d) * 11) + 1 ≤ ↑16 * (↑((excess e a b + excess e b a + d) * 11 / 16) + 1)
    have l : z * (sg (gb (kSeq u) (j + 1)) * (kapR a - kapR b) * M + d) ≤ 11 / 16 * (excess e a b + excess e b a + d + 1) := by
      refine mul_le_mul_of_nonneg (by linarith [Rate.hi]) ?_ z_pos.le (by positivity)
      --> ⊢ sg (gb (kSeq u) (j + 1)) * (kapR a - kapR b) * M + ↑d ≤ ↑(excess e a b) + ↑(excess e b a) + ↑d + 1
      cases gb (kSeq u) (j + 1) <;> reals <;> linarith only [ex a b, ex b a, (excess e a b).cast_nonneg (α := ℝ), (excess e b a).cast_nonneg (α := ℝ)]
    push_cast at this ⊢; have p := (zp j).le; /-> this : (↑(excess e a b) + ↑(excess e b a) + ↑d) * 11 + 1 ≤ 16 * (↑((excess e a b + excess e b a + d) * 11 / 16) + 1);  p : 0 ≤ z ^ j  ⊢ … ≤ z ^ j * (↑(… / 16) + 2) -/ linear_combination ih + z ^ j * (l + this / 16) + 3 / 8 * p

def Alive (p : Seq) : Prop := home (un p) = leaf p ∧ wideH (un p) ≠ 0

theorem Alive.small (h : Alive p) (up b : Bool) : AL (sg up * top b p + scaled p (rest (un p) up.toNat)) (0.991 * sizeW - padding (un p)) := by
  have ⟨_, e, k, _⟩ := edge_ok (up := up) (b := b) h.1 (.inr h.2)
  --> left✝ : rest (un p) up.toNat < 2 ^ 63
  --> e : ∀ (y : ℕ), AL (edge (un p) b.toNat up.toNat y - (sg up * top b p + scaled p y)) (10 / 2 ^ 140)
  --> k : edgeOk (un p) b.toNat up.toNat ≠ 0
  --> right✝ : ∀ n < cutOff (un p), gb (kSeq (un p)) (n + 1) = up → sg up * top b p + scaled p (rest (un p) up.toNat) + spilt p + z ^ n / 2 ^ 56 ≤ sg up * psum b p n
  exact ale (aeq (asub (le_sub_iff_add_le.2 ((if_neg h.2).mp (chk k).2.2).le) (e (rest (un p) up.toNat))) (by ring)) (by linarith [scales.1])

theorem under_dead (h : ¬Alive p) (b) : Under b p (1.009 * sizeW) := fun n l g => by
  --> ⊢ 1.009 * sizeW + z ^ n / 2 ^ 56 ≤ psum b p n
  have low {p} (h : home (un p) = leaf p) (k : wideH (un p) = 0) : 1.009 * sizeW ≤ top b p + scaled p (rest (un p) true.toNat) - spilt p := by
    have ⟨_, e, c, _⟩ := edge_ok (b := b) h (.inl rfl); rw [sg_true] at e
    --> left✝ : rest (un p) true.toNat < 2 ^ 63
    --> e : ∀ (y : ℕ), AL (edge (un p) b.toNat true.toNat y - (1 * top b p + scaled p y)) (10 / 2 ^ 140)
    --> c : edgeOk (un p) b.toNat true.toNat ≠ 0
    --> right✝ : ∀ n < cutOff (un p), gb (kSeq (un p)) (n + 1) = true → sg true * top b p + scaled p (rest (un p) true.toNat) + spilt p + z ^ n / 2 ^ 56 ≤ sg true * psum b p n
    linarith [(if_pos k).mp (chk c).2.2, ahi (e (rest (un p) true.toNat)), scales.1, padding_eq p, mul_pos scales.2.2.2.2.1 (zp (cutOff (un p)))]
  by_cases k : home (un p) = leaf p
  --> k : home (un p) = leaf p
  · linarith [under_home k b n l g, low k (not_not.1 (h ⟨k, ·⟩))]
  --> k : ¬home (un p) = leaf p
  have ⟨q, e, hq⟩ := @has_home _ (un p) (leaf_facts p).1
  --> q : Seq;  e : un q = un p;  hq : home (un q) = leaf q
  have a : z ^ n / 2 ^ 56 - 0.991 * sizeW ≤ psum b q n := by
    have := under_home hq b n l (e ▸ g)
    --> this : top b q + scaled q (rest (un q) true.toNat) - spilt q + z ^ n / 2 ^ 56 ≤ psum b q n
    by_cases k : wideH (un q) = 0; /-> k : wideH (un q) = 0 -/ linarith [low hq k, scales.1]
    --> k : ¬wideH (un q) = 0
    have := abs_le.1 (Alive.small ⟨hq, k⟩ true b); rw [sg_true] at this
    --> this : -(0.991 * sizeW - padding (un q)) ≤ 1 * top b q + scaled q (rest (un q) true.toNat) ∧ 1 * top b q + scaled q (rest (un q) true.toNat) ≤ 0.991 * sizeW - padding (un q)
    linarith [padding_eq q, mul_pos scales.2.2.2.2.1 (zp (cutOff (un q)))]
  have s : homeQ (state (cons b p)) = state (cons b q) := by
    rw [homeQ, state_div, tail_cons, ← un, ← e, hq]; unfold state; /-> ⊢ 2 * leaf q + (2 * leaf (tail (cons b p)) + (cons b p 0).toNat) % 2 = 2 * leaf (tail (cons b q)) + (cons b q 0).toNat -/ rw [cons_zero, cons_zero, Nat.mul_add_mod, Nat.mod_eq_of_lt b.toNat_lt, tail_cons]
  have f := ((f_kappa _ (state_lt (cons b p))).neg_resolve_left (state_kid _)).2.2.2
  --> f : homeQ (state (cons b p)) = state (cons b p) ∨ (drift top248 (margin (state (cons b p) / 2)) (src (state (cons b p) / 2)) (state (cons b p)) (homeQ (state (cons b p))) + if margin (state (cons b p) / 2) ≤ 64 then dat 4 / 32768 else 0) + 1 < excess (margin (state (cons b p) / 2)) (state (cons b p)) (homeQ (state (cons b p)))
  rw [s, f_top, state_div, tail_cons, ← un] at f; generalize margin _ = m at f
  --> m : ℕ
  --> f : state (cons b q) = state (cons b p) ∨ (drift 248 m (un p) (state (cons b p)) (state (cons b q)) + if m ≤ 64 then dat 4 / 32768 else 0) + 1 < excess m (state (cons b p)) (state (cons b q))
  replace f := f.resolve_left fun s => k (by simpa [state_div, ← hq, e] using congr($s / 2))
  --> f : (drift 248 m (un p) (state (cons b p)) (state (cons b q)) + if m ≤ 64 then dat 4 / 32768 else 0) + 1 < excess m (state (cons b p)) (state (cons b q))
  have c := (excess_ok m _ _).2 f.pos; have d := drift_ok m (un p) (cons b p) (cons b q) ⟨zero_add n, l⟩
  --> c : ↑(excess m (state (cons b p)) (state (cons b q))) ≤ ((kapR (state (cons b p)) - kapR (state (cons b q))) * if m ≤ 64 then 2 ^ 84 else 2 ^ 56) + 1
  --> d : ((T kap (cons b p) (kSeq (un p)) (0 + 1) - T kap (cons b q) (kSeq (un p)) (0 + 1) - (T kap (cons b p) (kSeq (un p)) (n + 1) - T kap (cons b q) (kSeq (un p)) (n + 1))) * if m ≤ 64 then 2 ^ 84 else 2 ^ 56) ≤ z ^ 0 * ↑(drift (248 - 0) m (un p) (state (app (kSeq (un p)) 0 (cons b p))) (state (app (kSeq (un p)) 0 (cons b q))))
  have one (q f) : T kap q f (0 + 1) = kapR (state q) := by simp [T, term, gb, app, kap]
  rw [one, one, app, app, Nat.sub_zero] at d; rw [psum, e] at a; rw [psum]
  --> a : z ^ n / 2 ^ 56 - 0.991 * sizeW ≤ T kap (cons b q) (kSeq (un p)) (n + 1)
  --> d : ((kapR (state (cons b p)) - kapR (state (cons b q)) - …) * if m ≤ 64 then 2 ^ 84 else 2 ^ 56) ≤ z ^ 0 * ↑(drift 248 m (un p) (state (cons b p)) (state (cons b q)))
  --> ⊢ 1.009 * sizeW + z ^ n / 2 ^ 56 ≤ T kap (cons b p) (kSeq (un p)) (n + 1)
  replace f := cle (Nat.add_one_le_of_lt f); have w := sizeW.eq_1; have v := (cast_div (dat 4) 32768).2
  --> f : ↑(… + 1) ≤ ↑(excess m (state (cons b p)) (state (cons b q)));  w : sizeW = ↑(dat 4) * two100
  --> v : ↑(dat 4) + 1 ≤ ↑32768 * (↑(dat 4 / 32768) + 1)
  rw [two100, two84, two56_eq, two28_eq] at w
  --> w : sizeW = ↑(dat 4) * (1 / 2 ^ 56 * (1 / 2 ^ 28) / 65536)
  split_ifs at c d f <;> push_cast at f v <;> linarith only [a, c, d, f, w, v, scales]

end
end H
end

section -- H.Units
/-! The points near the cut are in their unit's tubes. -/
namespace H
open Numerics Fx
open Function (update)
noncomputable section
variable [Checked] {p : Seq} {x : ℤ → ℝ} {σ : ℤ → Bool} {t : ℤ} {u i n h l Z r G V : ℕ} {v γ : ℝ} {up : Bool}

theorem two84_eq : two84 = 1 / 2 ^ 84 := by norm_num [two84, two56, two28]
theorem two112_eq : two112 = 1 / 2 ^ 112 := by norm_num [two112, two56]
theorem tolR_eq : tolR = tol := by norm_num [tolR, two56, tol]
theorem wideR_val (k : h < 2 ^ 59 ∧ 2 ^ 56 * h + l % 72057594037927936 = n) : wideR h l = n / 2 ^ 112 - 4 := by
  rw [show n = l % 268435456 + 2 ^ 28 * (l / 268435456 % 268435456) + 2 ^ 56 * (h % 268435456) + 2 ^ 84 * (h / 268435456 % 2147483648) by omega, wideR, two56_eq]
  --> ⊢ (↑(l % 268435456 + 268435456 * (l / 268435456 % 268435456)) * (1 / 2 ^ 56) + ↑(h % 268435456 + 268435456 * (h / 268435456 % 2147483648))) * (1 / 2 ^ 56) - 4 = ↑(l % 268435456 + 2 ^ 28 * (l / 268435456 % 268435456) + 2 ^ 56 * (h % 268435456) + 2 ^ 84 * (h / 268435456 % 2147483648)) / 2 ^ 112 - 4
  push_cast; /-> ⊢ ((↑(l % 268435456) + 268435456 * ↑(l / 268435456 % 268435456)) * (1 / 2 ^ 56) + (↑(h % 268435456) + 268435456 * ↑(h / 268435456 % 2147483648))) * (1 / 2 ^ 56) - 4 = (↑(l % 268435456) + 268435456 * ↑(l / 268435456 % 268435456) + 72057594037927936 * ↑(h % 268435456) + 19342813113834066795298816 * ↑(h / 268435456 % 2147483648)) / 2 ^ 112 - 4 -/ ring

def shift (n Z : ℕ) (v : ℝ) : ℝ := (scaleW n * ((Z % 4294967296 : ℕ) - (min (Z / 4294967296) 4294967296 : ℕ)) + zoomR n Z * v) / 2 ^ 112
theorem zoomR_eq : (zoomR n Z : ℝ) = scaleW n * (Z % 4294967296 + min (Z / 4294967296) 4294967296 - 2147483648 : ℕ) := by unfold zoomR; /-> ⊢ ↑(scaleW n * …) = ↑(scaleW n) * ↑(Z % 4294967296 + min (Z / 4294967296) 4294967296 - 2147483648) -/ exact Nat.cast_mul _ _
theorem shift_all : shift n 9223372039002259456 v = scaleW n * 2 ^ 31 * v / 2 ^ 112 := by rw [shift, zoomR_eq]; generalize (scaleW n : ℝ) = s; /-> s : ℝ  ⊢ (s * (↑(9223372039002259456 % 4294967296) - ↑(min (9223372039002259456 / 4294967296) 4294967296)) + s * ↑(9223372039002259456 % 4294967296 + min (9223372039002259456 / 4294967296) 4294967296 - 2147483648) * v) / 2 ^ 112 = s * 2 ^ 31 * v / 2 ^ 112 -/ norm_num
def Fit (n Z : ℕ) (x : ℤ → ℝ) (t : ℤ) (v : ℝ) : Prop := (n < NS ∧ box n 13 ≠ 0 ∧ box n 7 ≠ 0) ∧ Z ≠ 0 ∧ AL v (dy 1 0) ∧ chart n (x t - bX n) + shift n Z v = x (t - 1)

theorem Fit.words (f : Fit n Z x t v) : wideR (box n 2 - 64 + zoomC n Z / 72057594037927936) (zoomC n Z) = bC n + shift n Z 0 ∧
    wideR (288230376151711744 + zoomR n Z / 72057594037927936) (zoomR n Z) = zoomR n Z / 2 ^ 112 := by
  obtain ⟨-, -, s, k, _, -⟩ := (f_scale n f.1.1).resolve_left f.1.2.1
  --> s : scaleW n ≤ 1073741824;  k : 64 ≤ box n 2;  left✝ : box n 2 < 576460752303423360
  have a := mul_le_mul' s (show Z % 4294967296 ≤ 2 ^ 32 by omega); have b := mul_le_mul' s (min_le_right (Z / 4294967296) 4294967296)
  --> a : scaleW n * (Z % 4294967296) ≤ 1073741824 * 2 ^ 32
  --> b : scaleW n * min (Z / 4294967296) 4294967296 ≤ 1073741824 * 4294967296
  have c : zoomR n Z ≤ _ * 2 ^ 33 := mul_le_mul' s (by omega)
  --> c : zoomR n Z ≤ 1073741824 * 2 ^ 33
  have d : zoomC n Z + scaleW n * min (Z / 4294967296) 4294967296 = box n 3 % 72057594037927936 + 2 ^ 62 + scaleW n * (Z % 4294967296) := by rw [zoomC]; /-> ⊢ box n 3 % 72057594037927936 + 4611686018427387904 + scaleW n * (Z % 4294967296) - … + scaleW n * min (Z / 4294967296) 4294967296 = … -/ omega
  constructor
  --> ⊢ wideR (box n 2 - 64 + zoomC n Z / 72057594037927936) (zoomC n Z) = bC n + shift n Z 0
  · rw [wideR_val (n := 2 ^ 56 * (box n 2 - 64) + zoomC n Z) (by omega), bC, wideR_val ⟨by omega, rfl⟩, shift]
    --> ⊢ ↑(2 ^ 56 * (box n 2 - 64) + zoomC n Z) / 2 ^ 112 - 4 = ↑(2 ^ 56 * box n 2 + box n 3 % 72057594037927936) / 2 ^ 112 - 4 + (↑(scaleW n) * (↑(Z % 4294967296) - ↑(min (Z / 4294967296) 4294967296)) + ↑(zoomR n Z) * 0) / 2 ^ 112
    replace d := congr(($d : ℝ)); push_cast [k] at d ⊢; /-> d : ↑(zoomC n Z) + ↑(scaleW n) * min (↑(Z / 4294967296)) 4294967296 = ↑(box n 3 % 72057594037927936) + 4611686018427387904 + ↑(scaleW n) * ↑(Z % 4294967296)  ⊢ (72057594037927936 * (↑(box n 2) - 64) + ↑(zoomC n Z)) / 2 ^ 112 - 4 = (72057594037927936 * ↑(box n 2) + ↑(box n 3 % 72057594037927936)) / 2 ^ 112 - 4 + (↑(scaleW n) * (↑(Z % 4294967296) - min (↑(Z / 4294967296)) 4294967296) + ↑(zoomR n Z) * 0) / 2 ^ 112 -/ linarith only [d]
  --> ⊢ wideR (288230376151711744 + zoomR n Z / 72057594037927936) (zoomR n Z) = ↑(zoomR n Z) / 2 ^ 112
  · rw [wideR_val (n := 2 ^ 114 + zoomR n Z) (by omega)]; push_cast; /-> ⊢ (20769187434139310514121985316880384 + ↑(zoomR n Z)) / 2 ^ 112 - 4 = ↑(zoomR n Z) / 2 ^ 112 -/ ring

theorem Fit.hull (f : Fit n Z x t v) (lg : Leg cut x σ t) (on : Pre (word i) (past σ t)) (o : On (node n) (past σ t)) (h : ℕ)
    (y : |x t - cut (past σ t)| ≤ (h - 64) / 2 ^ 56) (l : h ≤ 4160 := by omega) : Hull (lineHull i n h Z) v := by
  have w : Within h (x t - bX n) := ⟨by omega, ale (aeq (aadd y o.off) (by ring)) (by linarith [((f_scale n f.1.1).resolve_left f.1.2.1).1, two56_eq])⟩
  rw [lineHull, if_neg (not_or_intro f.1.2.2 f.2.1)]
  --> ⊢ Hull (Numerics.hull (min (dep i + 8) 80) (word i) 0 36028797018965899 72057594037927936 h (box n 0) (box n 1) (box n 2 - 64 + zoomC n Z / 72057594037927936) (zoomC n Z) (box n 4) (box n 5) (288230376151711744 + zoomR n Z / 72057594037927936) (zoomR n Z)) v
  refine hull_ok rfl w.unit f.2.2.1 ?_ (Nat.sub_add_cancel w.1 ▸ w.sub)
  simp only [wideR_eq, bU_eq, bQ_eq, f.words]
  --> ⊢ Back (min (dep i + 8) 80) (word i) (wideR (box n 0) (box n 1) + (x t - bX n)) (bC n + shift n Z 0 + bU n * (x t - bX n) + bQ n * ((x t - bX n) * (x t - bX n)) + ↑(zoomR n Z) / 2 ^ 112 * v)
  exact ⟨x, σ, t, lg.1, add_sub_cancel _ _, by rw [← f.2.2.2]; unfold chart shift; ring, on, fun s _ _ => lg.ok s⟩

theorem hull_al (a : (1 + v) * 2 ^ 30 < h) (b : (1 - v) * 2 ^ 30 < l) : 2147483648 ≤ h + l ∧ AL (2 ^ 31 * v - (h - l)) (h + l - 2147483648 : ℕ) :=
  (and_iff_left_of_imp fun k => by push_cast [k]; apply amk <;> linarith).2 (ule (by push_cast; /-> ⊢ 2147483648 ≤ ↑h + ↑l -/ linarith))
theorem Hull.ne (h : Hull r v) : r ≠ 0 := by have := (hull_al h.1 h.2).1; /-> this : 2147483648 ≤ r % 4294967296 + r / 4294967296 -/ omega

theorem Fit.zoom (f : Fit n 9223372039002259456 x t v) (h : Hull Z v) : ∃ v, Fit n Z x t v := by
  have ⟨w, a, e⟩ := unit_mul (hull_al (l := min (Z / 4294967296) 4294967296) h.1 (by
    --> ⊢ (1 - v) * 2 ^ 30 < ↑(min (Z / 4294967296) 4294967296)
    have := f.2.2.1; reals at this ⊢; exact lt_min h.2 (by linarith))).2
  --> w : ℝ;  a : AL w (dy 1 0)
  --> e : 2 ^ 31 * v - (↑(Z % 4294967296) - ↑(min (Z / 4294967296) 4294967296)) = ↑(Z % 4294967296 + min (Z / 4294967296) 4294967296 - 2147483648) * w
  refine ⟨w, f.1, h.ne, a, .trans ?_ f.2.2.2⟩
  --> ⊢ chart n (x t - bX n) + shift n Z w = chart n (x t - bX n) + shift n 9223372039002259456 v
  rw [shift_all, shift, zoomR_eq]; /-> ⊢ chart n (x t - bX n) + (↑(scaleW n) * (↑(Z % 4294967296) - ↑(min (Z / 4294967296) 4294967296)) + ↑(scaleW n) * ↑(Z % 4294967296 + min (Z / 4294967296) 4294967296 - 2147483648) * w) / 2 ^ 112 = chart n (x t - bX n) + ↑(scaleW n) * 2 ^ 31 * v / 2 ^ 112 -/ linear_combination -(scaleW n : ℝ) * e / 2 ^ 112

def InTube (u G V : ℕ) (x : ℤ → ℝ) (t : ℤ) : Prop :=
  V ≠ 0 → 256 ≤ word (home u) ∧ Tube (uR u 0) (uR u 1) (uR u 2) (dy (G % 2199023255552) 84) (dy (V % 1152921504606846976) 108) x t

theorem Fit.tube (f : Fit (cov (home u)) (Numerics.zoom u) x t v) (h : Hull r v) (o : Orb x) (y : |x t - cR u| ≤ γ) (s : cR u < 0.05) :
    InTube u (gWord γ) (vWord u r (gWord γ)) x t := fun k => by
  --> ⊢ 256 ≤ word (home u) ∧ Tube (uR u 0) (uR u 1) (uR u 2) (dy (gWord γ % 2199023255552) 84) (dy (vWord u r (gWord γ) % 1152921504606846976) 108) x t
  have ⟨⟨g, a, b⟩, e⟩ := (iteE (vWord.eq_1 ..)).resolve_right (k ·.2); rw [← e] at a
  --> g : gWord γ ≠ 0
  --> a : (spread u r (↑(gWord γ % 2199023255552) * two84) + ↑(gWord γ % 2199023255552) * two84 * (↑(gWord γ % 2199023255552) * two84) / 4) / two100 * 256 ≤ ↑(vWord u r (gWord γ) % 1152921504606846976)
  --> b : 256 ≤ word (home u)
  --> e : vWord u r (gWord γ) = ceiling (56 + zero) ((spread u r (↑(gWord γ % 2199023255552) * two84) + ↑(gWord γ % 2199023255552) * two84 * (↑(gWord γ % 2199023255552) * two84) / 4) / two100 * 256 + 0.3) 0
  have ⟨c, e⟩ := (iteE (gWord.eq_1 ..)).resolve_right (g ·.2); rw [← e] at c
  --> c : γ + two112 ≤ ↑(gWord γ % 2199023255552) * two84
  --> e : gWord γ = ceiling (41 + zero) (γ / two84 + 0.3) 0
  generalize vWord .. = V at a ⊢; generalize gWord γ = G at a c ⊢
  --> V G : ℕ
  --> a : (spread u r (↑(G % 2199023255552) * two84) + ↑(G % 2199023255552) * two84 * (↑(G % 2199023255552) * two84) / 4) / two100 * 256 ≤ ↑(V % 1152921504606846976)
  --> c : γ + two112 ≤ ↑(G % 2199023255552) * two84
  --> ⊢ 256 ≤ word (home u) ∧ Tube (uR u 0) (uR u 1) (uR u 2) (dy (G % 2199023255552) 84) (dy (V % 1152921504606846976) 108) x t
  have d : AL (cR u - uR u 0) two112 := by
    have ⟨_, e⟩ := small_cut s; have := uK_lt (NU + u) 0; have d := cast_div (uK (NU + u) 0) 256
    --> left✝ : uK (NU + u) 1 < 2 ^ 61;  e : cR u = ↑(2 ^ 62 * uK (NU + u) 1 + uK (NU + u) 0) / 2 ^ 120 - 4
    --> this : uK (NU + u) 0 < 2 ^ 62
    --> d : ↑256 * ↑(uK (NU + u) 0 / 256) ≤ ↑(uK (NU + u) 0) ∧ ↑(uK (NU + u) 0) + 1 ≤ ↑256 * (↑(uK (NU + u) 0 / 256) + 1)
    rw [e, uR, uW, if_pos rfl, uW, if_neg (by omega), if_pos rfl, wideR_val (n := 2 ^ 54 * uK (NU + u) 1 + uK (NU + u) 0 / 256) (by clear * - this e s; have := (small_cut s).1; omega), two112_eq]
    --> ⊢ AL (↑(2 ^ 62 * uK (NU + u) 1 + uK (NU + u) 0) / 2 ^ 120 - 4 - (↑(2 ^ 54 * uK (NU + u) 1 + uK (NU + u) 0 / 256) / 2 ^ 112 - 4)) (1 / 2 ^ 112)
    push_cast at d ⊢; /-> d : 256 * ↑(uK (NU + u) 0 / 256) ≤ ↑(uK (NU + u) 0) ∧ ↑(uK (NU + u) 0) + 1 ≤ 256 * (↑(uK (NU + u) 0 / 256) + 1)  ⊢ AL ((4611686018427387904 * ↑(uK (NU + u) 1) + ↑(uK (NU + u) 0)) / 2 ^ 120 - 4 - ((18014398509481984 * ↑(uK (NU + u) 1) + ↑(uK (NU + u) 0 / 256)) / 2 ^ 112 - 4)) (1 / 2 ^ 112) -/ apply amk <;> linarith only [d]
  replace y : AL (x t - uR u 0) _ := ale (aeq (aadd y d) (by ring)) c
  --> y : AL (x t - uR u 0) (↑(G % 2199023255552) * two84)
  simp only [spread, Numerics.chartAt, f.words, two84_eq, two100, two112_eq, mul_one_div] at a y
  --> y : AL (x t - uR u 0) (↑(G % 2199023255552) / 2 ^ 84)
  generalize e1 : _ - uR u 1 = A at a; generalize e2 : _ - uR u 2 = B at a
  --> A : ℝ
  --> e1 : bC (cov (home u)) + shift (cov (home u)) (Numerics.zoom u) 0 + (uR u 0 - bX (cov (home u))) * (bU (cov (home u)) + bQ (cov (home u)) * (uR u 0 - bX (cov (home u)))) + (↑(r % 4294967296) - ↑(r / 4294967296)) / 2147483648 * (↑(zoomR (cov (home u)) (Numerics.zoom u)) / 2 ^ 112) - uR u 1 = A
  --> B : ℝ;  e2 : bU (cov (home u)) + 2 * bQ (cov (home u)) * (uR u 0 - bX (cov (home u))) - uR u 2 = B
  --> a : (|A| + ↑(r % 4294967296 + r / 4294967296 - 2147483648) / 2147483648 * (↑(zoomR (cov (home u)) (Numerics.zoom u)) / 2 ^ 112) + ↑(G % 2199023255552) / 2 ^ 84 * (|B| + ↑(G % 2199023255552) / 2 ^ 84 * |bQ (cov (home u))|) + ↑(G % 2199023255552) / 2 ^ 84 * (↑(G % 2199023255552) / 2 ^ 84) / 4) / (1 / 2 ^ 84 / 65536) * 256 ≤ ↑(V % 1152921504606846976)
  refine ⟨b, o, y, ale (aeq (aadd (aadd (le_refl |A|) (amul (hull_al h.1 h.2).2 (ady (zoomR (cov (home u)) (Numerics.zoom u)) 143)))
    (amul y (aadd (le_refl |B|) (amul y (le_refl |bQ (cov (home u))|))))) ?_) ?_⟩
  --> ⊢ x (t - 1) - uR u 1 - uR u 2 * (x t - uR u 0) = A + (2 ^ 31 * v - (↑(r % 4294967296) - ↑(r / 4294967296))) * dy (zoomR (cov (home u)) (Numerics.zoom u)) 143 + (x t - uR u 0) * (B + (x t - uR u 0) * bQ (cov (home u)))
  · rw [← e1, ← e2, ← f.2.2.2]; unfold chart shift dy; ring
  --> ⊢ |A| + ↑(r % 4294967296 + r / 4294967296 - 2147483648) * dy (zoomR (cov (home u)) (Numerics.zoom u)) 143 + ↑(G % 2199023255552) / 2 ^ 84 * (|B| + ↑(G % 2199023255552) / 2 ^ 84 * |bQ (cov (home u))|) ≤ dy (V % 1152921504606846976) 108
  · unfold dy; /-> ⊢ |A| + … * (↑… / 2 ^ 143) + … ≤ ↑(V % 1152921504606846976) / 2 ^ 108 -/ linarith only [a, sq_nonneg ((G % 2199023255552 : ℕ) : ℝ)]

structure Pt (p : Seq) (x : ℤ → ℝ) (σ : ℤ → Bool) (t : ℤ) : Prop where
  leg : Leg cut x σ t
  eq : past σ t = p
  near : |x t - cut p| ≤ tol

theorem Pt.zone (h : Pt p x σ t) : |yy cut x σ t| ≤ tol := by rw [abs_yy, h.eq]; /-> ⊢ |x t - cut p| ≤ tol -/ exact h.near
theorem Pt.core (h : Pt p x σ t) : Core x σ t := core_zone (ahi h.zone)
theorem Pt.box (h : Pt p x σ t) : InBox (cov (leaf p)) x t := h.eq ▸ h.leg.inBox (le_trans h.core (radius_le _))
theorem gamNode_mem (u) : two84 ≤ gamNode u ∧ gamNode u ≤ 56 * two56 := ⟨le_max_left .., max_le (by norm_num [two84_eq, two56]) (min_le_left ..)⟩

theorem Pt.tubes (h : Pt p x σ t) : Alive p ∧ InTube (un p) tolW (wideV (un p)) x t ∧
    ∀ γ ≤ gamNode (un p), |x t - cut p| ≤ γ → InTube (un p) (gWord γ) (vWord (un p) (nearH (un p)) (gWord γ)) x t := by
  have b := h.box; have co := cov_core b.1
  --> b : InBox (cov (leaf p)) x t;  co : Numerics.box (cov (leaf p)) 13 ≠ 0
  have ⟨v, hv, e⟩ := unit_mul (b.off.trans ((f_scale _ (cov_lt p)).resolve_left co).2.1)
  --> v : ℝ;  hv : AL v (dy 1 0)
  --> e : x (t - 1) - chart (cov (leaf p)) (x t - bX (cov (leaf p))) = ↑(8 * scaleW (cov (leaf p))) * two84 * v
  have f : Fit (cov (leaf p)) 9223372039002259456 x t v := ⟨⟨cov_lt p, co, b.1⟩, by omega, hv, by push_cast [two84_eq] at e; rw [shift_all]; /-> e : x (t - 1) - chart (cov (leaf p)) (x t - bX (cov (leaf p))) = 8 * ↑(scaleW (cov (leaf p))) * (1 / 2 ^ 84) * v  ⊢ chart (cov (leaf p)) (x t - bX (cov (leaf p))) + ↑(scaleW (cov (leaf p))) * 2 ^ 31 * v / 2 ^ 112 = x (t - 1) -/ linarith⟩
  have hull {i Z v} (f : Fit (cov (leaf p)) Z x t v) (on : Pre (word i) p) (n y l) := f.hull (i := i) h.leg (h.eq ▸ on) (h.eq ▸ on_cov p) n y l
  --> hull : ∀ {i Z : ℕ} {v : ℝ}, Fit (cov (leaf p)) Z x t v → Pre (word i) p → ∀ (n : ℕ), |x t - cut (past σ t)| ≤ (↑n - 64) / 2 ^ 56 → n ≤ 4160 → Hull (lineHull i (cov (leaf p)) n Z) v
  rw [h.eq] at hull
  --> hull : ∀ {i Z : ℕ} {v : ℝ}, Fit (cov (leaf p)) Z x t v → Pre (word i) p → ∀ (n : ℕ), |x t - cut p| ≤ (↑n - 64) / 2 ^ 56 → …
  have wide {i Z v} (f on) := @hull i Z v f on 4160 (h.near.trans (by norm_num [tol])) le_rfl
  --> wide : ∀ {i Z : ℕ} {v : ℝ}, Fit (cov (leaf p)) Z x t v → Pre (word i) p → Hull (lineHull i (cov (leaf p)) 4160 Z) v
  have k : home (un p) = leaf p := ((((f_dead _ (on_leaf p).lt).2.neg_resolve_left (kid_leaf p)).resolve_left b.1).resolve_right fun ⟨l, c, e, k⟩ => by
    --> x✝ : dead (leaf p) < NT ∧ 1 < code (dead (leaf p)) ∧ cov (dead (leaf p)) = cov (leaf p) ∧ isPre (dead (leaf p)) (leaf p) ≠ 0
    --> l : dead (leaf p) < NT;  c : 1 < code (dead (leaf p));  e : cov (dead (leaf p)) = cov (leaf p)
    --> k : isPre (dead (leaf p)) (leaf p) ≠ 0  ⊢ False
    have ⟨a, b, d⟩ := chk k; have on := (on_leaf p).pre.of_mod _ a b d
    --> a : pow2 (dep (dead (leaf p))) ≤ word (leaf p)
    --> b : word (dead (leaf p)) < 2 * pow2 (dep (dead (leaf p)))
    --> d : word (dead (leaf p)) % pow2 (dep (dead (leaf p))) = word (leaf p) % pow2 (dep (dead (leaf p)))
    --> on : Pre (word (dead (leaf p))) p
    have := (f_dead _ l).1.resolve_left (by omega); rw [firstHull, e] at this
    --> this : lineHull (dead (leaf p)) (cov (leaf p)) 4160 (lineHull (dead (leaf p)) (cov (leaf p)) 4160 9223372039002259456) = 0
    exact (f.zoom (wide f on)).elim fun _ f => (wide f on).ne this)
  have on := (on_leaf p).pre
  --> on : Pre (word (leaf p)) p
  rw [← k] at f on hull wide
  --> f : Fit (cov (home (un p))) 9223372039002259456 x t v
  --> hull : ∀ {i Z : ℕ} {v : ℝ}, Fit (cov (home (un p))) Z x t v → Pre (word i) p → ∀ (n : ℕ), |x t - cut p| ≤ (↑n - 64) / 2 ^ 56 → n ≤ 4160 → Hull (lineHull i (cov (home (un p))) n Z) v
  --> wide : ∀ {i Z : ℕ} {v : ℝ}, Fit (cov (home (un p))) Z x t v → Pre (word i) p → Hull (lineHull i (cov (home (un p))) 4160 Z) v
  --> on : Pre (word (home (un p))) p
  obtain ⟨v, f⟩ : ∃ v, Fit (cov (home (un p))) (zoom (un p)) x t v := by unfold zoom; split_ifs; /-> h✝ : unit (un p) 4 < 256  ⊢ ∃ v, Fit (cov (home (un p))) 9223372039002259456 x t v -/ exacts [⟨v, f⟩, f.zoom (wide f on)]
  have w : Hull (wideH (un p)) v := wide f on
  refine ⟨⟨k, w.ne⟩, ?_, fun γ l y => f.tube ?_ h.leg.1 y (Geom.c_mem p).2⟩
  --> ⊢ InTube (un p) tolW (wideV (un p)) x t
  · rw [wideV, if_neg w.ne, tolW, tolR_eq]; /-> ⊢ InTube (un p) (gWord tol) (vWord (un p) (wideH (un p)) (gWord tol)) x t -/ exact f.tube w h.leg.1 h.near (Geom.c_mem p).2
  --> γ : ℝ;  l : γ ≤ gamNode (un p);  y : |x t - cut p| ≤ γ  ⊢ Hull (nearH (un p)) v
  unfold nearH; split_ifs; /-> h✝ : thin (un p) = 0  ⊢ Hull (wideH (un p)) v -/ exacts [w, hull f on 120 (by push_cast; linarith [gamNode_mem (un p), two56_eq]) (by omega)]

theorem Pt.flip (h : Pt p x σ t) (k : 256 ≤ word (leaf p)) : ∃ τ, Leg cut x τ t ∧ past τ (t + 1) = cons true p ∧ fut τ (t + 1) = fut σ (t + 1) ∧
    (∀ s, s ≠ t → τ s = σ s) ∧ Pre (push (trunc (word (leaf p))) 1) (past τ (t + 1)) ∧ 512 ≤ push (trunc (word (leaf p))) 1 := by
  have e : past (update σ t true) (t + 1) = cons true p := by simp [past_succ, h.eq]
  exact ⟨_, h.leg.update h.zone true, e, by simp, by simp +contextual, e ▸ (on_leaf p).pre.trunc.push' true, by unfold push trunc; /-> ⊢ 512 ≤ min (2 * min (word (leaf p)) (1048576 + word (leaf p) % 1048576) + 1) (1048576 + (2 * min (word (leaf p)) (1048576 + word (leaf p) % 1048576) + 1) % 1048576) -/ omega⟩

def beyondTop (p f : Seq) : ℝ := R kap (cons true p) f - top true p
def Tail (up : Bool) (p : Seq) (x : ℤ → ℝ) (σ : ℤ → Bool) (t : ℤ) (r : ℕ) : Prop :=
  Agree (cutOff (un p)) (fut σ (t + 1)) (kSeq (un p)) ∧ Reach cut x σ t (t + cutOff (un p) + 1) ∧ sg up * beyondTop p (fut σ (t + 1)) ≤ scaled p r

theorem Pt.tubeAt (h : Pt p x σ t) (k : InTube (un p) G V x t) (e : r = tubeAt (un p) G V (cutOff (un p)) up.toNat) (l : r < 2 ^ 63) : V ≠ 0 ∧ Tail up p x σ t r := by
  have ⟨v, e⟩ := (iteE e).resolve_left (by omega)
  --> v : ¬V = 0
  --> e : r = tube (248 - cutOff (un p)) (un p) (endState (un p)) (push (trunc (word (home (un p)))) 1) (kBit (un p) (248 - cutOff (un p)) + 1 + up.toNat) (uW (un p) 0) (uW (un p) 1) (uW (un p) 2) (uW (un p) 3) (uW (un p) 4) (uW (un p) 5) G V
  have ⟨w, k⟩ := k v; have ⟨hm, a⟩ := h.tubes.1
  --> w : 256 ≤ word (home (un p))
  --> k : Tube (uR (un p) 0) (uR (un p) 1) (uR (un p) 2) (dy (G % 2199023255552) 84) (dy (V % 1152921504606846976) 108) x t
  --> hm : home (un p) = leaf p;  a : wideH (un p) ≠ 0
  have := len_ok p; rw [← cutOff_eq hm a] at this; rw [hm] at w e
  --> e : r = tube (248 - cutOff (un p)) (un p) (endState (un p)) (push (trunc (word (leaf p))) 1) … (uW (un p) 0) (uW (un p) 1) (uW (un p) 2) (uW (un p) 3) (uW (un p) 4) (uW (un p) 5) G V
  --> w : 256 ≤ word (leaf p)
  --> this : 80 ≤ cutOff (un p) ∧ cutOff (un p) ≤ 147 ∧ bDep p ≤ 53 ∧ Agree (cutOff (un p)) (kSeq (ext 0 (bNode p))) (K p)
  have ⟨τ, lg, ep, ef, same, pre, big⟩ := h.flip w
  --> τ : ℤ → Bool;  lg : Leg cut x τ t;  ep : past τ (t + 1) = cons true p
  --> ef : fut τ (t + 1) = fut σ (t + 1);  same : ∀ (s : ℤ), s ≠ t → τ s = σ s
  --> pre : Pre (push (trunc (word (leaf p))) 1) (past τ (t + 1))
  --> big : 512 ≤ push (trunc (word (leaf p))) 1
  rw [Tail, beyondTop, top, psum, scaled, ← ef, ← ep]; rw [endState_eq hm true, ← ep] at e
  --> e : r = tube (248 - cutOff (un p)) (un p) (leaf (app (kSeq (un p)) (cutOff (un p)) (past τ (t + 1)))) (push (trunc (word (leaf p))) 1) … (uW (un p) 0) (uW (un p) 1) (uW (un p) 2) (uW (un p) 3) (uW (un p) 4) (uW (un p) 5) G V
  --> ⊢ V ≠ 0 ∧ Agree (cutOff (un p)) (fut τ (t + 1)) (kSeq (un p)) ∧ Reach cut x σ t (t + ↑(cutOff (un p)) + 1) ∧ sg up * (R kap (past τ (t + 1)) (fut τ (t + 1)) - T kap (past τ (t + 1)) (kSeq (un p)) (cutOff (un p) + 1)) ≤ z ^ cutOff (un p) * (dy r 60 - 4)
  generalize cutOff (un p) = J at *
  --> J : ℕ;  e✝ : r = Numerics.tubeAt (un p) G V J up.toNat
  --> this : 80 ≤ J ∧ J ≤ 147 ∧ bDep p ≤ 53 ∧ Agree J (kSeq (ext 0 (bNode p))) (K p)
  --> e : r = tube (248 - J) (un p) (leaf (app (kSeq (un p)) J (past τ (t + 1)))) (push (trunc (word (leaf p))) 1) (kBit (un p) (248 - J) + 1 + up.toNat) (uW (un p) 0) (uW (un p) 1) (uW (un p) 2) (uW (un p) 3) (uW (un p) 4) (uW (un p) 5) G V
  --> ⊢ V ≠ 0 ∧ Agree J (fut τ (t + 1)) (kSeq (un p)) ∧ Reach cut x σ t (t + ↑J + 1) ∧ sg up * (… - T kap (past τ (t + 1)) (kSeq (un p)) (J + 1)) ≤ z ^ J * (dy r 60 - 4)
  have ⟨f, b⟩ : _ ∧ _ := tube_ok e k ⟨x, τ, t + 1, 0, J, rfl, by simp [lg.1 t], by simp, lg.mono _, by simpa using pre, nofun, by rw [f_top], by omega, bot_le, big, trunc_lt _⟩ l
  --> f : Follows x τ (t + 1) (un p) J
  --> b : leaf (app (kSeq (un p)) J (past τ (t + 1))) = leaf (past τ (t + 1 + ↑J)) → xs (kBit (un p) (248 - J) + 1 + up.toNat) τ (t + 1 + ↑J) + 4 ≤ dy r 60
  have ag : Agree J (fut τ (t + 1)) _ := fun j k => (f j k).1
  --> ag : Agree J (fut τ (t + 1)) (kSeq (un p))
  refine ⟨v, ag, ⟨by omega, fun j a _ => (le_or_gt j (t + 80)).elim (fun _ => h.core.quiet h.leg j) fun _ => ?_⟩, ?_⟩
  --> j : ℤ;  a : t < j;  x✝¹ : j < t + ↑J + 1;  x✝ : t + 80 < j  ⊢ tol1 < yy cut x σ j
  · obtain ⟨i, rfl⟩ := Int.le.dest (Int.add_one_le_of_lt a)
    --> i : ℕ;  a : t < t + 1 + ↑i;  x✝¹ : t + 1 + ↑i < t + ↑J + 1;  x✝ : t + 80 < t + 1 + ↑i
    --> ⊢ tol1 < yy cut x σ (t + 1 + ↑i)
    exact (f i (by omega)).2.trans_eq (yy_loc fun s _ _ => same s (by omega))
  --> ⊢ sg up * (R kap (past τ (t + 1)) (fut τ (t + 1)) - T kap (past τ (t + 1)) (kSeq (un p)) (J + 1)) ≤ z ^ J * (dy r 60 - 4)
  replace b := b (by rw [← ag.app_eq, app_fut])
  --> b : xs (kBit (un p) (248 - J) + 1 + up.toNat) τ (t + 1 + ↑J) + 4 ≤ dy r 60
  rw [show 248 - J = 247 - (J - 1) by omega, ← gb_kSeq _ (by omega), Nat.sub_add_cancel (by omega), xs, sgN_up, ← ag.gb] at b
  --> b : sg (gb (fut τ (t + 1)) J) * sg up * (z * sg (τ (t + 1 + ↑J)) * Rs kap τ (t + 1 + ↑J)) + 4 ≤ dy r 60
  rw [kap_bdd.split _ _ (J + 1), ag.T, Rn_fut, sg_gb, show t + (J + 1 : ℕ) = t + 1 + J by omega, fut.eq_1 _ _ J]
  --> ⊢ sg up * (… - z ^ (J + 1) * -(sg (gb (fut τ (t + 1)) J) * sg (τ (t + 1 + ↑J))) * Rs kap τ (t + 1 + ↑J) - T kap (past τ (t + 1)) (kSeq (un p)) (J + 1)) ≤ z ^ J * (dy r 60 - 4)
  linear_combination mul_le_mul_of_nonneg_left b (zp J).le

theorem Pt.wide (h : Pt p x σ t) : ∃ r, zoneOk (un p) r ≠ 0 ∧ wideV (un p) ≠ 0 ∧ Tail true p x σ t r := by
  have ⟨a, b, _⟩ := h.tubes; have k := ((chk (unit_ok p)).2.resolve_left a.2).2
  --> a : Alive p;  b : InTube (un p) tolW (wideV (un p)) x t
  --> right✝ : ∀ γ ≤ gamNode (un p), |x t - cut p| ≤ γ → InTube (un p) (gWord γ) (vWord (un p) (nearH (un p)) (gWord γ)) x t
  --> k : zoneOk (un p) (if thin (un p) = 0 then rest (un p) 1 else Numerics.tubeAt (un p) tolW (wideV (un p)) (cutOff (un p)) 1) ≠ 0
  exact ⟨_, k, h.tubeAt b (ite_eq_right_iff.2 fun e => by rw [rest, if_neg a.2, if_pos e, if_pos e]) (chk k).1⟩

def gam (p : Seq) : ℝ := gamUnit (un p)
theorem gam_mem (p) : 0 < gam p ∧ gam p ≤ gamNode (un p) ∧ gam p ≤ tol := by
  have a := gamNode_mem (un p)
  --> a : two84 ≤ gamNode (un p) ∧ gamNode (un p) ≤ 56 * two56
  have : two84 ≤ gam p ∧ gam p ≤ gamNode (un p) := by rw [gam, gamUnit]; split_ifs <;> simp [a]
  exact ⟨by linarith [two84_eq], this.2, by linarith [two56_eq, tol.eq_1]⟩

theorem Pt.rest (h : Pt p x σ t) (y : |x t - cut p| ≤ gam p) (up) : Tail up p x σ t (rest (un p) up.toNat) := by
  have ⟨a, b, c⟩ := h.tubes; have l := (edge_ok (up := up) (b := true) a.1 (.inr a.2)).1
  --> a : Alive p;  b : InTube (un p) tolW (wideV (un p)) x t
  --> c : ∀ γ ≤ gamNode (un p), |x t - cut p| ≤ γ → InTube (un p) (gWord γ) (vWord (un p) (nearH (un p)) (gWord γ)) x t
  --> l : Numerics.rest (un p) up.toNat < 2 ^ 63
  have e := (Numerics.rest.eq_1 _ up.toNat).trans (if_neg a.2)
  --> e : Numerics.rest (un p) up.toNat = Numerics.tubeAt (un p) (if thin (un p) = 0 then tolW else gWord (gamNode (un p))) (if thin (un p) = 0 then wideV (un p) else vWord (un p) (nearH (un p)) (if thin (un p) = 0 then tolW else gWord (gamNode (un p)))) (cutOff (un p)) up.toNat
  split_ifs at e; /-> h✝ : thin (un p) = 0;  e : Numerics.rest (un p) up.toNat = Numerics.tubeAt (un p) tolW (wideV (un p)) (cutOff (un p)) up.toNat -/ exacts [(h.tubeAt b e l).2, (h.tubeAt (c _ le_rfl (y.trans (gam_mem p).2.1)) e l).2]

theorem Pt.R_eq (h : Pt p x σ t) (b) : R kap (cons b p) (fut σ (t + 1)) = top b p + beyondTop p (fut σ (t + 1)) := by
  have ⟨_, _, _, a, _⟩ := h.wide
  --> w✝ : ℕ;  left✝¹ : zoneOk (un p) w✝ ≠ 0;  left✝ : wideV (un p) ≠ 0
  --> a : Agree (cutOff (un p)) (fut σ (t + 1)) (kSeq (un p))
  --> right✝ : Reach cut x σ t (t + ↑(cutOff (un p)) + 1) ∧ sg true * beyondTop p (fut σ (t + 1)) ≤ scaled p w✝
  have l : Loc (cutOff (un p) + 1) kap := kap_loc.mono (by have := len_ok p; rw [cutOff_eq h.tubes.1.1 h.tubes.1.2]; /-> this : 80 ≤ len p ∧ len p ≤ 147 ∧ bDep p ≤ 53 ∧ Agree (len p) (kSeq (ext 0 (bNode p))) (K p)  ⊢ 63 ≤ len p + 1 -/ omega)
  simp only [beyondTop, top, psum, kap_bdd.split (cons _ p) _ (cutOff (un p) + 1), a.T, Rn]; rw [l.R (agree_app _ (cons true p) _ _)]; ring

theorem gam_ok (p) : Gam p (gam p) := by
  refine ⟨(gam_mem p).1, (gam_mem p).2.2, fun {A} _ _ _ {x x' σ σ' t D u} lg lg' a a' y y' h => ?_⟩
  --> A : Type;  x✝² : CommRing A;  x✝¹ : Algebra ℝ A;  x✝ : Nm A;  x x' : ℤ → ℝ;  σ σ' : ℤ → Bool;  t : ℤ
  --> D : ℝ;  u : ℤ → A;  lg : Leg c x σ t;  lg' : Leg c x' σ' t;  a : Agree 62 p (past σ t)
  --> a' : Agree 62 p (past σ' t);  y : |x t - c p| ≤ tol;  y' : |x' t - c p| ≤ tol;  h : Hyp c x x' σ t u D
  --> ⊢ nrm ((u t - (algebraMap ℝ A) (c p) + (algebraMap ℝ A) (x' t - c p)) * (u t - (algebraMap ℝ A) (x' t))) ≤ (nrm (u t - (algebraMap ℝ A) (c p)) + |x' t - c p|) / 4 * nrm (u t - (algebraMap ℝ A) (x' t)) + 1.48 * gam p * D
  have pt {x σ} (l : Leg cut x σ t) (a : Agree 62 p (past σ t)) (y : |x t - cut p| ≤ tol) : Pt _ x σ t := ⟨l, rfl, cut_loc a ▸ y⟩
  --> pt : ∀ {x : ℤ → ℝ} {σ : ℤ → Bool}, Leg cut x σ t → Agree 62 p (past σ t) → |x t - cut p| ≤ tol → Pt (past σ t) x σ t
  have gn := gamNode_mem (un p); have dv (a : ℝ) : a / 1.48 = 25 / 37 * a := by ring
  --> gn : two84 ≤ gamNode (un p) ∧ gamNode (un p) ≤ 56 * two56
  rcases le_or_gt (gamNode (un p)) (gam p) with k | k
  --> k : gamNode (un p) ≤ gam p
  · have b := (pt lg a y).box.1; have e := (pt lg a y).tubes.1.1
    --> b : box (cov (leaf (past σ t))) 7 ≠ 0;  e : home (un (past σ t)) = leaf (past σ t)
    rw [← leaf_loc a] at b; rw [un, ← leaf_loc a, ← un] at e
    --> b : box (cov (leaf p)) 7 ≠ 0;  e : home (un p) = leaf p
    have ⟨c, d⟩ := core_win b
    --> c : winT (cov (leaf p)) ≤ tol / 50;  d : winT (cov (leaf p)) < 3
    have := ((f_scale _ (cov_lt p)).resolve_left (cov_core b)).2.2.2.2.2
    --> this : winT (cov (leaf p)) ≤ 1.48 * gamBox (cov (leaf p))
    have : 25 / 37 * winT (cov (leaf p)) ≤ gamNode (un p) := by rw [gamNode, e]; /-> ⊢ 25 / 37 * winT (cov (leaf p)) ≤ max two84 (min (56 * two56) (gamBox (cov (leaf p)))) -/ exact le_max_of_le_right (le_min (by linarith [two56_eq, tol.eq_1]) (by linarith))
    exact CW.mono (winT_ok (cov_lt p) d (on_cov p)) (by linarith [bY_mem (cov_lt p), tol_pos]) (by linarith) lg lg' a a' y y' h
  --> k : gam p < gamNode (un p)
  have ⟨⟨c1, c2, c3⟩, e⟩ := (iteE (gamUnit.eq_1 (un p))).resolve_right (k.ne ·.2)
  --> c1 : unit (unit (un p) 8) 5 ≤ cutOff (un p);  c2 : tolY + |uR (un p) 0 - uR (unit (un p) 8) 0| ≤ winY
  --> c3 : covers (unit (un p) 8) (un p) ≤ winV (unit (un p) 8)
  --> e : gamUnit (un p) = min (gamNode (un p)) (max two84 ((winU (unit (un p) 8) + 2.5 * |cR (un p) - uR (unit (un p) 8) 0|) / 1.48))
  replace e : _ ≤ gam p := le_of_max_le_right ((min_le_iff.1 e.ge).resolve_left k.not_ge)
  --> e : (winU (unit (un p) 8) + 2.5 * |cR (un p) - uR (unit (un p) 8) 0|) / 1.48 ≤ gam p
  generalize unit (un p) 8 = r at c1 c2 c3 e; rw [dv] at e
  --> r : ℕ;  c1 : unit r 5 ≤ cutOff (un p);  c2 : tolY + |uR (un p) 0 - uR r 0| ≤ winY
  --> c3 : covers r (un p) ≤ winV r;  e : 25 / 37 * (winU r + 2.5 * |cR (un p) - uR r 0|) ≤ gam p
  have lt : winU r < 1 := by linarith [abs_nonneg (cR (un p) - uR r 0), two56_eq]
  have ⟨⟨_, _, w⟩, f⟩ := (iteE (winU.eq_1 r)).resolve_right fun _ => by linarith
  --> left✝¹ : unit r 8 = r;  left✝ : unit r 9 ≠ 0
  --> w : win (uR r 0) (uR r 1) (uR r 2) winY (winV r) 0 (2 * tolR) (min (unit r 4 % 128) 79) (unit r 5) 0 < 1.125 ^ (unit r 9 / 512) * two100
  --> f : winU r = 1.125 ^ (unit r 9 / 512) * two100
  rw [← f] at w
  --> w : win (uR r 0) (uR r 1) (uR r 2) winY (winV r) 0 (2 * tolR) (min (unit r 4 % 128) 79) (unit r 5) 0 < winU r
  have tb {x σ} (l : Leg cut x σ t) (a : Agree 62 p (past σ t)) (y : |x t - cut p| ≤ tol) : Tube (uR r 0) (uR r 1) (uR r 2) winY (winV r) x t ∧ Reach cut x σ t (t + unit r 5 + 1) := by
    have h := @pt x σ l a y
    --> h : Pt (past σ t) x σ t
    have ⟨_, _, v, _, re, _⟩ := h.wide; have ⟨_, o, b, c⟩ := h.tubes.2.1 v
    --> left✝² : zoneOk (un (past σ t)) w✝ ≠ 0;  v : wideV (un (past σ t)) ≠ 0
    --> left✝¹ : Agree (cutOff (un (past σ t))) (fut σ (t + 1)) (kSeq (un (past σ t)))
    --> re : Reach cut x σ t (t + ↑(cutOff (un (past σ t))) + 1)
    --> right✝ : sg true * beyondTop (past σ t) (fut σ (t + 1)) ≤ scaled (past σ t) w✝
    --> left✝ : 256 ≤ word (home (un (past σ t)));  o : Orb x
    --> b : |x t - uR (un (past σ t)) 0| ≤ dy (tolW % 2199023255552) 84
    --> c : |x (t - 1) - uR (un (past σ t)) 1 - uR (un (past σ t)) 2 * (x t - uR (un (past σ t)) 0)| ≤ dy (wideV (un (past σ t)) % 1152921504606846976) 108
    rw [un, ← leaf_loc a, ← un] at b c re; rw [dy, ← mul_one_div, ← two84_eq, ← tolY] at b
    --> re : Reach cut x σ t (t + ↑(cutOff (un p)) + 1);  b : |x t - uR (un p) 0| ≤ tolY
    --> c : |x (t - 1) - uR (un p) 1 - uR (un p) 2 * (x t - uR (un p) 0)| ≤ dy (wideV (un p) % 1152921504606846976) 108
    refine ⟨⟨o, ale (aeq (aadd b le_rfl) (by ring)) c2, ale (aeq (aadd (aadd (c.trans ?_) le_rfl) (amul b le_rfl)) (by ring)) c3⟩, by omega, fun j k _ => re.2 j k (by omega)⟩
    --> ⊢ dy (wideV (un p) % 1152921504606846976) 108 ≤ ↑(wideV (un p) % 1152921504606846976) * two112 * 16
    rw [dy, two112_eq]; /-> ⊢ ↑(wideV (un p) % 1152921504606846976) / 2 ^ 108 ≤ ↑(wideV (un p) % 1152921504606846976) * (1 / 2 ^ 112) * 16 -/ linarith only
  exact (recentre (le_refl |cR (un p) - uR r 0|) (h.bound t ⟨by omega, by omega⟩) ((win_ok (add_sub_cancel_right ..).symm (by linarith)
    (by linarith [tolR_eq, tol_pos]) (tb lg a y).1 (tb lg' a' y').1 (r := 2 * tolR) (m := min (unit r 4 % 128) 79) (ni := 0)).2.1 h (by rw [tolR_eq]) (by omega) (tb lg a y).2)).trans
    (add_le_add le_rfl (mul_le_mul_of_nonneg_right (by linarith) h.nonneg))

end
end H
end

section -- H.Scout0
/-! The hand-written steps of the generated proofs about the part of a piece that has a given past. -/
namespace H
open Numerics Fx
noncomputable section
variable {p : Seq} {Z hi lo hi' lo' a b r lim mid half least p0 p1 w dp top pu pv st st0 st1 d m k j : ℕ} {W V S S1 X Y : ℝ} {β : Bool}

def Wide (hi lo : ℕ) (W : ℝ) : Prop := 4 + W ≤ dy hi 12 ∧ 4 - W ≤ dy lo 12
def Span (Z : ℕ) (W : ℝ) : Prop := Wide (Z % 32768) (Z / 32768 % 32768) W

theorem Wide.sum (h : Wide hi lo W) : 32768 ≤ hi + lo := ule (by have ⟨a, b⟩ := h; reals at a b ⊢; /-> a : 4 + W ≤ ↑hi / 2 ^ 12;  b : 4 - W ≤ ↑lo / 2 ^ 12  ⊢ 32768 ≤ ↑hi + ↑lo -/ linarith)
theorem Wide.mono (h : Wide hi lo W) (l : hi ≤ hi' ∧ lo ≤ lo') : Wide hi' lo' W := ⟨le_dy h.1, le_dy h.2⟩
theorem Wide.all (v : AL W 3) : Wide 32767 32767 W := by unfold Wide; reals at v ⊢; /-> v : -3 ≤ W ∧ W ≤ 3  ⊢ 4 + W ≤ 32767 / 2 ^ 12 ∧ 4 - W ≤ 32767 / 2 ^ 12 -/ constructor <;> linarith
theorem Wide.span (h : Wide hi lo W) (v : AL W 3) : Span (span hi lo a) W := by
  have := h.sum; rw [Numerics.span, if_neg (by omega)]; /-> this : 32768 ≤ hi + lo  ⊢ Span (min hi 32767 + 32768 * min lo 32767 + 1073741824 * a) W -/ exact ⟨dy_or h.1 (all v).1, dy_or h.2 (all v).2⟩
theorem span_lt (hi lo a) : span hi lo a < 2 ^ 30 * (a + 1) := by unfold span; /-> ⊢ (if hi < 32768 - lo then 0 else min hi 32767 + 32768 * min lo 32767 + 1073741824 * a) < 2 ^ 30 * (a + 1) -/ split_ifs <;> omega
theorem Span.ne (h : Span Z W) : Z ≠ 0 := by have := h.sum; /-> this : 32768 ≤ Z % 32768 + Z / 32768 % 32768 -/ omega
theorem Span.all (hr : r = 9223372036854775807) (v : AL W 3) : Span (pick r β.toNat) W := (Wide.all v).mono (by cases β <;> simp [hr, pick])
theorem lim_ok (h : AL W S) (k : dy 4 0 + S ≤ dy lim 12) : Wide lim lim W := by unfold Wide; reals at h k ⊢; /-> k : 4 / 2 ^ 0 + S ≤ ↑lim / 2 ^ 12;  h : -S ≤ W ∧ W ≤ S  ⊢ 4 + W ≤ ↑lim / 2 ^ 12 ∧ 4 - W ≤ ↑lim / 2 ^ 12 -/ constructor <;> linarith
theorem pick_ok (h : a < 4294967296) : pick (a + 4294967296 * b) β.toNat = bif β then b else a := by cases β <;> simp [pick] <;> omega
theorem Span.low (h : Span a W) (e : r % 1073741824 = a % 1073741824) : Span r W := h.mono (by omega)
theorem Span.unknown (v : AL W 3) (h : Wide lim lim W) (l : a ≤ 1) : Span (pick (unknown lim a) β.toNat) W :=
  (h.span (a := a) v).low (by
    --> ⊢ pick (Numerics.unknown lim a) β.toNat % 1073741824 = span lim lim a % 1073741824
    have := span_lt lim lim a; rw [Numerics.unknown]; generalize span .. = s at *
    --> s : ℕ;  this : s < 2 ^ 30 * (a + 1)  ⊢ pick (s * 4294967297) β.toNat % 1073741824 = s % 1073741824
    rw [show s * 4294967297 = s + 4294967296 * s by ring, pick_ok (by omega), Bool.cond_self])
theorem Span.skip {c} {_ : Decidable c} (hr : r = if c then a else Numerics.unknown (k + 16384) 0) (v : AL W 3) (h : AL W (dy k 12))
    (g : r = a → Span (pick r β.toNat) W) : Span (pick r β.toNat) W :=
  (iteE hr).elim (g ·.2) (·.2 ▸ .unknown v (lim_ok h (by reals; linarith)) bot_le)
theorem Span.doubt {c} {_ : Decidable c} (hr : r = if c then a else doubt a) (h : Span (pick a β.toNat) W) : Span (pick r β.toNat) W :=
  (iteE hr).elim (·.2 ▸ h) fun e => h.low (by
    --> ⊢ pick r β.toNat % 1073741824 = pick a β.toNat % 1073741824
    rw [e.2, Numerics.doubt, mul_comm _ 1073741824, mul_comm _ 1073741824, pick_ok (by omega), pick]; clear * -
    --> ⊢ (bif β then a / 4294967296 % 1073741824 + 1073741824 * min (a / 4294967296) 1 else a % 1073741824 + 1073741824 * min (a % 1073741824) 1) % 1073741824 = (if β.toNat = 0 then a % 4294967296 else a / 4294967296) % 1073741824
    generalize a / _ = x, min (a % _) 1 = y; generalize min x 1 = w; /-> x y w : ℕ  ⊢ (bif β then x % 1073741824 + 1073741824 * w else a % 1073741824 + 1073741824 * y) % 1073741824 = (if β.toNat = 0 then a % 4294967296 else x) % 1073741824 -/ cases β <;> simp <;> omega)

theorem Span.near (h : Span Z W) (hm : mid = 65535 - (32767 - Z % 32768) - Z / 32768 % 32768) (hh : half = max (Z % 32768 - (32768 - Z / 32768 % 32768)) least) :
    AL (W - (dy mid 13 - dy 4 0)) (dy half 13) := by
  have a := cle (show 2 * (Z % 32768) ≤ mid + half by omega); have b := cle (show 2 * (Z / 32768 % 32768) + mid ≤ 65536 + half by omega)
  --> a : ↑(2 * (Z % 32768)) ≤ ↑(mid + half);  b : ↑(2 * (Z / 32768 % 32768) + mid) ≤ ↑(65536 + half)
  have ⟨c, d⟩ := h; reals at a b c d ⊢; /-> c : 4 + W ≤ ↑(Z % 32768) / 2 ^ 12;  d : 4 - W ≤ ↑(Z / 32768 % 32768) / 2 ^ 12;  a : 2 * ↑(Z % 32768) ≤ ↑mid + ↑half;  b : 2 * ↑(Z / 32768 % 32768) + ↑mid ≤ 65536 + ↑half  ⊢ -(↑half / 2 ^ 13) ≤ W - (↑mid / 2 ^ 13 - 4 / 2 ^ 0) ∧ W - (↑mid / 2 ^ 13 - 4 / 2 ^ 0) ≤ ↑half / 2 ^ 13 -/ constructor <;> linarith
theorem Span.param (h : Span Z W) (hm : mid = 65535 - (32767 - Z % 32768) - Z / 32768 % 32768) (hh : half = max (Z % 32768 - (32768 - Z / 32768 % 32768)) least) :
    ∃ V, AL V (dy 1 0) ∧ W = dy mid 13 - dy 4 0 + dy half 13 * V := (unit_mul (h.near hm hh)).imp fun _ k => ⟨k.1, eq_add_of_sub_eq' k.2⟩
theorem Span.slide (h : Span Z W) (hm : mid = 65535 - (32767 - Z % 32768) - Z / 32768 % 32768) (hh : half = max (Z % 32768 - (32768 - Z / 32768 % 32768)) least)
    (l : AL (V - W) S) : AL (V - (dy mid 13 - dy 4 0)) (dy half 13 + S) := aeq (aadd (h.near hm hh) l) (by ring)
theorem Span.rescale (h : Span Z W) (hm : mid = 65535 - (32767 - Z % 32768) - Z / 32768 % 32768) (hh : half = max (Z % 32768 - (32768 - Z / 32768 % 32768)) (k - 4095))
    (l : AL (V - W) S) (g : dy 1 0 + S ≤ dy k 12) (e : a = 33554432 / half + 1) (s : S * dy (a % 67108864) 12 ≤ S1) : ∃ V1 W1, AL V1 (dy 1 0 + S1) ∧
    AL W1 (dy 1 0 + S1) ∧ AL (V1 - W1) S1 ∧ V = dy mid 13 - dy 4 0 + dy half 13 * V1 ∧ W = dy mid 13 - dy 4 0 + dy half 13 * W1 := by
  have ⟨W1, w, f⟩ := h.param hm hh
  --> W1 : ℝ;  w : AL W1 (dy 1 0);  f : W = dy mid 13 - dy 4 0 + dy half 13 * W1
  have S0 := (abs_nonneg _).trans l
  --> S0 : 0 ≤ S
  have : 4096 ≤ k := ule (by reals at g ⊢; /-> g : 1 / 2 ^ 0 + S ≤ ↑k / 2 ^ 12  ⊢ 4096 ≤ ↑k -/ linarith)
  have p : 0 < half := by omega
  have d : AL ((V - W) * (dy half 13)⁻¹) S1 := ale (amul l (by
    --> ⊢ AL (dy half 13)⁻¹ (dy (a % 67108864) 12)
    have := Nat.div_le_self 33554432 half; have c := (cast_div 33554432 half).2
    --> this : 33554432 / half ≤ 33554432;  c : ↑33554432 + 1 ≤ ↑half * (↑(33554432 / half) + 1)
    rw [Nat.mod_eq_of_lt (by omega), e, AL, abs_inv, abs_of_nonneg (dy_nonneg ..)]; reals at c ⊢; field_simp; linarith)) s
  exact ⟨_, W1, aadd w d, unit_grow w ((abs_nonneg _).trans d), aeq d (by ring), by rw [f, dy.eq_1 half]; field_simp; ring, f⟩

theorem Span.unpiece (h : Span Z (dy mid 13 - dy 4 0 + dy half 13 * W)) (hr : r = unpiece Z half (pick a b)) (hb : b = β.toNat)
    (hm : mid = 65535 - (32767 - Z % 32768) - Z / 32768 % 32768) (v : AL (dy mid 13 - dy 4 0 + dy half 13 * W) 3) (g : Span (pick a β.toNat) W) :
    Span r (dy mid 13 - dy 4 0 + dy half 13 * W) := by
  have key {a b r : ℕ} {x y} (h : x ≤ dy a 12) (g : y ≤ dy r 12) (e : 8192 * x = 32768 + a - b + half * (y - 4)) : x ≤ dy (outerEnd a b half r) 12 := by
    refine dy_or h ?_ le_rfl
    --> ⊢ x ≤ dy ((32768 + a + half * r / 4096 - (b + 4 * half)) / 2 + 1) 12
    generalize f : _ / 2 + 1 = n
    --> n : ℕ;  f : (32768 + a + half * r / 4096 - (b + 4 * half)) / 2 + 1 = n  ⊢ x ≤ dy n 12
    have c := cle (show 4096 * (32768 + a) + half * r ≤ 4096 * (2 * n + b + 4 * half) by omega)
    --> c : ↑(4096 * (32768 + a) + half * r) ≤ ↑(4096 * (2 * n + b + 4 * half))
    reals at c g ⊢; /-> g : y ≤ ↑r / 2 ^ 12;  c : 4096 * (32768 + ↑a) + ↑half * ↑r ≤ 4096 * (2 * ↑n + ↑b + 4 * ↑half)  ⊢ x ≤ ↑n / 2 ^ 12 -/ linear_combination (e + (half : ℝ) * g + c / 4096) / 8192
  have e := congr(($(show mid + Z / 32768 % 32768 = 32768 + Z % 32768 by omega) : ℝ))
  --> e : ↑(mid + Z / 32768 % 32768) = ↑(32768 + Z % 32768)
  rw [hr, hb, Numerics.unpiece, if_neg g.ne, spanHi, spanLo]
  --> ⊢ Span (span (outerEnd (Z % 32768) (Z / 32768 % 32768) half (spanHi (pick a β.toNat))) (outerEnd (Z / 32768 % 32768) (Z % 32768) half (spanLo (pick a β.toNat))) (pick a β.toNat / 1073741824)) …
  refine Wide.span ⟨key h.1 g.1 ?_, key h.2 g.2 ?_⟩ v <;> reals at e ⊢ <;> linarith

theorem Span.join (h : Span Z W) (hr : r = join a b) (v : AL W 3) (f : Span (halve Z 0) W → Span a W) (g : Span (halve Z 1) W → Span b W) : Span r W := by
  suffices Span a W ∨ Span b W from hr ▸ Wide.span (this.elim (·.mono ⟨le_max_left .., le_max_left ..⟩) (·.mono ⟨le_max_right .., le_max_right ..⟩)) v
  change Wide (spanHi Z) (spanLo Z) W at h
  simp only [halve, mul_zero, mul_one, Nat.sub_zero, Nat.sub_self] at f g
  --> f : Span (span (spanHi Z) (spanLo Z - (spanHi Z + spanLo Z - 32768) / 2) 0) W → Span a W
  --> g : Span (span (spanHi Z - (spanHi Z + spanLo Z - 32768) / 2) (spanLo Z) 0) W → Span b W
  generalize e : (_ - 32768) / 2 = n at f g
  --> n : ℕ;  e : (spanHi Z + spanLo Z - 32768) / 2 = n
  --> f : Span (span (spanHi Z) (spanLo Z - n) 0) W → Span a W
  --> g : Span (span (spanHi Z - n) (spanLo Z) 0) W → Span b W
  have := h.sum; have c := cle (show 32768 ≤ spanHi Z - n + (spanLo Z - n) by omega)
  --> this : 32768 ≤ spanHi Z + spanLo Z;  c : ↑32768 ≤ ↑(spanHi Z - n + (spanLo Z - n))
  exact (le_total _ _).imp (fun k => f (Wide.span ⟨h.1, k⟩ v)) fun k => g (Wide.span ⟨by reals at c k ⊢; linarith, h.2⟩ v)

theorem In.solve (h : In st X Y) (v : AL W 3) (l : Wide lim lim W) (hm : m = max d (2147483648 - d) - 1073741824) (pos : m ≠ 0)
    (k1 : dy 4 0 + dy 4 0 * dy m 28 + ((dy d 28 - dy 4 0) * W - (Y - slopeR st * X)) ≤ dy hi 28)
    (k2 : dy 4 0 + dy 4 0 * dy m 28 + -((dy d 28 - dy 4 0) * W - (Y - slopeR st * X)) ≤ dy lo 28) (lt : hi < 17179869184 ∧ lo < 17179869184) :
    Span (solve st hi lo d m lim) W := by
  have key {n k : ℕ} {x : ℝ} (l : x ≤ dy lim 12) (h : m * x ≤ n - k) : x ≤ dy (min ((n - k) * 4096 / m + 1) lim) 12 := dy_or (by
    --> n k : ℕ;  x : ℝ;  l : x ≤ dy lim 12;  h : ↑m * x ≤ ↑n - ↑k  ⊢ x ≤ dy ((n - k) * 4096 / m + 1) 12
    replace h := h.trans (cast_sub n k); generalize n - k = n at h
    --> h : ↑m * x ≤ ↑n  ⊢ x ≤ dy (n * 4096 / m + 1) 12
    have c := (cast_div (n * 4096) m).2; refine le_of_mul_le_mul_left (a := (m : ℝ)) ?_ (Nat.cast_pos.2 pos.bot_lt); reals at c ⊢; linarith) l le_rfl
  have ⟨a, b⟩ := h
  --> a : dy 3 0 + (Y - slopeR st * X) ≤ dy (st % 16777216) 21
  --> b : dy 3 0 + -(Y - slopeR st * X) ≤ dy (st / 16777216 % 16777216) 21
  refine Wide.span ?_ v
  --> ⊢ Wide (if d < 1073741824 then min ((st / 16777216 % 16777216 * 128 + lo % 17179869184 - 1879048192) * 4096 / m + 1) lim else min ((st % 16777216 * 128 + hi % 17179869184 - 1879048192) * 4096 / m + 1) lim) (if d < 1073741824 then min ((st % 16777216 * 128 + hi % 17179869184 - 1879048192) * 4096 / m + 1) lim else min ((st / 16777216 % 16777216 * 128 + lo % 17179869184 - 1879048192) * 4096 / m + 1) lim) W
  rw [Nat.mod_eq_of_lt lt.1, Nat.mod_eq_of_lt lt.2]
  --> ⊢ Wide (if d < 1073741824 then min ((st / 16777216 % 16777216 * 128 + lo - 1879048192) * 4096 / m + 1) lim else min ((st % 16777216 * 128 + hi - 1879048192) * 4096 / m + 1) lim) (if d < 1073741824 then min ((st % 16777216 * 128 + hi - 1879048192) * 4096 / m + 1) lim else min ((st / 16777216 % 16777216 * 128 + lo - 1879048192) * 4096 / m + 1) lim) W
  split_ifs <;> [have e : d + m = 2 ^ 30 := (by omega); have e : d = 2 ^ 30 + m := by omega]
  --> h✝ : d < 1073741824;  e : d + m = 2 ^ 30  ⊢ Wide (min … lim) (min … lim) W
  all_goals replace e := congr(($e : ℝ) * W); refine ⟨key l.1 ?_, key l.2 ?_⟩ <;> reals at a b e k1 k2 ⊢ <;> linarith

theorem three (h : AL W S) (g : S ≤ dy k 12) (l : k ≤ growMax) : AL W 3 := ale h ((le_dy g (l.trans (min_le_right ..))).trans (by norm_num [dy]))

variable [Checked]

theorem cutWord_ok (h : cR k < 0.05) : cutWord k ≤ (4 + cR k) * 2 ^ 56 ∧ (4 + cR k) * 2 ^ 56 ≤ cutWord k + 1 := by
  have a := cast_div (uK (NU + k) 1) 4; have b := cle (uK_lt (NU + k) 0).le
  --> a : ↑4 * ↑(uK (NU + k) 1 / 4) ≤ ↑(uK (NU + k) 1) ∧ ↑(uK (NU + k) 1) + 1 ≤ ↑4 * (↑(uK (NU + k) 1 / 4) + 1)
  --> b : ↑(uK (NU + k) 0) ≤ ↑(2 ^ 62)
  rw [(small_cut h).2, cutWord]; push_cast at a b ⊢; /-> a : 4 * ↑(uK (NU + k) 1 / 4) ≤ ↑(uK (NU + k) 1) ∧ ↑(uK (NU + k) 1) + 1 ≤ 4 * (↑(uK (NU + k) 1 / 4) + 1);  b : ↑(uK (NU + k) 0) ≤ 4611686018427387904  ⊢ ↑(uK (NU + k) 1 / 4) ≤ (4 + ((4611686018427387904 * ↑(uK (NU + k) 1) + ↑(uK (NU + k) 0)) / 2 ^ 120 - 4)) * 2 ^ 56 ∧ (4 + ((4611686018427387904 * ↑(uK (NU + k) 1) + ↑(uK (NU + k) 0)) / 2 ^ 120 - 4)) * 2 ^ 56 ≤ ↑(uK (NU + k) 1 / 4) + 1 -/ constructor <;> linarith [(uK (NU + k) 0).cast_nonneg (α := ℝ)]

theorem Pre.offSide (h : Pre w p) (y : -tol ≤ sg β * (X - cut p)) (k1 : X + dy 4 0 ≤ dy hi 56) (k2 : dy 4 0 - X ≤ dy lo 56) : offSide w (1 - β.toNat) hi lo = 0 := by
  have o : On (find (62 + zero) w 0) p := on_find (d := 0) (drop_zero ▸ h)
  have ⟨a, b⟩ := o.cut; have := cutWord_ok o.cut_lt; have := cutWord_ok ((a.trans b).trans_lt o.cut_lt)
  --> a : cR (ext 2 (find (62 + zero) w 0)) ≤ cut p;  b : cut p ≤ cR (ext 3 (find (62 + zero) w 0))
  --> this✝ : ↑(cutWord (ext 3 (find (62 + zero) w 0))) ≤ (4 + cR (ext 3 (find (62 + zero) w 0))) * 2 ^ 56 ∧ (4 + cR (ext 3 (find (62 + zero) w 0))) * 2 ^ 56 ≤ ↑(cutWord (ext 3 (find (62 + zero) w 0))) + 1
  --> this : ↑(cutWord (ext 2 (find (62 + zero) w 0))) ≤ (4 + cR (ext 2 (find (62 + zero) w 0))) * 2 ^ 56 ∧ (4 + cR (ext 2 (find (62 + zero) w 0))) * 2 ^ 56 ≤ ↑(cutWord (ext 2 (find (62 + zero) w 0))) + 1
  cases β <;> simp [Numerics.offSide, Nat.sub_eq_zero_iff_le] <;> apply ule <;> reals at y k1 k2 ⊢ <;> linarith

def Pend (w : ℕ) (X Y : ℝ) : Prop := ∃ x σ t, ∃ n : ℕ, Orb x ∧ X = x t ∧ Y = x (t - 1) ∧ Word (n + 1) w (past σ t) ∧
  (∀ s, t - n - 4 ≤ s → Ok cut x σ s) ∧ ∀ s, t - n - 19 ≤ s → Trap x s

theorem Pend.step {c} (h : Pend (bif β then p1 else p0) X Y) (l : p0 > 3 ∧ p1 > 3 ∧ c) : Pend (bif β then p1 / 2 else p0 / 2) Y (neh Y X) := by
  obtain ⟨x, σ, t, _ | n, o, rfl, rfl, w, a, b⟩ := h
  --> x : ℤ → ℝ;  σ : ℤ → Bool;  t : ℤ;  o : Orb x;  w : Word (0 + 1) (bif β then p1 else p0) (past σ t)
  --> a : ∀ (s : ℤ), t - ↑0 - 4 ≤ s → Ok cut x σ s;  b : ∀ (s : ℤ), t - ↑0 - 19 ≤ s → Trap x s
  --> ⊢ Pend (bif β then p1 / 2 else p0 / 2) (x (t - 1)) (neh (x (t - 1)) (x t))
  · have := w.2.2; /-> this : (bif β then p1 else p0) < 2 * 2 ^ (0 + 1) -/ cases β <;> simp at this <;> omega
  --> x : ℤ → ℝ;  σ : ℤ → Bool;  t : ℤ;  n : ℕ;  o : Orb x
  --> w : Word (n + 1 + 1) (bif β then p1 else p0) (past σ t)
  --> a : ∀ (s : ℤ), t - ↑(n + 1) - 4 ≤ s → Ok cut x σ s;  b : ∀ (s : ℤ), t - ↑(n + 1) - 19 ≤ s → Trap x s
  --> ⊢ Pend (bif β then p1 / 2 else p0 / 2) (x (t - 1)) (neh (x (t - 1)) (x t))
  exact ⟨x, σ, t - 1, n, o, rfl, by simpa using (o.back (t - 1)).symm, by cases β <;> simpa using w.tail, fun s _ => a s (by omega), fun s _ => b s (by omega)⟩

theorem Pend.side {c c'} {_ : Decidable c'} (h : Pend (bif β then p1 else p0) X Y) (l : p0 > 3 ∧ p1 > 3 ∧ c) (k1 : Y + dy 4 0 ≤ dy hi 56) (k2 : dy 4 0 - Y ≤ dy lo 56)
    (e : r = if c' then wrongFine p0 p1 hi lo else 0) : r ≠ 2 := by
  obtain ⟨x, σ, t, n, o, rfl, rfl, w, a, -⟩ := h
  --> x : ℤ → ℝ;  σ : ℤ → Bool;  t : ℤ;  n : ℕ;  o : Orb x;  k1 : x (t - 1) + dy 4 0 ≤ dy hi 56
  --> k2 : dy 4 0 - x (t - 1) ≤ dy lo 56;  w : Word (n + 1) (bif β then p1 else p0) (past σ t)
  --> a : ∀ (s : ℤ), t - ↑n - 4 ≤ s → Ok cut x σ s
  have := w.1.tail.offSide (β := past σ t 0) (by simpa [yy] using (a (t - 1) (by omega)).2) k1 k2
  --> this : offSide ((bif β then p1 else p0) / 2) (1 - (past σ t 0).toNat) hi lo = 0
  rw [← ((pre_iff (by cases β <;> simp <;> omega)).1 w.1).1] at this
  --> this : offSide ((bif β then p1 else p0) / 2) (1 - (bif β then p1 else p0) % 2) hi lo = 0
  have : offBoth p0 p1 hi lo = 0 := by unfold offBoth; /-> ⊢ min (offSide (p0 / 2) (1 - p0 % 2) hi lo) (offSide (p1 / 2) (1 - p1 % 2) hi lo) = 0 -/ cases β <;> simp at this <;> omega
  rw [e, wrongFine]; /-> ⊢ (if c' then if surely p0 hi lo ≠ 0 then 0 else if offBoth p0 p1 hi lo ≠ 0 then 2 else if 4096 < p0 ∧ offBoth p0 p1 (576460752303423488 - lo) (576460752303423488 - hi) ≠ 0 then 1 else 0 else 0) ≠ 2 -/ split_ifs <;> omega

theorem Pend.view (h : Pend w X Y) (off : AL (X - colR j) (dy r 28 + dy 1 11)) (l : r ≤ 4194304) (lj : j < 4096) : In (view r w j) (X - colR j) Y := by
  obtain ⟨x, σ, t, n, o, rfl, rfl, wd, a, b⟩ := h
  --> x : ℤ → ℝ;  σ : ℤ → Bool;  t : ℤ;  n : ℕ;  o : Orb x;  off : AL (x t - colR j) (dy r 28 + dy 1 11)
  --> wd : Word (n + 1) w (past σ t);  a : ∀ (s : ℤ), t - ↑n - 4 ≤ s → Ok cut x σ s
  --> b : ∀ (s : ℤ), t - ↑n - 19 ≤ s → Trap x s  ⊢ In (Numerics.view r w j) (x t - colR j) (x (t - 1))
  have (m R) (l : R ≤ 16) (k : r ≤ 2 ^ 18 * R) : In (lines R (min w (2 ^ m + w % 2 ^ m) * 4096 + j)) (x t - colR j) (x (t - 1)) := by
    obtain ⟨i, _, wd⟩ : ∃ i ≤ n + 1, Word i (min w (2 ^ m + w % 2 ^ m)) (past σ t) := by
      have := Nat.mod_lt w m.two_pow_pos; have := wd.2
      --> this✝ : w % 2 ^ m < 2 ^ m;  this : 2 ^ (n + 1) ≤ w ∧ w < 2 * 2 ^ (n + 1)
      rcases le_total w (2 ^ m + w % 2 ^ m) with k | k
      --> k : w ≤ 2 ^ m + w % 2 ^ m
      exacts [⟨_, le_rfl, by rwa [min_eq_left k]⟩, ⟨m, Nat.le_of_lt_add_one ((Nat.pow_lt_pow_iff_right one_lt_two).1 (by omega)),
        wd.1.of_mod m (by omega) (by omega) (by simp [k]), by omega⟩]
    exact Trail.lines (u := 0) ⟨o, pre_small two_pos _, fun s _ => b s (by omega), by simp⟩ wd (fun s _ => a s (by omega)) lj l (ale off (by rify at k; reals; /-> k : ↑r ≤ 2 ^ 18 * ↑R  ⊢ ↑r / 2 ^ 28 + 1 / 2 ^ 11 ≤ (2 * ↑R + 1) / 2 ^ 11 -/ linarith))
  unfold Numerics.view; split_ifs with k
  --> k : r ≤ 262144  ⊢ In (narrow (min w (512 + w % 512) * 4096 + j)) (x t - colR j) (x (t - 1))
  exacts [this 9 1 (by omega) k, this 7 16 le_rfl l]

theorem Span.cross {x} (hr : r = both (solve st0 hi lo d m lim) (solve st1 hi lo d m lim) a) (h : Pend (bif β then p1 else p0) X Y) (v : AL W 3) (l : Wide lim lim W)
    (h0 : st0 = view k p0 (x % 1073741824 / 262144)) (h1 : st1 = view k p1 (x % 1073741824 / 262144)) (hm : m = max d (2147483648 - d) - 1073741824)
    (off : AL (X - colR (x % 1073741824 / 262144)) (dy k 28 + dy 1 11)) (small : k ≤ 4194304) (e : st1 / 281474976710656 = st0 / 281474976710656) (pos : m ≠ 0)
    (k1 : dy 4 0 + dy 4 0 * dy m 28 + ((dy d 28 - dy 4 0) * W - (Y - slopeR st0 * (X - colR (x % 1073741824 / 262144)))) ≤ dy hi 28)
    (k2 : dy 4 0 + dy 4 0 * dy m 28 + -((dy d 28 - dy 4 0) * W - (Y - slopeR st0 * (X - colR (x % 1073741824 / 262144)))) ≤ dy lo 28)
    (b1 : hi ≤ hi') (b2 : lo ≤ lo') (lt : max hi' lo' < 17179869184 := by decide) : Span (pick r β.toNat) W := by
  have i := h.view off small (by omega)
  --> i : In (view k (bif β then p1 else p0) (x % 1073741824 / 262144)) (X - colR (x % 1073741824 / 262144)) Y
  have s (st) : solve st hi lo d m lim < _ := span_lt ..
  --> s : ∀ (st : ℕ), solve st hi lo d m lim < 2 ^ 30 * (0 + 1)
  have := s st0; have := s st1
  --> this✝ : solve st0 hi lo d m lim < 2 ^ 30 * (0 + 1);  this : solve st1 hi lo d m lim < 2 ^ 30 * (0 + 1)
  refine .doubt (hr.trans (both.eq_1 ..)) ?_
  --> ⊢ Span (pick (solve st0 hi lo d m lim + 4294967296 * solve st1 hi lo d m lim) β.toNat) W
  cases β <;> [rw [cond_false, ← h0] at i; (rw [cond_true, ← h1] at i; rw [slopeR, ← e] at k1 k2)]
  --> h : Pend (bif false then p1 else p0) X Y;  i : In st0 (X - colR (x % 1073741824 / 262144)) Y
  --> ⊢ Span (pick (solve st0 hi lo d m lim + 4294967296 * solve st1 hi lo d m lim) false.toNat) W
  all_goals exact (i.solve v l hm pos k1 k2 (by omega)).mono (by simp only [pick, Bool.toNat_false, Bool.toNat_true, one_ne_zero, if_true, if_false]; omega)

/-- `(X, Y)` is on the orbit of a point with past `p`, and `pu` has those of its last `dp` symbols that are earlier still. -/
def Bwd (dp top pu : ℕ) (X Y : ℝ) (p : Seq) : Prop := ∃ x σ t, ∃ j m : ℕ, X = x (t - j) ∧ Y = x (t - j - 1) ∧ p = past σ t ∧ top = 2 ^ m ∧ dp = j + m ∧
  Leg cut x σ t ∧ Deep x t ∧ Word m pu (past σ (t - j))

theorem Bwd.step (h : Bwd dp top pu X Y p) (k : 1 < top) : Bwd dp (top / 2) (pu / 2) Y (neh Y X) p := by
  obtain ⟨x, σ, t, j, _ | m, rfl, rfl, rfl, rfl, rfl, l, d, w⟩ := h; /-> x : ℤ → ℝ;  σ : ℤ → Bool;  t : ℤ;  k : 1 < 2 ^ 0;  l : Leg cut x σ t;  d : Deep x t;  w : Word 0 pu (past σ (t - ↑dp))  ⊢ Bwd dp (2 ^ 0 / 2) (pu / 2) (x (t - ↑dp - 1)) (neh (x (t - ↑dp - 1)) (x (t - ↑dp))) (past σ t) -/ omega
  --> x : ℤ → ℝ;  σ : ℤ → Bool;  t : ℤ;  j m : ℕ;  k : 1 < 2 ^ (m + 1);  l : Leg cut x σ t;  d : Deep x t
  --> w : Word (m + 1) pu (past σ (t - ↑j))
  --> ⊢ Bwd (j + (m + 1)) (2 ^ (m + 1) / 2) (pu / 2) (x (t - ↑j - 1)) (neh (x (t - ↑j - 1)) (x (t - ↑j))) (past σ t)
  exact ⟨x, σ, t, j + 1, m, by simp [← sub_sub], by simpa [← sub_sub] using (l.1.back (t - j - 1)).symm, rfl, by omega, by omega, l, d, by simpa [← sub_sub] using w.tail⟩

theorem Bwd.child (h : Bwd dp top pu X Y p) (e : p dp = β) (h0 : p0 = pu + top) (h1 : p1 = p0 + top) (f : pv = bif β then p1 else p0) : Bwd (dp + 1) (top * 2) pv X Y p := by
  obtain ⟨x, σ, t, j, m, a, b, rfl, rfl, rfl, l, d, w⟩ := h
  --> x : ℤ → ℝ;  σ : ℤ → Bool;  t : ℤ;  j m : ℕ;  a : X = x (t - ↑j);  b : Y = x (t - ↑j - 1)
  --> h0 : p0 = pu + 2 ^ m;  h1 : p1 = p0 + 2 ^ m;  e : past σ t (j + m) = β;  l : Leg cut x σ t
  --> d : Deep x t;  w : Word m pu (past σ (t - ↑j))  ⊢ Bwd (j + m + 1) (2 ^ m * 2) pv X Y (past σ t)
  refine ⟨x, σ, t, j, m + 1, a, b, rfl, rfl, rfl, l, d, ?_⟩
  --> ⊢ Word (m + 1) pv (past σ (t - ↑j))
  convert w.ext using 1; rw [show past σ (t - j) m = β from e ▸ congrArg σ (by omega)]; /-> ⊢ pv = pu + 2 ^ m * (1 + β.toNat) -/ cases β <;> simp [f] <;> omega

theorem Bwd.pend (h : Bwd (dp + 1) (top * 2) pu X Y p) (k : dp < 76) : Pend pu X Y := by
  obtain ⟨x, σ, t, j, _ | m, a, b, -, _, _, l, d, w⟩ := h; /-> x : ℤ → ℝ;  σ : ℤ → Bool;  t : ℤ;  j : ℕ;  a : X = x (t - ↑j);  b : Y = x (t - ↑j - 1);  left✝¹ : top * 2 = 2 ^ 0;  left✝ : dp + 1 = j + 0;  l : Leg cut x σ t;  d : Deep x t;  w : Word 0 pu (past σ (t - ↑j)) -/ omega
  --> x : ℤ → ℝ;  σ : ℤ → Bool;  t : ℤ;  j m : ℕ;  a : X = x (t - ↑j);  b : Y = x (t - ↑j - 1)
  --> left✝¹ : top * 2 = 2 ^ (m + 1);  left✝ : dp + 1 = j + (m + 1);  l : Leg cut x σ t;  d : Deep x t
  --> w : Word (m + 1) pu (past σ (t - ↑j))
  exact ⟨x, σ, _, m, l.1, a, b, w, fun s _ => l.ok s, fun s _ => d s (by omega)⟩

theorem Fwd.mono {i g} : Fwd m i w g X Y V → W ≤ V → Fwd m i w g X Y W | ⟨x, σ, t, a, b, c, d, e, f, h⟩, l => ⟨x, σ, t, a, b, c, d, e, f, l.trans h⟩
theorem Fwd.pay {i g D} (h : Fwd m (some j) w g X Y (D - V)) (l : V - S ≤ W) (k : i = none ∨ i = some j := by simp) : Fwd m i w g X Y (D - S - W) :=
  have ⟨x, σ, t, a, b, c, d, e, f, h⟩ := h; ⟨x, σ, t, a, b, c, d, e, by rcases k with rfl | rfl; exacts [nofun, f], by linarith⟩
theorem res_rough {D} (e : k = a) (h : lam * V + (dy (k % 1073741824) 28 - dy 2 0) ≤ W) (l : a ≤ 1073741823 := by exact min_le_right ..) :
    D / z - W ≤ (D - V) / z + 2 - dy a 28 := by rw [e, Nat.mod_eq_of_lt (by omega), lam_eq, dy0] at h; /-> h : z⁻¹ * V + (dy a 28 - ↑2) ≤ W -/ linear_combination h

theorem cutAll_ok (p) : CutOk cutAll p := by unfold cutAll; /-> ⊢ CutOk (cutT 1) p -/ exact (pre_small one_lt_two p).cutOk (by omega)
theorem Fwd.coarse {g cw s g1 w1 c} {_ : Decidable c} (h : Fwd 512 none w g X Y V) (k1 : X + dy 4 0 ≤ dy hi 28) (k2 : dy 4 0 - X ≤ dy lo 28)
    (hc : cw = if c then cutAll else cutT w) (hs : s = min (cw / 4294967296 - lo) 1) (k : max s (cw % 4294967296 - hi) ≠ 0) (hg : g1 = g + s) (hw : w1 = push w s)
    (le : W ≤ V / z + 2 - dy (kapT (2 * recent w1 + g1 % 2)) 28) : Fwd 512 none w1 g1 (hen X Y) X W := by
  have ⟨b, p, pre, l, _, y, h⟩ := h.next
  --> b : Bool;  p : Seq;  pre : Pre w p;  l : 512 ≤ w ∧ w < 2097152;  left✝ : ∀ j ∈ none, j = leaf p
  --> y : -tol ≤ sg b * (X - cut p)
  --> h : ∀ {v' : ℝ}, v' ≤ V / z + sgN (g + b.toNat) * kap (cons b p) → Fwd 512 (Option.map (fun x => after x b.toNat) none) (push w b.toNat) (g + b.toNat) (hen X Y) X v'
  obtain rfl := sym_eq (CutOk.side (by rw [hc]; split_ifs; exacts [cutAll_ok p, pre.cutOk l.2]) y k1 k2) hs k
  --> hs : b.toNat = min (cw / 4294967296 - lo) 1;  k : max b.toNat (cw % 4294967296 - hi) ≠ 0
  --> hg : g1 = g + b.toNat;  hw : w1 = push w b.toNat
  have q : Pre w1 _ := hw ▸ pre.push' b; have : 2 ≤ w1 := by rw [hw]; unfold push trunc; /-> q : Pre w1 (cons b p)  ⊢ 2 ≤ min (2 * w + b.toNat) (1048576 + (2 * w + b.toNat) % 1048576) -/ omega
  --> q : Pre w1 (cons b p)
  have : Pre (recent w1) (cons b p) := min_rec (p := (Pre · _)) (fun _ => q) fun _ => q.of_mod 13 (by omega) (by omega) (by omega)
  subst hg; /-> le : W ≤ V / z + 2 - dy (kapT (2 * recent w1 + (g + b.toNat) % 2)) 28  ⊢ Fwd 512 none w1 (g + b.toNat) (hen X Y) X W -/ exact hw ▸ h (by linarith [this.kapT_ok (by unfold recent; omega) (g + b.toNat)])

theorem Fwd.exact {g cw s g1 w1 D} (h : Fwd m (some j) w g X Y (D - V)) (k3 : X + dy 4 0 ≤ dy hi' 56) (k4 : dy 4 0 - X ≤ dy lo' 56) (k1 : X + dy 4 0 ≤ dy hi 28) (k2 : dy 4 0 - X ≤ dy lo 28)
    {c} {_ : Decidable c} (hc : cw = if c then cutAll else cutFor w j (hi - 0) (lo - 0) (hi' - 0) (lo' - 0))
    (hs : s = min (cw / 4294967296 - lo) 1) (k : max s (cw % 4294967296 - hi) ≠ 0) (hg : g1 = g + s) (hw : w1 = push w s) (ha : a = kapW j s) (hb : b = kapN j s)
    (le : lam * V - sgN g1 * kapOf a b ≤ W) : Fwd m (some (b / 268435456)) w1 g1 (hen X Y) X (D / z - W) := by
  have ⟨β, p, pre, l, e, y, h⟩ := h.next
  --> β : Bool;  p : Seq;  pre : Pre w p;  l : m ≤ w ∧ w < 2097152;  e : ∀ j_1 ∈ some j, j_1 = leaf p
  --> y : -tol ≤ sg β * (X - cut p)
  --> h : ∀ {v' : ℝ}, v' ≤ (D - V) / z + sgN (g + β.toNat) * kap (cons β p) → Fwd m (Option.map (fun x => after x β.toNat) (some j)) (push w β.toNat) (g + β.toNat) (hen X Y) X v'
  obtain rfl := e j rfl
  --> h✝ : Fwd m (some (leaf p)) w g X Y (D - V)
  --> hc : cw = if c then cutAll else cutFor w (leaf p) (hi - 0) (lo - 0) (hi' - 0) (lo' - 0)
  --> ha : a = kapW (leaf p) s;  hb : b = kapN (leaf p) s;  e : ∀ j ∈ some (leaf p), j = leaf p
  --> h : ∀ {v' : ℝ}, … → Fwd m (Option.map (fun x => after x β.toNat) (some (leaf p))) (push w β.toNat) (g + β.toNat) (hen X Y) X v'
  have ok : onSide cw (1 - β.toNat) hi lo = 0 := by
    have ⟨a, b⟩ := @cutWord_ok (src (leaf p)) _ (Geom.c_mem p).2
    --> le : lam * V - sgN g1 * kapOf a✝ b✝ ≤ W;  ha : a✝ = kapW (leaf p) s;  hb : b✝ = kapN (leaf p) s
    --> a : ↑(cutWord (src (leaf p))) ≤ (4 + cR (src (leaf p))) * 2 ^ 56
    --> b : (4 + cR (src (leaf p))) * 2 ^ 56 ≤ ↑(cutWord (src (leaf p))) + 1
    simp only [hc, cutFor, Nat.sub_zero]; split_ifs with _ _ k k
    --> _ : c  ⊢ onSide cutAll (1 - β.toNat) hi lo = 0
    · exact (cutAll_ok p).side y k1 k2
    --> _✝ : ¬c;  _ : max (cutT w / 4294967296 - lo) (cutT w % 4294967296 - hi) ≠ 0
    --> ⊢ onSide (cutT w) (1 - β.toNat) hi lo = 0
    · exact (pre.cutOk l.2).side y k1 k2
    --> _✝ : ¬c;  _ : ¬max (cutT w / 4294967296 - lo) (cutT w % 4294967296 - hi) ≠ 0
    --> k : hi' + 4096 < cutWord (src (leaf p))  ⊢ onSide 4294967295 (1 - β.toNat) hi lo = 0
    all_goals cases β <;> simp [onSide] <;> (rify at k; rw [cut, un] at y; reals at y k3 k4; linarith only [k, y, k3, k4, a, b])
  subst hg hw ha hb
  --> le : lam * V - sgN (g + s) * kapOf (kapW (leaf p) s) (kapN (leaf p) s) ≤ W
  --> ⊢ Fwd m (some (kapN (leaf p) s / 268435456)) (push w s) (g + s) (hen X Y) X (D / z - W)
  obtain rfl := sym_eq ok hs k
  --> hs : β.toNat = min (cw / 4294967296 - lo) 1;  k : max β.toNat (cw % 4294967296 - hi) ≠ 0
  --> le : lam * V - sgN (g + β.toNat) * kapOf (kapW (leaf p) β.toNat) (kapN (leaf p) β.toNat) ≤ W
  --> ⊢ Fwd m (some (kapN (leaf p) β.toNat / 268435456)) (push w β.toNat) (g + β.toNat) (hen X Y) X (D / z - W)
  rw [kapOf, kap_eq, lam_eq] at le; /-> le : z⁻¹ * V - sgN (g + β.toNat) * kap (cons β p) ≤ W -/ exact h (by linear_combination le)

omit [Checked] in
theorem act_ok {A B} {_ : Decidable (A ∧ B)} (h : r = if A ∧ B then 2 else if k = 0 then 3 else a) (g : ∀ r, r = a → r ≠ 2 ∧ (r = 1 → 1 < top)) :
    (r = 2 → A) ∧ (r = 1 → 1 < top) ∧ (r = 0 → k ≠ 0) := by have := g a rfl; /-> this : a ≠ 2 ∧ (a = 1 → 1 < top) -/ grind
omit [Checked] in
theorem no_slop (h : dy 0 0 ≤ S) : AL (W - W) S := by simpa [AL] using h
omit [Checked] in
theorem pk_ok (a b) : pk a b % 268435456 = a % 268435456 ∧ pk a b / 268435456 = b % 68719476736 := by unfold pk; /-> ⊢ (18446744073709551615 - (18446744073709551615 - 268435456 * (b % 68719476736) - a % 268435456)) % 268435456 = a % 268435456 ∧ (18446744073709551615 - (18446744073709551615 - 268435456 * (b % 68719476736) - a % 268435456)) / 268435456 = b % 68719476736 -/ omega

end
end H
end

section -- H.Mass
/-! The sorted table of tips gives the measure of every word. -/
namespace H
open Numerics Fx Finset
noncomputable section
variable {p q : Seq} {i j a b r n x y l : ℕ}

theorem sum_perm {f : ℕ → ℕ} (F : ℕ → ℝ) (h : ∀ i < n, f i < n) (g : ∀ j < n, ∀ i < j, f i ≠ f j) : ∑ i ∈ range n, F (f i) = ∑ i ∈ range n, F i := by
  have m : Set.MapsTo f (range n) (range n) := by simpa [Set.MapsTo]
  have i : Set.InjOn f (range n) := fun a _ b _ _ => by grind
  exact sum_nbij f m i (surjOn_of_injOn_of_card_le f m i le_rfl) fun _ _ => rfl

theorem chained {R : ℕ → ℕ → Prop} (h : ∀ i < n, i = 0 ∨ R (i - 1) i) (l : i < j) (m : j < n) (t : ∀ a b c, R a b → R b c → R a c := by omega) : R i j := by
  induction j, l using Nat.le_induction with
  --> m : i.succ < n  ⊢ R i i.succ
  | base => simpa using h _ m
  --> hmn✝ : i.succ ≤ j;  ih : j < n → R i j;  m : j + 1 < n  ⊢ R i (j + 1)
  | succ j _ ih => exact t _ _ _ (ih (by omega)) (by simpa using h _ m)

irreducible_def limbs (a b : ℕ) : ℕ := 2 ^ 62 * a + b
def wt (i : ℕ) : ℕ := limbs (weight i 1) (weight i 0)
def total (s i : ℕ) : ℕ := if s = 0 then limbs (cum (4 * i + 1)) (cum (4 * i)) else limbs (cum (4 * i + 3)) (cum (4 * i + 2))

theorem total_succ (s i) (l : s < 2) : total s (i + 1) = total s i + wt i * ((sorted i + s + 1) % 2) := by
  have e := cum.eq_def
  --> e : ∀ (x : ℕ), cum x = if x < 4 then 0 else (if x % 2 = 0 then cum (x - 4) % 4611686018427387904 else cum (x - 4) + cum (x - 5) / 4611686018427387904) + weight (x / 4 - 1) (x % 2) * ((sorted (x / 4 - 1) + x / 2 + 1) % 2)
  unfold total wt; revert e
  generalize cum = C, weight = W, sorted = S; intro e
  --> C : ℕ → ℕ;  W : ℕ → ℕ → ℕ;  S : ℕ → ℕ
  --> e : ∀ (x : ℕ), C x = if x < 4 then 0 else (if x % 2 = 0 then C (x - 4) % 4611686018427387904 else C (x - 4) + C (x - 5) / 4611686018427387904) + W (x / 4 - 1) (x % 2) * ((S (x / 4 - 1) + x / 2 + 1) % 2)
  --> ⊢ (if s = 0 then limbs (C (4 * (i + 1) + 1)) (C (4 * (i + 1))) else limbs (C (4 * (i + 1) + 3)) (C (4 * (i + 1) + 2))) = (if s = 0 then limbs (C (4 * i + 1)) (C (4 * i)) else limbs (C (4 * i + 3)) (C (4 * i + 2))) + limbs (W i 1) (W i 0) * ((S i + s + 1) % 2)
  have k (j : ℕ) (l : j < 4 := by omega) := e (4 * (i + 1) + j)
  --> k : ∀ (j : ℕ), autoParam (j < 4) total_succ._auto_1_1 → C (4 * (i + 1) + j) = if 4 * (i + 1) + j < 4 then 0 else (if (4 * (i + 1) + j) % 2 = 0 then C (4 * (i + 1) + j - 4) % 4611686018427387904 else C (4 * (i + 1) + j - 4) + C (4 * (i + 1) + j - 5) / 4611686018427387904) + W ((4 * (i + 1) + j) / 4 - 1) ((4 * (i + 1) + j) % 2) * ((S ((4 * (i + 1) + j) / 4 - 1) + (4 * (i + 1) + j) / 2 + 1) % 2)
  conv at k => intro j l; rw [if_neg (by omega), show (4 * (i + 1) + j) / 4 - 1 = i by omega, show (4 * (i + 1) + j) % 2 = j % 2 by omega, show 4 * (i + 1) + j - 4 = 4 * i + j by omega,
    show 4 * (i + 1) + j - 5 = 4 * i + j - 1 by omega, show (S i + (4 * (i + 1) + j) / 2 + 1) % 2 = (S i + j / 2 + 1) % 2 by omega]
  --> k : ∀ (j : ℕ), … → C (4 * (i + 1) + j) = (if j % 2 = 0 then C (4 * i + j) % 4611686018427387904 else C (4 * i + j) + C (4 * i + j - 1) / 4611686018427387904) + W i (j % 2) * ((S i + j / 2 + 1) % 2)
  have a := k 0; have b := k 1; have c := k 2; have d := k 3
  --> a : C (4 * (i + 1) + 0) = (if 0 % 2 = 0 then C (4 * i + 0) % 4611686018427387904 else C (4 * i + 0) + C (4 * i + 0 - 1) / 4611686018427387904) + W i (0 % 2) * ((S i + 0 / 2 + 1) % 2)
  --> b : C (4 * (i + 1) + 1) = (if 1 % 2 = 0 then C (4 * i + 1) % 4611686018427387904 else C (4 * i + 1) + C (4 * i + 1 - 1) / 4611686018427387904) + W i (1 % 2) * ((S i + 1 / 2 + 1) % 2)
  --> c : C (4 * (i + 1) + 2) = (if 2 % 2 = 0 then C (4 * i + 2) % 4611686018427387904 else C (4 * i + 2) + C (4 * i + 2 - 1) / 4611686018427387904) + W i (2 % 2) * ((S i + 2 / 2 + 1) % 2)
  --> d : C (4 * (i + 1) + 3) = (if 3 % 2 = 0 then C (4 * i + 3) % 4611686018427387904 else C (4 * i + 3) + C (4 * i + 3 - 1) / 4611686018427387904) + W i (3 % 2) * ((S i + 3 / 2 + 1) % 2)
  norm_num at a b c d
  --> a : C (4 * (i + 1)) = C (4 * i) % 4611686018427387904 + W i 0 * ((S i + 1) % 2)
  --> b : C (4 * (i + 1) + 1) = C (4 * i + 1) + C (4 * i) / 4611686018427387904 + W i 1 * ((S i + 1) % 2)
  --> c : C (4 * (i + 1) + 2) = C (4 * i + 2) % 4611686018427387904 + W i 0 * ((S i + 1 + 1) % 2)
  --> d : C (4 * (i + 1) + 3) = C (4 * i + 3) + C (4 * i + 2) / 4611686018427387904 + W i 1 * ((S i + 1 + 1) % 2)
  interval_cases s <;> simp [limbs_def, a, b, c, d, add_mul, mul_assoc] <;> omega

theorem total_mono (s) (l : s < 2 := by omega) : Monotone (total s) := monotone_nat_of_le_succ fun i => by simp [total_succ s i l]
theorem cumR_eq (i) : cumR i = total 0 i - total 1 i := by unfold cumR total; generalize cum = C; simp [limbs_def]; /-> C : ℕ → ℕ  ⊢ (↑(C (4 * i + 1)) - ↑(C (4 * i + 3))) * 4611686018427387904 + ↑(C (4 * i)) - ↑(C (4 * i + 2)) = 4611686018427387904 * ↑(C (4 * i + 1)) + ↑(C (4 * i)) - (4611686018427387904 * ↑(C (4 * i + 3)) + ↑(C (4 * i + 2))) -/ ring
theorem cumR_succ (i) : cumR (i + 1) - cumR i = (1 - 2 * (sorted i % 2 : ℕ)) * wt i := by
  rw [cumR_eq, cumR_eq, total_succ 0 i two_pos, total_succ 1 i one_lt_two]; generalize sorted i = s, wt i = w
  --> s w : ℕ
  --> ⊢ ↑(total 0 i + w * ((s + 0 + 1) % 2)) - ↑(total 1 i + w * ((s + 1 + 1) % 2)) - (↑(total 0 i) - ↑(total 1 i)) = (1 - 2 * ↑(s % 2)) * ↑w
  rcases s.mod_two_eq_zero_or_one with h | h <;> simp [Nat.add_mod, h]; /-> h : s % 2 = 1  ⊢ -↑w = (1 - 2) * ↑w -/ ring

theorem entLow_lt (r b) : entLow r b < 2 ^ 20 := by
  fun_induction entLow r b; simp; unfold lowKey; /-> h✝ : ¬x✝ = 0;  ih1✝ : entLow (x✝ - 1 - x✝ / 149) b < 2 ^ 20  ⊢ (if rowSym x✝ b = 0 then entLow (x✝ - 1 - x✝ / 149) b / 2 + ent (x✝ - 1 - x✝ / 149) b / 2 % 2 * 524288 else 1048575 - (entLow (x✝ - 1 - x✝ / 149) b / 2 + ent (x✝ - 1 - x✝ / 149) b / 2 % 2 * 524288)) < 2 ^ 20 -/ split_ifs <;> omega

def entry (F : ℕ → ℕ → ℝ) (e : ℕ) : ℝ := F (e / NL) (rowAt (e / NL) (e % NL))
def counted (x l r b : ℕ) : ℝ := ind (x / 2 * 2 ^ 20 + l + x % 2 ≤ ent r b / 2 * 2 ^ 20 + entLow r b) * (1 - 2 * (ent r b % 2 : ℕ))
def leafMass (b : ℕ) : ℝ := ((dat (oM + b) % 67108864 : ℕ) / 2 ^ 26 + (dat (oM + NL + b) % 4503599627370496 : ℕ)) / 2 ^ 52
def heavyPast (b : ℕ) : Seq := (word (heavy b)).testBit

variable [Checked]

theorem row_inj (l : r < 256) : ∀ j < NL, ∀ i < j, rowAt r i ≠ rowAt r j := by
  induction r using Nat.strong_induction_on with | _ r ih => ?_
  --> ih : ∀ m < r, m < 256 → ∀ j < NL, ∀ i < j, rowAt m i ≠ rowAt m j
  intro j a i b e
  --> j : ℕ;  a : j < NL;  i : ℕ;  b : i < j;  e : rowAt r i = rowAt r j  ⊢ False
  have lt := chained (R := (rowPtr r · < rowPtr r ·)) (fun i k => (chk (f_rows r l i k)).2.2.1) b a
  --> lt : rowPtr r i < rowPtr r j
  have ⟨_, _, _, b1, e1⟩ := chk (f_rows r l i (by omega)); have ⟨_, _, _, b2, e2⟩ := chk (f_rows r l j a)
  --> left✝⁵ : rowAt r i < NL;  left✝⁴ : rowPtr r i < 2 * NL
  --> left✝³ : i = 0 ∨ rowPtr r (i - 1) < rowPtr r i;  b1 : belongs r (rowPtr r i) (rowAt r i) ≠ 0
  --> e1 : rowAt r i = if r = 0 then Numerics.fold (rowPtr r i) else rowAt (r - 1 - r / 149) (Numerics.fold (rowPtr r i))
  --> left✝² : rowAt r j < NL;  left✝¹ : rowPtr r j < 2 * NL;  left✝ : j = 0 ∨ rowPtr r (j - 1) < rowPtr r j
  --> b2 : belongs r (rowPtr r j) (rowAt r j) ≠ 0
  --> e2 : rowAt r j = if r = 0 then Numerics.fold (rowPtr r j) else rowAt (r - 1 - r / 149) (Numerics.fold (rowPtr r j))
  rw [e] at b1 e1
  --> b1 : belongs r (rowPtr r i) (rowAt r j) ≠ 0
  --> e1 : rowAt r j = if r = 0 then Numerics.fold (rowPtr r i) else rowAt (r - 1 - r / 149) (Numerics.fold (rowPtr r i))
  generalize rowPtr r i = p at *; generalize rowPtr r j = q at *
  --> p : ℕ;  left✝³ : p < 2 * NL;  left✝² : i = 0 ∨ rowPtr r (i - 1) < p;  b1 : belongs r p (rowAt r j) ≠ 0
  --> e1 : rowAt r j = if r = 0 then Numerics.fold p else rowAt (r - 1 - r / 149) (Numerics.fold p);  q : ℕ
  --> left✝¹ : q < 2 * NL;  left✝ : j = 0 ∨ rowPtr r (j - 1) < q;  b2 : belongs r q (rowAt r j) ≠ 0
  --> e2 : rowAt r j = if r = 0 then Numerics.fold q else rowAt (r - 1 - r / 149) (Numerics.fold q)
  --> lt : p < q
  have ⟨u, v, w⟩ : Numerics.fold p < NL ∧ Numerics.fold q < NL ∧ Numerics.fold p ≠ Numerics.fold q := by
    unfold belongs at b1 b2; unfold Numerics.fold; /-> b1 : (if p < NL then ent r (rowAt r j) / 4611686018427387904 else 1 - ent r (rowAt r j) / 4611686018427387904) ≠ 0;  b2 : (if q < NL then ent r (rowAt r j) / 4611686018427387904 else 1 - ent r (rowAt r j) / 4611686018427387904) ≠ 0  ⊢ (if p < NL then NL - 1 - p else p - NL) < NL ∧ (if q < NL then NL - 1 - q else q - NL) < NL ∧ (if p < NL then NL - 1 - p else p - NL) ≠ if q < NL then NL - 1 - q else q - NL -/ split_ifs at b1 b2 ⊢ <;> omega
  split_ifs at e1 e2; /-> h✝ : r = 0;  e1 : rowAt r j = Numerics.fold p;  e2 : rowAt r j = Numerics.fold q -/ omega
  --> h✝ : ¬r = 0;  e1 : rowAt r j = rowAt (r - 1 - r / 149) (Numerics.fold p)
  --> e2 : rowAt r j = rowAt (r - 1 - r / 149) (Numerics.fold q)
  have ih := ih (r - 1 - r / 149) (by omega) (by omega)
  --> ih : ∀ j < NL, ∀ i < j, rowAt (r - 1 - r / 149) i ≠ rowAt (r - 1 - r / 149) j
  exact w.lt_or_gt.elim (ih _ v _ · (by omega)) (ih _ u _ · (by omega))

theorem sorted_lt (l : i < j) (m : j < NE) : sorted j / 2 < sorted i / 2 ∨ sorted j / 2 = sorted i / 2 ∧ place i < place j :=
  chained (R := fun i j => sorted j / 2 < sorted i / 2 ∨ sorted j / 2 = sorted i / 2 ∧ place i < place j) (fun i k => (f_sorted i k).2) l m

theorem sum_entry (F) : ∑ i ∈ range NE, entry F (place i) = ∑ b ∈ range NL, ∑ r ∈ range 256, F r b := by
  rw [sum_perm _ (fun i k => (f_sorted i k).1) fun j a i b e => by simpa [sorted, e] using sorted_lt b a, sum_comm]
  --> ⊢ ∑ i ∈ range NE, entry F i = ∑ y ∈ range 256, ∑ x ∈ range NL, F y x
  refine (sum_range_induction _ (fun n => ∑ i ∈ range (n * NL), entry F i) (by simp) 256 fun r l => ?_).symm
  --> r : ℕ;  l : r < 256
  --> ⊢ ∑ i ∈ range ((r + 1) * NL), entry F i = ∑ i ∈ range (r * NL), entry F i + ∑ x ∈ range NL, F r x
  rw [add_one_mul, sum_range_add, ← sum_perm (F r) (fun i k => (chk (f_rows r l i k)).1) (row_inj l)]
  --> ⊢ ∑ x ∈ range (r * NL), entry F x + ∑ x ∈ range NL, entry F (r * NL + x) = ∑ i ∈ range (r * NL), entry F i + ∑ i ∈ range NL, F r (rowAt r i)
  congr! 2 with i k
  --> i : ℕ;  k : i ∈ range NL  ⊢ entry F (r * NL + i) = F r (rowAt r i)
  rw [mem_range] at k
  --> k : i < NL
  simp [entry, mul_comm r, Nat.mul_add_div k.pos, Nat.div_eq_of_lt k, Nat.mod_eq_of_lt k]

theorem has_rank (x) : ∃ i, NE ≤ i ∨ sorted i / 2 < x := ⟨NE, .inl le_rfl⟩
def rk (x : ℕ) : ℕ := Nat.find (has_rank x)
theorem lt_rk : i < rk x ↔ i < NE ∧ x ≤ sorted i / 2 :=
  (Nat.lt_find_iff ..).trans ⟨fun h => by simpa using h i le_rfl, fun h j _ => by have := @sorted_lt j i _; /-> this : j < i → i < NE → sorted i / 2 < sorted j / 2 ∨ sorted i / 2 = sorted j / 2 ∧ place j < place i  ⊢ ¬(NE ≤ j ∨ sorted j / 2 < x) -/ grind⟩
theorem rk_le (x) : rk x ≤ NE := le_of_forall_lt fun _ h => (lt_rk.1 h).1
theorem rk_anti (h : x ≤ y := by omega) : rk y ≤ rk x := le_of_forall_lt fun _ => by simp only [lt_rk]; /-> ⊢ x✝ < NE ∧ y ≤ sorted x✝ / 2 → x✝ < NE ∧ x ≤ sorted x✝ / 2 -/ omega

theorem search_eq (l : a ≤ rk x) (m : rk x ≤ b) (k : b ≤ NE) : search top248 a b x = rk x := by
  have j : b < a + 2 ^ top248 := by have := f_heavy.1; rw [NE] at k; rw [f_top]; /-> k : b ≤ 256 * NL;  this : NL ≤ 1048576  ⊢ b < a + 2 ^ 248 -/ omega
  generalize top248 = n at j
  --> n : ℕ;  j : b < a + 2 ^ n  ⊢ search n a b x = rk x
  induction n generalizing a b with rw [search]
  --> j : b < a + 2 ^ 0
  --> ⊢ (if 0 = 0 ∨ b ≤ a then a else if x ≤ sorted ((a + b) / 2) / 2 then search (0 - 1) ((a + b) / 2 + 1) b x else search (0 - 1) a ((a + b) / 2) x) = rk x
  | zero => simp; /-> ⊢ a = rk x -/ omega
  --> ih : ∀ {a b : ℕ}, a ≤ rk x → rk x ≤ b → b ≤ NE → b < a + 2 ^ n → search n a b x = rk x
  --> j : b < a + 2 ^ (n + 1)
  --> ⊢ (if n + 1 = 0 ∨ b ≤ a then a else if x ≤ sorted ((a + b) / 2) / 2 then search (n + 1 - 1) ((a + b) / 2 + 1) b x else search (n + 1 - 1) a ((a + b) / 2) x) = rk x
  | succ n ih => have := @lt_rk ((a + b) / 2) x _; simp only [n.succ_ne_zero, false_or]; /-> this : (a + b) / 2 < rk x ↔ (a + b) / 2 < NE ∧ x ≤ sorted ((a + b) / 2) / 2  ⊢ (if b ≤ a then a else …) = rk x -/ split_ifs <;> (try apply ih) <;> omega

theorem bucket_eq (b) : bucket b = rk (b * 274877906944) := search_eq bot_le (rk_le _) le_rfl
theorem rankOf_eq (x) : rankOf x = rk x := by rw [rankOf, bucket_eq, bucket_eq]; /-> ⊢ search top248 (rk ((x / 274877906944 + 1) * 274877906944)) (rk (x / 274877906944 * 274877906944)) x = rk x -/ exact search_eq rk_anti rk_anti (rk_le _)

theorem tipSum_eq (h : l < 2 ^ 20) : tipSum x l = ∑ i ∈ range NE, entry (counted x l) (place i) * wt i := by
  simp only [tipSum, rankOf_eq]
  obtain ⟨m, e⟩ := Nat.exists_eq_add_of_le (@rk_anti (x / 2 + (l + x % 2) / 1048576) (x / 2 + min (l + x % 2) 1) _ (by omega))
  --> m : ℕ;  e : rk (x / 2 + (l + x % 2) / 1048576) = rk (x / 2 + min (l + x % 2) 1) + m  ⊢ (long)
  have A := (@lt_rk · (x / 2 + min (l + x % 2) 1) _); have B := (@lt_rk · (x / 2 + (l + x % 2) / 1048576) _)
  --> A : ∀ (x_1 : ℕ), x_1 < rk (x / 2 + min (l + x % 2) 1) ↔ x_1 < NE ∧ x / 2 + min (l + x % 2) 1 ≤ sorted x_1 / 2
  --> B : ∀ (x_1 : ℕ), x_1 < rk (x / 2 + (l + x % 2) / 1048576) ↔ x_1 < NE ∧ x / 2 + (l + x % 2) / 1048576 ≤ sorted x_1 / 2
  --> ⊢ (long)
  obtain ⟨k, g⟩ := Nat.exists_eq_add_of_le (e ▸ rk_le _)
  --> k : ℕ;  g : NE = rk (x / 2 + min (l + x % 2) 1) + m + k  ⊢ (long)
  rw [e] at B ⊢; generalize rk (x / 2 + min _ _) = a at *
  --> a : ℕ;  e : rk (x / 2 + (l + x % 2) / 1048576) = a + m
  --> A : ∀ (x_1 : ℕ), x_1 < a ↔ x_1 < NE ∧ x / 2 + min (l + x % 2) 1 ≤ sorted x_1 / 2
  --> B : ∀ (x_1 : ℕ), x_1 < a + m ↔ x_1 < NE ∧ x / 2 + (l + x % 2) / 1048576 ≤ sorted x_1 / 2
  --> g : NE = a + m + k
  --> ⊢ (cumR a + ∑ x_1 ∈ range (a + m - a), if l + x % 2 ≤ entLow (place (a + x_1) / NL) (rowAt (place (a + x_1) / NL) (place (a + x_1) % NL)) then cumR (a + x_1 + 1) - cumR (a + x_1) else 0) = …
  have t (i) : entry (counted x l) (place i) * wt i = if x / 2 * 2 ^ 20 + l + x % 2 ≤ sorted i / 2 * 2 ^ 20 +
      entLow (place i / NL) (rowAt (place i / NL) (place i % NL)) then cumR (i + 1) - cumR i else 0 := by
    rw [cumR_succ, entry, counted, ← key0, ← sorted, ind]; /-> ⊢ (if … then 1 else 0) * (1 - 2 * ↑(sorted i % 2)) * ↑(wt i) = if x / 2 * 2 ^ 20 + l + x % 2 ≤ sorted i / 2 * 2 ^ 20 + entLow (place i / NL) (rowAt (place i / NL) (place i % NL)) then (1 - 2 * ↑(sorted i % 2)) * ↑(wt i) else 0 -/ split_ifs <;> ring
  have lo (i) := entLow_lt (place i / NL) (rowAt (place i / NL) (place i % NL))
  --> lo : ∀ (i : ℕ), entLow (place i / NL) (rowAt (place i / NL) (place i % NL)) < 2 ^ 20
  simp only [g, sum_range_add, t, Nat.add_sub_cancel_left]
  rw [sum_eq_zero (s := range k) fun i j => if_neg (by rw [mem_range] at j; have := B (a + m + i); have := lo (a + m + i); /-> i : ℕ;  j : i < k;  this✝ : a + m + i < a + m ↔ a + m + i < NE ∧ x / 2 + (l + x % 2) / 1048576 ≤ sorted (a + m + i) / 2;  this : entLow (place (a + m + i) / NL) (rowAt (place (a + m + i) / NL) (place (a + m + i) % NL)) < 2 ^ 20  ⊢ ¬x / 2 * 2 ^ 20 + l + x % 2 ≤ sorted (a + m + i) / 2 * 2 ^ 20 + entLow (place (a + m + i) / NL) (rowAt (place (a + m + i) / NL) (place (a + m + i) % NL)) -/ omega),
    sum_congr (s₁ := range a) rfl fun i j => if_pos (by rw [mem_range, A] at j; omega), sum_range_sub, add_zero]
  --> ⊢ (cumR a + ∑ x_1 ∈ range m, …) = cumR a - cumR 0 + ∑ x_1 ∈ range m, if x / 2 * 2 ^ 20 + l + x % 2 ≤ sorted (a + x_1) / 2 * 2 ^ 20 + entLow (place (a + x_1) / NL) (rowAt (place (a + x_1) / NL) (place (a + x_1) % NL)) then cumR (a + x_1 + 1) - cumR (a + x_1) else 0
  refine congrArg₂ _ (by simp [cumR.eq_1 0]; unfold cum; simp) (sum_congr rfl fun i j => if_congr ?_ rfl rfl)
  --> i : ℕ;  j : i ∈ range m
  --> ⊢ l + x % 2 ≤ entLow (place (a + i) / NL) (rowAt (place (a + i) / NL) (place (a + i) % NL)) ↔ x / 2 * 2 ^ 20 + l + x % 2 ≤ sorted (a + i) / 2 * 2 ^ 20 + entLow (place (a + i) / NL) (rowAt (place (a + i) / NL) (place (a + i) % NL))
  rw [mem_range] at j; have := A (a + i); have := B (a + i); have := lo (a + i); /-> j : i < m;  this✝¹ : a + i < a ↔ a + i < NE ∧ x / 2 + min (l + x % 2) 1 ≤ sorted (a + i) / 2;  this✝ : a + i < a + m ↔ a + i < NE ∧ x / 2 + (l + x % 2) / 1048576 ≤ sorted (a + i) / 2;  this : entLow (place (a + i) / NL) (rowAt (place (a + i) / NL) (place (a + i) % NL)) < 2 ^ 20 -/ omega

theorem tipSum_le (h : l < 2 ^ 20) (p : a ≤ rk (x / 2 + 1)) (q : rk (x / 2) ≤ b) : tipSum x l / 2 ^ 62 ≤ coarse a b := by
  have (c m) (P : ℕ → Prop) [DecidablePred P] : cumR c + ∑ j ∈ range m, (if P j then cumR (c + j + 1) - cumR (c + j) else 0) ≤ total 0 (c + m) - total 1 c := by
    induction m with
    --> ⊢ (cumR c + ∑ j ∈ range 0, …) ≤ ↑(total 0 (c + 0)) - ↑(total 1 c)
    | zero => simp [cumR_eq]
    | succ m ih =>
      --> ih : (cumR c + ∑ j ∈ range m, if P j then cumR (c + j + 1) - cumR (c + j) else 0) ≤ ↑(total 0 (c + m)) - ↑(total 1 c)
      --> ⊢ (cumR c + ∑ j ∈ range (m + 1), …) ≤ ↑(total 0 (c + (m + 1))) - ↑(total 1 c)
      rw [sum_range_succ, ← add_assoc c]
      --> ⊢ cumR c + ((∑ x ∈ range m, if P x then cumR (c + x + 1) - cumR (c + x) else 0) + if P m then cumR (c + m + 1) - cumR (c + m) else 0) ≤ ↑(total 0 (c + m + 1)) - ↑(total 1 c)
      split_ifs <;> linarith [cumR_eq (c + m), cumR_eq (c + m + 1), cle (total_mono 0 (by omega) (c + m).le_succ), cle (total_mono 1 (by omega) (c + m).le_succ)]
  simp only [tipSum, rankOf_eq]
  grw [this, total_mono 0 (by omega) (b := b), ← total_mono 1 (by omega) (a := a)]
  --> ⊢ (↑(total 0 b) - ↑(total 1 a)) / 2 ^ 62 ≤ ↑(coarse a b)
  · have := cle (show total 0 b ≤ total 1 a + 2 ^ 62 * coarse a b by unfold total coarse; generalize cum = C; simp only [limbs_def, one_ne_zero, if_true, if_false]; /-> C : ℕ → ℕ  ⊢ 2 ^ 62 * C (4 * b + 1) + C (4 * b) ≤ 2 ^ 62 * C (4 * a + 3) + C (4 * a + 2) + 2 ^ 62 * (C (4 * b + 1) + C (4 * b) / 4611686018427387904 + 1 - C (4 * a + 3)) -/ omega)
    --> this : ↑(total 0 b) ≤ ↑(total 1 a + 2 ^ 62 * coarse a b)
    push_cast at this; /-> this : ↑(total 0 b) ≤ ↑(total 1 a) + 4611686018427387904 * ↑(coarse a b) -/ linarith
  --> ⊢ a ≤ rk (x / 2 + min (l + x % 2) 1)
  exacts [p.trans rk_anti, (Nat.add_sub_cancel' rk_anti).trans_le (le_trans rk_anti q)]

def dens (x l : ℕ) : ℝ := tipSum x l / 2 ^ 42 + defect + 1

theorem le_rough (h : l < 2 ^ 20) : dens x l ≤ rough (x / 549755813888) * 2 ^ 36 := by
  have (n a b) (p : a ≤ rk (x / 2 + 1)) (q : rk (x / 2) ≤ b) : tipSum x l / 2 ^ 62 ≤ densest n a b := by
    fun_induction densest n a b with
    --> h✝ : n✝ = 0 ∨ x✝ = 0;  p : a✝ ≤ rk (x / 2 + 1);  q : rk (x / 2) ≤ b✝
    --> ⊢ tipSum x l / 2 ^ 62 ≤ ↑(coarse a✝ b✝)
    | case1 => exact tipSum_le h p q
    | case2 n a b y k i j =>
      --> y : ℕ;  k : ¬(n = 0 ∨ y = 0)
      --> i : a ≤ rk (x / 2 + 1) → rk (x / 2) ≤ rankOf y → tipSum x l / 2 ^ 62 ≤ ↑(densest (n - 1) a (rankOf y))
      --> j : rankOf (y - 1) ≤ rk (x / 2 + 1) → rk (x / 2) ≤ b → tipSum x l / 2 ^ 62 ≤ ↑(densest (n - 1) (rankOf (y - 1)) b)
      --> ⊢ tipSum x l / 2 ^ 62 ≤ ↑(max (coarse (rankOf y) (rankOf (y - 1))) (max (densest (n - 1) a (rankOf y)) (densest (n - 1) (rankOf (y - 1)) b)))
      push_cast [le_max_iff, rankOf_eq] at i j ⊢
      --> i : a ≤ rk (x / 2 + 1) → rk (x / 2) ≤ rk y → tipSum x l / 2 ^ 62 ≤ ↑(densest (n - 1) a (rk y))
      --> j : rk (y - 1) ≤ rk (x / 2 + 1) → rk (x / 2) ≤ b → tipSum x l / 2 ^ 62 ≤ ↑(densest (n - 1) (rk (y - 1)) b)
      --> ⊢ tipSum x l / 2 ^ 62 ≤ ↑(coarse (rk y) (rk (y - 1))) ∨ tipSum x l / 2 ^ 62 ≤ ↑(densest (n - 1) a (rk y)) ∨ tipSum x l / 2 ^ 62 ≤ ↑(densest (n - 1) (rk (y - 1)) b)
      obtain e | e | e : x / 2 + 1 = y ∨ y ≤ x / 2 ∨ x / 2 + 1 < y := by omega
      exacts [.inl (tipSum_le h rk_anti rk_anti), .inr (.inl (i p rk_anti)), .inr (.inr (j rk_anti q))]
  have := this top248 (bucket (x / 549755813888 + 1)) (bucket (x / 549755813888)) (by rw [bucket_eq]; exact rk_anti) (by rw [bucket_eq]; /-> ⊢ rk (x / 2) ≤ rk (x / 549755813888 * 274877906944) -/ exact rk_anti)
  --> this : tipSum x l / 2 ^ 62 ≤ ↑(densest top248 (bucket (x / 549755813888 + 1)) (bucket (x / 549755813888)))
  rw [dens, rough]; generalize densest .. = d at *
  --> d : ℕ;  this : tipSum x l / 2 ^ 62 ≤ ↑d
  --> ⊢ tipSum x l / 2 ^ 42 + ↑defect + 1 ≤ ↑(d / 65536 + 2) * 2 ^ 36
  have a := cast_div d 65536; have b := cle f_resid.1
  --> a : ↑65536 * ↑(d / 65536) ≤ ↑d ∧ ↑d + 1 ≤ ↑65536 * (↑(d / 65536) + 1)
  --> b : ↑defect.succ ≤ ↑68719476736
  push_cast at a b ⊢; /-> a : 65536 * ↑(d / 65536) ≤ ↑d ∧ ↑d + 1 ≤ 65536 * (↑(d / 65536) + 1);  b : ↑defect + 1 ≤ 68719476736  ⊢ tipSum x l / 2 ^ 42 + ↑defect + 1 ≤ (↑(d / 65536) + 2) * 2 ^ 36 -/ linarith

theorem le_mass (h : l < 2 ^ 20) : max 0 (dens x l) ≤ mass x l := by
  have e := mass.eq_1 x l; generalize descend _ _ x + _ = a at e
  --> a : ℕ
  --> e : mass x l = if a + 1 < NE ∧ tipT (2 * a + 8) / 2 < x / 2 ∧ x / 2 < tipT (2 * a + 6) / 2 then ↑(tipT (2 * a + 7) + defect) else max 0 (tipSum x l / 4398046511104 + ↑defect + 1)
  rcases iteE e with ⟨k, e⟩ | ⟨-, e⟩ <;> rw [e, dens]
  --> k : a + 1 < NE ∧ tipT (2 * a + 8) / 2 < x / 2 ∧ x / 2 < tipT (2 * a + 6) / 2
  --> e : mass x l = ↑(tipT (2 * a + 7) + defect)
  --> ⊢ max 0 (tipSum x l / 2 ^ 42 + ↑defect + 1) ≤ ↑(tipT (2 * a + 7) + defect)
  · have t (d) {n} (h : n = 2 * (a + d) + 6 ∧ d ≤ 1) : tipT n = sorted (a + d) := by rw [tipT, if_pos (by omega)]; /-> ⊢ sorted (min (n / 2 - 3) (NE - 1)) = sorted (a + d) -/ exact congrArg _ (by omega)
    rw [t 1 (n := _ + 8) (by omega), t 0 (by omega), add_zero] at k
    --> k : a + 1 < NE ∧ sorted (a + 1) / 2 < x / 2 ∧ x / 2 < sorted a / 2
    rw [tipT, if_neg (by omega), show min ((2 * a + 7) / 2 - 2) NE = a + 1 by omega]
    --> ⊢ max 0 (tipSum x l / 2 ^ 42 + ↑defect + 1) ≤ ↑(density (a + 1) + defect)
    have r (d) (k : d ≤ 1) : rankOf (x / 2 + d) = a + 1 := by have := @lt_rk a (x / 2 + d) _; have := @lt_rk (a + 1) (x / 2 + d) _; rw [rankOf_eq]; /-> this✝ : a < rk (x / 2 + d) ↔ a < NE ∧ x / 2 + d ≤ sorted a / 2;  this : a + 1 < rk (x / 2 + d) ↔ a + 1 < NE ∧ x / 2 + d ≤ sorted (a + 1) / 2  ⊢ rk (x / 2 + d) = a + 1 -/ omega
    have (a : ℕ) := cle (show total 0 a + 2 ^ 42 ≤ total 1 a + 2 ^ 42 * density a by unfold total density; generalize cum = C; simp only [limbs_def, one_ne_zero, if_true, if_false]; /-> C : ℕ → ℕ  ⊢ 2 ^ 62 * C (4 * a + 1) + C (4 * a) + 2 ^ 42 ≤ 2 ^ 62 * C (4 * a + 3) + C (4 * a + 2) + 2 ^ 42 * ((C (4 * a + 1) + 8 - C (4 * a + 3)) * 1048576 + C (4 * a) / 4398046511104 + 2 - (8388608 + C (4 * a + 2) / 4398046511104)) -/ omega)
    --> this : ∀ (a : ℕ), ↑(total 0 a + 2 ^ 42) ≤ ↑(total 1 a + 2 ^ 42 * density a)
    simp only [tipSum]; rw [r _ (by omega), r _ (by omega), Nat.sub_self, sum_range_zero, cumR_eq]
    --> ⊢ max 0 ((↑(total 0 (a + 1)) - ↑(total 1 (a + 1)) + 0) / 2 ^ 42 + ↑defect + 1) ≤ ↑(density (a + 1) + defect)
    push_cast at this ⊢; /-> this : ∀ (a : ℕ), ↑(total 0 a) + 4398046511104 ≤ ↑(total 1 a) + 4398046511104 * ↑(density a)  ⊢ max 0 ((↑(total 0 (a + 1)) - ↑(total 1 (a + 1)) + 0) / 2 ^ 42 + ↑defect + 1) ≤ ↑(density (a + 1)) + ↑defect -/ exact max_le (by positivity) (by linarith only [this (a + 1)])
  --> e : mass x l = max 0 (tipSum x l / 4398046511104 + ↑defect + 1)
  --> ⊢ max 0 (tipSum x l / 2 ^ 42 + ↑defect + 1) ≤ max 0 (tipSum x l / 4398046511104 + ↑defect + 1)
  · norm_num only; /-> ⊢ max 0 (tipSum x l / 4398046511104 + ↑defect + 1) ≤ max 0 (tipSum x l / 4398046511104 + ↑defect + 1) -/ rfl

theorem product_ok (f b) (h : f ≤ 2) (l : n < 256) : let P := Numerics.product (f * (dat (oM + b) % 67108864)) (f * (dat (oM + NL + b) % 67108864)) (f * (dat (oM + NL + b) / 67108864 % 67108864)) n
    |(2 ^ 62 * P 1 + P 0 : ℕ) - 2 ^ 104 * (f * leafMass b * z ^ n)| ≤ 8 := by
  have (m : ℕ) : f * (m % 67108864) ≤ 2 * 67108864 := by gcongr; /-> ⊢ m % 67108864 ≤ 67108864 -/ omega
  rw [show f * leafMass b = ((f * (dat (oM + b) % 67108864) : ℕ) + (f * (dat (oM + NL + b) % 67108864) : ℕ) * 2 ^ 26 + (f * (dat (oM + NL + b) / 67108864 % 67108864) : ℕ) * 2 ^ 52) / 2 ^ 78 by
    rw [leafMass, @Nat.mod_mul 67108864 67108864]; push_cast; /-> ⊢ ↑f * ((↑(dat (oM + b) % 67108864) / 2 ^ 26 + (↑(dat (oM + NL + b) % 67108864) + 67108864 * ↑…)) / 2 ^ 52) = (↑f * ↑(dat (oM + b) % 67108864) + ↑f * ↑(dat (oM + NL + b) % 67108864) * 2 ^ 26 + ↑f * ↑(dat (oM + NL + b) / 67108864 % 67108864) * 2 ^ 52) / 2 ^ 78 -/ ring]
  --> ⊢ let P := …; |↑(2 ^ 62 * P 1 + P 0) - 2 ^ 104 * ((↑(f * (dat (oM + b) % 67108864)) + ↑(f * (dat (oM + NL + b) % 67108864)) * 2 ^ 26 + ↑(f * (dat (oM + NL + b) / 67108864 % 67108864)) * 2 ^ 52) / 2 ^ 78 * z ^ n)| ≤ 8
  have a := this (dat (oM + b)); have c := this (dat (oM + NL + b)); have d := this (dat (oM + NL + b) / 67108864)
  --> a : f * (dat (oM + b) % 67108864) ≤ 2 * 67108864
  --> c : f * (dat (oM + NL + b) % 67108864) ≤ 2 * 67108864
  --> d : f * (dat (oM + NL + b) / 67108864 % 67108864) ≤ 2 * 67108864
  revert a c d; clear this
  --> ⊢ f * (dat (oM + b) % 67108864) ≤ 2 * 67108864 → f * (dat (oM + NL + b) % 67108864) ≤ 2 * 67108864 → f * … ≤ 2 * 67108864 → let P := product (f * (dat (oM + b) % 67108864)) … … n; |↑(2 ^ 62 * P 1 + P 0) - 2 ^ 104 * ((↑(f * (dat (oM + b) % 67108864)) + ↑(f * (dat (oM + NL + b) % 67108864)) * 2 ^ 26 + ↑(f * (dat (oM + NL + b) / 67108864 % 67108864)) * 2 ^ 52) / 2 ^ 78 * z ^ n)| ≤ 8
  generalize f * _ = m0; generalize f * _ = m1; generalize f * _ = m2
  --> m0 m1 m2 : ℕ
  --> ⊢ m0 ≤ 2 * 67108864 → m1 ≤ 2 * 67108864 → m2 ≤ 2 * 67108864 → let P := product m0 m1 m2 n; |↑(2 ^ 62 * P 1 + P 0) - 2 ^ 104 * ((↑m0 + ↑m1 * 2 ^ 26 + ↑m2 * 2 ^ 52) / 2 ^ 78 * z ^ n)| ≤ 8
  intro a b c P
  --> a : m0 ≤ 2 * 67108864;  b : m1 ≤ 2 * 67108864;  c : m2 ≤ 2 * 67108864;  P : ℕ → ℕ
  --> ⊢ |↑(2 ^ 62 * P 1 + P 0) - 2 ^ 104 * ((↑m0 + ↑m1 * 2 ^ 26 + ↑m2 * 2 ^ 52) / 2 ^ 78 * z ^ n)| ≤ 8
  have ⟨z0, z1⟩ : zW n 0 ≤ 2 ^ 26 ∧ zW n 1 ≤ 2 ^ 26 := ⟨(Nat.mod_lt _ (by omega)).le, (Nat.mod_lt _ (by omega)).le⟩
  have e : (m0 + m1 * 2 ^ 26 + m2 * 2 ^ 52) * (zW n 0 + zW n 1 * 2 ^ 26 + zW n 2 * 2 ^ 52 + zW n 3 * 2 ^ 78) ∈
      Set.Icc ((2 ^ 62 * P 1 + P 0) * 2 ^ 78) ((2 ^ 62 * P 1 + P 0 + 5) * 2 ^ 78 + 2 ^ 60) := by
    have := mul_le_mul' a z0; have := mul_le_mul' a z1; have := mul_le_mul' b z0
    --> this✝¹ : m0 * zW n 0 ≤ 2 * 67108864 * 2 ^ 26;  this✝ : m0 * zW n 1 ≤ 2 * 67108864 * 2 ^ 26
    --> this : m1 * zW n 0 ≤ 2 * 67108864 * 2 ^ 26
    simp only [P, Numerics.product, Set.mem_Icc, one_ne_zero, if_true, if_false]; ring_nf; omega
  have := abs_le.1 (amul ((Nat.abs_cast (m0 + m1 * 2 ^ 26 + m2 * 2 ^ 52)).le) (f_zW n l))
  --> this : -(↑(m0 + m1 * 2 ^ 26 + m2 * 2 ^ 52) * 1) ≤ ↑(m0 + m1 * 2 ^ 26 + m2 * 2 ^ 52) * ((zR ^ n * 4503599627370496 - ↑(zW n 2 + 67108864 * zW n 3)) * 4503599627370496 - ↑(zW n 0 + 67108864 * zW n 1)) ∧ ↑(m0 + m1 * 2 ^ 26 + m2 * 2 ^ 52) * ((zR ^ n * 4503599627370496 - ↑(zW n 2 + 67108864 * zW n 3)) * 4503599627370496 - ↑(zW n 0 + 67108864 * zW n 1)) ≤ ↑(m0 + m1 * 2 ^ 26 + m2 * 2 ^ 52) * 1
  have e1 := cle e.1; have e2 := cle e.2; rify at a b c
  --> e1 : ↑((2 ^ 62 * P 1 + P 0) * 2 ^ 78) ≤ ↑((m0 + m1 * 2 ^ 26 + m2 * 2 ^ 52) * (zW n 0 + zW n 1 * 2 ^ 26 + zW n 2 * 2 ^ 52 + zW n 3 * 2 ^ 78))
  --> e2 : ↑((m0 + m1 * 2 ^ 26 + m2 * 2 ^ 52) * (zW n 0 + zW n 1 * 2 ^ 26 + zW n 2 * 2 ^ 52 + zW n 3 * 2 ^ 78)) ≤ ↑((2 ^ 62 * P 1 + P 0 + 5) * 2 ^ 78 + 2 ^ 60)
  --> a : ↑m0 ≤ 2 * 67108864;  b : ↑m1 ≤ 2 * 67108864;  c : ↑m2 ≤ 2 * 67108864
  push_cast [zR_eq] at this e1 e2 ⊢; apply amk <;> linarith

theorem heavy_ok (l : b < NL) : On (heavy b) (heavyPast b) ∧ heavy b = bNode (heavyPast b) := by
  have ⟨a, e⟩ := f_heavy.2 b l
  --> a : 1 < base (heavy b);  e : find (62 + zero) (word (heavy b)) 0 = heavy b
  have : On (heavy b) (heavyPast b) := e ▸ on_find (d := 0) (by simp [Pre, heavyPast])
  exact ⟨this, (this.high a.ne').2.resolve_right (by omega)⟩

theorem about_eq (l : b < NL) : about b 1 = depth (heavyPast b) ∧ about b 2 = len (heavyPast b) ∧ about b 3 = ext 0 (bNode (heavyPast b)) := by
  simp [about, (heavy_ok l).2, dep_bNode, len, depth]

theorem ent_step {f g} (h : KeyIs f g (ent j b) (entLow j b)) (s : Bool) (e : rowSym r b = s.toNat) (k : r ≠ 0 ∧ r - 1 - r / 149 = j := by omega) :
    KeyIs (cons s f) (g ^^ s) (ent r b) (entLow r b) := by
  rw [ent, entLow, if_neg k.1, if_neg k.1, k.2, e]; /-> ⊢ KeyIs (cons s f) (g ^^ s) (prepend s.toNat (ent j b)) (lowKey s.toNat (ent j b) (entLow j b)) -/ exact h.step s

theorem ent_pos (l : b < NL) (e : i + r = 147) : KeyIs (drop i (tip (heavyPast b))) (gb (tip (heavyPast b)) i) (ent r b) (entLow r b) := by
  have ab := about_eq l; generalize heavyPast b = p at *
  --> p : Seq;  ab : about b 1 = depth p ∧ about b 2 = len p ∧ about b 3 = Numerics.ext 0 (bNode p)
  --> ⊢ KeyIs (drop i (tip p)) (gb (tip p) i) (ent r b) (entLow r b)
  have ⟨_, le, _, a⟩ := len_ok p
  --> left✝¹ : 80 ≤ len p;  le : len p ≤ 147;  left✝ : bDep p ≤ 53
  --> a : Agree (len p) (kSeq (Numerics.ext 0 (bNode p))) (K p)
  induction r generalizing i with
  | zero =>
    --> e : i + 0 = 147  ⊢ KeyIs (drop i (tip p)) (gb (tip p) i) (ent 0 b) (entLow 0 b)
    have (n) (k : len p ≤ n) : gb (tip p) n = gb (kSeq (ext 0 (bNode p))) (len p - 1 + 1) := by
      induction n, k using Nat.le_induction with
      --> ⊢ gb (tip p) (len p) = gb (kSeq (Numerics.ext 0 (bNode p))) (len p - 1 + 1)
      | base => rw [Nat.sub_add_cancel (by omega), a.gb, (tip_agree p).gb]
      --> ih : gb (tip p) n = gb (kSeq (Numerics.ext 0 (bNode p))) (len p - 1 + 1)
      --> ⊢ gb (tip p) (n + 1) = gb (kSeq (Numerics.ext 0 (bNode p))) (len p - 1 + 1)
      | succ n k ih => rw [gb, ih]; /-> ⊢ (… ^^ tip p n) = gb (kSeq (Numerics.ext 0 (bNode p))) (len p - 1 + 1) -/ simp [tip, k.not_gt]
    obtain rfl : i = 147 := e
    --> ⊢ KeyIs (drop 147 (tip p)) (gb (tip p) 147) (ent 0 b) (entLow 0 b)
    rw [Tips.ends, this _ le, KeyIs, gb_kSeq _ (by omega), ent, entLow, show 247 - (len p - 1) = 248 - len p by omega]
    simp [fk_minus, ab, kBit]
  | succ r ih =>
    --> ih : ∀ {i : ℕ}, i + r = 147 → KeyIs (drop i (tip p)) (gb (tip p) i) (ent r b) (entLow r b)
    --> e : i + (r + 1) = 147  ⊢ KeyIs (drop i (tip p)) (gb (tip p) i) (ent (r + 1) b) (entLow (r + 1) b)
    simpa [cons_drop, gb] using ent_step (r := r + 1) (@ih (i + 1) (by omega)) (tip p i) (by
      --> ⊢ rowSym (r + 1) b = (tip p i).toNat
      rw [rowSym, if_neg (by omega), show 100 + (r + 1) = 247 - i by omega, ← kSeq_eq]
      --> ⊢ (if 147 < r + 1 + about b 2 then (kSeq (about b 3) i).toNat else 0) = (tip p i).toNat
      simp only [ab, show 147 < r + 1 + len p ↔ i < len p by omega]; /-> ⊢ (if i < len p then (kSeq (Numerics.ext 0 (bNode p)) i).toNat else 0) = (tip p i).toNat -/ split_ifs with k <;> simp [tip, k])

theorem ent_neg (l : b < NL) (s : Bool) (k : a ≤ depth (heavyPast b)) :
    KeyIs (app (heavyPast b) a (cons s (tip (heavyPast b)))) (gb (heavyPast b) a ^^ s) (ent (148 + 2 * a + s.toNat) b) (entLow (148 + 2 * a + s.toNat) b) := by
  have := s.toNat_lt
  --> this : s.toNat < 2
  have e (a) : rowSym (148 + 2 * a + s.toNat) b = ((2 * word (heavy b) + s.toNat).testBit a).toNat := by
    rw [rowSym, if_pos (by omega), Nat.toNat_testBit, pow2]; /-> ⊢ (2 * about b 0 + (148 + 2 * a + s.toNat) % 2) / 2 ^ ((148 + 2 * a + s.toNat) / 2 - 74) % 2 = (2 * word (heavy b) + s.toNat) / 2 ^ a % 2 -/ congr <;> omega
  induction a with
  --> k : 0 ≤ depth (heavyPast b)
  --> ⊢ KeyIs (app (heavyPast b) 0 (cons s (tip (heavyPast b)))) (gb (heavyPast b) 0 ^^ s) (ent (148 + 2 * 0 + s.toNat) b) (entLow (148 + 2 * 0 + s.toNat) b)
  | zero => exact ent_step (by simpa [gb] using ent_pos (i := 0) (r := 147) l rfl) s (by rw [e]; cases s <;> simp) (j := 147)
  | succ a ih =>
    --> ih : a ≤ depth (heavyPast b) → KeyIs (app (heavyPast b) a (cons s (tip (heavyPast b)))) (gb (heavyPast b) a ^^ s) (ent (148 + 2 * a + s.toNat) b) (entLow (148 + 2 * a + s.toNat) b)
    --> k : a + 1 ≤ depth (heavyPast b)
    --> ⊢ KeyIs (app (heavyPast b) (a + 1) (cons s (tip (heavyPast b)))) (gb (heavyPast b) (a + 1) ^^ s) (ent (148 + 2 * (a + 1) + s.toNat) b) (entLow (148 + 2 * (a + 1) + s.toNat) b)
    rw [gb, Bool.xor_right_comm]
    --> ⊢ KeyIs … (gb (heavyPast b) a ^^ s ^^ heavyPast b a) … …
    exact ent_step (ih (by omega)) _ (by rw [e, Nat.testBit_succ, heavyPast]; congr; omega) (by have := k.trans (len_ok _).2.2.1; /-> this : a + 1 ≤ 53  ⊢ 148 + 2 * (a + 1) + s.toNat ≠ 0 ∧ 148 + 2 * (a + 1) + s.toNat - 1 - (148 + 2 * (a + 1) + s.toNat) / 149 = 148 + 2 * a + s.toNat -/ omega)

def nu : Dual := ∑ b ∈ range NL, (leafMass b * z ^ depth (heavyPast b)) • .proj (heavyPast b)

theorem Key.rows (h : Key n p x l) (le : n ≤ 80) (lt : b < NL) : |∑ r ∈ range 256, counted x l r b * (2 ^ 62 * weightOf r b 1 + weightOf r b 0 : ℕ) -
    2 ^ 104 * (leafMass b * z ^ depth (heavyPast b) * stair n p (heavyPast b))| ≤ 2048 := by
  have cnt {f g r} (k : KeyIs f g (ent r b) (entLow r b)) : counted x l r b = -sg g * abv p n f := by
    rw [counted, ← h.abv_eq k le, k.2.2]; /-> ⊢ abv p n f * (1 - 2 * ↑g.toNat) = -sg g * abv p n f -/ cases g <;> norm_num
  have ab := about_eq lt; have pos {i r} (e) := cnt (@ent_pos i b r _ lt e); have neg {a} (s k) := cnt (@ent_neg a b _ lt s k)
  --> ab : about b 1 = depth (heavyPast b) ∧ about b 2 = len (heavyPast b) ∧ about b 3 = Numerics.ext 0 (bNode (heavyPast b))
  --> pos : ∀ {i r : ℕ}, i + r = 147 → counted x l r b = -sg (gb (tip (heavyPast b)) i) * abv p n (drop i (tip (heavyPast b)))
  --> neg : ∀ {a : ℕ} (s : Bool), a ≤ depth (heavyPast b) → counted x l (148 + 2 * a + s.toNat) b = -sg (gb (heavyPast b) a ^^ s) * abv p n (app (heavyPast b) a (cons s (tip (heavyPast b))))
  generalize heavyPast b = q at *
  --> q : Seq;  ab : about b 1 = depth q ∧ about b 2 = len q ∧ about b 3 = Numerics.ext 0 (bNode q)
  --> pos : ∀ {i r : ℕ}, i + r = 147 → counted x l r b = -sg (gb (tip q) i) * abv p n (drop i (tip q))
  --> neg : ∀ {a : ℕ} (s : Bool), a ≤ depth q → … = -sg (gb q a ^^ s) * abv p n (app q a (cons s (tip q)))
  --> ⊢ |… - 2 ^ 104 * (leafMass b * z ^ depth q * stair n p q)| ≤ 2048
  have ⟨_, _, (_ : depth q ≤ 53), _⟩ := len_ok q
  --> left✝² : 80 ≤ len q;  left✝¹ : len q ≤ 147;  left✝ : depth q ≤ 53
  --> right✝ : Agree (len q) (kSeq (Numerics.ext 0 (bNode q))) (K q)
  let F (r) := if r < 148 then if 147 < r + about b 2 then 2 else 0 else if r / 2 ≤ 74 + about b 1 then 1 else 0
  let N (r) := if r < 148 then about b 1 + 148 - r else about b 1 + 74 - r / 2
  suffices leafMass b * z ^ depth q * stair n p q = ∑ r ∈ range 256, counted x l r b * (F r * leafMass b * z ^ N r) by
    --> this : leafMass b * z ^ depth q * stair n p q = ∑ r ∈ range 256, counted x l r b * (↑(F r) * leafMass b * z ^ N r)
    rw [this, mul_sum, ← sum_sub_distrib]
    --> ⊢ |∑ x_1 ∈ range 256, (counted x l x_1 b * ↑(2 ^ 62 * weightOf x_1 b 1 + weightOf x_1 b 0) - 2 ^ 104 * (counted x l x_1 b * (↑(F x_1) * leafMass b * z ^ N x_1)))| ≤ 2048
    refine (abs_sum_le_sum_abs ..).trans ((sum_le_card_nsmul _ _ (1 * 8) fun r _ => ?_).trans (by norm_num))
    --> r : ℕ;  x✝ : r ∈ range 256
    --> ⊢ |counted x l r b * ↑(2 ^ 62 * weightOf r b 1 + weightOf r b 0) - 2 ^ 104 * (counted x l r b * (↑(F r) * leafMass b * z ^ N r))| ≤ 1 * 8
    rw [mul_left_comm, ← mul_sub]
    --> ⊢ |counted x l r b * (… - 2 ^ 104 * (↑(F r) * leafMass b * z ^ N r))| ≤ 1 * 8
    exact amul (by rw [counted, ind]; /-> ⊢ AL ((if x / 2 * 2 ^ 20 + l + x % 2 ≤ ent r b / 2 * 2 ^ 20 + entLow r b then 1 else 0) * (1 - 2 * ↑(ent r b % 2))) 1 -/ rcases (ent r b).mod_two_eq_zero_or_one with e | e <;> split_ifs <;> norm_num [AL, e])
      (product_ok (n := N r) (F r) b (by simp only [F]; split_ifs <;> omega) (by simp only [N]; /-> ⊢ (if r < 148 then about b 1 + 148 - r else about b 1 + 74 - r / 2) < 256 -/ split_ifs <;> omega))
  have two (G : ℕ → ℝ) (m) : ∑ r ∈ range (148 + 2 * m), G r = ∑ i ∈ range 147, G (147 - i) + G 0 + ∑ a ∈ range m, ∑ s : Bool, G (148 + 2 * a + s.toNat) := by
    induction m with
    --> ⊢ ∑ r ∈ range (148 + 2 * 0), G r = ∑ i ∈ range 147, G (147 - i) + G 0 + ∑ a ∈ range 0, ∑ s, G (148 + 2 * a + s.toNat)
    | zero => simp [← sum_range_reflect G, sum_range_succ _ 147]
    --> ih : ∑ r ∈ range (148 + 2 * m), G r = ∑ i ∈ range 147, G (147 - i) + G 0 + ∑ a ∈ range m, ∑ s, G (148 + 2 * a + s.toNat)
    --> ⊢ ∑ r ∈ range (148 + 2 * (m + 1)), G r = ∑ i ∈ range 147, G (147 - i) + G 0 + ∑ a ∈ range (m + 1), ∑ s, G (148 + 2 * a + s.toNat)
    | succ m ih => rw [mul_add, ← add_assoc, sum_range_add, ih, sum_range_succ _ m, sum_range_succ _ 1]; simp; /-> ⊢ ∑ i ∈ range 147, G (147 - i) + G 0 + ∑ a ∈ range m, (G (148 + 2 * a + 1) + G (148 + 2 * a)) + (G (148 + 2 * m) + G (148 + 2 * m + 1)) = ∑ i ∈ range 147, G (147 - i) + G 0 + (∑ a ∈ range m, (G (148 + 2 * a + 1) + G (148 + 2 * a)) + (G (148 + 2 * m + 1) + G (148 + 2 * m))) -/ ring
  rw [← sum_subset (range_mono (show 148 + 2 * (depth q + 1) ≤ 256 by omega)) fun r _ k => by
    --> r : ℕ;  x✝ : r ∈ range 256;  k : r ∉ range (148 + 2 * (depth q + 1))
    --> ⊢ counted x l r b * (↑(F r) * leafMass b * z ^ N r) = 0
    rw [mem_range] at k; simp [show F r = 0 by simp only [F]; split_ifs <;> omega], two, show F 0 = 0 by simp [F]; /-> ⊢ about b 2 ≤ 147 -/ omega]
  --> ⊢ … = ∑ i ∈ range 147, counted x l (147 - i) b * (↑(F (147 - i)) * leafMass b * z ^ N (147 - i)) + counted x l 0 b * (↑0 * leafMass b * z ^ N 0) + ∑ a ∈ range (depth q + 1), ∑ s, counted x l (148 + 2 * a + s.toNat) b * (↑(F (148 + 2 * a + s.toNat)) * leafMass b * z ^ N (148 + 2 * a + s.toNat))
  simp only [stair, steps, alongTip_eq, cyl, agree_zero, ind_true, Nat.cast_zero, zero_mul, mul_zero, add_zero, mul_add, folded, mul_sum]
  --> ⊢ ∑ x, ∑ i ∈ range 147, leafMass b * z ^ depth q * (z * eps (tip q) i * abv p n (drop i (tip q)) * 1) + ∑ x ∈ range (depth q + 1 - 0), ∑ i, leafMass b * z ^ depth q * (1 * (-sg (gb q x ^^ i) * abv p n (app q x (cons i (tip q))) / z ^ x)) = … + …
  rw [sum_comm]; congr! 2 with i k a k <;> rw [mem_range] at k
  --> i : ℕ;  k : i < 147
  --> ⊢ ∑ x, leafMass b * z ^ depth q * (z * eps (tip q) i * abv p n (drop i (tip q)) * 1) = counted x l (147 - i) b * (↑(F (147 - i)) * leafMass b * z ^ N (147 - i))
  · rw [@pos i _ (by omega), show N (147 - i) = depth q + i + 1 by simp only [N]; /-> ⊢ (if 147 - i < 148 then about b 1 + 148 - (147 - i) else about b 1 + 74 - (147 - i) / 2) = depth q + i + 1 -/ split_ifs <;> omega]
    --> ⊢ … = -sg (gb (tip q) i) * abv p n (drop i (tip q)) * (↑(F (147 - i)) * leafMass b * z ^ (depth q + i + 1))
    rcases lt_or_ge i (len q) with j | j
    --> j : i < len q
    · simp [show F (147 - i) = 2 by simp only [F]; split_ifs <;> omega, eps]; /-> ⊢ 2 * (leafMass b * z ^ depth q * (z * (z ^ i * sg (gb (tip q) i)) * abv p n (drop i (tip q)))) = sg (gb (tip q) i) * abv p n (drop i (tip q)) * (2 * leafMass b * z ^ (depth q + i + 1)) -/ ring
    --> j : len q ≤ i
    · simp [show drop i (tip q) = minus from funext fun _ => by simp [drop, tip, minus]; omega, abv_minus]
  --> a : ℕ;  k : a < depth q + 1
  --> ⊢ ∑ i, leafMass b * z ^ depth q * (1 * (-sg (gb q a ^^ i) * abv p n (app q a (cons i (tip q))) / z ^ a)) = …
  refine sum_congr rfl fun s _ => ?_
  --> s : Bool;  x✝ : s ∈ univ
  --> ⊢ leafMass b * z ^ depth q * (1 * (-sg (gb q a ^^ s) * abv p n (app q a (cons s (tip q))) / z ^ a)) = …
  have := s.toNat_lt
  --> this : s.toNat < 2
  rw [neg s (by omega), show N _ = depth q - a by simp only [N]; split_ifs <;> omega, show F _ = 1 by simp only [F]; split_ifs <;> omega, pow_sub₀ _ z_pos.ne' (by omega)]
  --> ⊢ … = -sg (gb q a ^^ s) * abv p n (app q a (cons s (tip q))) * (↑1 * leafMass b * (z ^ depth q * (z ^ a)⁻¹))
  ring

theorem Key.tipSum_ok (h : Key n p x l) (le : n ≤ 80) : |tipSum x l - 2 ^ 104 * nu (stair n p)| ≤ 8 * (NE : ℝ) := by
  have := sum_entry fun r b => counted x l r b * limbs (weightOf r b 1) (weightOf r b 0)
  --> this : ∑ i ∈ range NE, entry (fun r b => counted x l r b * ↑(limbs (weightOf r b 1) (weightOf r b 0))) (place i) = ∑ b ∈ range NL, ∑ r ∈ range 256, counted x l r b * ↑(limbs (weightOf r b 1) (weightOf r b 0))
  rw [tipSum_eq h.1]; unfold entry at this ⊢; unfold wt weight
  --> this : ∑ i ∈ range NE, … (place i / NL) (rowAt (place i / NL) (place i % NL)) = …
  --> ⊢ |∑ i ∈ range NE, counted x l (place i / NL) (rowAt (place i / NL) (place i % NL)) * ↑(limbs (weightOf (place i / NL) (rowAt (place i / NL) (place i % NL)) 1) (weightOf (place i / NL) (rowAt (place i / NL) (place i % NL)) 0)) - 2 ^ 104 * nu (stair n p)| ≤ 8 * ↑NE
  rw [this, nu, LinearMap.sum_apply, mul_sum, ← sum_sub_distrib]; simp only [limbs_def]
  --> ⊢ |∑ x_1 ∈ range NL, (∑ x_2 ∈ range 256, counted x l x_2 x_1 * ↑(2 ^ 62 * weightOf x_2 x_1 1 + weightOf x_2 x_1 0) - 2 ^ 104 * ((leafMass x_1 * z ^ depth (heavyPast x_1)) • LinearMap.proj (heavyPast x_1)) (stair n p))| ≤ 8 * ↑NE
  exact (abs_sum_le_sum_abs ..).trans ((sum_le_card_nsmul _ _ _ fun b k => h.rows le (mem_range.1 k)).trans (by simp [NE]; /-> ⊢ ↑NL * 2048 ≤ 8 * (256 * ↑NL) -/ linarith))

theorem resid_ok (l : n ≤ depth p) : |nu (DD (cyl n p))| ≤ z ^ n * (resid (walk p n) / 2 ^ 104) := by
  have ⟨a, e⟩ := low_walk l
  --> a : base (walk p n) ≠ 0;  e : dep (walk p n) = n
  have w := On.wd (p := p) ⟨n, rfl⟩; rw [e] at w
  --> w : Word n (word (walk p n)) p
  have := l.trans (len_ok p).2.2.1
  --> this : n ≤ 53
  have k := w.key.tipSum_ok (by omega)
  --> k : |tipSum (keyOf n (word (walk p n)) 0) (keyOf n (word (walk p n)) 1) - 2 ^ 104 * nu (stair n p)| ≤ 8 * ↑NE
  rw [DD_cyl l, map_smul, smul_eq_mul, abs_mul, abs_neg, abs_of_pos (zp n), map_sub]
  --> ⊢ z ^ n * |nu (stair n p) - nu (if n = 0 then 0 else stair (n - 1) (tail p))| ≤ …
  refine mul_le_mul_of_nonneg_left ?_ (zp n).le
  --> ⊢ |nu (stair n p) - nu (if n = 0 then 0 else stair (n - 1) (tail p))| ≤ resid (walk p n) / 2 ^ 104
  rcases n with _ | n <;> simp [resid, a, e]
  --> l : 0 ≤ depth p;  a : base (walk p 0) ≠ 0;  e : dep (walk p 0) = 0;  w : Word 0 (word (walk p 0)) p
  --> this : 0 ≤ 53
  --> k : |tipSum (keyOf 0 (word (walk p 0)) 0) (keyOf 0 (word (walk p 0)) 1) - 2 ^ 104 * nu (stair 0 p)| ≤ 8 * ↑NE
  --> ⊢ |nu (stair 0 p)| ≤ (|tipSum (keyOf 0 (word (walk p 0)) 0) (keyOf 0 (word (walk p 0)) 1)| + 16 * ↑NE) / 2 ^ 104
  · clear * - k; grind
  --> l : n + 1 ≤ depth p;  a : base (walk p (n + 1)) ≠ 0;  e : dep (walk p (n + 1)) = n + 1
  --> w : Word (n + 1) (word (walk p (n + 1))) p;  this : n + 1 ≤ 53
  --> k : |tipSum (keyOf (n + 1) (word (walk p (n + 1))) 0) (keyOf (n + 1) (word (walk p (n + 1))) 1) - 2 ^ 104 * nu (stair (n + 1) p)| ≤ 8 * ↑NE
  --> ⊢ |nu (stair (n + 1) p) - nu (stair n (tail p))| ≤ (|tipSum (keyOf (n + 1) (word (walk p (n + 1))) 0) (keyOf (n + 1) (word (walk p (n + 1))) 1) - tipSum (keyOf n (word (walk p (n + 1)) / 2) 0) (keyOf n (word (walk p (n + 1)) / 2) 1)| + 16 * ↑NE) / 2 ^ 104
  · have := w.tail.key.tipSum_ok (by omega); clear * - k this; /-> this : |tipSum (keyOf n (word (walk p (n + 1)) / 2) 0) (keyOf n (word (walk p (n + 1)) / 2) 1) - 2 ^ 104 * nu (stair n (tail p))| ≤ 8 * ↑NE -/ grind

theorem steady_nu : Steady nu 0 variation fun m => dat (44 + m) / 2 ^ 62 := by
  refine ⟨fun {h B} m b => ?_, fun n p l => (resid_ok (by omega)).trans (mul_le_mul_of_nonneg_left (by
    --> n : ℕ;  p : Seq;  l : n ≤ max 0 (depth p)
    --> ⊢ resid (walk p n) / 2 ^ 104 ≤ (fun m => ↑(dat (44 + m)) / 2 ^ 62) n
    have := f_resid.2.2 _ (walk_ok p n).1; rw [(low_walk (l.trans (Nat.zero_max _).le)).2] at this; linarith) (zp n).le)⟩
  --> h : Seq → ℝ;  B : ℝ;  m : Meas 0 h;  b : Bdd h B  ⊢ |nu (DD h)| ≤ variation * B
  rw [show h = ∑ i ∈ range NT, fun p => if bNode p = i then h p else 0 by funext p; simp [(on_bNode p).lt], map_sum, map_sum, variation, sum_mul]
  --> ⊢ |∑ x ∈ range NT, nu (DD fun p => if bNode p = x then h p else 0)| ≤ ∑ i ∈ range NT, (if 1 < base i then zPow (dep i) * resid i / 16384 else 0) * B
  refine (abs_sum_le_sum_abs ..).trans (sum_le_sum fun i _ => ?_)
  --> i : ℕ;  x✝ : i ∈ range NT  ⊢ |nu (DD fun p => if bNode p = i then h p else 0)| ≤ …
  obtain ⟨p, rfl⟩ | k := exists_or_forall_not (bNode · = i)
  --> p : Seq;  x✝ : bNode p ∈ range NT
  --> ⊢ |nu (DD fun p_1 => if bNode p_1 = bNode p then h p_1 else 0)| ≤ (if 1 < base (bNode p) then zPow (dep (bNode p)) * resid (bNode p) / 16384 else 0) * B
  · rw [show (fun q => ite ..) = h p • cyl (depth p) p from funext fun q => by
      --> q : Seq  ⊢ (if bNode q = bNode p then h q else 0) = (h p • cyl (depth p) p) q
      by_cases a : Agree (depth p) p q
      --> a : Agree (depth p) p q
      · simp [cyl, a, bNode_loc a, m agree_zero a]
      --> a : ¬Agree (depth p) p q
      · rw [if_neg fun (e : bNode q = bNode p) => a (((on_bNode p).agree (e ▸ on_bNode q)).mono (dep_bNode p).ge)]; simp [cyl, a], map_smul, map_smul]
    --> ⊢ |h p • nu (DD (cyl (depth p) p))| ≤ …
    have := (len_ok p).2.2.1
    --> this : bDep p ≤ 53
    refine ale (amul (b p) (resid_ok le_rfl)) (le_of_eq ?_)
    --> ⊢ B * (z ^ depth p * (resid (walk p (depth p)) / 2 ^ 104)) = …
    rw [if_pos (base_bNode p), dep_bNode, zPow, Nat.mod_eq_of_lt (by omega), if_pos (by omega), zR_eq, two56_eq, bNode]; simp only [depth]; /-> ⊢ B * (z ^ bDep p * (resid (walk p (bDep p)) / 2 ^ 104)) = z ^ bDep p * (1 / 2 ^ 56) / ↑17179869184 * resid (walk p (bDep p)) / 16384 * B -/ ring
  --> k : ∀ (a : Seq), ¬bNode a = i
  · have := b.nonneg; have := z_pos
    --> this✝ : 0 ≤ B;  this : 0 < z
    simp only [k, if_false, ← Pi.zero_def, map_zero, abs_zero, resid, zPow, zR_eq, two56_eq]; /-> ⊢ 0 ≤ (if 1 < base i then (z ^ (dep i % 512) * (1 / 2 ^ 56) / ↑(if dep i < 512 then 17179869184 else 4) * if base i = 0 then 0 else |tipSum (keyOf (dep i) (word i) 0) (keyOf (dep i) (word i) 1) - if dep i = 0 then 0 else tipSum (keyOf (dep i - 1) (word i / 2) 0) (keyOf (dep i - 1) (word i / 2) 1)| + ↑(16 * NE)) / 16384 else 0) * B -/ positivity

theorem has_mu : ∃ μ, Steady μ 80 variation (fun m => dat (44 + m) / 2 ^ 62) ∧ ∀ h, Meas 0 h → μ h = nu h :=
  steady_nu.lift (fun n l => by have := f_resid.2.1 n l; rify at this; linarith) 80 le_rfl
def mu : Dual := has_mu.choose
theorem mu_ok : Steady mu 80 variation (fun m => dat (44 + m) / 2 ^ 62) ∧ ∀ h, Meas 0 h → mu h = nu h := has_mu.choose_spec

theorem mu_one : mu 1 = totalMass := by
  rw [mu_ok.2 1 fun _ _ _ _ => rfl, nu, LinearMap.sum_apply]
  --> ⊢ ∑ d ∈ range NL, ((leafMass d * z ^ depth (heavyPast d)) • LinearMap.proj (heavyPast d)) 1 = totalMass
  exact sum_congr rfl fun b l => by simp [about_eq (mem_range.1 l), leafMass, zR_eq]; /-> b : ℕ;  l : b ∈ range NL  ⊢ (↑(dat (oM + b) % 67108864) / 2 ^ 26 + ↑(dat (oM + NL + b) % 4503599627370496)) / 2 ^ 52 * z ^ depth (heavyPast b) = z ^ depth (heavyPast b) * (↑(dat (oM + b) % 67108864) / 67108864 + ↑(dat (oM + NL + b) % 4503599627370496)) / 4503599627370496 -/ ring

def Calm (n : ℕ) (p : Seq) (i := 0) : Prop := ∀ j ≥ i, depth (drop (j + 1) p) + (j + 1) < n → abv p j (tip (drop (j + 1) p)) = 1

theorem Key.mu_near (h : Key n p x l) (ad : Calm n p) (d : depth p < n) (le : n ≤ 80) : AL (mu (cyl n p) - z ^ n * (tipSum x l / 2 ^ 104)) (z ^ n * ((defect + 1) / 2 ^ 62)) := by
  have e := abs_le.1 (mu_ok.1.mass d le fun j => ad j j.zero_le)
  --> e : -(z ^ n * ∑ i ∈ range (n + 1), ↑(dat (44 + i)) / 2 ^ 62) ≤ mu (cyl n p) - z ^ n * mu (stair n p) ∧ mu (cyl n p) - z ^ n * mu (stair n p) ≤ z ^ n * ∑ i ∈ range (n + 1), ↑(dat (44 + i)) / 2 ^ 62
  have a := abs_le.1 (amul (abs_of_pos (zp n)).le (h.tipSum_ok le)); have b := mul_le_mul_of_nonneg_left (cle f_heavy.1) (zp n).le
  --> a : -(z ^ n * (8 * ↑NE)) ≤ z ^ n * (tipSum x l - 2 ^ 104 * nu (stair n p)) ∧ z ^ n * (tipSum x l - 2 ^ 104 * nu (stair n p)) ≤ z ^ n * (8 * ↑NE)
  --> b : z ^ n * ↑NL ≤ z ^ n * ↑1048576
  have c : _ ≤ z ^ n * (defect : ℝ) := mul_le_mul_of_nonneg_left (cle (sum_le_sum_of_subset (range_mono (Nat.add_le_add_right le 1)))) (zp n).le
  --> c : z ^ n * ↑(∑ x ∈ range (n + 1), dat (44 + x)) ≤ z ^ n * ↑defect
  rw [mu_ok.2 _ meas_stair, ← sum_div] at e; push_cast [NE] at a b c; /-> e : -(z ^ n * ((∑ i ∈ range (n + 1), ↑(dat (44 + i))) / 2 ^ 62)) ≤ mu (cyl n p) - z ^ n * nu (stair n p) ∧ mu (cyl n p) - z ^ n * nu (stair n p) ≤ z ^ n * ((∑ i ∈ range (n + 1), ↑(dat (44 + i))) / 2 ^ 62);  b : z ^ n * ↑NL ≤ z ^ n * 1048576;  a : -(z ^ n * (8 * (256 * ↑NL))) ≤ … ∧ … ≤ z ^ n * (8 * (256 * ↑NL));  c : z ^ n * ∑ x ∈ range (n + 1), ↑(dat (44 + x)) ≤ z ^ n * ↑defect -/ apply amk <;> linarith only [a.1, a.2, b, c, e.1, e.2, zp n]

theorem Key.mu_le (h : Key n p x l) (ad : Adm p) (d : depth p < n) (le : n ≤ 80) : mu (cyl n p) ≤ z ^ n * (dens x l / 2 ^ 62) := by
  rw [dens]; /-> ⊢ mu (cyl n p) ≤ z ^ n * ((tipSum x l / 2 ^ 42 + ↑defect + 1) / 2 ^ 62) -/ linarith only [ahi (h.mu_near (fun j _ _ => ad.abv_one j (by omega)) d le)]

end
end H
end

section -- H.Cover
/-! Upper bounds on integrals over pasts. -/
namespace H
open Numerics Fx Function
noncomputable section
variable [Checked] {p q : Seq} {n t dp key kl i j k m w g hi lo : ℕ} {Q Q' : Seq → ℝ → Prop} {r r' a b D : ℝ}

def Cov (n : ℕ) (q : Seq) (Q : Seq → ℝ → Prop) (r : ℝ) : Prop := ∀ cap ≥ 0, ∃ g, Loc 80 g ∧ mu g ≤ r ∧
  ∀ p, 0 ≤ g p ∧ g p ≤ cap * cyl n q p ∧ (Agree n q p → Adm p → ∀ D, Q p D → min D cap ≤ g p)
abbrev Light (n : ℕ) (q : Seq) (r : ℝ) : Prop := 0 ≤ r ∧ Cov n q (fun _ D => D = 1) r

theorem Cov.zero (h : ∀ p D, Agree n q p → Adm p → Q p D → D ≤ 0) (l : 0 ≤ r) : Cov n q Q r := fun cap c =>
  ⟨0, fun _ _ _ => rfl, by simpa, fun p => ⟨le_rfl, by unfold cyl ind; split_ifs <;> simp [c], fun a b D k => min_le_of_left_le (h p D a b k)⟩⟩

theorem Cov.scale (h : Cov n q Q' r) (pos : 0 < a) (l : a * r ≤ r') (H : ∀ p D, Q p D → Q' p (D / a)) : Cov n q Q r' := fun cap c => by
  --> ⊢ ∃ g, Loc 80 g ∧ mu g ≤ r' ∧ ∀ (p : Seq), 0 ≤ g p ∧ g p ≤ cap * cyl n q p ∧ (Agree n q p → Adm p → ∀ (D : ℝ), Q p D → min D cap ≤ g p)
  have ⟨g, loc, m, h⟩ := h (cap / a) (by positivity)
  --> g : Seq → ℝ;  loc : Loc 80 g;  m : mu g ≤ r
  --> h : ∀ (p : Seq), 0 ≤ g p ∧ g p ≤ cap / a * cyl n q p ∧ (Agree n q p → Adm p → ∀ (D : ℝ), Q' p D → min D (cap / a) ≤ g p)
  refine ⟨a • g, fun _ _ k => by simp [loc k], by grw [map_smul, smul_eq_mul, m, l], fun p => ⟨mul_nonneg pos.le (h p).1, ?_, fun a b D k => ?_⟩⟩
  --> p : Seq  ⊢ (a • g) p ≤ cap * cyl n q p
  · exact (le_div_iff₀' pos).1 ((h p).2.1.trans_eq (by ring))
  --> pos : 0 < a✝;  l : a✝ * r ≤ r';  H : ∀ (p : Seq) (D : ℝ), Q p D → Q' p (D / a✝)
  --> h : ∀ (p : Seq), 0 ≤ g p ∧ g p ≤ cap / a✝ * cyl n q p ∧ (Agree n q p → Adm p → ∀ (D : ℝ), Q' p D → min D (cap / a✝) ≤ g p)
  --> p : Seq;  a : Agree n q p;  b : Adm p;  D : ℝ;  k : Q p D  ⊢ min D cap ≤ (a✝ • g) p
  · exact (div_le_iff₀' pos).1 (min_div_div_right pos.le D cap ▸ (h p).2.2 a b _ (H p D k))

theorem Cov.add (h : Cov n q Q' r) (one : Light n q b) (a0 : 0 ≤ a) (l : b * a + r ≤ r') (H : ∀ p D, Agree n q p → Q p D → D ≤ a ∨ Q' p (D - a)) :
    Cov n q Q r' := fun cap c => by
  --> ⊢ ∃ g, Loc 80 g ∧ mu g ≤ r' ∧ ∀ (p : Seq), 0 ≤ g p ∧ g p ≤ cap * cyl n q p ∧ (Agree n q p → Adm p → ∀ (D : ℝ), Q p D → min D cap ≤ g p)
  have ⟨g, lg, mg, h⟩ := h (cap - min a cap) (by simp); have ⟨f, lf, mf, k⟩ := one.2 1 zero_le_one
  --> g : Seq → ℝ;  lg : Loc 80 g;  mg : mu g ≤ r
  --> h : ∀ (p : Seq), 0 ≤ g p ∧ g p ≤ (cap - min a cap) * cyl n q p ∧ (Agree n q p → Adm p → ∀ (D : ℝ), Q' p D → min D (cap - min a cap) ≤ g p)
  --> f : Seq → ℝ;  lf : Loc 80 f;  mf : mu f ≤ b
  --> k : ∀ (p : Seq), 0 ≤ f p ∧ f p ≤ 1 * cyl n q p ∧ (Agree n q p → Adm p → ∀ (D : ℝ), D = 1 → min D 1 ≤ f p)
  have m0 := le_min a0 c; have := one.1
  --> m0 : 0 ≤ min a cap;  this : 0 ≤ b
  refine ⟨min a cap • f + g, fun _ _ k => by simp [lg k, lf k], by grw [map_add, map_smul, smul_eq_mul, mg, mf, min_le_left, mul_comm, l], fun p => ?_⟩
  --> p : Seq
  --> ⊢ 0 ≤ (min a cap • f + g) p ∧ (min a cap • f + g) p ≤ cap * cyl n q p ∧ (Agree n q p → Adm p → ∀ (D : ℝ), Q p D → min D cap ≤ (min a cap • f + g) p)
  have ⟨g0, g1, h⟩ := h p; have ⟨f0, f1, k⟩ := k p
  --> g0 : 0 ≤ g p;  g1 : g p ≤ (cap - min a cap) * cyl n q p
  --> h : Agree n q p → Adm p → ∀ (D : ℝ), Q' p D → min D (cap - min a cap) ≤ g p;  f0 : 0 ≤ f p
  --> f1 : f p ≤ 1 * cyl n q p;  k : Agree n q p → Adm p → ∀ (D : ℝ), D = 1 → min D 1 ≤ f p
  dsimp; refine ⟨by positivity, by grw [f1]; linarith, fun a b D q => ?_⟩
  --> h✝¹ : Cov n q✝ Q' r;  one : Light n q✝ b✝;  a0 : 0 ≤ a✝;  l : b✝ * a✝ + r ≤ r'
  --> H : ∀ (p : Seq) (D : ℝ), Agree n q✝ p → Q p D → D ≤ a✝ ∨ Q' p (D - a✝)
  --> h✝ : ∀ (p : Seq), 0 ≤ g p ∧ g p ≤ (cap - min a✝ cap) * cyl n q✝ p ∧ (Agree n q✝ p → Adm p → ∀ (D : ℝ), Q' p D → min D (cap - min a✝ cap) ≤ g p)
  --> mf : mu f ≤ b✝
  --> k✝ : ∀ (p : Seq), 0 ≤ f p ∧ f p ≤ 1 * cyl n q✝ p ∧ (Agree n q✝ p → Adm p → ∀ (D : ℝ), D = 1 → min D 1 ≤ f p)
  --> m0 : 0 ≤ min a✝ cap;  this : 0 ≤ b✝;  g1 : g p ≤ (cap - min a✝ cap) * cyl n q✝ p
  --> h : Agree n q✝ p → Adm p → ∀ (D : ℝ), Q' p D → min D (cap - min a✝ cap) ≤ g p
  --> f1 : f p ≤ 1 * cyl n q✝ p;  k : Agree n q✝ p → Adm p → ∀ (D : ℝ), D = 1 → min D 1 ≤ f p
  --> a : Agree n q✝ p;  b : Adm p;  D : ℝ;  q : Q p D  ⊢ min D cap ≤ min a✝ cap * f p + g p
  have := (H p D a q).imp_right (h a b _)
  --> this : D ≤ a✝ ∨ min (D - a✝) (cap - min a✝ cap) ≤ g p
  grw [← k a b 1 rfl, min_self, mul_one]; clear * - this g0; /-> q : Seq;  a b : ℝ;  this : D ≤ a ∨ min (D - a) (cap - min a cap) ≤ g p  ⊢ min D cap ≤ min a cap + g p -/ grind

theorem Cov.split {f : Bool → ℝ} (h : ∀ β, Cov (n + 1) (update q n β) (fun p D => p n = β ∧ Q p D) (f β)) (l : f false + f true ≤ r) : Cov n q Q r := fun cap c => by
  --> ⊢ ∃ g, Loc 80 g ∧ mu g ≤ r ∧ ∀ (p : Seq), 0 ≤ g p ∧ g p ≤ cap * cyl n q p ∧ (Agree n q p → Adm p → ∀ (D : ℝ), Q p D → min D cap ≤ g p)
  have ⟨f, lf, mf, k⟩ := h false cap c; have ⟨g, lg, mg, h⟩ := h true cap c
  --> h✝ : ∀ (β : Bool), Cov (n + 1) (update q n β) (fun p D => p n = β ∧ Q p D) (f✝ β)
  --> l : f✝ false + f✝ true ≤ r;  f : Seq → ℝ;  lf : Loc 80 f;  mf : mu f ≤ f✝ false
  --> k : ∀ (p : Seq), 0 ≤ f p ∧ f p ≤ cap * cyl (n + 1) (update q n false) p ∧ (Agree (n + 1) (update q n false) p → Adm p → ∀ (D : ℝ), p n = false ∧ Q p D → min D cap ≤ f p)
  --> g : Seq → ℝ;  lg : Loc 80 g;  mg : mu g ≤ f✝ true
  --> h : ∀ (p : Seq), 0 ≤ g p ∧ g p ≤ cap * cyl (n + 1) (update q n true) p ∧ (Agree (n + 1) (update q n true) p → Adm p → ∀ (D : ℝ), p n = true ∧ Q p D → min D cap ≤ g p)
  refine ⟨f + g, fun _ _ k => by simp [lg k, lf k], by rw [map_add]; linarith, fun p => ?_⟩
  --> p : Seq
  --> ⊢ 0 ≤ (f + g) p ∧ (f + g) p ≤ cap * cyl n q p ∧ (Agree n q p → Adm p → ∀ (D : ℝ), Q p D → min D cap ≤ (f + g) p)
  have e (β) : Agree (n + 1) (update q n β) p ↔ Agree n q p ∧ p n = β :=
    agree_succ.trans (and_congr ⟨(agree_update β).trans, (agree_update β).symm.trans⟩ (by simp [eq_comm]))
  have ⟨g0, g1, h⟩ := h p; have ⟨f0, f1, k⟩ := k p
  --> g0 : 0 ≤ g p;  g1 : g p ≤ cap * cyl (n + 1) (update q n true) p
  --> h : Agree (n + 1) (update q n true) p → Adm p → ∀ (D : ℝ), p n = true ∧ Q p D → min D cap ≤ g p
  --> f0 : 0 ≤ f p;  f1 : f p ≤ cap * cyl (n + 1) (update q n false) p
  --> k : Agree (n + 1) (update q n false) p → Adm p → ∀ (D : ℝ), p n = false ∧ Q p D → min D cap ≤ f p
  refine ⟨add_nonneg f0 g0, (add_le_add f1 g1).trans (by simp only [cyl, e]; cases p n <;> simp), fun a b D q => ?_⟩
  --> h✝¹ : ∀ (β : Bool), Cov (n + 1) (update q✝ n β) (fun p D => p n = β ∧ Q p D) (f✝ β)
  --> k✝ : ∀ (p : Seq), 0 ≤ f p ∧ f p ≤ cap * cyl (n + 1) (update q✝ n false) p ∧ (Agree (n + 1) (update q✝ n false) p → Adm p → ∀ (D : ℝ), p n = false ∧ Q p D → min D cap ≤ f p)
  --> h✝ : ∀ (p : Seq), 0 ≤ g p ∧ g p ≤ cap * cyl (n + 1) (update q✝ n true) p ∧ (Agree (n + 1) (update q✝ n true) p → Adm p → ∀ (D : ℝ), p n = true ∧ Q p D → min D cap ≤ g p)
  --> e : ∀ (β : Bool), Agree (n + 1) (update q✝ n β) p ↔ Agree n q✝ p ∧ p n = β
  --> g1 : g p ≤ cap * cyl (n + 1) (update q✝ n true) p
  --> h : Agree (n + 1) (update q✝ n true) p → Adm p → ∀ (D : ℝ), p n = true ∧ Q p D → min D cap ≤ g p
  --> f1 : f p ≤ cap * cyl (n + 1) (update q✝ n false) p
  --> k : Agree (n + 1) (update q✝ n false) p → Adm p → ∀ (D : ℝ), p n = false ∧ Q p D → min D cap ≤ f p
  --> a : Agree n q✝ p;  b : Adm p;  D : ℝ;  q : Q p D  ⊢ min D cap ≤ (f + g) p
  cases s : p n
  --> s : p n = false
  exacts [le_add_of_le_of_nonneg (k ((e _).2 ⟨a, s⟩) b D ⟨s, q⟩) g0, le_add_of_nonneg_of_le f0 (h ((e _).2 ⟨a, s⟩) b D ⟨s, q⟩)]

theorem Key.light (h : Key n q key kl) (d : depth q < n) (l : n ≤ 76) (k : max 0 (dens key kl) ≤ b) : Light n q (z ^ n * (b / 2 ^ 62)) := by
  have ⟨_, k⟩ := max_le_iff.1 k; have := z_pos
  --> left✝ : 0 ≤ b;  k : dens key kl ≤ b;  this : 0 < z
  refine (and_iff_left_of_imp fun pos => ?_).2 (by positivity)
  --> pos : 0 ≤ z ^ n * (b / 2 ^ 62)  ⊢ Cov n q (fun x D => D = 1) (z ^ n * (b / 2 ^ 62))
  obtain ⟨p, a, ad⟩ | no := exists_or_forall_not fun p => Agree n q p ∧ Adm p
  --> p : Seq;  a : Agree n q p;  ad : Adm p
  · have m : mu (cyl n q) ≤ z ^ n * (b / 2 ^ 62) := by grw [a.cyl, (h.congr a).mu_le ad (a.depth.1 d) (by omega), k]
    exact fun cap c => ⟨min 1 cap • cyl n q, fun _ _ a => by simp [@cyl_loc q n _ _ a.mono], by grw [map_smul, smul_eq_mul, m, min_le_left, one_mul],
      fun p => by by_cases a : Agree n q p <;> simp [cyl, a, c]⟩
  --> no : ∀ (a : Seq), ¬(Agree n q a ∧ Adm a)
  exact .zero (fun p _ a b => (no p ⟨a, b⟩).elim) pos

def Cover (t dp key kl : ℕ) (Q : Seq → ℝ → Prop) (r : ℝ) : Prop := ∀ ⦃q⦄, Key dp q key kl → depth q < dp → dp ≤ 76 → Cov dp q Q (z ^ dp * r / z ^ t)
def Rough (t dp key : ℕ) (Q : Seq → ℝ → Prop) (r : ℕ) : Prop := ∀ kl, Cover t dp key kl Q (dy r 58)

theorem Cover.zero (H : ∀ p D, Q p D → D ≤ 0) : Cover t dp key kl Q 0 := fun _ _ _ _ => .zero (fun p D _ _ => H p D) (by simp)
theorem Cover.none (hr : r = 0) (H : ∀ p D, ¬Q p D) : Cover t dp key kl Q r := hr ▸ .zero fun p D h => (H p D h).elim
theorem Cover.mono (h : Cover t dp key kl Q' r) (H : ∀ p D, Q p D → Q' p D) : Cover t dp key kl Q r := fun _ a b c => (h a b c).scale one_pos (by simp) (by simpa)
theorem Cover.fwd (h : Cover (t + 1) dp key kl Q' r) (H : ∀ p D, Q p D → Q' p (D / z)) : Cover t dp key kl Q r :=
  fun _ a b c => (h a b c).scale z_pos (by have := z_pos; rw [pow_succ]; field_simp; rfl) H
theorem Cover.add (h : Cover t dp key kl Q' r) (m : kl < 2 ^ 20 → max 0 (dens key kl) ≤ b) (l : 0 ≤ b → z ^ t * b * k / 2 ^ 90 + r ≤ r')
    (H : ∀ p D, Q p D → Q' p (D - dy k 28)) : Cover t dp key kl Q r' := fun _ a d c =>
  (h a d c).add (a.light d c (m a.1)) (dy_nonneg ..) (by have := z_pos; grw [← l (le_of_max_le_left (m a.1)), dy]; field_simp; rfl) fun p D _ q => .inr (H p D q)

theorem Cover.pay (hr : r' = pay t key kl k + r) (h : Cover t dp key kl Q' r) : (∀ p D, Q p D → Q' p (D - dy k 28)) → Cover t dp key kl Q r' :=
  h.add le_mass fun _ => by
    --> ⊢ z ^ t * mass key kl * ↑k / 2 ^ 90 + r ≤ r'
    rw [hr, Numerics.pay, zPow, Nat.mod_mod, if_pos (Nat.mod_lt t (by omega)), zR_eq, two56_eq]; split_ifs with e; /-> e : k = 0  ⊢ z ^ t * mass key kl * ↑k / 2 ^ 90 + r ≤ 0 + r -/ simp [e]
    --> e : ¬k = 0
    --> ⊢ z ^ t * mass key kl * ↑k / 2 ^ 90 + r ≤ z ^ (t % 512) * (1 / 2 ^ 56) / ↑17179869184 * mass key kl * ↑k + r
    grw [z_anti (Nat.mod_le t 512)]; /-> ⊢ z ^ (t % 512) * mass key kl * ↑k / 2 ^ 90 + r ≤ … -/ linarith
theorem Cover.stop (hr : r = Numerics.pay t key kl k) (H : ∀ p D, Q p D → D ≤ dy k 28) : Cover t dp key kl Q r :=
  .pay (by simpa) (.zero fun _ _ => id) fun p D h => sub_nonpos.2 (H p D h)
theorem Cover.crude (hr : r = Numerics.pay t key kl 2147483648) (H : ∀ p D, Q p D → D ≤ 8) : Cover t dp key kl Q r := .stop hr (by norm_num [dy]; /-> ⊢ ∀ (p : Seq) (D : ℝ), Q p D → D ≤ 8 -/ exact H)

theorem Cover.split (hr : r = a + b) (l : dp < 76) (f : Cover (t + 1) (dp + 1) (prepend 0 key) (lowKey 0 key kl) (fun p D => p dp = false ∧ Q p D) a)
    (g : Cover (t + 1) (dp + 1) (prepend 1 key) (lowKey 1 key kl) (fun p D => p dp = true ∧ Q p D) b) : Cover t dp key kl Q r := fun q k d _ => by
  --> ⊢ Cov dp q Q (z ^ dp * r / z ^ t)
  refine .split (f := fun β => z ^ (dp + 1) * (bif β then b else a) / z ^ (t + 1)) (fun β => ?_) (by have := z_pos; simp only [hr, pow_succ]; field_simp; /-> this : 0 < z  ⊢ ((bif false then b else a) + bif true then b else a) ≤ a + b -/ rfl)
  --> β : Bool
  --> ⊢ Cov (dp + 1) (update q dp β) (fun p D => p dp = β ∧ Q p D) ((z ^ (dp + 1) * bif β then b else a) / z ^ (t + 1))
  have k : Key (dp + 1) _ _ _ := (k.congr (agree_update β)).step (update q dp β dp)
  --> k : Key (dp + 1) (update q dp β) (prepend (update q dp β dp).toNat key) (lowKey (update q dp β dp).toNat key kl)
  have d := Nat.lt_succ_of_lt ((@agree_update q dp β).depth.1 d)
  --> d : depth (update q dp β) < dp.succ
  rw [update_self] at k; cases β; /-> k : Key (dp + 1) (update q dp false) (prepend false.toNat key) (lowKey false.toNat key kl);  d : depth (update q dp false) < dp.succ  ⊢ Cov (dp + 1) (update q dp false) (fun p D => p dp = false ∧ Q p D) ((z ^ (dp + 1) * bif false then b else a) / z ^ (t + 1)) -/ exacts [f k d l, g k d l]

theorem Ends.most (h : Ends w g hi lo (D - a)) (l : a + dy 4 0 ≤ dy i 28) (e : k = i + xi w g hi lo m - 2147483648) : D ≤ dy k 28 := by
  have a := h m; have b := cle (tsb e); reals at a b l ⊢; /-> h : Ends w g hi lo (D - a✝);  l : a✝ + 4 / 2 ^ 0 ≤ ↑i / 2 ^ 28;  a : D - a✝ + 4 ≤ ↑(xi w g hi lo m) / 2 ^ 28;  b : ↑i + ↑(xi w g hi lo m) ≤ ↑k + 2147483648  ⊢ D ≤ ↑k / 2 ^ 28 -/ linarith

theorem Rough.none (hr : k = 0) (H : ∀ p D, ¬Q p D) : Rough t dp key Q k := fun _ => .none (by simp [hr, dy]) H
theorem Rough.mono (h : Rough t dp key Q' k) (H : ∀ p D, Q p D → Q' p D) : Rough t dp key Q k := fun _ => (h _).mono H
theorem Rough.fwd (h : Rough (t + 1) dp key Q' k) (H : ∀ p D, Q p D → Q' p (D / z)) : Rough t dp key Q k := fun _ => (h _).fwd H
theorem Rough.split (hr : k = plus i j) (l : dp < 76) (f : Rough (t + 1) (dp + 1) (prepend 0 key) (fun p D => p dp = false ∧ Q p D) i)
    (g : Rough (t + 1) (dp + 1) (prepend 1 key) (fun p D => p dp = true ∧ Q p D) j) : Rough t dp key Q k :=
  fun _ => .split (by simp [hr, plus, dy, add_div]) l (f _) (g _)
theorem Rough.lift (h : Rough zero dp key Q k) (l : t < 500) : Cover t dp key kl Q (k * zPow (t + 512)) := fun _ a b c => by
  --> ⊢ Cov dp x✝ Q (z ^ dp * (↑k * zPow (t + 512)) / z ^ t)
  convert h kl a b c using 1
  --> ⊢ z ^ dp * (↑k * zPow (t + 512)) / z ^ t = z ^ dp * dy k 58 / z ^ zero
  have := z_pos; rw [zPow, if_neg (by omega), show (t + 512) % 512 = t by omega, zero_eq, zR_eq, two56_eq, dy]; field_simp; /-> this : 0 < z  ⊢ ↑k * 2 ^ 2 = ↑k * ↑4 -/ ring
theorem Rough.stop (hr : k = cost t m (i + xi w g hi lo m - 2147483648)) (e : m = rough (key / 549755813888)) (l : a + dy 4 0 ≤ dy i 28)
    (H : ∀ p D, Q p D → Ends w g hi lo (D - a)) : Rough t dp key Q k := fun kl =>
  (Cover.zero fun _ _ => id).add (fun k => max_le (by positivity) (le_rough k)) (fun _ => by
    --> ⊢ z ^ t * (↑(rough (key / 549755813888)) * 2 ^ 36) * ↑(i + xi w g hi lo m - 2147483648) / 2 ^ 90 + 0 ≤ dy k 58
    rw [hr, ← e, cost]; generalize _ - 2147483648 = v
    --> v : ℕ
    --> ⊢ z ^ t * (↑m * 2 ^ 36) * ↑v / 2 ^ 90 + 0 ≤ dy ((zT t * ((v + 31) / 32) / 67108864 + 1) * m) 58
    have a := cle (show v ≤ 32 * ((v + 31) / 32) by omega); have b := (cast_div (zT t * ((v + 31) / 32)) 67108864).2
    --> l : a✝ + dy 4 0 ≤ dy i 28;  H : ∀ (p : Seq) (D : ℝ), Q p D → Ends w g hi lo (D - a✝)
    --> a : ↑v ≤ ↑(32 * ((v + 31) / 32))
    --> b : ↑(zT t * ((v + 31) / 32)) + 1 ≤ ↑67108864 * (↑(zT t * ((v + 31) / 32) / 67108864) + 1)
    reals at a b ⊢; /-> a : ↑v ≤ 32 * ↑((v + 31) / 32);  b : ↑(zT t) * ↑((v + 31) / 32) + 1 ≤ 67108864 * (↑(zT t * ((v + 31) / 32) / 67108864) + 1)  ⊢ z ^ t * (↑m * 2 ^ 36) * ↑v / 2 ^ 90 + 0 ≤ (↑(zT t * ((v + 31) / 32) / 67108864) + 1) * ↑m / 2 ^ 58 -/ linear_combination (m : ℝ) / 2 ^ 89 * ((v : ℝ) * zT_ok t + (zT t : ℝ) * a + 32 * (b + zero_le_one' ℝ)))
    fun p D h => sub_nonpos.2 ((H p D h).most (m := m) l rfl)

end
end H
end

section -- H.Prior
/-! A bound on the solution of the linear equation. -/
namespace H
open Numerics Fx Finset
noncomputable section
variable [Checked] {k : Seq → ℝ} {q : Seq} {a v i : ℕ} {N : ℝ}

theorem T_add (k q f n m) : T k q f (n + m) = T k q f n + eps f n * T k (app f n q) (drop n f) m := by
  simp only [T, sum_range_add, mul_sum, term, gb_add, app_add, eps]; congr! 2
  --> a✝ : x✝ ∈ range m
  --> ⊢ -(z ^ (n + x✝) * sg (gb f n ^^ gb (drop n f) x✝) * k (app (drop n f) x✝ (app f n q))) = -(z ^ n * sg (gb f n)) * -(z ^ x✝ * sg (gb (drop n f) x✝) * k (app (drop n f) x✝ (app f n q)))
  cases gb f n <;> simp <;> ring

def part (k : Seq → ℝ) (q : Seq) (a : ℕ) : ℝ := T k q (K (tail q)) (a + 1)
def InClass (i : ℕ) (q : Seq) : Prop := On (i / 2) (tail q) ∧ i % 2 = (q 0).toNat

theorem InClass.step (h : InClass i q) (e : shared i a = v + 1) (k) : let r := app (kSeq (ext 0 (i / 2))) (a + 1) q
    a + v < 47 ∧ InClass (heir i a) r ∧ part k q (a + 1 + v) = part k q a + eps (kSeq (ext 0 (i / 2))) (a + 1) * part k r v := by
  intro r
  --> r : Seq
  --> ⊢ a + v < 47 ∧ InClass (heir i a) r ∧ part k q (a + 1 + v) = part k q a + eps (kSeq (Numerics.ext 0 (i / 2))) (a + 1) * part k r v
  have ell {i q} (h : InClass i q) : ell i ≤ 47 ∧ Agree (ell i) (kSeq (ext 0 (i / 2))) (K (tail q)) := by
    rw [ell, show zero = 0 from Nat.add_left_cancel f_top]; /-> ⊢ known (47 + 0) (i / 2) ≤ 47 ∧ Agree (known (47 + 0) (i / 2)) (kSeq (Numerics.ext 0 (i / 2))) (K (tail q)) -/ exact h.1.known_ok (by omega)
  have g : InClass (heir i a) r := by
    have o := h.1.next (q 0)
    --> o : On (nx (2 * (i / 2) + (q 0).toNat)) (cons (q 0) (tail q))
    rw [← h.2, Nat.div_add_mod, cons_tail] at o
    --> o : On (nx i) q
    have := (kSeq (ext 0 (i / 2)) a).toNat_lt
    --> this : (kSeq (Numerics.ext 0 (i / 2)) a).toNat < 2
    rw [heir, ← kSeq_eq, InClass, Nat.mul_add_div two_pos, Nat.div_eq_of_lt this, Nat.mul_add_mod]
    --> ⊢ On (shallow (along a (Numerics.ext 0 (i / 2)) (nx i)) + 0) (tail r) ∧ (kSeq (Numerics.ext 0 (i / 2)) a).toNat % 2 = (r 0).toNat
    exact ⟨on_find (d := 0) (drop_zero ▸ (on_along o _ a).pre), Nat.mod_eq_of_lt this⟩
  have ⟨_, b⟩ := ell h; have ⟨_, d⟩ := ell g
  --> left✝¹ : Numerics.ell i ≤ 47;  b : Agree (Numerics.ell i) (kSeq (Numerics.ext 0 (i / 2))) (K (tail q))
  --> left✝ : Numerics.ell (heir i a) ≤ 47
  --> d : Agree (Numerics.ell (heir i a)) (kSeq (Numerics.ext 0 (heir i a / 2))) (K (tail r))
  have ⟨_, e⟩ := (iteE e.symm).resolve_right (by omega)
  --> left✝ : a < Numerics.ell i
  --> e : v + 1 = common (min (Numerics.ell i - 1 - a) (Numerics.ell (heir i a))) (Numerics.ext 0 (i / 2)) (a + 1) (Numerics.ext 0 (heir i a / 2)) 0 + 1
  have ⟨_, c⟩ := Nat.succ_injective e ▸ common_ok ..
  --> left✝ : v ≤ min (Numerics.ell i - 1 - a) (Numerics.ell (heir i a))
  --> c : Agree v (drop (a + 1) (kSeq (Numerics.ext 0 (i / 2)))) (drop 0 (kSeq (Numerics.ext 0 (heir i a / 2))))
  rw [drop_zero] at c
  --> c : Agree v (drop (a + 1) (kSeq (Numerics.ext 0 (i / 2)))) (kSeq (Numerics.ext 0 (heir i a / 2)))
  exact ⟨by omega, g, by rw [part, ← Agree.T b.mono, add_assoc, T_add, Agree.T b.mono, (c.trans d.mono).T]; /-> ⊢ T k q (K (tail q)) (a + 1) + … * T k (app (kSeq (Numerics.ext 0 (i / 2))) (a + 1) q) (K (tail r)) (v + 1) = part k q a + eps (kSeq (Numerics.ext 0 (i / 2))) (a + 1) * part k r v -/ rfl⟩

theorem a_priori : ∃ ℓ : Dual, ∀ k N, 0 < N → Loc 81 k → Bdd k N → ℓ k = 0 → Bdd (Dk k) (N / gain) → ∀ q, |k q| < N := by
  let s := Classical.epsilon (InClass (dat 7))
  refine ⟨∑ i ∈ range (47 - dat 29 + 1), eps (K (tail s)) i • .proj (app (K (tail s)) i s), fun k N pos loc bd nil bD q => ?_⟩
  --> k : Seq → ℝ;  N : ℝ;  pos : 0 < N;  loc : Loc 81 k;  bd : Bdd k N
  --> nil : (∑ i ∈ range (47 - dat 29 + 1), eps (K (tail s)) i • LinearMap.proj (app (K (tail s)) i s)) k = 0
  --> bD : Bdd (Dk k) (N / ↑gain);  q : Seq
  replace nil : part k s (47 - dat 29) = 0 := by simpa [part, T, term, eps] using nil
  have (t i m q r) (l : m ≤ 47) (hq : InClass i q) (hr : InClass i r) (ag : Agree (81 - t) q r) :
      AL (part k q (47 - m) - sg (t ≤ 80) * part k r (47 - m)) (prior t i m * N / 2 ^ 23) := by
    have two {t a B} (h : ∀ q, AL (part k q a) B) (q r) := asub (h q) (amul (abs_sg t).le (h r))
    --> two : ∀ {t : Bool} {a : ℕ} {B : ℝ}, (∀ (q : Seq), AL (part k q a) B) → ∀ (q r : Seq), AL (part k q a - sg t * part k r a) (B + 1 * B)
    fun_induction prior t i m generalizing q r with
    --> l : m✝ ≤ 47;  hq : InClass c✝ q;  hr : InClass c✝ r;  ag : Agree (81 - 0) q r
    --> ⊢ AL (part k q (47 - m✝) - sg (decide (0 ≤ 80)) * part k r (47 - m✝)) (↑0 * N / 2 ^ 23)
    | case1 => simp [AL, part, T, loc.term ag, Geom.K_loc ag.tail.mono]
    --> h✝ : ¬81 = 0;  l : m✝ ≤ 47;  hq : InClass c✝ q;  hr : InClass c✝ r;  ag : Agree (81 - 81) q r
    --> ⊢ AL (part k q (47 - m✝) - sg (decide (81 ≤ 80)) * part k r (47 - m✝)) (↑67108864 * N / 2 ^ 23)
    | case2 => exact ale (two (fun q => aeq (bd.T_near q _ (Nat.zero_le _)) (sub_zero _).symm) q r) (by norm_num; /-> ⊢ 16 / 5 * N + 16 / 5 * N ≤ 67108864 * N / 8388608 -/ linarith)
    | case3 t i m =>
      --> h✝² : ¬t = 0;  h✝¹ : ¬t = 81;  h✝ : m = 0 ∨ v✝ = 0
      --> ⊢ AL (part k q (47 - m) - sg (decide (t ≤ 80)) * part k r (47 - m)) (↑(priorEnd (47 - m)) * N / 2 ^ 23)
      refine ale (two (fun q => aeq (asub (bD q) (bd.near q (tip (tail q)) (47 - m + 1))) ?_) q r) ?_
      --> hq : InClass i q✝;  ag : Agree (81 - t) q✝ r
      --> ⊢ part k q (47 - m) = Dk k q - (R k q (tip (tail q)) - T k q (tip (tail q)) (47 - m + 1))
      · have := len_ok (tail q); rw [Agree.T (tip_agree _).mono]; /-> this : 80 ≤ len (tail q) ∧ len (tail q) ≤ 147 ∧ bDep (tail q) ≤ 53 ∧ Agree (len (tail q)) (kSeq (Numerics.ext 0 (bNode (tail q)))) (K (tail q))  ⊢ part k q (47 - m) = Dk k q - (R k q (tip (tail q)) - T k q (K (tail q)) (47 - m + 1)) -/ simp [part, Dk]
      --> ⊢ N / ↑gain + z ^ (47 - m + 1) * (3.2 * N) + 1 * (N / ↑gain + z ^ (47 - m + 1) * (3.2 * N)) ≤ ↑(priorEnd (47 - m)) * N / 2 ^ 23
      have a := (cast_div (zT (47 - m + 1)) 640).2; have b := Nat.lt_floor_add_one (((16777216 : ℕ) : ℝ) / gain)
      --> a : ↑(zT (47 - m + 1)) + 1 ≤ ↑640 * (↑(zT (47 - m + 1) / 640) + 1)
      --> b : ↑16777216 / ↑gain < ↑⌊↑16777216 / ↑gain⌋₊ + 1
      rw [Nat.floor_div_eq_div] at b; push_cast [priorEnd] at a b ⊢
      --> a : ↑(zT (47 - m + 1)) + 1 ≤ 640 * (↑(zT (47 - m + 1) / 640) + 1)
      --> b : 16777216 / ↑gain < ↑(16777216 / gain) + 1
      --> ⊢ … ≤ (↑(16777216 / gain) + ↑(zT (47 - m + 1) / 640) + 2) * N / 2 ^ 23
      linear_combination N / 2 ^ 23 * (b + (a + zT_ok (47 - m + 1)) / 640) + pos / 2 ^ 23 / 640
    | case4 t i m v _ _ _ h ih =>
      --> v : ℕ;  h✝² : ¬t = 0;  h✝¹ : ¬t = 81;  h✝ : ¬(m = 0 ∨ v = 0)
      --> h : 81 < t ∧ m = dat 29 ∧ i % 2 = dat 7 % 2 ∧ find (dep (dat 7 / 2)) (word (i / 2)) 0 = dat 7 / 2
      --> ih : ∀ (q r : Seq), m ≤ 47 → InClass (dat 7) q → InClass (dat 7) r → Agree (81 - 80) q r → AL (part k q (47 - m) - sg (decide (80 ≤ 80)) * part k r (47 - m)) (↑(prior 80 (dat 7) m) * N / 2 ^ 23)
      --> ⊢ AL (part k q (47 - m) - sg (decide (t ≤ 80)) * part k r (47 - m)) (↑(2 * prior 80 (dat 7) m) * N / 2 ^ 23)
      obtain ⟨a, rfl, e, f⟩ := h
      --> a : 81 < t;  h✝ : ¬(dat 29 = 0 ∨ v = 0)
      --> ih : ∀ (q r : Seq), dat 29 ≤ 47 → InClass (dat 7) q → InClass (dat 7) r → Agree (81 - 80) q r → AL (part k q (47 - dat 29) - sg (decide (80 ≤ 80)) * part k r (47 - dat 29)) (↑(prior 80 (dat 7) (dat 29)) * N / 2 ^ 23)
      --> l : dat 29 ≤ 47;  e : i % 2 = dat 7 % 2;  f : find (dep (dat 7 / 2)) (word (i / 2)) 0 = dat 7 / 2
      --> ⊢ AL (part k q (47 - dat 29) - sg (decide (t ≤ 80)) * part k r (47 - dat 29)) (↑(2 * prior 80 (dat 7) (dat 29)) * N / 2 ^ 23)
      have {q} (h : InClass i q) := have c : InClass (dat 7) q := ⟨f ▸ on_find (d := 0) (drop_zero ▸ h.1.pre), e ▸ h.2⟩
        have d : InClass _ s := Classical.epsilon_spec ⟨q, c⟩
        ih q s l c d (by have := c.2.symm.trans d.2; revert this; simp only [Agree, Nat.reduceSub, Nat.lt_one_iff, forall_eq]; /-> hq : InClass i q✝;  ag : Agree (81 - t) q✝ r;  h : InClass i q;  c : InClass (dat 7) q;  d : InClass (dat 7) s  ⊢ (q 0).toNat = (s 0).toNat → q 0 = s 0 -/ cases q 0 <;> cases s 0 <;> simp)
      --> this : ∀ {q : Seq}, InClass i q → AL (part k q (47 - dat 29) - sg (decide (80 ≤ 80)) * part k s (47 - dat 29)) (↑(prior 80 (dat 7) (dat 29)) * N / 2 ^ 23)
      exact ale (aeq (aadd (this hq) (this hr)) (by simp [nil, show ¬t ≤ 80 by omega])) (by push_cast; /-> ⊢ ↑(prior 80 (dat 7) (dat 29)) * N / 2 ^ 23 + ↑(prior 80 (dat 7) (dat 29)) * N / 2 ^ 23 ≤ 2 * ↑(prior 80 (dat 7) (dat 29)) * N / 2 ^ 23 -/ linarith)
    | case5 t i m v _ _ ne _ i1 i2 =>
      --> v : ℕ;  h✝² : ¬t = 0;  h✝¹ : ¬t = 81;  ne : ¬(m = 0 ∨ v = 0)
      --> h✝ : ¬(81 < t ∧ m = dat 29 ∧ i % 2 = dat 7 % 2 ∧ find (dep (dat 7 / 2)) (word (i / 2)) 0 = dat 7 / 2)
      --> i1 : ∀ (q r : Seq), m - v ≤ 47 → InClass i q → InClass i r → Agree (81 - t) q r → AL (part k q (47 - (m - v)) - sg (decide (t ≤ 80)) * part k r (47 - (m - v))) (↑(prior t i (m - v)) * N / 2 ^ 23)
      --> i2 : ∀ (q r : Seq), 48 - v ≤ 47 → InClass (heir i (47 - m)) q → InClass (heir i (47 - m)) r → Agree (81 - (t - 1 - (47 - m) * min (81 - t) 1)) q r → AL (part k q (47 - (48 - v)) - sg (decide (t - 1 - (47 - m) * min (81 - t) 1 ≤ 80)) * part k r (47 - (48 - v))) (↑(prior (t - 1 - (47 - m) * min (81 - t) 1) (heir i (47 - m)) (48 - v)) * N / 2 ^ 23)
      --> ⊢ AL … (↑(prior t i (m - v) + zT (48 - m) * prior (t - 1 - (47 - m) * min (81 - t) 1) (heir i (47 - m)) (48 - v) / 34359738368 + 1) * N / 2 ^ 23)
      obtain ⟨w, e⟩ := Nat.exists_eq_add_one_of_ne_zero (n := v) (by omega)
      --> w : ℕ;  e : v = w + 1
      have ⟨_, a, e1⟩ := hq.step e k; have ⟨_, b, e2⟩ := hr.step e k
      --> left✝¹ : 47 - m + w < 47
      --> a : InClass (heir i (47 - m)) (app (kSeq (Numerics.ext 0 (i / 2))) (47 - m + 1) q)
      --> e1 : part k q (47 - m + 1 + w) = part k q (47 - m) + eps (kSeq (Numerics.ext 0 (i / 2))) (47 - m + 1) * part k (app (kSeq (Numerics.ext 0 (i / 2))) (47 - m + 1) q) w
      --> left✝ : 47 - m + w < 47
      --> b : InClass (heir i (47 - m)) (app (kSeq (Numerics.ext 0 (i / 2))) (47 - m + 1) r)
      --> e2 : part k r (47 - m + 1 + w) = part k r (47 - m) + eps (kSeq (Numerics.ext 0 (i / 2))) (47 - m + 1) * part k (app (kSeq (Numerics.ext 0 (i / 2))) (47 - m + 1) r) w
      have tt : t - 1 - (47 - m) * min (81 - t) 1 = if t ≤ 80 then t - 1 - (47 - m) else t - 1 := by split_ifs <;> [rw [min_eq_right]; rw [show 81 - t = 0 by omega, Nat.zero_min]] <;> omega
      generalize t - 1 - _ = u at tt i2 ⊢
      --> u : ℕ;  tt : u = if t ≤ 80 then t - 1 - (47 - m) else t - 1
      --> i2 : ∀ (q r : Seq), 48 - v ≤ 47 → InClass (heir i (47 - m)) q → InClass (heir i (47 - m)) r → Agree (81 - u) q r → AL (part k q (47 - (48 - v)) - sg (decide (u ≤ 80)) * part k r (47 - (48 - v))) (↑(prior u (heir i (47 - m)) (48 - v)) * N / 2 ^ 23)
      --> ⊢ AL … (↑(prior t i (m - v) + zT (48 - m) * prior u (heir i (47 - m)) (48 - v) / 34359738368 + 1) * N / 2 ^ 23)
      replace i1 := i1 q r (by omega) hq hr ag
      --> i1 : AL (part k q (47 - (m - v)) - sg (decide (t ≤ 80)) * part k r (47 - (m - v))) (↑(prior t i (m - v)) * N / 2 ^ 23)
      replace i2 := i2 _ _ (by omega) a b ((ag.app _ _).mono (by split_ifs at tt <;> omega))
      --> i2 : AL (part k (app (kSeq (Numerics.ext 0 (i / 2))) (47 - m + 1) q) (47 - (48 - v)) - sg (decide (u ≤ 80)) * part k (app (kSeq (Numerics.ext 0 (i / 2))) (47 - m + 1) r) (47 - (48 - v))) …
      simp only [show 47 - (m - v) = 47 - m + 1 + w by omega, show 47 - (48 - v) = w by omega, show u ≤ 80 ↔ t ≤ 80 by split_ifs at tt <;> omega, e1, e2] at i1 i2
      --> i1 : AL (part k q (47 - m) + eps (kSeq (Numerics.ext 0 (i / 2))) (47 - m + 1) * part k (app (kSeq (Numerics.ext 0 (i / 2))) (47 - m + 1) q) w - sg (decide (t ≤ 80)) * (part k r (47 - m) + eps (kSeq (Numerics.ext 0 (i / 2))) (47 - m + 1) * part k (app (kSeq (Numerics.ext 0 (i / 2))) (47 - m + 1) r) w)) (↑(prior t i (m - v)) * N / 2 ^ 23)
      --> i2 : AL (part k … w - sg (decide (t ≤ 80)) * part k … w) …
      refine ale (aeq (asub i1 (amul (x := eps (kSeq (ext 0 (i / 2))) (47 - m + 1)) (y := zT (48 - m) / 2 ^ 35) ?_ i2)) (by ring)) ?_
      --> ⊢ AL (eps (kSeq (Numerics.ext 0 (i / 2))) (47 - m + 1)) (↑(zT (48 - m)) / 2 ^ 35)
      · simpa [AL, eps, abs_of_pos z_pos, le_div_iff₀, Nat.succ_sub l] using zT_ok (48 - m)
      --> ⊢ ↑(prior t i (m - v)) * N / 2 ^ 23 + ↑(zT (48 - m)) / 2 ^ 35 * (↑(prior u (heir i (47 - m)) (48 - v)) * N / 2 ^ 23) ≤ … / 2 ^ 23
      have := (cast_div (zT (48 - m) * prior u (heir i (47 - m)) (48 - v)) 34359738368).2
      --> this : ↑(zT (48 - m) * prior u (heir i (47 - m)) (48 - v)) + 1 ≤ ↑34359738368 * (↑(zT (48 - m) * prior u (heir i (47 - m)) (48 - v) / 34359738368) + 1)
      push_cast at this ⊢; /-> this : ↑(zT (48 - m)) * ↑(prior u (heir i (47 - m)) (48 - v)) + 1 ≤ 34359738368 * …  ⊢ … ≤ (↑(prior t i (m - v)) + ↑(… / 34359738368) + 1) * N / 2 ^ 23 -/ linear_combination (N * this + pos) / 2 ^ 58
  obtain ⟨-, -, -, -, l, pre⟩ := leaf_facts (tail q)
  --> l : classOf (leaf (tail q)) < NW
  --> pre : isPre (node (NS + classOf (leaf (tail q)))) (leaf (tail q)) ≠ 0
  have c : InClass (2 * shallow (node (NS + classOf (leaf (tail q)))) + (q 0).toNat) q := by
    rw [InClass, Nat.mul_add_div two_pos, Nat.div_eq_of_lt (q 0).toNat_lt, Nat.mul_add_mod]
    --> ⊢ On (shallow (node (NS + classOf (leaf (tail q)))) + 0) (tail q) ∧ (q 0).toNat % 2 = (q 0).toNat
    exact ⟨on_find (d := 0) (drop_zero ▸ ((on_leaf _).up pre).pre), Nat.mod_eq_of_lt (q 0).toNat_lt⟩
  have := abs_le.1 (this (dat 10) _ 47 q q le_rfl c c .rfl)
  --> this : -(↑(prior (dat 10) (2 * shallow (node (NS + classOf (leaf (tail q)))) + (q 0).toNat) 47) * N / 2 ^ 23) ≤ part k q (47 - 47) - sg (decide (dat 10 ≤ 80)) * part k q (47 - 47) ∧ part k q (47 - 47) - sg (decide (dat 10 ≤ 80)) * part k q (47 - 47) ≤ ↑(prior (dat 10) (2 * shallow (node (NS + classOf (leaf (tail q)))) + (q 0).toNat) 47) * N / 2 ^ 23
  have f := f_prior.2.2 _ l _ (q 0).toNat_lt
  --> f : prior (dat 10) (2 * shallow (node (NS + classOf (leaf (tail q)))) + (q 0).toNat) 47 < 16777216
  rw [decide_eq_false (by linarith [f_prior.1]), show part k q _ = k q by simp [part, T, term, gb, app], sg_false] at this
  --> this : … ≤ k q - -1 * k q ∧ k q - -1 * k q ≤ …
  rify at f; rw [abs_lt]; /-> f : ↑(prior (dat 10) (2 * shallow (node (NS + classOf (leaf (tail q)))) + (q 0).toNat) 47) < 16777216  ⊢ -N < k q ∧ k q < N -/ constructor <;> nlinarith only [this.1, this.2, f, pos]

end
end H
end

section -- H.Cost
/-! What a unit's cost bounds. -/
namespace H
open Numerics Fx
open Function (update)
noncomputable section
variable [Checked] {p q : Seq} {n : ℕ} {r r' v : ℝ} {up : Bool} {Q Q' : Seq → ℝ → Prop}

theorem Cov.nonneg (h : Cov n q Q r) : 0 ≤ r := by
  have ⟨g, _, m, h⟩ := h 0 le_rfl
  --> g : Seq → ℝ;  left✝ : Loc 80 g;  m : mu g ≤ r
  --> h : ∀ (p : Seq), 0 ≤ g p ∧ g p ≤ 0 * cyl n q p ∧ (Agree n q p → Adm p → ∀ (D : ℝ), Q p D → min D 0 ≤ g p)
  rwa [show g = 0 from funext fun p => le_antisymm (by simpa using (h p).2.1) (h p).1, map_zero] at m
theorem Cov.mono (h : Cov n q Q' r) (l : r ≤ r') (H : ∀ p D, Agree n q p → Q p D → Q' p D) : Cov n q Q r' := fun c k =>
  (h c k).imp fun _ ⟨a, b, h⟩ => ⟨a, b.trans l, fun p => ⟨(h p).1, (h p).2.1, fun a b D k => (h p).2.2 a b D (H p D a k)⟩⟩

theorem cov_leaf (p) (F : ℕ → ℕ → ℝ) (h : ∀ {n w q}, Word n w q → depth q < n → n ≤ 76 → Cov n q Q (F n w)) : let i := leaf p
    Cov (dep i) p Q (∑ s ∈ .range 2, F (dep i + 1) (word i + pow2 (dep i) * (1 + s))) ∧ (base i = 0 → Cov (dep i) p Q (F (dep i) (word i))) := by
  have w := (on_leaf p).wd; have l := (on_leaf p).dep_le
  --> w : Word (dep (leaf p)) (word (leaf p)) p;  l : dep (leaf p) ≤ 61
  have ⟨a, b⟩ : bDep p < dep (leaf p) + 1 ∧ (base (leaf p) = 0 → bDep p < dep (leaf p)) := by
    have := base_bNode p; /-> this : 1 < base (bNode p) -/ rcases (leaf_high p).2 with e | e <;> [rw [e, dep_bNode]; skip] <;> omega
  refine ⟨.split (fun β => (h (w.congr (agree_update β)).ext ((agree_update β).depth.1 a) (by omega)).mono le_rfl fun _ _ _ => And.right) ?_, fun k => h w (b k) (by omega)⟩
  --> ⊢ F (dep (leaf p) + 1) (word (leaf p) + 2 ^ dep (leaf p) * (1 + (update p (dep (leaf p)) false (dep (leaf p))).toNat)) + F (dep (leaf p) + 1) (word (leaf p) + 2 ^ dep (leaf p) * (1 + (update p (dep (leaf p)) true (dep (leaf p))).toNat)) ≤ ∑ s ∈ Finset.range 2, F (dep (leaf p) + 1) (word (leaf p) + pow2 (dep (leaf p)) * (1 + s))
  simp [Finset.sum_range_succ, pow2]

theorem calm_ok {m d w x l j : ℕ} (h : calm n d w x ≠ 0) (k : Key j p x l) (a : ∀ i < d, w.testBit i = p (i + j)) (e : m = d + j + 1 ∧ m < 64) : Calm m p j := by
  induction n using fuel generalizing d w x l j with | _ n ih => ?_
  --> ih : n ≠ 0 → ∀ {d w x l j : ℕ}, calm (n - 1) d w x ≠ 0 → Key j p x l → (∀ i < d, w.testBit i = p (i + j)) → m = d + j + 1 ∧ m < 64 → Calm m p j
  intro i ge lt
  --> i : ℕ;  ge : i ≥ j;  lt : depth (drop (i + 1) p) + (i + 1) < m  ⊢ abv p i (tip (drop (i + 1) p)) = 1
  rw [calm] at h; generalize hv : pow2 62 + w / 2 = v at h
  --> v : ℕ;  hv : pow2 62 + w / 2 = v
  --> h : (if n = 0 ∨ base (find (62 + zero) v 0) = 1 then 0 else if d ≤ dep (bs (find (62 + zero) v 0)) then 1 else if x / 2 < uK (ext 0 (bs (find (62 + zero) v 0))) 3 then calm (n - 1) (d - 1) (w / 2) (prepend (w % 2) x) else 0) ≠ 0
  have o : On (find (62 + zero) v 0) v.testBit := on_find (d := 0) (drop_zero ▸ fun _ _ => rfl)
  generalize find _ v 0 = f at h o
  --> f : ℕ
  --> h : (if n = 0 ∨ base f = 1 then 0 else if d ≤ dep (bs f) then 1 else if x / 2 < uK (ext 0 (bs f)) 3 then … else 0) ≠ 0
  --> o : On f v.testBit
  have ag : Agree (d - 1) v.testBit (drop (j + 1) p) := fun i _ => by
    --> ge : i✝ ≥ j;  lt : depth (drop (i✝ + 1) p) + (i✝ + 1) < m;  x✝ : i < d - 1
    --> ⊢ v.testBit i = drop (j + 1) p i
    rw [← hv, pow2, Nat.testBit_two_pow_add_gt (by omega), Nat.testBit_div_two, a _ (by omega)]; /-> ⊢ p (i + 1 + j) = drop (j + 1) p i -/ exact congrArg p (by omega)
  have s := depth_drop (drop (j + 1) p) (i - j)
  --> s : depth (drop (j + 1) p) ≤ depth (drop (i - j) (drop (j + 1) p)) + (i - j)
  rw [show drop (i - j) (drop (j + 1) p) = drop (i + 1) p from funext fun _ => congrArg p (by omega)] at s
  --> s : depth (drop (j + 1) p) ≤ depth (drop (i + 1) p) + (i - j)
  replace s : bDep v.testBit < d := (ag.depth (m := d)).2 (by omega)
  have ⟨c, h1⟩ := ite_ne_left_iff.1 h; rw [(o.high fun e => c (.inr e)).1, dep_bNode, if_neg s.not_ge] at h1
  --> c : ¬(n = 0 ∨ base f = 1)
  --> h1 : 0 ≠ if x / 2 < uK (ext 0 (bNode v.testBit)) 3 then calm (n - 1) (d - 1) (w / 2) (prepend (w % 2) x) else 0
  have ⟨b, h2⟩ := ite_ne_right_iff.1 h1.symm; clear h h1 hv
  --> b : x / 2 < uK (ext 0 (bNode v.testBit)) 3;  h2 : calm (n - 1) (d - 1) (w / 2) (prepend (w % 2) x) ≠ 0
  obtain rfl | ne := eq_or_ne j i
  --> ge : j ≥ j;  lt : depth (drop (j + 1) p) + (j + 1) < m  ⊢ abv p j (tip (drop (j + 1) p)) = 1
  · have t : fk (tip v.testBit) 62 = fk (kSeq (ext 0 (bNode v.testBit))) 62 := fk_eq.2 fun i _ => by have := len_ok v.testBit; simp [tip]; /-> x✝ : i < 62;  this : 80 ≤ len v.testBit ∧ len v.testBit ≤ 147 ∧ bDep v.testBit ≤ 53 ∧ Agree (len v.testBit) (kSeq (ext 0 (bNode v.testBit))) (K v.testBit)  ⊢ kSeq (ext 0 (bNode v.testBit)) i = true → i < len v.testBit -/ omega
    rw [fk_kSeq _ (by omega), kBig_eq, ← show fk _ 82 / _ = _ from fk_div _ 62 20] at t
    --> t : fk (tip v.testBit) 82 / 2 ^ 20 = (2 ^ 62 * (2 ^ 62 * (2 ^ 62 * uK (ext 0 (bNode v.testBit)) 3 + uK (ext 0 (bNode v.testBit)) 2) + uK (ext 0 (bNode v.testBit)) 1) + uK (ext 0 (bNode v.testBit)) 0) / 2 ^ (248 - 62)
    rw [(Tips.loc (ag.mono (Nat.le_sub_one_of_lt s))).2, abv_eq (80 - j), show 80 - j + 2 + j = 82 by omega]
    --> ⊢ ind (fk (app p j atCut) 82 + (gb p j).toNat ≤ fk (tip v.testBit) 82) = 1
    have ⟨_, _, _⟩ := k; /-> left✝¹ : l < 2 ^ 20;  left✝ : x / 2 * 2 ^ 20 + l = fk (app p j atCut) 82;  right✝ : x % 2 = (gb p j).toNat -/ exact if_pos (by omega)
  --> ne : j ≠ i
  rw [show w % 2 = (p j).toNat by rw [← zero_add j, ← a 0 (by omega), Nat.toNat_testBit]; simp] at h2
  --> h2 : calm (n - 1) (d - 1) (w / 2) (prepend (p j).toNat x) ≠ 0
  exact ih (by omega) (j := j + 1) h2 (k.step (p j)) (fun i _ => by rw [Nat.testBit_div_two, a _ (by omega)]; exact congrArg p (by omega)) (by omega) i (by omega) lt

theorem low_ok (h : calm top248 (dep (leaf p)) (word (leaf p)) 4611686018427387904 ≠ 0) : lowMass (leaf p) ≤ mu (cyl (dep (leaf p)) p) := by
  have w := (on_leaf p).wd; have l := (on_leaf p).dep_le
  --> w : Word (dep (leaf p)) (word (leaf p)) p;  l : dep (leaf p) ≤ 61
  have a : bDep p < dep (leaf p) + 1 := by rcases (leaf_high p).2 with e | e <;> [rw [e, dep_bNode]; skip] <;> omega
  rw [lowMass]; generalize dep _ = d, word _ = i at *
  --> d i : ℕ;  h : calm top248 d i 4611686018427387904 ≠ 0;  w : Word d i p;  l : d ≤ 61
  --> a : bDep p < d + 1  ⊢ ∑ b ∈ Finset.range 2, wordLow (d + 1) (i + pow2 d * (1 + b)) ≤ mu (cyl d p)
  have (β : Bool) : wordLow (d + 1) (i + pow2 d * (1 + β.toNat)) ≤ mu (cyl (d + 1) (update p d β)) := by
    have w := w.congr (agree_update β)
    --> w : Word d i (update p d β)
    have := (abs_le.1 (w.ext.key.mu_near (calm_ok (l := 0) h (by simp [Key, KeyIs, app, gb, atCut, fk_cons, fk_minus]) (fun _ => w.bit) (by omega)) ((agree_update β).depth.1 a) (by omega))).1
    --> this : -(z ^ (d + 1) * ((↑defect + 1) / 2 ^ 62)) ≤ mu (cyl (d + 1) (update p d β)) - z ^ (d + 1) * (tipSum (keyOf (d + 1) (i + 2 ^ d * (1 + (update p d β d).toNat)) 0) (keyOf (d + 1) (i + 2 ^ d * (1 + (update p d β d).toNat)) 1) / 2 ^ 104)
    rw [Function.update_self] at this
    --> this : … ≤ mu (cyl (d + 1) (update p d β)) - z ^ (d + 1) * (tipSum (keyOf (d + 1) (i + 2 ^ d * (1 + β.toNat)) 0) (keyOf (d + 1) (i + 2 ^ d * (1 + β.toNat)) 1) / 2 ^ 104)
    rw [wordLow, zPow, Nat.mod_eq_of_lt (by omega), if_pos (by omega), zR_eq, two56_eq, pow2]; /-> ⊢ z ^ (d + 1) * (1 / 2 ^ 56) / ↑17179869184 * (tipSum (keyOf (d + 1) (i + 2 ^ d * (1 + β.toNat)) 0) (keyOf (d + 1) (i + 2 ^ d * (1 + β.toNat)) 1) / 4398046511104 - ↑defect - 1) * 268435456 ≤ mu (cyl (d + 1) (update p d β)) -/ linarith only [this]
  have e (β q) : Agree (d + 1) (update p d β) q ↔ Agree d p q ∧ q d = β :=
    agree_succ.trans (and_congr ⟨(agree_update β).trans, (agree_update β).symm.trans⟩ (by simp [eq_comm]))
  rw [Finset.sum_range_succ, Finset.sum_range_one]; refine (add_le_add (this false) (this true)).trans_eq ?_
  --> ⊢ mu (cyl (d + 1) (update p d false)) + mu (cyl (d + 1) (update p d true)) = mu (cyl d p)
  rw [← map_add]; /-> ⊢ mu (cyl (d + 1) (update p d false) + cyl (d + 1) (update p d true)) = mu (cyl d p) -/ exact congrArg mu (funext fun q => by simp only [Pi.add_apply, cyl, e]; /-> q : Seq  ⊢ ind (Agree d p q ∧ q d = false) + ind (Agree d p q ∧ q d = true) = ind (Agree d p q) -/ cases q d <;> simp)

def Crit (p f : Seq) : Prop := ∃ x σ t, Pt p x σ t ∧ |x t - cut p| ≤ gam p ∧ Deep x t ∧ fut σ (t + 1) = f
def Val (up : Bool) (p : Seq) (v : ℝ) : Prop := Alive p ∧ (v = scaled p (rest (un p) up.toNat) ∨ ∃ f, Crit p f ∧ v = sg up * beyondTop p f)

theorem Val.small (h : Val up p v) (b) : AL (padding (un p) - (sg up * top b p + v)) sizeW := by
  have a := abs_le.1 (h.1.small up b); have c := abs_le.1 (h.1.small (!up) b)
  --> a : -(0.991 * sizeW - padding (un p)) ≤ sg up * top b p + scaled p (rest (un p) up.toNat) ∧ sg up * top b p + scaled p (rest (un p) up.toNat) ≤ 0.991 * sizeW - padding (un p)
  --> c : -(0.991 * sizeW - padding (un p)) ≤ (sg !up) * top b p + scaled p (rest (un p) (!up).toNat) ∧ (sg !up) * top b p + scaled p (rest (un p) (!up).toNat) ≤ 0.991 * sizeW - padding (un p)
  have : 0 ≤ padding (un p) := by linarith [padding_eq p, mul_pos scales.2.2.2.2.1 (zp (cutOff (un p)))]
  obtain rfl | ⟨_, ⟨x, σ, t, k, y, -, rfl⟩, rfl⟩ := h.2
  --> h : Val up p (scaled p (rest (un p) up.toNat))
  --> ⊢ AL (padding (un p) - (sg up * top b p + scaled p (rest (un p) up.toNat))) sizeW
  · apply amk <;> linarith
  --> x : ℤ → ℝ;  σ : ℤ → Bool;  t : ℤ;  k : Pt p x σ t;  y : |x t - cut p| ≤ gam p
  --> h : Val up p (sg up * beyondTop p (fut σ (t + 1)))
  --> ⊢ AL (padding (un p) - (sg up * top b p + sg up * beyondTop p (fut σ (t + 1)))) sizeW
  have d := (k.rest y !up).2.2; rw [sg_not] at c d
  --> c : -(0.991 * sizeW - padding (un p)) ≤ -sg up * top b p + scaled p (rest (un p) (!up).toNat) ∧ -sg up * top b p + scaled p (rest (un p) (!up).toNat) ≤ 0.991 * sizeW - padding (un p)
  --> d : -sg up * beyondTop p (fut σ (t + 1)) ≤ scaled p (rest (un p) (!up).toNat)
  apply amk <;> linarith [(k.rest y up).2.2]

def Need (up : Bool) (u : ℕ) (p : Seq) (D : ℝ) : Prop := un p = u ∧ ∃ v, Val up p v ∧ D = dip u + padding u - sg up * (top true p + top false p) / 2 - v

theorem Alive.cost (h : Alive p) (e : upper = up.toNat) (n) : Cov (dep (leaf p)) p (Need up (un p)) (unitCost (un p) n (gam p) - (sizeW - dip (un p)) * unitMass (leaf p)) := by
  have ⟨d0, d1⟩ := max_le_iff.1 (dip.eq_1 (un p)).ge
  --> d0 : 0 ≤ dip (un p)
  --> d1 : (edge (un p) 1 upper (rest (un p) upper) + edge (un p) 0 upper (rest (un p) upper)) / 2 ≤ dip (un p)
  have one : Cov (dep (leaf p)) p (fun _ D => D = 1) (unitMass (leaf p)) := (cov_leaf p wordMass fun {n} _ _ w a b =>
    (Cover.stop (wordMass.eq_1 n _) (by rintro _ _ rfl; norm_num [dy]) w.key a b).mono (mul_div_cancel_left₀ _ (zp n).ne').le fun _ _ _ => id).1
  --> one : Cov (dep (leaf p)) p (fun x D => D = 1) (unitMass (leaf p))
  have W := scales.1
  --> W : 1 / 2 ^ 80 ≤ sizeW
  fx_open hr := unitCost.eq_def (un p) n (gam p)
  --> i G V : ℕ;  x : ℝ;  e : ℕ;  y : ℝ;  go : ℕ → ℕ → ℝ;  hi : i = home (un p);  hG : G = gWord (gam p)
  --> hV : V = vWord (un p) (nearH (un p)) G;  hx : x = edge (un p) 1 upper (rest (un p) upper)
  --> he : e = floor 52 (x / two112 * 32 + 2251799813685247.3) % 4503599627370496
  --> hy : y = (↑e - 2251799813685248) * two112 / 32
  --> hgo : go = fun dp w => dfs (n + dp) dp (keyOf dp w 0) (keyOf dp w 1) (pow2 dp) w (push (trunc (word i)) 1) upper (after i 1) e (kapW i 1) (kapN i 1) (uW (un p) 0) (uW (un p) 1) (uW (un p) 2) (uW (un p) 3) (uW (un p) 4) (uW (un p) 5) G (max (V % 1152921504606846976) (if n < 200 then 274877906944 else 0))
  --> hr : unitCost (un p) n (gam p) = if V ≠ 0 ∧ y + two112 / 128 ≤ x ∧ x ≤ y + 2 * two112 then (if base i = 0 then go (dep i) (word i) else ∑ s ∈ Finset.range 2, go (dep i + 1) (word i + pow2 (dep i) * (1 + s))) / zP n + (sizeW - y + (x - edge (un p) 0 upper (rest (un p) upper)) / 2 + padding (un p) + 64 * two112 * two28) * unitMass i else sizeW * unitMass i * 2
  rcases (iteE hr).symm with ⟨-, hr⟩ | ⟨⟨v, lo, hi'⟩, hr⟩ <;> rw [hr, hi, h.1]
  --> hr : unitCost (un p) n (gam p) = sizeW * unitMass i * 2
  --> ⊢ Cov (dep (leaf p)) p (Need up (un p)) (sizeW * unitMass (leaf p) * 2 - …)
  · refine (Cov.zero (Q := fun _ _ => False) (by simp) le_rfl).add (a := sizeW + dip (un p)) ⟨one.nonneg, one⟩ (by linarith) (by linarith) ?_
    --> ⊢ ∀ (p_1 : Seq) (D : ℝ), Agree (dep (leaf p)) p p_1 → Need up (un p) p_1 D → D ≤ sizeW + dip (un p) ∨ False
    rintro q _ - ⟨e, v, k, rfl⟩; rw [← e]; exact .inl (by linarith [ahi (k.small true), ahi (k.small false)])
  --> hr : unitCost (un p) n (gam p) = …;  v : V ≠ 0;  lo : y + two112 / 128 ≤ x;  hi' : x ≤ y + 2 * two112
  --> ⊢ Cov (dep (leaf p)) p (Need up (un p)) ((if base (leaf p) = 0 then go (dep (leaf p)) (word (leaf p)) else ∑ s ∈ Finset.range 2, go (dep (leaf p) + 1) (word (leaf p) + pow2 (dep (leaf p)) * (1 + s))) / zP n + (sizeW - y + (x - edge (un p) 0 upper (rest (un p) upper)) / 2 + padding (un p) + 64 * two112 * two28) * unitMass (leaf p) - …)
  have ed (b) := abs_le.1 ((edge_ok (up := up) (b := b) h.1 (.inr h.2)).2.1 (rest (un p) up.toNat))
  --> ed : ∀ (b : Bool), -(10 / 2 ^ 140) ≤ edge (un p) b.toNat up.toNat (rest (un p) up.toNat) - (sg up * top b p + scaled p (rest (un p) up.toNat)) ∧ edge (un p) b.toNat up.toNat (rest (un p) up.toNat) - (sg up * top b p + scaled p (rest (un p) up.toNat)) ≤ 10 / 2 ^ 140
  have e0 := ed false; have e1 := ed true; have eu : upper = up.toNat := ‹_›
  --> e0 : -(10 / 2 ^ 140) ≤ edge (un p) false.toNat up.toNat (rest (un p) up.toNat) - (sg up * top false p + scaled p (rest (un p) up.toNat)) ∧ edge (un p) false.toNat up.toNat (rest (un p) up.toNat) - (sg up * top false p + scaled p (rest (un p) up.toNat)) ≤ 10 / 2 ^ 140
  --> e1 : -(10 / 2 ^ 140) ≤ edge (un p) true.toNat up.toNat (rest (un p) up.toNat) - (sg up * top true p + scaled p (rest (un p) up.toNat)) ∧ edge (un p) true.toNat up.toNat (rest (un p) up.toNat) - (sg up * top true p + scaled p (rest (un p) up.toNat)) ≤ 10 / 2 ^ 140
  rw [Bool.toNat_false] at e0; rw [eu] at hx hgo d1 ⊢; rw [← hx] at d1; rw [Bool.toNat_true, ← hx] at e1; rw [two112_eq] at lo hy ⊢; rw [two28_eq]
  --> d1 : (x + edge (un p) 0 up.toNat (rest (un p) up.toNat)) / 2 ≤ dip (un p)
  --> hx : x = edge (un p) 1 up.toNat (rest (un p) up.toNat)
  --> hy : y = (↑e - 2251799813685248) * (1 / 2 ^ 112) / 32
  --> hgo : go = fun dp w => dfs (n + dp) dp (keyOf dp w 0) (keyOf dp w 1) (pow2 dp) w (push (trunc (word i)) 1) up.toNat (after i 1) e (kapW i 1) (kapN i 1) (uW (un p) 0) (uW (un p) 1) (uW (un p) 2) (uW (un p) 3) (uW (un p) 4) (uW (un p) 5) G …
  --> lo : y + 1 / 2 ^ 112 / 128 ≤ x
  --> e0 : -(10 / 2 ^ 140) ≤ edge (un p) 0 up.toNat (rest (un p) up.toNat) - … ∧ edge (un p) 0 up.toNat (rest (un p) up.toNat) - … ≤ 10 / 2 ^ 140
  --> e1 : -(10 / 2 ^ 140) ≤ x - … ∧ x - … ≤ 10 / 2 ^ 140
  --> ⊢ Cov (dep (leaf p)) p (Need up (un p)) (… + (sizeW - y + (x - edge (un p) 0 up.toNat (rest (un p) up.toNat)) / 2 + padding (un p) + 64 * (1 / 2 ^ 112) * (1 / 2 ^ 28)) * unitMass (leaf p) - …)
  let Q (q : Seq) (D : ℝ) := leaf q = leaf p ∧ ∃ f, Crit q f ∧ D ≤ y - sg up * R kap (cons true q) f
  have ⟨a, b⟩ := cov_leaf (Q := Q) p (go · · / zP n) fun {m w r} wd a b => by
    --> m w : ℕ;  r : Seq;  wd : Word m w r;  a : depth r < m;  b : m ≤ 76  ⊢ Cov m r Q (go m w / zP n)
    subst hgo hV hG hi
    --> v : vWord (un p) (nearH (un p)) (gWord (gam p)) ≠ 0  ⊢ (long)
    refine (dfs_ok rfl wd.key a b).mono (le_of_eq (by rw [pow_add, mul_comm (z ^ n), mul_div_mul_left _ _ (zp m).ne']; rfl)) ?_
    rintro q D ag ⟨el, _, ⟨x, σ, t, k, g, dp, rfl⟩, le⟩
    --> d1 : (x✝ + edge (un p) 0 up.toNat (rest (un p) up.toNat)) / 2 ≤ dip (un p)
    --> hx : x✝ = edge (un p) 1 up.toNat (rest (un p) up.toNat)
    --> he : e = floor 52 (x✝ / two112 * 32 + 2251799813685247.3) % 4503599627370496
    --> lo : y + 1 / 2 ^ 112 / 128 ≤ x✝;  hi' : x✝ ≤ y + 2 * two112
    --> e1 : -(10 / 2 ^ 140) ≤ x✝ - … ∧ x✝ - … ≤ 10 / 2 ^ 140;  q : Seq;  D : ℝ;  ag : Agree m r q
    --> el : leaf q = leaf p;  x : ℤ → ℝ;  σ : ℤ → Bool;  t : ℤ;  k : Pt q x σ t;  g : |x t - cut q| ≤ gam q
    --> dp : Deep x t;  le : D ≤ y - sg up * R kap (cons true q) (fut σ (t + 1))  ⊢ (long)
    have tb := k.tubes.2.2 _ (gam_mem q).2.1 g; have fl := k.flip
    --> tb : InTube (un q) (gWord (gam q)) (vWord (un q) (nearH (un q)) (gWord (gam q))) x t
    --> fl : 256 ≤ word (leaf q) → ∃ τ, Leg cut x τ t ∧ past τ (t + 1) = cons true q ∧ fut τ (t + 1) = fut σ (t + 1) ∧ (∀ (s : ℤ), s ≠ t → τ s = σ s) ∧ Pre (push (trunc (word (leaf q))) 1) (past τ (t + 1)) ∧ 512 ≤ push (trunc (word (leaf q))) 1
    --> ⊢ (long)
    rw [gam, un, el, ← un, ← gam] at tb; replace tb := tb v; rw [h.1, ← el] at tb ⊢
    --> tb : 256 ≤ word (leaf q) ∧ Tube (uR (un p) 0) (uR (un p) 1) (uR (un p) 2) (dy (gWord (gam p) % 2199023255552) 84) (dy (vWord (un p) (nearH (un p)) (gWord (gam p)) % 1152921504606846976) 108) x t
    --> ⊢ (long)
    have ⟨τ, lg, ep, ef, _, pre, big⟩ := fl tb.1
    --> τ : ℤ → Bool;  lg : Leg cut x τ t;  ep : past τ (t + 1) = cons true q
    --> ef : fut τ (t + 1) = fut σ (t + 1);  left✝ : ∀ (s : ℤ), s ≠ t → τ s = σ s
    --> pre : Pre (push (trunc (word (leaf q))) 1) (past τ (t + 1))
    --> big : 512 ≤ push (trunc (word (leaf q))) 1  ⊢ (long)
    refine ⟨x, t, ⟨tb.2.1, tb.2.2.1, le_dy tb.2.2.2 (by clear * -; split_ifs <;> omega)⟩, ⟨x, τ, t + 1, lg.mono _, (lg.1 t).symm, by simp, pre, ⟨big, le_rfl, trunc_lt _⟩, by simpa [ep] using after_leaf q true, ?_⟩,
      x, σ, t, 0, m, by simp, by simp, k.eq.symm, rfl, by simp, k.leg, dp, by simpa [k.eq] using wd.congr ag⟩
    --> ⊢ D - (dy (e % 4503599627370496) 117 - dy 1 66 - (dy (2 * (up.toNat % 2)) 0 - dy 1 0) * (dy (kapN (leaf q) 1 % 268435456) 84 + dy (kapW (leaf q) 1 % 268435456) 56 + dy (kapW (leaf q) 1 / 268435456 % 536870912) 28)) ≤ xs up.toNat τ (t + 1)
    have := kap_eq q true; rw [Bool.toNat_true] at this
    --> this : dy (kapN (leaf q) 1 % 268435456) 84 + dy (kapW (leaf q) 1 % 268435456) 56 + dy (kapW (leaf q) 1 / 268435456 % 536870912) 28 = kap (cons true q)
    rw [this, ← sgN, xs, sgN_bool, ← ep]; rw [← ep, ← ef, kap_bdd.split _ _ 1, Rn_fut] at le
    --> le : D ≤ y - sg up * (T kap (past τ (t + 1)) (fut τ (t + 1)) 1 - z ^ 1 * sg (gb (fut τ (t + 1)) 1) * Rs kap τ (t + ↑1))
    --> ⊢ D - (… - sg up * kap (past τ (t + 1))) ≤ sg up * (z * sg (τ (t + 1)) * Rs kap τ (t + 1))
    simp [T, term, gb, app] at le; rw [Nat.mod_eq_of_lt (he ▸ Nat.mod_lt _ (by omega))]; reals; /-> le : D ≤ y - sg up * (kap (past τ (t + 1)) - z * sg (τ (t + 1)) * Rs kap τ (t + 1))  ⊢ D - (↑e / 2 ^ 117 - 1 / 2 ^ 66 - sg up * kap (past τ (t + 1))) ≤ … -/ linarith
  --> a : Cov (dep (leaf p)) p Q (∑ s ∈ Finset.range 2, go (dep (leaf p) + 1) (word (leaf p) + pow2 (dep (leaf p)) * (1 + s)) / zP n)
  --> b : base (leaf p) = 0 → Cov (dep (leaf p)) p Q (go (dep (leaf p)) (word (leaf p)) / zP n)
  refine Cov.add (Q' := Q) (a := dip (un p) - y + (x - edge (un p) 0 up.toNat (rest (un p) up.toNat)) / 2 + padding (un p) + 64 / 2 ^ 140) (by split_ifs with k; exacts [b k, Finset.sum_div (K := ℝ) .. ▸ a]) ⟨one.nonneg, one⟩ ?_ (le_trans ((add_comm ..).trans (congrArg _ (by ring))).le (add_sub_assoc ..).ge) ?_
  --> ⊢ 0 ≤ dip (un p) - y + (x - edge (un p) 0 up.toNat (rest (un p) up.toNat)) / 2 + padding (un p) + 64 / 2 ^ 140
  · linarith [abs_le.1 (h.small up true), abs_le.1 (h.small up false), padding_eq p, mul_pos scales.2.2.2.2.1 (zp (cutOff (un p)))]
  --> ⊢ ∀ (p_1 : Seq) (D : ℝ), Agree (dep (leaf p)) p p_1 → Need up (un p) p_1 D → D ≤ dip (un p) - y + … + padding (un p) + 64 / 2 ^ 140 ∨ Q p_1 (D - (dip (un p) - y + (x - edge (un p) 0 up.toNat (rest (un p) up.toNat)) / 2 + padding (un p) + 64 / 2 ^ 140))
  rintro q _ - ⟨e, v, ⟨al, k⟩, rfl⟩
  --> he : e✝ = floor 52 (x / two112 * 32 + 2251799813685247.3) % 4503599627370496
  --> hy : y = (↑e✝ - 2251799813685248) * (1 / 2 ^ 112) / 32
  --> hgo : go = fun dp w => dfs (n + dp) dp (keyOf dp w 0) (keyOf dp w 1) (pow2 dp) w (push (trunc (word i)) 1) up.toNat (after i 1) e✝ (kapW i 1) (kapN i 1) (uW (un p) 0) (uW (un p) 1) (uW (un p) 2) (uW (un p) 3) (uW (un p) 4) (uW (un p) 5) G …
  --> q : Seq;  e : un q = un p;  v : ℝ;  al : Alive q
  --> k : v = scaled q (rest (un q) up.toNat) ∨ ∃ f, Crit q f ∧ v = sg up * beyondTop q f
  --> ⊢ dip (un p) + padding (un p) - sg up * (top true q + top false q) / 2 - v ≤ … ∨ Q q (dip (un p) + padding (un p) - sg up * (top true q + top false q) / 2 - v - …)
  have el : leaf q = leaf p := by rw [← al.1, e, h.1]
  have et (b) : top b q = top b p := by
    simp only [top, psum, e, T, term]; congr! 3 with j
    --> j : ℕ;  a✝ : j ∈ Finset.range (cutOff (un p) + 1)
    --> ⊢ kap (app (kSeq (un p)) j (cons b q)) = kap (app (kSeq (un p)) j (cons b p))
    cases j <;> simp only [kap, state, app, tail_cons, cons_zero, ← along_leaf, ← after_leaf, el]
  rw [et, et]
  --> ⊢ dip (un p) + padding (un p) - sg up * (top true p + top false p) / 2 - v ≤ … ∨ Q q (dip (un p) + padding (un p) - sg up * (top true p + top false p) / 2 - v - …)
  exact k.imp (fun k => by rw [k, scaled, e, ← scaled]; linarith) fun ⟨f, c, k⟩ => ⟨el, f, c, by rw [k, beyondTop, et]; /-> x✝ : ∃ f, Crit q f ∧ v = sg up * beyondTop q f;  f : Seq;  c : Crit q f;  k : v = sg up * beyondTop q f  ⊢ … - sg up * (R kap (cons true q) f - top true p) - … ≤ y - sg up * R kap (cons true q) f -/ linarith⟩

theorem Alive.dip_ok (h : Alive p) (e : upper = up.toNat) :
    0 ≤ safeDip (un p) ∧ safeDip (un p) ≤ dip (un p) ∧ dip (un p) ≤ sizeW ∧ safeDip (un p) * lowMass (leaf p) ≤ safeDip (un p) * mu (cyl (dep (leaf p)) p) := by
  have a : 0 ≤ dip (un p) := le_max_left ..
  have W := scales.1
  --> W : 1 / 2 ^ 80 ≤ sizeW
  have (b : Bool) : edge (un p) b.toNat upper (rest (un p) upper) ≤ sizeW := by
    rw [e]; /-> ⊢ edge (un p) b.toNat up.toNat (rest (un p) up.toNat) ≤ sizeW -/ linarith [ahi ((edge_ok (up := up) (b := b) h.1 (.inr h.2)).2.1 (rest (un p) up.toNat)), ahi (h.small up b), padding_eq p, mul_pos scales.2.2.2.2.1 (zp (cutOff (un p)))]
  have b : dip (un p) ≤ sizeW := by have a := this true; have b := this false; rw [Bool.toNat_true] at a; rw [Bool.toNat_false] at b; rw [dip]; /-> a : edge (un p) 1 upper (rest (un p) upper) ≤ sizeW;  b : edge (un p) 0 upper (rest (un p) upper) ≤ sizeW  ⊢ max 0 ((edge (un p) 1 upper (rest (un p) upper) + edge (un p) 0 upper (rest (un p) upper)) / 2) ≤ sizeW -/ apply max_le <;> linarith
  rw [safeDip, h.1]; split_ifs with k
  --> k : calm top248 (dep (leaf p)) (word (leaf p)) 4611686018427387904 = 0
  --> ⊢ 0 ≤ 0 ∧ 0 ≤ dip (un p) ∧ dip (un p) ≤ sizeW ∧ 0 * lowMass (leaf p) ≤ 0 * mu (cyl (dep (leaf p)) p)
  exacts [⟨le_rfl, a, b, by simp⟩, ⟨a, le_rfl, b, mul_le_mul_of_nonneg_left (low_ok k) a⟩]

theorem solvable (e : upper = up.toNat) {lv : ℕ → ℕ}
    (h : ∑ u ∈ .range NU, (if wideH u = 0 then 0 else unitCost u (lv u) (gamUnit u)) ≤ budget) :
    ∃ k, Loc 81 k ∧ Bdd k (gain * sizeW) ∧ Bdd (Dk k) sizeW ∧ ∀ b {p v}, Adm p → Val up p v → padding (un p) - (sg up * top b p + v) ≤ Dk k (cons b p) := by
  have W : 0 < sizeW := by linarith [scales.1]
  have (u : ℕ) (l : u ∈ Finset.range NU) : ∃ g, Loc 80 g ∧ mu g ≤ (if wideH u = 0 then 0 else unitCost u (lv u) (gamUnit u)) - credit u ∧
      ∀ p, (u ≠ un p → g p = 0) ∧ |g p| ≤ sizeW ∧ (Adm p → ∀ D, Need up u p D → min (D - dip u) sizeW ≤ g p) := by
    rw [credit]; split_ifs with k
    --> k : wideH u = 0  ⊢ ∃ g, Loc 80 g ∧ mu g ≤ 0 - 0 ∧ …
    · exact ⟨0, fun _ _ _ => rfl, by simp, fun p => ⟨fun _ => rfl, by simp [W.le], fun _ _ ⟨e, _, v, _⟩ => (v.1.2 (e ▸ k)).elim⟩⟩
    --> k : ¬wideH u = 0
    --> ⊢ ∃ g, Loc 80 g ∧ mu g ≤ unitCost u (lv u) (gamUnit u) - ((sizeW - dip u) * unitMass (home u) + safeDip u * lowMass (home u)) ∧ …
    obtain ⟨q, rfl, hq⟩ := has_home (Finset.mem_range.1 l)
    --> q : Seq;  hq : home (un q) = leaf q;  l : un q ∈ Finset.range NU;  k : ¬wideH (un q) = 0
    --> ⊢ ∃ g, Loc 80 g ∧ mu g ≤ unitCost (un q) (lv (un q)) (gamUnit (un q)) - ((sizeW - dip (un q)) * unitMass (home (un q)) + safeDip (un q) * lowMass (home (un q))) ∧ ∀ (p : Seq), (un q ≠ un p → g p = 0) ∧ |g p| ≤ sizeW ∧ (Adm p → ∀ (D : ℝ), Need up (un q) p D → min (D - dip (un q)) sizeW ≤ g p)
    have ⟨d0, d1, d2, d3⟩ := Alive.dip_ok ⟨hq, k⟩ e; rw [hq]; generalize safeDip _ = d at *
    --> d2 : dip (un q) ≤ sizeW;  d : ℝ;  d0 : 0 ≤ d;  d1 : d ≤ dip (un q)
    --> d3 : d * lowMass (leaf q) ≤ d * mu (cyl (dep (leaf q)) q)
    --> ⊢ ∃ g, Loc 80 g ∧ mu g ≤ … - ((sizeW - dip (un q)) * unitMass (leaf q) + d * lowMass (leaf q)) ∧ …
    have ⟨g, a, b, h⟩ := Alive.cost ⟨hq, k⟩ e (lv (un q)) (sizeW + d) (by linarith); have := (on_leaf q).dep_le
    --> g : Seq → ℝ;  a : Loc 80 g
    --> b : mu g ≤ unitCost (un q) (lv (un q)) (gam q) - (sizeW - dip (un q)) * unitMass (leaf q)
    --> h : ∀ (p : Seq), 0 ≤ g p ∧ g p ≤ (sizeW + d) * cyl (dep (leaf q)) q p ∧ (Agree (dep (leaf q)) q p → Adm p → ∀ (D : ℝ), Need up (un q) p D → min D (sizeW + d) ≤ g p)
    --> this : dep (leaf q) ≤ 61
    refine ⟨g - d • cyl (dep (leaf q)) q, fun _ _ k => by simp [a k, @cyl_loc q (dep (leaf q)) _ _ k.mono], by rw [map_sub, map_smul, smul_eq_mul]; rw [gam] at b; linarith, fun p => ?_⟩
    --> p : Seq
    --> ⊢ (un q ≠ un p → (g - d • cyl (dep (leaf q)) q) p = 0) ∧ |(g - d • cyl (dep (leaf q)) q) p| ≤ sizeW ∧ (Adm p → ∀ (D : ℝ), Need up (un q) p D → min (D - dip (un q)) sizeW ≤ (g - d • cyl (dep (leaf q)) q) p)
    have ⟨a, b, h⟩ := h p
    --> a : 0 ≤ g p;  b : g p ≤ (sizeW + d) * cyl (dep (leaf q)) q p
    --> h : Agree (dep (leaf q)) q p → Adm p → ∀ (D : ℝ), Need up (un q) p D → min D (sizeW + d) ≤ g p
    by_cases c : Agree (dep (leaf q)) q p <;> simp only [Pi.sub_apply, Pi.smul_apply, smul_eq_mul, cyl, c, ind_true, ind_false] at b ⊢
    --> c : Agree (dep (leaf q)) q p;  b : g p ≤ (sizeW + d) * 1
    --> ⊢ (un q ≠ un p → g p - d * 1 = 0) ∧ |g p - d * 1| ≤ sizeW ∧ (Adm p → ∀ (D : ℝ), Need up (un q) p D → min (D - dip (un q)) sizeW ≤ g p - d * 1)
    · refine ⟨fun k => (k (congrArg src (((on_leaf q).of_agree c).is_leaf (kid_leaf q)).symm)).elim, by apply amk <;> linarith, fun ad D k => ?_⟩
      --> ad : Adm p;  D : ℝ;  k : Need up (un q) p D  ⊢ min (D - dip (un q)) sizeW ≤ g p - d * 1
      exact min_le_iff.2 ((min_le_iff.1 (h c ad D k)).imp (fun _ => by linarith) fun _ => by linarith)
    --> c : ¬Agree (dep (leaf q)) q p;  b : g p ≤ (sizeW + d) * 0
    --> ⊢ (un q ≠ un p → g p - d * 0 = 0) ∧ |g p - d * 0| ≤ sizeW ∧ (Adm p → ∀ (D : ℝ), Need up (un q) p D → min (D - dip (un q)) sizeW ≤ g p - d * 0)
    exact ⟨fun _ => by linarith, by apply amk <;> linarith, fun _ _ ⟨e, _, v, _⟩ => (c ((on_leaf q).agree (by rw [← hq, ← e, v.1.1]; exact on_leaf p))).elim⟩
  choose! g loc m hg using this
  --> g : ℕ → Seq → ℝ;  loc : ∀ u ∈ Finset.range NU, Loc 80 (g u)
  --> m : ∀ u ∈ Finset.range NU, mu (g u) ≤ (if wideH u = 0 then 0 else unitCost u (lv u) (gamUnit u)) - credit u
  --> hg : ∀ u ∈ Finset.range NU, ∀ (p : Seq), (u ≠ un p → g u p = 0) ∧ |g u p| ≤ sizeW ∧ (Adm p → ∀ (D : ℝ), Need up u p D → min (D - dip u) sizeW ≤ g u p)
  have lt (p) : un p ∈ Finset.range NU := Finset.mem_range.2 (leaf_facts p).1
  let M (p) := g (un p) p
  let C (p) := max (|M p| - sizeW) (min (sg up * (top true p - top false p) / 2) (sizeW - |M p|))
  have bM (p) : |M p| ≤ sizeW := (hg _ (lt p) p).2.1
  have ⟨ℓ, pr⟩ := a_priori
  --> ℓ : Dual
  --> pr : ∀ (k : Seq → ℝ) (N : ℝ), 0 < N → Loc 81 k → Bdd k N → ℓ k = 0 → Bdd (Dk k) (N / ↑gain) → ∀ (q : Seq), |k q| < N
  refine (mu_ok.1.solve (G := fun q => M (tail q) - sg (q 0) * C (tail q)) (g := (2 : ℝ) • (∑ u ∈ .range NU, g u)) (Nat.cast_pos.2 f_prior.2.1) W
    tip_loc.mono pr (mu_one ▸ f_sizes.2.2.2) (fun p q a => ?_) (fun q => ?_) (fun p => ?_) ?_).imp fun k ⟨a, b, c, d⟩ => ⟨a, b, c, fun b p v ad k => le_trans ?_ (d _)⟩
  --> p q : Seq;  a : Agree 81 p q
  --> ⊢ (fun q => M (tail q) - sg (q 0) * C (tail q)) p = (fun q => M (tail q) - sg (q 0) * C (tail q)) q
  · have e : un (tail p) = un (tail q) := congrArg src (leaf_loc a.tail.mono)
    simp only [C, M, top, psum, T, e, a 0 (by omega), loc _ (lt _) a.tail, fun b => kap_loc.term (a.tail.cons b).mono]
  --> q : Seq  ⊢ |(fun q => M (tail q) - sg (q 0) * C (tail q)) q| ≤ sizeW
  · exact ale (asub le_rfl (amul (abs_sg _).le (w := sizeW - |M (tail q)|) (amk (max_le (by linarith [bM (tail q)]) (min_le_right ..)) (neg_le.1 (le_max_of_le_left (by simp)))))) (by simp)
  --> p : Seq
  --> ⊢ ∑ s, (M (tail (cons s p)) - sg (cons s p 0) * C (tail (cons s p))) = (2 • ∑ u ∈ Finset.range NU, g u) p
  · simp [M, Finset.sum_eq_single_of_mem (f := (g · p)) _ (lt p) fun u l => (hg u l p).1]
  --> ⊢ mu (2 • ∑ u ∈ Finset.range NU, g u) ≤ -6.4 * variation * ↑gain * sizeW
  · rw [map_smul, map_sum, smul_eq_mul]; rw [budget] at h; /-> h : … ≤ ∑ u ∈ Finset.range NU, credit u - 3.2 * variation * ↑gain * sizeW  ⊢ 2 * ∑ x ∈ Finset.range NU, mu (g x) ≤ -6.4 * variation * ↑gain * sizeW -/ linarith [(Finset.sum_le_sum m).trans_eq (Finset.sum_sub_distrib ..)]
  --> x✝ : Loc 81 k✝ ∧ Bdd k✝ (↑gain * sizeW) ∧ Bdd (Dk k✝) sizeW ∧ (fun q => M (tail q) - sg (q 0) * C (tail q)) ≤ Dk k✝
  --> a : Loc 81 k✝;  b✝ : Bdd k✝ (↑gain * sizeW);  c : Bdd (Dk k✝) sizeW
  --> d : (fun q => M (tail q) - sg (q 0) * C (tail q)) ≤ Dk k✝;  b : Bool;  p : Seq;  v : ℝ;  ad : Adm p
  --> k : Val up p v
  --> ⊢ padding (un p) - (sg up * top b p + v) ≤ (fun q => M (tail q) - sg (q 0) * C (tail q)) (cons b p)
  have a := abs_le.1 (k.small true); have c := abs_le.1 (k.small false)
  --> a : -sizeW ≤ padding (un p) - (sg up * top true p + v) ∧ padding (un p) - (sg up * top true p + v) ≤ sizeW
  --> c : -sizeW ≤ padding (un p) - (sg up * top false p + v) ∧ padding (un p) - (sg up * top false p + v) ≤ sizeW
  have d := (hg _ (lt p) p).2.2 ad _ ⟨rfl, v, k, rfl⟩; rw [min_eq_left (by linarith)] at d
  --> d : dip (un p) + padding (un p) - sg up * (top true p + top false p) / 2 - v - dip (un p) ≤ g (un p) p
  have : M p = g (un p) p := rfl
  have := bM p; simp only [tail_cons, cons_zero, C, max_def, min_def]
  --> this : |M p| ≤ sizeW
  --> ⊢ … ≤ M p - sg b * if |M p| - sizeW ≤ if sg up * (top true p - top false p) / 2 ≤ sizeW - |M p| then sg up * (top true p - top false p) / 2 else sizeW - |M p| then if sg up * (top true p - top false p) / 2 ≤ sizeW - |M p| then sg up * (top true p - top false p) / 2 else sizeW - |M p| else |M p| - sizeW
  rcases abs_cases (M p) with f | f <;> cases b <;> split_ifs <;> reals <;> linarith

end
end H
end

section -- H.Gauge
/-! Counting the points of a finite set by bounding the dimension of its algebra of functions. -/
namespace H
open Finset
noncomputable section

theorem adjoin_sep {α : Type} [Fintype α] {G : Set (α → ℝ)} (sep : ∀ a b, a ≠ b → ∃ g ∈ G, g a ≠ g b) (f) :
    f ∈ Algebra.adjoin ℝ G := by
  classical
  choose! g hg ne using sep
  --> g : α → α → α → ℝ;  hg : ∀ (a b : α), a ≠ b → g a b ∈ G;  ne : ∀ (a b : α), a ≠ b → g a b a ≠ g a b b
  have : f = ∑ a, f a • ∏ b ∈ univ.erase a, (g a b a - g a b b)⁻¹ • (g a b - ι (g a b b)) := by
    funext x
    --> x : α
    --> ⊢ f x = (∑ a, f a • ∏ b ∈ univ.erase a, (g a b a - g a b b)⁻¹ • (g a b - (algebraMap ℝ (α → ℝ)) (g a b b))) x
    rw [Finset.sum_apply, Fintype.sum_eq_single x]
    --> ⊢ f x = (f x • ∏ b ∈ univ.erase x, (g x b x - g x b b)⁻¹ • (g x b - (algebraMap ℝ (α → ℝ)) (g x b b))) x
    · rw [Pi.smul_apply, Finset.prod_apply, prod_eq_one fun b h => ?_, smul_eq_mul, mul_one]
      --> b : α;  h : b ∈ univ.erase x
      --> ⊢ ((g x b x - g x b b)⁻¹ • (g x b - (algebraMap ℝ (α → ℝ)) (g x b b))) x = 1
      exact inv_mul_cancel₀ (sub_ne_zero.2 (ne x b (ne_of_mem_erase h).symm))
    --> ⊢ ∀ (x_1 : α), x_1 ≠ x → (f x_1 • ∏ b ∈ univ.erase x_1, (g x_1 b x_1 - g x_1 b b)⁻¹ • (g x_1 b - (algebraMap ℝ (α → ℝ)) (g x_1 b b))) x = 0
    · intro a h
      --> a : α;  h : a ≠ x
      --> ⊢ (f a • ∏ b ∈ univ.erase a, (g a b a - g a b b)⁻¹ • (g a b - (algebraMap ℝ (α → ℝ)) (g a b b))) x = 0
      rw [Pi.smul_apply, Finset.prod_apply, prod_eq_zero (i := x)] <;> simp [h.symm]
  rw [this]
  --> ⊢ ∑ a, f a • ∏ b ∈ univ.erase a, (g a b a - g a b b)⁻¹ • (g a b - (algebraMap ℝ (α → ℝ)) (g a b b)) ∈ Algebra.adjoin ℝ G
  refine sum_mem fun a _ => Subalgebra.smul_mem _ (Subalgebra.prod_mem _ fun b h => Subalgebra.smul_mem _ ?_ _) _
  --> a : α;  x✝ : a ∈ univ;  b : α;  h : b ∈ univ.erase a
  --> ⊢ g a b - (algebraMap ℝ (α → ℝ)) (g a b b) ∈ Algebra.adjoin ℝ G
  exact sub_mem (Algebra.subset_adjoin (hg a b (ne_of_mem_erase h).symm)) (Subalgebra.algebraMap_mem _ _)
theorem exists_gauge {A : Type} [CommRing A] [Algebra ℝ A] {G : Set A} (top : ∀ a, a ∈ Algebra.adjoin ℝ G) :
    ∃ _ : Nm A, (∀ m ∈ Submonoid.closure G, nrm m ≤ 1) ∧
      ∀ a (ψ : A →ₗ[ℝ] ℝ) M, (∀ m ∈ Submonoid.closure G, |ψ m| ≤ M) → |ψ a| ≤ nrm a * M := by
  let B (a : A) := {r : ℝ | 0 ≤ r ∧ ∀ (ψ : A →ₗ[ℝ] ℝ) M, (∀ m ∈ Submonoid.closure G, |ψ m| ≤ M) → |ψ a| ≤ r * M}
  have gen {m} (h : m ∈ Submonoid.closure G) : 1 ∈ B m := ⟨zero_le_one, fun ψ M k => by simpa using k m h⟩
  have const (r : ℝ) : |r| ∈ B (ι r) := ⟨abs_nonneg _, fun ψ M k => by
    --> r : ℝ;  ψ : A →ₗ[ℝ] ℝ;  M : ℝ;  k : ∀ m ∈ Submonoid.closure G, |ψ m| ≤ M
    --> ⊢ |ψ ((algebraMap ℝ A) r)| ≤ |r| * M
    rw [Algebra.algebraMap_eq_smul_one, map_smul]; /-> ⊢ |r • ψ 1| ≤ |r| * M -/ exact Fx.amul le_rfl (k 1 (one_mem _))⟩
  have add {a b r s} (h : r ∈ B a) (g : s ∈ B b) : r + s ∈ B (a + b) := ⟨add_nonneg h.1 g.1, fun ψ M k => by
    --> a b : A;  r s : ℝ;  h : r ∈ B a;  g : s ∈ B b;  ψ : A →ₗ[ℝ] ℝ;  M : ℝ
    --> k : ∀ m ∈ Submonoid.closure G, |ψ m| ≤ M  ⊢ |ψ (a + b)| ≤ (r + s) * M
    rw [map_add, add_mul]; /-> ⊢ |ψ a + ψ b| ≤ r * M + s * M -/ exact Fx.aadd (h.2 ψ M k) (g.2 ψ M k)⟩
  have mul {a b r s} (h : r ∈ B a) (g : s ∈ B b) : r * s ∈ B (a * b) := ⟨mul_nonneg h.1 g.1, fun ψ M k =>
    mul_assoc r s M ▸ h.2 (ψ ∘ₗ .mulRight ℝ b) _ fun m hm => g.2 (ψ ∘ₗ .mulLeft ℝ m) M fun n hn => k _ (mul_mem hm hn)⟩
  have bdd (a) : BddBelow (B a) := ⟨0, fun _ h => h.1⟩
  have mem (a) : sInf (B a) ∈ B a := by
    refine IsClosed.csInf_mem (isClosed_Ici.and ?_) ?_ (bdd a)
    --> ⊢ IsClosed {x | ∀ (ψ : A →ₗ[ℝ] ℝ) (M : ℝ), (∀ m ∈ Submonoid.closure G, |ψ m| ≤ M) → |ψ a| ≤ x * M}
    · simp only [Set.setOf_forall]
      --> ⊢ IsClosed (⋂ i, ⋂ i_1, ⋂ (_ : ∀ m ∈ Submonoid.closure G, |i m| ≤ i_1), {x | |i a| ≤ x * i_1})
      exact isClosed_iInter fun _ => isClosed_biInter fun _ _ => isClosed_le (by fun_prop) (by fun_prop)
    --> ⊢ (B a).Nonempty
    · exact Algebra.adjoin_induction (fun _ h => ⟨_, gen (Submonoid.subset_closure h)⟩) (fun r => ⟨_, const r⟩)
        (fun _ _ _ _ ⟨_, h⟩ ⟨_, g⟩ => ⟨_, add h g⟩) (fun _ _ _ _ ⟨_, h⟩ ⟨_, g⟩ => ⟨_, mul h g⟩) (top a)
  exact ⟨⟨fun a => sInf (B a), fun a => (mem a).1, fun a b => csInf_le (bdd _) (add (mem a) (mem b)),
    fun a b => csInf_le (bdd _) (mul (mem a) (mem b)), fun r => csInf_le (bdd _) (const r)⟩,
    fun m h => csInf_le (bdd _) (gen h), fun a => (mem a).2⟩

theorem gauge_count {α : Type} [Fintype α] (G : Set (α → ℝ)) (Z : Finset ℤ) (y : ℤ → α → ℝ)
    (sep : ∀ a b, a ≠ b → ∃ g ∈ G, g a ≠ g b) (small : ∀ g ∈ G, ∀ a, |g a| ≤ 1)
    (H : ∀ [Nm (α → ℝ)], (∀ g ∈ G, nrm g ≤ 1) → ∀ g ∈ G, nrm g ≤ 0.99 ∨ ∃ t ∈ Z, g = y t ∧ nrm (g * g) ≤ 0.99) :
    Fintype.card α ≤ 2 ^ #Z := by
  obtain ⟨_, one, dual⟩ := exists_gauge (adjoin_sep sep)
  --> w✝ : Nm (α → ℝ);  one : ∀ m ∈ Submonoid.closure G, nrm m ≤ 1
  --> dual : ∀ (a : α → ℝ) (ψ : (α → ℝ) →ₗ[ℝ] ℝ) (M : ℝ), (∀ m ∈ Submonoid.closure G, |ψ m| ≤ M) → |ψ a| ≤ nrm a * M
  have red (m) (h : m ∈ Submonoid.closure G) : nrm m ≤ 0.99 ∨ ∃ Y ⊆ Z, m = ∏ t ∈ Y, y t ∧ ∀ t ∈ Y, y t ∈ G := by
    induction h using Submonoid.closure_induction_left with
    --> ⊢ nrm 1 ≤ 0.99 ∨ ∃ Y ⊆ Z, 1 = ∏ t ∈ Y, y t ∧ ∀ t ∈ Y, y t ∈ G
    | one => exact .inr ⟨∅, by simp⟩
    | mul_left g hg m hm ih =>
      --> g : α → ℝ;  hg : g ∈ G;  hm : m ∈ Submonoid.closure G
      --> ih : nrm m ≤ 0.99 ∨ ∃ Y ⊆ Z, m = ∏ t ∈ Y, y t ∧ ∀ t ∈ Y, y t ∈ G
      --> ⊢ nrm (g * m) ≤ 0.99 ∨ ∃ Y ⊆ Z, g * m = ∏ t ∈ Y, y t ∧ ∀ t ∈ Y, y t ∈ G
      rcases ih with k | ⟨Y, a, rfl, b⟩
      --> k : nrm m ≤ 0.99
      · exact .inl (by simpa using nmul (one g (Submonoid.subset_closure hg)) k)
      --> Y : Finset ℤ;  a : Y ⊆ Z;  b : ∀ t ∈ Y, y t ∈ G;  hm : ∏ t ∈ Y, y t ∈ Submonoid.closure G
      --> ⊢ nrm (g * ∏ t ∈ Y, y t) ≤ 0.99 ∨ ∃ Y_1 ⊆ Z, g * ∏ t ∈ Y, y t = ∏ t ∈ Y_1, y t ∧ ∀ t ∈ Y_1, y t ∈ G
      rcases H (fun g h => one g (Submonoid.subset_closure h)) g hg with k | ⟨t, ht, rfl, k⟩
      --> k : nrm g ≤ 0.99
      · exact .inl (by simpa using nmul k (one _ hm))
      --> t : ℤ;  ht : t ∈ Z;  hg : y t ∈ G;  k : nrm (y t * y t) ≤ 0.99
      --> ⊢ nrm (y t * ∏ t ∈ Y, y t) ≤ 0.99 ∨ ∃ Y_1 ⊆ Z, y t * ∏ t ∈ Y, y t = ∏ t ∈ Y_1, y t ∧ ∀ t ∈ Y_1, y t ∈ G
      by_cases l : t ∈ Y
      --> l : t ∈ Y
      · exact .inl (nle (nmul k (one (∏ t ∈ Y.erase t, y t) (prod_mem fun t h =>
          Submonoid.subset_closure (b t (mem_of_mem_erase h))))) (by rw [mul_assoc, mul_prod_erase _ _ l]) (by simp))
      --> l : t ∉ Y
      · exact .inr ⟨insert t Y, insert_subset ht a, (prod_insert l).symm, by simpa [hg]⟩
  by_contra! lt
  --> lt : 2 ^ #Z < Fintype.card α  ⊢ False
  obtain ⟨ψ, ne, ker⟩ := Submodule.exists_le_ker_of_lt_top _ (span_lt_top_of_card_lt_finrank (R := ℝ)
    (s := ((Z.powerset.image fun Y => ∏ t ∈ Y, y t : Finset _) : Set (α → ℝ)))
    (by rw [toFinset_coe]; /-> ⊢ #(image (fun Y => ∏ t ∈ Y, y t) Z.powerset) < Module.finrank ℝ (α → ℝ) -/ exact card_image_le.trans_lt (by simpa)))
  --> ψ : (α → ℝ) →ₗ[ℝ] ℝ;  ne : ψ ≠ 0
  --> ker : Submodule.span ℝ ↑(image (fun Y => ∏ t ∈ Y, y t) Z.powerset) ≤ ψ.ker
  have ball (m) (h : m ∈ Submonoid.closure G) : ‖m‖ ≤ 1 := (pi_norm_le_iff_of_nonneg zero_le_one).2 fun a =>
    Submonoid.closure_induction (fun g h => small g h a) (by simp) (fun _ _ _ _ h g => (Fx.amul h g).trans (by simp)) h
  obtain ⟨M, ub, lub⟩ := Real.exists_isLUB (s := (|ψ ·|) '' Submonoid.closure G) ⟨_, 1, one_mem _, rfl⟩
    ⟨_, Set.forall_mem_image.2 fun m h => ψ.toContinuousLinearMap.unit_le_opNorm m (ball m h)⟩
  --> M : ℝ;  ub : M ∈ upperBounds ((fun x => |ψ x|) '' ↑(Submonoid.closure G))
  --> lub : M ∈ lowerBounds (upperBounds ((fun x => |ψ x|) '' ↑(Submonoid.closure G)))
  replace ub := Set.forall_mem_image.1 ub
  --> ub : ∀ ⦃x : α → ℝ⦄, x ∈ ↑(Submonoid.closure G) → |ψ x| ≤ M
  have pos : 0 ≤ M := (abs_nonneg _).trans (ub (one_mem _))
  have : M ≤ 0.99 * M := lub <| Set.forall_mem_image.2 fun m h => by
    --> m : α → ℝ;  h : m ∈ ↑(Submonoid.closure G)  ⊢ |ψ m| ≤ 0.99 * M
    rcases red m h with k | ⟨Y, a, e, -⟩
    --> k : nrm m ≤ 0.99
    · exact (dual m ψ M ub).trans (by gcongr)
    --> Y : Finset ℤ;  a : Y ⊆ Z;  e : m = ∏ t ∈ Y, y t
    · rw [ker (Submodule.subset_span (mem_image.2 ⟨Y, mem_powerset.2 a, e.symm⟩)), abs_zero]; /-> ⊢ 0 ≤ 0.99 * M -/ positivity
  obtain rfl : M = 0 := by linarith
  exact ne (LinearMap.ext fun a => by simpa using dual a ψ 0 ub)

open Classical in
theorem double_count {α β : Type} (F : Finset α) (L : Finset β) (r : α → β → Prop) (h : ∀ x ∈ F, ∃ l ∈ L, r x l)
    (g : ∀ x ∈ F, ∀ l, r x l → #{y ∈ F | r y l} ≤ #{m ∈ L | r x m}) : #F ≤ #L := by
  rify
  --> ⊢ ↑(#F) ≤ ↑(#L)
  calc (#F : ℝ) = ∑ x ∈ F, ∑ l ∈ L with r x l, (#{m ∈ L | r x m} : ℝ)⁻¹ := by
        rw [cast_card]
        --> ⊢ ∑ x ∈ F, 1 = ∑ x ∈ F, ∑ l ∈ L with r x l, (↑(#({m ∈ L | r x m})))⁻¹
        refine sum_congr rfl fun x k => ?_
        --> x : α;  k : x ∈ F  ⊢ 1 = ∑ l ∈ L with r x l, (↑(#({m ∈ L | r x m})))⁻¹
        rw [sum_const, nsmul_eq_mul, mul_inv_cancel₀ (by simpa using h x k)]
    _ ≤ ∑ x ∈ F, ∑ l ∈ L with r x l, (#{y ∈ F | r y l} : ℝ)⁻¹ := sum_le_sum fun x k => sum_le_sum fun l j =>
        have j := (mem_filter.1 j).2
        inv_anti₀ (Nat.cast_pos.2 (card_pos.2 ⟨x, mem_filter.2 ⟨k, j⟩⟩)) (Nat.cast_le.2 (g x k l j))
    _ = ∑ l ∈ L, ∑ x ∈ F with r x l, (#{y ∈ F | r y l} : ℝ)⁻¹ := sum_comm' (by simp; /-> ⊢ ∀ (x : α) (y : β), x ∈ F ∧ y ∈ L ∧ r x y ↔ (x ∈ F ∧ r x y) ∧ y ∈ L -/ tauto)
    _ ≤ #L := by
        rw [cast_card]
        --> ⊢ ∑ l ∈ L, ∑ x ∈ F with r x l, (↑(#({y ∈ F | r y l})))⁻¹ ≤ ∑ x ∈ L, 1
        exact sum_le_sum fun l _ => by simpa using mul_inv_le_one

end
end H
end

section -- H.Count
/-! There are no more periodic orbits than words. -/
namespace H
open Finset Fx Classical
noncomputable section
variable [Geom] {n : ℕ} {σ τ : ℤ → Bool} {S : Finset (ℤ → ℝ)} {x x' : ℤ → ℝ} {t : ℤ}

def Fits (n : ℕ) (x : ℤ → ℝ) (σ : ℤ → Bool) : Prop := ∃ τ, Warm x τ 0 ∧ ∀ s : ℤ, 0 ≤ s → s < n + 124 → τ s = σ s
def Zone (S : Finset (ℤ → ℝ)) (σ : ℤ → Bool) (t : ℤ) : Prop := ∃ x ∈ S, |yy c x σ t| ≤ tol / 2

structure Coh (n : ℕ) (σ : ℤ → Bool) (S : Finset (ℤ → ℝ)) : Prop where
  pos : 0 < (n : ℤ)
  per : ∀ x ∈ S, x.Periodic n
  fits : ∀ x ∈ S, Fits n x σ
  out : ∀ t : ℤ, 62 ≤ t ∧ t < 62 + n → ¬Zone S σ t → ∀ x ∈ S, tol / 2 < yy c x σ t

theorem Coh.reduce (h : Coh n σ S) (s : ℤ) : ∃ t : ℤ, (62 ≤ t ∧ t < 62 + n) ∧ ∀ x ∈ S, x s = x t :=
  ⟨_, toIcoMod_mem_Ico h.pos 62 s, fun x k => ((h.per x k).sub_zsmul_eq _).symm⟩

theorem Coh.pair (h : Coh n σ S) (a : x ∈ S) (b : x' ∈ S) (k : 62 ≤ t ∧ t < 62 + n) :
    ∃ τ τ', Pair x x' τ τ' t ∧ Agree 62 (past σ t) (past τ t) ∧ ∀ x, yy c x τ t = yy c x σ t := by
  obtain ⟨τ, w, e⟩ := h.fits x a
  --> τ : ℤ → Bool;  w : Warm x τ 0;  e : ∀ (s : ℤ), 0 ≤ s → s < ↑n + 124 → τ s = σ s
  obtain ⟨τ', w', e'⟩ := h.fits x' b
  --> τ' : ℤ → Bool;  w' : Warm x' τ' 0;  e' : ∀ (s : ℤ), 0 ≤ s → s < ↑n + 124 → τ' s = σ s
  exact ⟨τ, τ', (w.1.mono t).pair (w'.1.mono t) fun s _ _ => by rw [e, e'] <;> omega,
    agree_past fun s _ _ => by rw [e] <;> omega, fun x => yy_loc fun s _ _ => by rw [e] <;> omega⟩

theorem Coh.real (h : Coh n σ S) (a : x ∈ S) (b : x' ∈ S) (k : 62 ≤ t ∧ t < 62 + n) {D} (d : ∀ s, |x s - x' s| ≤ D) :
    |x t - x' t| ≤ 0.99 * D ∧ |x t - x' t| * tol1 ≤ 0.99 * (yy c x σ t + D) * D ∨
      (-tol ≤ yy c x σ t ∧ -tol ≤ yy c x' σ t) ∧ force (yy c x σ t) (yy c x' σ t) * |x t - x' t| ≤ tol / 50 * D := by
  obtain ⟨τ, τ', p, -, e⟩ := h.pair a b k
  --> τ τ' : ℤ → Bool;  p : Pair x x' τ τ' t;  e : ∀ (x : ℤ → ℝ), yy c x τ t = yy c x σ t
  simp only [← e]
  --> ⊢ |x t - x' t| ≤ 0.99 * D ∧ |x t - x' t| * tol1 ≤ 0.99 * (yy c x τ t + D) * D ∨ (-tol ≤ yy c x τ t ∧ -tol ≤ yy c x' τ t) ∧ force (yy c x τ t) (yy c x' τ t) * |x t - x' t| ≤ tol / 50 * D
  refine (p.real fun s _ => d s).imp (fun l => ⟨l.1, l.2.trans ?_⟩) fun l => ⟨⟨(p.l.ok t).2, p.ok.2⟩, l.2⟩
  --> l : |x t - x' t| ≤ 0.99 * D ∧ |x t - x' t| * tol1 ≤ 0.99 * max (yy c x τ t) (yy c x' τ t) * D
  --> ⊢ 0.99 * max (yy c x τ t) (yy c x' τ t) * D ≤ 0.99 * (yy c x τ t + D) * D
  have := abs_le.1 ((yy_sub (c := c) (σ := τ)).trans_le (d t))
  --> this : -D ≤ yy c x τ t - yy c x' τ t ∧ yy c x τ t - yy c x' τ t ≤ D
  gcongr
  --> ⊢ 0 ≤ D
  exacts [by linarith, max_le (by linarith) (by linarith)]

theorem Coh.close (h : Coh n σ S) (a : x ∈ S) :
    (∀ x' ∈ S, ∀ s, |x s - x' s| ≤ 2 * tol) ∧ ∀ t : ℤ, 62 ≤ t ∧ t < 62 + n → Zone S σ t → |yy c x σ t| ≤ tol := by
  obtain ⟨⟨u, v, t⟩, m, top⟩ := (S ×ˢ S ×ˢ Ico (62 : ℤ) (62 + n)).exists_max_image (fun p => |p.1 p.2.2 - p.2.1 p.2.2|)
    ⟨(x, x, 62), by simpa [a] using h.pos⟩
  --> u v : ℤ → ℝ;  t : ℤ;  m : (u, v, t) ∈ S ×ˢ S ×ˢ Ico 62 (62 + ↑n)
  --> top : ∀ x' ∈ S ×ˢ S ×ˢ Ico 62 (62 + ↑n), |x'.1 x'.2.2 - x'.2.1 x'.2.2| ≤ |(u, v, t).1 (u, v, t).2.2 - (u, v, t).2.1 (u, v, t).2.2|
  simp only [mem_product, mem_Ico, Prod.forall] at m top
  --> m : u ∈ S ∧ v ∈ S ∧ 62 ≤ t ∧ t < 62 + ↑n
  --> top : ∀ (a a_1 : ℤ → ℝ) (b : ℤ), a ∈ S ∧ a_1 ∈ S ∧ 62 ≤ b ∧ b < 62 + ↑n → |a b - a_1 b| ≤ |u t - v t|
  obtain ⟨hu, hv, ht⟩ := m
  --> hu : u ∈ S;  hv : v ∈ S;  ht : 62 ≤ t ∧ t < 62 + ↑n
  have top {x x'} (a : x ∈ S) (b : x' ∈ S) (s) : |x s - x' s| ≤ |u t - v t| := by
    obtain ⟨r, k, e⟩ := h.reduce s
    --> r : ℤ;  k : 62 ≤ r ∧ r < 62 + ↑n;  e : ∀ x ∈ S, x s = x r
    rw [e x a, e x' b]; /-> ⊢ |x r - x' r| ≤ |u t - v t| -/ exact top _ _ _ ⟨a, b, k⟩
  have p := tol_pos
  --> p : 0 < tol
  have e := @yy_sub c u v σ t
  --> e : |yy c u σ t - yy c v σ t| = |u t - v t|
  have k := h.real hu hv ht (top hu hv)
  --> k : |u t - v t| ≤ 0.99 * |u t - v t| ∧ |u t - v t| * tol1 ≤ 0.99 * (yy c u σ t + |u t - v t|) * |u t - v t| ∨ (-tol ≤ yy c u σ t ∧ -tol ≤ yy c v σ t) ∧ force (yy c u σ t) (yy c v σ t) * |u t - v t| ≤ tol / 50 * |u t - v t|
  have d := abs_nonneg (u t - v t)
  --> d : 0 ≤ |u t - v t|
  generalize |u t - v t| = D at *
  --> D : ℝ;  top✝ : ∀ (a a_1 : ℤ → ℝ) (b : ℤ), a ∈ S ∧ a_1 ∈ S ∧ 62 ≤ b ∧ b < 62 + ↑n → |a b - a_1 b| ≤ D
  --> top : ∀ {x x' : ℤ → ℝ}, x ∈ S → x' ∈ S → ∀ (s : ℤ), |x s - x' s| ≤ D
  --> e : |yy c u σ t - yy c v σ t| = D
  --> k : D ≤ 0.99 * D ∧ D * tol1 ≤ 0.99 * (yy c u σ t + D) * D ∨ … ∧ force (yy c u σ t) (yy c v σ t) * D ≤ tol / 50 * D
  --> d : 0 ≤ D
  replace k : D = 0 ∨ (-tol ≤ yy c u σ t ∧ -tol ≤ yy c v σ t) ∧ force (yy c u σ t) (yy c v σ t) ≤ tol / 50 :=
    d.eq_or_lt'.imp id fun d => (k.resolve_left fun k => by linarith [k.1]).imp id (le_of_mul_le_mul_right · d)
  have three : D ≤ 3 * tol := by unfold force at k; clear * - k e p; /-> k : D = 0 ∨ … ∧ |yy c u σ t + yy c v σ t| - (|yy c u σ t| + |yy c v σ t|) / 4 ≤ tol / 50 -/ grind
  have zone {x} (a : x ∈ S) (t : ℤ) (ht : 62 ≤ t ∧ t < 62 + n) : Zone S σ t → |yy c x σ t| ≤ tol := by
    rintro ⟨y, b, z⟩
    --> y : ℤ → ℝ;  b : y ∈ S;  z : |yy c y σ t| ≤ tol / 2
    by_contra! l
    --> l : tol < |yy c x σ t|  ⊢ False
    have e := @yy_sub c y x σ t
    --> e : |yy c y σ t - yy c x σ t| = |y t - x t|
    have : tol / 2 ≤ |y t - x t| ∧ tol / 8 ≤ force (yy c y σ t) (yy c x σ t) := by unfold force; clear * - e l z; /-> ⊢ tol / 2 ≤ |y t - x t| ∧ tol / 8 ≤ |yy c y σ t + yy c x σ t| - (|yy c y σ t| + |yy c x σ t|) / 4 -/ grind
    rcases h.real b a ht fun s => (top b a s).trans three with ⟨-, k⟩ | ⟨-, k⟩
    --> k : |y t - x t| * tol1 ≤ 0.99 * (yy c y σ t + 3 * tol) * (3 * tol)
    · rw [tol1_eq] at k; /-> k : |y t - x t| * (2 ^ 19 * tol) ≤ 0.99 * (yy c y σ t + 3 * tol) * (3 * tol) -/ nlinarith only [k, p, this.1, ahi z]
    --> k : force (yy c y σ t) (yy c x σ t) * |y t - x t| ≤ tol / 50 * (3 * tol)
    · nlinarith only [k, p, this.1, this.2]
  refine ⟨fun x' b s => (top a b s).trans ?_, zone a⟩
  --> x' : ℤ → ℝ;  b : x' ∈ S;  s : ℤ  ⊢ D ≤ 2 * tol
  by_cases z : Zone S σ t
  --> z : Zone S σ t
  · exact e ▸ (asub (zone hu t ht z) (zone hv t ht z)).trans (by linarith)
  --> z : ¬Zone S σ t
  have := h.out t ht z u hu; have := h.out t ht z v hv
  --> this✝ : tol / 2 < yy c u σ t;  this : tol / 2 < yy c v σ t
  rw [force_pos (by linarith) (by linarith)] at k
  --> k : D = 0 ∨ (-tol ≤ yy c u σ t ∧ -tol ≤ yy c v σ t) ∧ 0.75 * (yy c u σ t + yy c v σ t) ≤ tol / 50
  rcases k with k | k <;> linarith

theorem Coh.card (h : Coh n σ S) : #S ≤ 2 ^ #{t ∈ Ico (62 : ℤ) (62 + n) | Zone S σ t} := by
  have p := tol_pos
  --> p : 0 < tol
  let u (t : ℤ) (x : S) := x.1 t
  let y (t : ℤ) := ι tol⁻¹ * (u t - ι (c (past σ t)))
  let r (x : S) (t : ℤ) := if Core x σ t then tol / 2 else 2 * tol
  have rp (x t) : 0 < r x t ∧ r x t ≤ 2 * tol := by simp only [r]; /-> ⊢ (0 < if Core (↑x) σ t then tol / 2 else 2 * tol) ∧ (if Core (↑x) σ t then tol / 2 else 2 * tol) ≤ 2 * tol -/ split_ifs <;> constructor <;> linarith
  rw [← Fintype.card_coe S]
  --> ⊢ Fintype.card ↥S ≤ 2 ^ #({t ∈ Ico 62 (62 + ↑n) | Zone S σ t})
  refine gauge_count {g | ∃ t : ℤ, (62 ≤ t ∧ t < 62 + n) ∧
    (Zone S σ t ∧ g = y t ∨ ¬Zone S σ t ∧ ∃ x, g = ι (r x t)⁻¹ * (u t - ι (x.1 t)))} _ y ?_ ?_ ?_
  --> ⊢ ∀ (a b : ↥S), a ≠ b → ∃ g ∈ {g | ∃ t, (62 ≤ t ∧ t < 62 + ↑n) ∧ (Zone S σ t ∧ g = y t ∨ ¬Zone S σ t ∧ ∃ x, g = (algebraMap ℝ (↥S → ℝ)) (r x t)⁻¹ * (u t - (algebraMap ℝ (↥S → ℝ)) (↑x t)))}, g a ≠ g b
  · intro a b ne
    --> a b : ↥S;  ne : a ≠ b
    obtain ⟨s, ne⟩ := Function.ne_iff.1 (Subtype.coe_ne_coe.2 ne)
    --> s : ℤ;  ne : ↑a s ≠ ↑b s
    obtain ⟨t, k, e⟩ := h.reduce s
    --> t : ℤ;  k : 62 ≤ t ∧ t < 62 + ↑n;  e : ∀ x ∈ S, x s = x t
    rw [e _ a.2, e _ b.2] at ne
    --> ne : ↑a t ≠ ↑b t
    by_cases z : Zone S σ t
    --> z : Zone S σ t
    exacts [⟨_, ⟨t, k, .inl ⟨z, rfl⟩⟩, by simpa [y, p.ne']⟩, ⟨_, ⟨t, k, .inr ⟨z, a, rfl⟩⟩, by simpa [(rp _ _).1.ne']⟩]
  --> ⊢ ∀ g ∈ {g | ∃ t, (62 ≤ t ∧ t < 62 + ↑n) ∧ (Zone S σ t ∧ g = y t ∨ ¬Zone S σ t ∧ ∃ x, g = (algebraMap ℝ (↥S → ℝ)) (r x t)⁻¹ * (u t - (algebraMap ℝ (↥S → ℝ)) (↑x t)))}, ∀ (a : ↥S), |g a| ≤ 1
  · rintro _ ⟨t, k, ⟨z, rfl⟩ | ⟨z, x, rfl⟩⟩ a
    --> t : ℤ;  k : 62 ≤ t ∧ t < 62 + ↑n;  z : Zone S σ t;  a : ↥S  ⊢ |y t a| ≤ 1
    · simpa [y, abs_of_pos p, inv_mul_le_one₀ p, abs_yy] using (h.close a.2).2 t k z
    --> t : ℤ;  k : 62 ≤ t ∧ t < 62 + ↑n;  z : ¬Zone S σ t;  x a : ↥S
    --> ⊢ |((algebraMap ℝ (↥S → ℝ)) (r x t)⁻¹ * (u t - (algebraMap ℝ (↥S → ℝ)) (↑x t))) a| ≤ 1
    suffices |x.1 t - a.1 t| ≤ r x t by simpa [abs_of_pos (rp _ _).1, inv_mul_le_one₀ (rp _ _).1, abs_sub_comm]
    have d := (h.close x.2).1 a a.2
    --> d : ∀ (s : ℤ), |↑x s - ↑a s| ≤ 2 * tol
    simp only [r]; split_ifs with co
    swap; /-> co : ¬Core (↑x) σ t  ⊢ |↑x t - ↑a t| ≤ 2 * tol -/ exact d t
    --> co : Core (↑x) σ t  ⊢ |↑x t - ↑a t| ≤ tol / 2
    have n := abs_nonneg (x.1 t - a.1 t)
    --> h : Coh n✝ σ S;  k : 62 ≤ t ∧ t < 62 + ↑n✝;  n : 0 ≤ |↑x t - ↑a t|
    rcases h.real x.2 a.2 k d with ⟨-, l⟩ | ⟨-, l⟩
    --> l : |↑x t - ↑a t| * tol1 ≤ 0.99 * (yy c (↑x) σ t + 2 * tol) * (2 * tol)
    · have := le_trans co (Geom.rho_mem _).2
      --> this : yy c (↑x) σ t ≤ tol1 / 4
      rw [tol1_eq] at l this; /-> l : |↑x t - ↑a t| * (2 ^ 19 * tol) ≤ 0.99 * (yy c (↑x) σ t + 2 * tol) * (2 * tol);  this : yy c (↑x) σ t ≤ 2 ^ 19 * tol / 4 -/ nlinarith only [l, this, p]
    --> l : force (yy c (↑x) σ t) (yy c (↑a) σ t) * |↑x t - ↑a t| ≤ tol / 50 * (2 * tol)
    · have a := h.out t k z _ a.2; have b := h.out t k z _ x.2
      --> d : ∀ (s : ℤ), |↑x s - ↑a✝ s| ≤ 2 * tol;  n : 0 ≤ |↑x t - ↑a✝ t|
      --> l : force (yy c (↑x) σ t) (yy c (↑a✝) σ t) * |↑x t - ↑a✝ t| ≤ tol / 50 * (2 * tol)
      --> a : tol / 2 < yy c (↑a✝) σ t;  b : tol / 2 < yy c (↑x) σ t  ⊢ |↑x t - ↑a✝ t| ≤ tol / 2
      rw [force_pos (by linarith) (by linarith)] at l; /-> l : 0.75 * (yy c (↑x) σ t + yy c (↑a✝) σ t) * |↑x t - ↑a✝ t| ≤ tol / 50 * (2 * tol) -/ nlinarith only [l, a, b, p, n]
  intro _ G
  --> G : ∀ g ∈ {g | ∃ t, (62 ≤ t ∧ t < 62 + ↑n) ∧ (Zone S σ t ∧ g = y t ∨ ¬Zone S σ t ∧ ∃ x, g = (algebraMap ℝ (↥S → ℝ)) (r x t)⁻¹ * (u t - (algebraMap ℝ (↥S → ℝ)) (↑x t)))}, nrm g ≤ 1
  --> ⊢ ∀ g ∈ {g | ∃ t, (62 ≤ t ∧ t < 62 + ↑n) ∧ (Zone S σ t ∧ g = y t ∨ ¬Zone S σ t ∧ ∃ x, g = (algebraMap ℝ (↥S → ℝ)) (r x t)⁻¹ * (u t - (algebraMap ℝ (↥S → ℝ)) (↑x t)))}, nrm g ≤ 0.99 ∨ ∃ t ∈ {t ∈ Ico 62 (62 + ↑n) | Zone S σ t}, g = y t ∧ nrm (g * g) ≤ 0.99
  have sc {r v : ℝ} {a : S → ℝ} (p : 0 < r) : nrm (ι r⁻¹ * a) ≤ v ↔ nrm a ≤ r * v := by
    rw [le_antisymm (nsc _ (nrf a)) (nm_lower _ _), abs_inv, abs_of_pos p, inv_mul_le_iff₀ p]
  have gz {t} (k) (z) := (sc p).1 (G _ ⟨t, k, .inl ⟨z, rfl⟩⟩)
  --> gz : ∀ {t : ℤ}, 62 ≤ t ∧ t < 62 + ↑n → Zone S σ t → nrm (u t - (algebraMap ℝ (↥S → ℝ)) (c (past σ t))) ≤ tol * 1
  have gn {t} (k) (z) (x) := (sc (rp x t).1).1 (G _ ⟨t, k, .inr ⟨z, x, rfl⟩⟩)
  --> gn : ∀ {t : ℤ}, 62 ≤ t ∧ t < 62 + ↑n → ¬Zone S σ t → ∀ (x : ↥S), nrm (u t - (algebraMap ℝ (↥S → ℝ)) (↑x t)) ≤ r x t * 1
  have dz {t v} (k z) {x : ℤ → ℝ} (l : |yy c x σ t| ≤ v) : nrm (u t - ι (x t)) ≤ tol + v :=
    nle (nsub (@gz t k z) (nre (abs_yy.symm.trans_le l))) (by rw [map_sub]; ring) (by simp)
  have near (x : S) (s) : nrm (u s - ι (x.1 s)) ≤ 2 * tol := by
    obtain ⟨t, k, e⟩ := h.reduce s
    --> t : ℤ;  k : 62 ≤ t ∧ t < 62 + ↑n;  e : ∀ x ∈ S, x s = x t
    rw [e _ x.2, show u s = u t from funext fun x => e _ x.2]
    --> ⊢ nrm (u t - (algebraMap ℝ (↥S → ℝ)) (↑x t)) ≤ 2 * tol
    by_cases z : Zone S σ t
    --> z : Zone S σ t
    exacts [two_mul tol ▸ dz k z ((h.close x.2).2 t k z), by linarith [gn k z x, rp x t]]
  have hyp (x : S) (τ t) : Hyp c x x τ t u (2 * tol) := ⟨fun s => funext fun a =>
    (h.fits _ a.2).elim fun _ w => by simp [u, w.1.1.1 s, hen, sq], near x, fun s _ => near x s⟩
  have cw (x : S) {t} (k) (co : Core x σ t) : nrm ((u t - ι (c (past σ t)) + ι (x.1 t - c (past σ t))) * (u t - ι (x.1 t))) ≤
      (nrm (u t - ι (c (past σ t))) + |yy c x σ t|) / 4 * nrm (u t - ι (x.1 t)) + tol / 50 * (2 * tol) :=
    have ⟨τ, _, p, a, e⟩ := h.pair (t := t) x.2 x.2 k
    have l := co.abs (by rw [Ok, ← e]; /-> x : ↥S;  t : ℤ;  k : 62 ≤ t ∧ t < 62 + ↑n;  co : Core (↑x) σ t;  τ : ℤ → Bool;  p : Pair (↑x) (↑x) τ w✝ t;  a : Agree 62 (past σ t) (past τ t);  e : ∀ (x : ℤ → ℝ), yy c x τ t = yy c x σ t  ⊢ Trap (↑x) t ∧ -tol ≤ yy c (↑x) τ t -/ exact p.l.ok t)
    abs_yy (c := c) ▸ Geom.core _ p.l p.l a a l l (hyp x τ t)
  rintro _ ⟨t, k, ⟨z, rfl⟩ | ⟨z, x, rfl⟩⟩
  --> t : ℤ;  k : 62 ≤ t ∧ t < 62 + ↑n;  z : Zone S σ t
  --> ⊢ nrm (y t) ≤ 0.99 ∨ ∃ t_1 ∈ {t ∈ Ico 62 (62 + ↑n) | Zone S σ t}, y t = y t_1 ∧ nrm (y t * y t) ≤ 0.99
  · refine .inr ⟨t, by simp [k, z], rfl, ?_⟩
    --> ⊢ nrm (y t * y t) ≤ 0.99
    have ⟨x, a, l⟩ := z
    --> x : ℤ → ℝ;  a : x ∈ S;  l : |yy c x σ t| ≤ tol / 2
    have w := cw ⟨x, a⟩ k (core_zone (by linarith [ahi l]))
    --> w : nrm ((u t - (algebraMap ℝ (↥S → ℝ)) (c (past σ t)) + (algebraMap ℝ (↥S → ℝ)) (↑⟨x, a⟩ t - c (past σ t))) * (u t - (algebraMap ℝ (↥S → ℝ)) (↑⟨x, a⟩ t))) ≤ (nrm (u t - (algebraMap ℝ (↥S → ℝ)) (c (past σ t))) + |yy c (↑⟨x, a⟩) σ t|) / 4 * nrm (u t - (algebraMap ℝ (↥S → ℝ)) (↑⟨x, a⟩ t)) + tol / 50 * (2 * tol)
    grw [gz k z, l, dz k z l] at w
    --> w : … ≤ (tol * 1 + tol / 2) / 4 * (tol + tol / 2) + tol / 50 * (2 * tol)
    · rw [mul_mul_mul_comm, ← map_mul, ← mul_inv, sc (mul_pos p p)]
      --> ⊢ nrm ((u t - (algebraMap ℝ (↥S → ℝ)) (c (past σ t))) * (u t - (algebraMap ℝ (↥S → ℝ)) (c (past σ t)))) ≤ tol * tol * 0.99
      rw [abs_yy] at l
      --> l : |x t - c (past σ t)| ≤ tol / 2
      exact nle (nadd w (nmul (nre l) (nre l))) (by rw [map_sub]; ring) (by nlinarith only [p])
    --> w : … ≤ (tol * 1 + |yy c (↑⟨x, a⟩) σ t|) / 4 * … + tol / 50 * (2 * tol)
    --> ⊢ 0 ≤ nrm (u t - (algebraMap ℝ (↥S → ℝ)) (↑⟨x, a⟩ t))
    all_goals exact Nm.nonneg _
  --> t : ℤ;  k : 62 ≤ t ∧ t < 62 + ↑n;  z : ¬Zone S σ t;  x : ↥S
  --> ⊢ nrm ((algebraMap ℝ (↥S → ℝ)) (r x t)⁻¹ * …) ≤ 0.99 ∨ ∃ t_1 ∈ {t ∈ Ico 62 (62 + ↑n) | Zone S σ t}, (algebraMap ℝ (↥S → ℝ)) (r x t)⁻¹ * (u t - (algebraMap ℝ (↥S → ℝ)) (↑x t)) = y t_1 ∧ nrm ((algebraMap ℝ (↥S → ℝ)) (r x t)⁻¹ * (u t - (algebraMap ℝ (↥S → ℝ)) (↑x t)) * ((algebraMap ℝ (↥S → ℝ)) (r x t)⁻¹ * (u t - (algebraMap ℝ (↥S → ℝ)) (↑x t)))) ≤ 0.99
  refine .inl ((sc (rp x t).1).2 ?_)
  --> ⊢ nrm (u t - (algebraMap ℝ (↥S → ℝ)) (↑x t)) ≤ r x t * 0.99
  have g := gn k z x
  --> g : nrm (u t - (algebraMap ℝ (↥S → ℝ)) (↑x t)) ≤ r x t * 1
  have o := h.out t k z _ x.2
  --> o : tol / 2 < yy c (↑x) σ t
  have n := Nm.nonneg (u t - ι (x.1 t))
  --> h : Coh n✝ σ S;  G : ∀ g ∈ {g | ∃ t, (62 ≤ t ∧ t < 62 + ↑n✝) ∧ …}, nrm g ≤ 1
  --> gz : ∀ {t : ℤ}, 62 ≤ t ∧ t < 62 + ↑n✝ → Zone S σ t → nrm (u t - (algebraMap ℝ (↥S → ℝ)) (c (past σ t))) ≤ tol * 1
  --> gn : ∀ {t : ℤ}, 62 ≤ t ∧ t < 62 + ↑n✝ → …;  dz : ∀ {t : ℤ} {v : ℝ}, 62 ≤ t ∧ t < 62 + ↑n✝ → …
  --> cw : ∀ (x : ↥S) {t : ℤ}, 62 ≤ t ∧ t < 62 + ↑n✝ → …;  k : 62 ≤ t ∧ t < 62 + ↑n✝
  --> n : 0 ≤ nrm (u t - (algebraMap ℝ (↥S → ℝ)) (↑x t))
  simp only [r] at g ⊢; split_ifs at g ⊢ with co
  --> co : Core (↑x) σ t;  g : nrm (u t - (algebraMap ℝ (↥S → ℝ)) (↑x t)) ≤ tol / 2 * 1
  --> ⊢ nrm (u t - (algebraMap ℝ (↥S → ℝ)) (↑x t)) ≤ tol / 2 * 0.99
  · have w := (nm_factor (r := 2 * (x.1 t - c (past σ t))) (nle g (by simp only [map_mul, map_sub, map_ofNat]; ring) le_rfl) _).trans (cw x k co)
    --> w : (|2 * (↑x t - c (past σ t))| - tol / 2 * 1) * nrm (u t - (algebraMap ℝ (↥S → ℝ)) (↑x t)) ≤ (nrm (u t - (algebraMap ℝ (↥S → ℝ)) (c (past σ t))) + |yy c (↑x) σ t|) / 4 * nrm (u t - (algebraMap ℝ (↥S → ℝ)) (↑x t)) + tol / 50 * (2 * tol)
    have : nrm (u t - ι (c (past σ t))) ≤ _ := nle (nadd g (nre (@abs_yy c x σ t).ge)) (by rw [map_sub]; ring) le_rfl
    --> this : nrm (u t - (algebraMap ℝ (↥S → ℝ)) (c (past σ t))) ≤ tol / 2 * 1 + |yy c (↑x) σ t|
    rw [abs_mul, ← abs_yy, abs_two] at w
    --> w : (2 * |yy c (↑x) σ t| - tol / 2 * 1) * … ≤ …
    nlinarith only [w, this, o.trans_le (le_abs_self _), n, p]
  --> co : ¬Core (↑x) σ t;  g : nrm (u t - (algebraMap ℝ (↥S → ℝ)) (↑x t)) ≤ 2 * tol * 1
  --> ⊢ nrm (u t - (algebraMap ℝ (↥S → ℝ)) (↑x t)) ≤ 2 * tol * 0.99
  · obtain ⟨τ, τ', q, a, e⟩ := h.pair x.2 x.2 k
    --> τ τ' : ℤ → Bool;  q : Pair (↑x) (↑x) τ τ' t;  a : Agree 62 (past σ t) (past τ t)
    --> e : ∀ (x : ℤ → ℝ), yy c x τ t = yy c x σ t
    grw [Geom.far q.l q.r q.past q.fut (by simpa [e, ← Geom.rho_loc a, Core] using co) (hyp x τ t), min_le_left]
    --> ⊢ 0.99 * 1 * (2 * tol) ≤ 2 * tol * 0.99
    linarith

def flipOn (Y : Finset ℤ) (σ : ℤ → Bool) (s : ℤ) : Bool := σ s ^^ decide (s ∈ Y)

theorem Coh.flip (h : Coh n σ S) {Y} (sub : Y ⊆ {t ∈ Ico (62 : ℤ) (62 + n) | Zone S σ t}) : Coh n (flipOn Y σ) S := by
  have mem {τ s} (e : flipOn Y τ s ≠ τ s) : (62 ≤ s ∧ s < 62 + n) ∧ Zone S σ s := by
    simpa using @sub s (by by_contra k; /-> k : s ∉ Y  ⊢ False -/ simp [flipOn, k] at e)
  have key {x} (a : x ∈ S) : Fits n x (flipOn Y σ) ∧ ∀ t : ℤ, 62 ≤ t ∧ t < 62 + n →
      (|yy c x σ t| ≤ tol / 2 → |yy c x (flipOn Y σ) t| ≤ tol / 2) ∧ (¬Zone S σ t → tol / 2 < yy c x (flipOn Y σ) t) := by
    obtain ⟨τ, w, e⟩ := h.fits x a
    --> τ : ℤ → Bool;  w : Warm x τ 0;  e : ∀ (s : ℤ), 0 ≤ s → s < ↑n + 124 → τ s = σ s
    have e' (s a b) : flipOn Y τ s = flipOn Y σ s := congrArg (· ^^ _) (e s a b)
    have loc {σ τ : ℤ → Bool} (e : ∀ s : ℤ, 0 ≤ s → s < n + 124 → τ s = σ s) {t : ℤ} (k : 62 ≤ t ∧ t < 62 + n) :
      yy c x τ t = yy c x σ t := yy_loc fun s _ _ => e s (by omega) (by omega)
    have z (s) (ne : flipOn Y τ s ≠ τ s) : 0 ≤ s ∧ |yy c x τ s| ≤ tol :=
      have ⟨k, z⟩ := mem ne
      ⟨by omega, loc e k ▸ (h.close a).2 s k z⟩
    refine ⟨⟨_, w.flip z, e'⟩, fun t k => ?_⟩
    --> t : ℤ;  k : 62 ≤ t ∧ t < 62 + ↑n
    have l := (w.1.flip z t).cases fun ne => (z t ne).2
    --> l : tol1 < yy c x τ t ∧ tol1 < yy c x (flipOn Y τ) t ∨ rho (past (flipOn Y τ) t) = rho (past τ t) ∧ |yy c x (flipOn Y τ) t| = |yy c x τ t| ∧ (yy c x (flipOn Y τ) t = yy c x τ t ∨ flipOn Y τ t ≠ τ t ∧ |yy c x τ t| ≤ tol)
    rw [loc e k, loc e' k] at l
    --> l : tol1 < yy c x σ t ∧ tol1 < yy c x (flipOn Y σ) t ∨ … ∧ |yy c x (flipOn Y σ) t| = |yy c x σ t| ∧ (yy c x (flipOn Y σ) t = yy c x σ t ∨ flipOn Y τ t ≠ τ t ∧ |yy c x σ t| ≤ tol)
    rcases l with l | ⟨-, l, m⟩
    --> l : tol1 < yy c x σ t ∧ tol1 < yy c x (flipOn Y σ) t
    · exact ⟨fun k => by linarith [ahi k, tol_lt, tol_pos], fun _ => by linarith [tol_lt, tol_pos]⟩
    --> l : |yy c x (flipOn Y σ) t| = |yy c x σ t|
    --> m : yy c x (flipOn Y σ) t = yy c x σ t ∨ flipOn Y τ t ≠ τ t ∧ |yy c x σ t| ≤ tol
    · exact ⟨l.trans_le, fun z => m.resolve_right (fun m => z (mem m.1).2) ▸ h.out t k z x a⟩
  exact ⟨h.pos, h.per, fun x a => (key a).1, fun t k z x a => ((key a).2 t k).2 fun ⟨y, b, l⟩ => z ⟨y, b, ((key b).2 t k).1 l⟩⟩

theorem coh_single (p : 0 < (n : ℤ)) (o : Orb x) (per : x.Periodic n) (h : ∀ s, Trap x s) : ∃ σ, Coh n σ {x} := by
  obtain ⟨σ, -, k⟩ := strict c x default (0 - 80)
  --> σ : ℤ → Bool;  k : ∀ (s : ℤ), 0 - 80 ≤ s → 0 ≤ yy c x σ s
  obtain ⟨s, w⟩ := Leg.warm (σ := σ) ⟨o, fun s l => ⟨h s, by linarith [k s l, tol_pos]⟩⟩
  --> s : ℤ;  w : Warm x σ s
  have w := (w.mono (0 + |s| • (n : ℤ)) (by simp; nlinarith [le_abs_self s, abs_nonneg s])).shift
  --> w : Warm (fun s_1 => x (s_1 + |s| • ↑n)) (fun s_1 => σ (s_1 + |s| • ↑n)) 0
  rw [(per.zsmul _).funext] at w
  --> w : Warm x (fun s_1 => σ (s_1 + |s| • ↑n)) 0
  refine ⟨fun t => σ (t + |s| • (n : ℤ)), p, by simpa using per, fun y a => mem_singleton.1 a ▸ ⟨_, w, fun _ _ _ => rfl⟩, fun t l z => ?_⟩
  --> t : ℤ;  l : 62 ≤ t ∧ t < 62 + ↑n;  z : ¬Zone {x} (fun t => σ (t + |s| • ↑n)) t
  --> ⊢ ∀ x_1 ∈ {x}, tol / 2 < yy c x_1 (fun t => σ (t + |s| • ↑n)) t
  have := k (t + |s| • (n : ℤ)) (by simp; /-> ⊢ -80 ≤ t + |s| * ↑n -/ nlinarith [abs_nonneg s])
  --> this : 0 ≤ yy c x σ (t + |s| • ↑n)
  simp only [Zone, mem_singleton, exists_eq_left, forall_eq, not_le, yy, past_shift, per.zsmul _ t] at z this ⊢
  --> z : tol / 2 < |sg (σ (t + |s| • ↑n)) * (x t - c (past σ (t + |s| • ↑n)))|
  --> this : 0 ≤ sg (σ (t + |s| • ↑n)) * (x t - c (past σ (t + |s| • ↑n)))
  --> ⊢ tol / 2 < sg (σ (t + |s| • ↑n)) * (x t - c (past σ (t + |s| • ↑n)))
  rwa [abs_of_nonneg this] at z

theorem card_orbits {β : Type} (p : 0 < (n : ℤ)) (F : Finset (ℤ → ℝ)) (hF : ∀ x ∈ F, Orb x ∧ x.Periodic n ∧ ∀ s, Trap x s)
    (L : Finset β) (lab : (ℤ → Bool) → β) (mem : ∀ σ, lab σ ∈ L)
    (inj : ∀ {x x' σ τ}, Warm x σ 0 → Warm x' τ 0 → lab σ = lab τ → Agree (n + 124) (fut σ 0) (fut τ 0)) : #F ≤ #L := by
  let Lab (σ : ℤ → Bool) (l) := ∃ x τ, Warm x τ 0 ∧ lab τ = l ∧ ∀ s : ℤ, 0 ≤ s → s < n + 124 → τ s = σ s
  have has {σ S x} (h : Coh n σ S) (a : x ∈ S) : ∃ l ∈ L, Lab σ l :=
    (h.fits x a).elim fun τ w => ⟨_, mem τ, x, τ, w.1, rfl, w.2⟩
  have same {σ τ l} : Lab σ l → Lab τ l → ∀ s : ℤ, 0 ≤ s → s < n + 124 → σ s = τ s :=
    fun ⟨_, _, w, l, e⟩ ⟨_, _, w', l', e'⟩ s a b => by
      --> σ τ : ℤ → Bool;  l✝ : β;  x✝¹ : Lab σ l✝;  x✝ : Lab τ l✝;  s : ℤ;  a : 0 ≤ s;  b : s < ↑n + 124
      --> w✝³ : ℤ → ℝ;  w✝² : ℤ → Bool;  w : Warm w✝³ w✝² 0;  l : lab w✝² = l✝
      --> e : ∀ (s : ℤ), 0 ≤ s → s < ↑n + 124 → w✝² s = σ s;  w✝¹ : ℤ → ℝ;  w✝ : ℤ → Bool;  w' : Warm w✝¹ w✝ 0
      --> l' : lab w✝ = l✝;  e' : ∀ (s : ℤ), 0 ≤ s → s < ↑n + 124 → w✝ s = τ s  ⊢ σ s = τ s
      rw [← e s a b, ← e' s a b, agree_fut.1 (inj w w' (l.trans l'.symm)) s a (by omega)]
  let r (x l) := ∃ σ, Lab σ l ∧ ∃ S ⊆ F, Coh n σ S ∧ x ∈ S
  refine double_count F L r (fun x a => ?_) fun x a l k => ?_
  --> x : ℤ → ℝ;  a : x ∈ F  ⊢ ∃ l ∈ L, r x l
  · obtain ⟨σ, h⟩ := coh_single p (hF x a).1 (hF x a).2.1 (hF x a).2.2
    --> σ : ℤ → Bool;  h : Coh n σ {x}
    exact (has h (mem_singleton_self x)).imp fun l k => ⟨k.1, σ, k.2, {x}, by simpa, h, by simp⟩
  --> x : ℤ → ℝ;  a : x ∈ F;  l : β;  k : r x l  ⊢ #({y ∈ F | r y l}) ≤ #({m ∈ L | r x m})
  have ⟨σ, hl, _⟩ := k
  --> σ : ℤ → Bool;  hl : Lab σ l;  right✝ : ∃ S ⊆ F, Coh n σ S ∧ x ∈ S
  generalize hS : @filter _ (r · l) (fun _ => propDecidable _) F = S
  --> S : Finset (ℤ → ℝ);  hS : {x ∈ F | r x l} = S  ⊢ #S ≤ #({m ∈ L | r x m})
  have iff {y} : y ∈ S ↔ y ∈ F ∧ r y l := by simp only [← hS, mem_filter]
  have h : Coh n σ S := by
    refine ⟨p, fun y b => (hF y (iff.1 b).1).2.1, fun y b => ?_, fun t k z y b => ?_⟩ <;>
      obtain ⟨τ, hl', S', sub, h, b⟩ := (iff.1 b).2
    --> y : ℤ → ℝ;  b✝ : y ∈ S;  τ : ℤ → Bool;  hl' : Lab τ l;  S' : Finset (ℤ → ℝ);  sub : S' ⊆ F
    --> h : Coh n τ S';  b : y ∈ S'  ⊢ Fits n y σ
    · exact (h.fits y b).imp fun _ w => ⟨w.1, fun s a b => (w.2 s a b).trans (same hl' hl s a b)⟩
    --> t : ℤ;  k : 62 ≤ t ∧ t < 62 + ↑n;  z : ¬Zone S σ t;  y : ℤ → ℝ;  b✝ : y ∈ S;  τ : ℤ → Bool
    --> hl' : Lab τ l;  S' : Finset (ℤ → ℝ);  sub : S' ⊆ F;  h : Coh n τ S';  b : y ∈ S'
    --> ⊢ tol / 2 < yy c y σ t
    have e (y) : yy c y τ t = yy c y σ t := yy_loc fun s _ _ => same hl' hl s (by omega) (by omega)
    exact e y ▸ h.out t k (fun ⟨y, b, k⟩ => z ⟨y, iff.2 ⟨sub b, τ, hl', S', sub, h, b⟩, e y ▸ k⟩) y b
  have a := iff.2 ⟨a, k⟩
  --> a : x ∈ S
  refine h.card.trans (card_powerset _ ▸ card_le_card_of_forall_subsingleton (fun Y => Lab (flipOn Y σ)) (fun Y sub => ?_) ?_)
  --> Y : Finset ℤ;  sub : Y ∈ {t ∈ Ico 62 (62 + ↑n) | Zone S σ t}.powerset
  --> ⊢ ∃ b ∈ {m ∈ L | r x m}, Lab (flipOn Y σ) b
  · have h := h.flip (mem_powerset.1 sub)
    --> h : Coh n (flipOn Y σ) S
    exact (has h a).imp fun l k => ⟨by simp only [mem_filter]; exact ⟨k.1, _, k.2, S, fun _ b => (iff.1 b).1, h, a⟩, k.2⟩
  --> ⊢ ∀ b ∈ {m ∈ L | r x m}, {a | a ∈ {t ∈ Ico 62 (62 + ↑n) | Zone S σ t}.powerset ∧ Lab (flipOn a σ) b}.Subsingleton
  · rintro l - Y ⟨a, b⟩ Y' ⟨a', b'⟩
    --> k : r x l✝;  hl : Lab σ l✝;  hS : {x ∈ F | r x l✝} = S;  iff : ∀ {y : ℤ → ℝ}, y ∈ S ↔ y ∈ F ∧ r y l✝
    --> Y : Finset ℤ;  a : Y ∈ {t ∈ Ico 62 (62 + ↑n) | Zone S σ t}.powerset;  b : Lab (flipOn Y σ) l
    --> Y' : Finset ℤ;  a' : Y' ∈ {t ∈ Ico 62 (62 + ↑n) | Zone S σ t}.powerset;  b' : Lab (flipOn Y' σ) l
    --> ⊢ Y = Y'
    ext s
    --> s : ℤ  ⊢ s ∈ Y ↔ s ∈ Y'
    by_cases k : s ∈ Y ∪ Y'
    --> k : s ∈ Y ∪ Y'
    · have := mem_Ico.1 (mem_filter.1 (union_subset (mem_powerset.1 a) (mem_powerset.1 a') k)).1
      --> this : 62 ≤ s ∧ s < 62 + ↑n
      simpa [flipOn] using same b b' s (by omega) (by omega)
    --> k : s ∉ Y ∪ Y'
    · simp only [mem_union, not_or] at k; /-> k : s ∉ Y ∧ s ∉ Y' -/ simp only [k]

omit [Geom] in
theorem Orb.iterate (o : Orb x) (t) (n : ℕ) :
    Problem.henon^[n] (x t / 1.2, x (t - 1) / 1.2) = (x (t + n) / 1.2, x (t - 1 + n) / 1.2) := by
  induction n with
  --> ⊢ Problem.henon^[0] (x t / 1.2, x (t - 1) / 1.2) = (x (t + ↑0) / 1.2, x (t - 1 + ↑0) / 1.2)
  | zero => simp
  | succ n ih =>
    --> ih : Problem.henon^[n] (x t / 1.2, x (t - 1) / 1.2) = (x (t + ↑n) / 1.2, x (t - 1 + ↑n) / 1.2)
    --> ⊢ Problem.henon^[n + 1] (x t / 1.2, x (t - 1) / 1.2) = (x (t + ↑(n + 1)) / 1.2, x (t - 1 + ↑(n + 1)) / 1.2)
    rw [Function.iterate_succ_apply', ih, Problem.henon, Nat.cast_succ, ← add_assoc, o, hen]; /-> ⊢ (1 - 6 / 5 * (x (t + ↑n) / 1.2, x (t - 1 + ↑n) / 1.2).1 ^ 2 + 2 / 5 * (x (t + ↑n) / 1.2, x (t - 1 + ↑n) / 1.2).2, (x (t + ↑n) / 1.2, x (t - 1 + ↑n) / 1.2).1) = ((6 / 5 - x (t + ↑n) ^ 2 + 2 / 5 * x (t + ↑n - 1)) / 1.2, x (t - 1 + (↑n + 1)) / 1.2) -/ congr 1 <;> ring_nf

def Fix (n : ℕ) : Set (ℝ × ℝ) := {p | Problem.henon^[n] p = p}

theorem card_fix {β : Type} (p : 0 < n) (L : Finset β) (lab : (ℤ → Bool) → β) (mem : ∀ σ, lab σ ∈ L)
    (inj : ∀ {x x' σ τ}, Warm x σ 0 → Warm x' τ 0 → lab σ = lab τ → Agree (n + 124) (fut σ 0) (fut τ 0)) :
    (Fix n).Finite ∧ Problem.count n ≤ #L + 1 := by
  suffices h : ∀ F : Finset (ℝ × ℝ), ↑F ⊆ Fix n → #F ≤ #L + 1 by
    --> h : ∀ (F : Finset (ℝ × ℝ)), ↑F ⊆ Fix n → #F ≤ #L + 1
    have f : (Fix n).Finite := by_contra fun i => by
      --> i : ¬(Fix n).Finite  ⊢ False
      obtain ⟨F, a, b⟩ := Set.Infinite.exists_subset_card_eq i (#L + 2)
      --> F : Finset (ℝ × ℝ);  a : ↑F ⊆ Fix n;  b : #F = #L + 2
      linarith [h F a]
    exact ⟨f, (Set.ncard_eq_toFinset_card _ f).trans_le (h _ (by simp))⟩
  intro F sub
  --> F : Finset (ℝ × ℝ);  sub : ↑F ⊆ Fix n
  let X (p : ℝ × ℝ) := orb 0 (p.1 * 1.2, p.2 * 1.2)
  have e (p) : (X p 0 / 1.2, X p (0 - 1) / 1.2) = p := by simp only [X, orb_self, orb_pred]; /-> ⊢ (p.1 * 1.2 / 1.2, p.2 * 1.2 / 1.2) = p -/ norm_num
  have h : ∀ x ∈ F.image X, Orb x ∧ x.Periodic n := forall_mem_image.2 fun p a => by
    --> p : ℝ × ℝ;  a : p ∈ F  ⊢ Orb (X p) ∧ Function.Periodic (X p) ↑n
    have o : Orb (X p) := orb_orb _ _
    have := (o.iterate 0 n).symm.trans ((e p).symm ▸ sub a)
    --> this : (X p (0 + ↑n) / 1.2, X p (0 - 1 + ↑n) / 1.2) = (X p 0 / 1.2, X p (0 - 1) / 1.2)
    simp only [Prod.mk.injEq, div_left_inj' (show (1.2 : ℝ) ≠ 0 by norm_num)] at this
    --> this : X p (0 + ↑n) = X p 0 ∧ X p (0 - 1 + ↑n) = X p (0 - 1)
    exact ⟨o, congrFun ((o.shift n).ext (t := 0) o this.1 this.2)⟩
  rw [← card_image_of_injective F (f := X) fun a b h => by rw [← e a, h, e], ← card_filter_add_card_filter_not fun x => ∀ s, Trap x s]
  --> ⊢ #({x ∈ image X F | ∀ (s : ℤ), Trap x s}) + #({a ∈ image X F | ¬∀ (s : ℤ), Trap a s}) ≤ #L + 1
  zify at p
  --> p : 0 < ↑n
  refine add_le_add (card_orbits p _ (fun x a => ?_) L lab mem inj) (card_le_one.2 fun x a y b => ?_) <;>
    simp only [mem_filter, not_forall] at *
  --> x : ℤ → ℝ;  a : x ∈ image X F ∧ ∀ (s : ℤ), Trap x s
  --> ⊢ Orb x ∧ Function.Periodic x ↑n ∧ ∀ (s : ℤ), Trap x s
  · exact ⟨(h x a.1).1, (h x a.1).2, a.2⟩
  --> x y : ℤ → ℝ;  a : x ∈ image X F ∧ ∃ x_1, ¬Trap x x_1;  b : y ∈ image X F ∧ ∃ x, ¬Trap y x  ⊢ x = y
  have ⟨o, q⟩ := h x a.1; have ⟨o', q'⟩ := h y b.1
  --> o : Orb x;  q : Function.Periodic x ↑n;  o' : Orb y;  q' : Function.Periodic y ↑n
  exact o.outside o' q q' p ((o.periodic_trap q p _).resolve_left a.2.choose_spec) ((o'.periodic_trap q' p _).resolve_left b.2.choose_spec)

theorem fix_finite (p : 0 < n) : (Fix n).Finite ∧ Problem.count n ≤ 2 ^ (n + 124) + 1 := by
  simpa using card_fix p _ (fun σ => fk (fut σ 0) (n + 124)) (fun _ => mem_range.2 (fk_lt _ _)) fun _ _ => fk_eq.1

omit [Geom] in
theorem growth_le {C y b : ℝ} (hC : 1 ≤ C) (hy : 1 ≤ y) (h : ∀ n > 0, Problem.count n ≤ C * y ^ n) (l : y.log < b) :
    ∀ᶠ n : ℕ in .atTop, Real.log (Problem.count n) / n ≤ b := by
  filter_upwards [Filter.eventually_gt_atTop 0, (tendsto_const_div_atTop_nhds_zero_nat C.log).eventually_le_const (sub_pos.2 l)] with n p k
  --> n : ℕ;  p : 0 < n;  k : Real.log C / ↑n ≤ b - Real.log y
  have : Real.log (Problem.count n) ≤ (C * y ^ n).log := by
    rcases (Problem.count n).eq_zero_or_pos with e | e
    --> e : Problem.count n = 0
    · simpa [e] using Real.log_nonneg (one_le_mul_of_one_le_of_one_le hC (one_le_pow₀ hy))
    --> e : Problem.count n > 0
    · exact Real.log_le_log (by positivity) (h n p)
  rw [Real.log_mul (by positivity) (by positivity), Real.log_pow] at this
  --> this : Real.log ↑(Problem.count n) ≤ Real.log C + ↑n * Real.log y
  rw [div_le_iff₀ (by positivity)] at k ⊢
  --> k : Real.log C ≤ (b - Real.log y) * ↑n  ⊢ Real.log ↑(Problem.count n) ≤ b * ↑n
  linarith

variable [Rate]

theorem upper_of {κ B} {η : ℝ} (bd : Bdd κ B) (loc : Loc 81 κ) (pos : 0 < η) (h : ∀ {x σ t}, Warm x σ t → Adm (past σ t) → η ≤ Rs κ σ t) :
    value ≤ -Real.log z := by
  have := bd.nonneg
  --> this : 0 ≤ B
  have zi := one_le_inv_iff₀.2 ⟨z_pos, z_lt.le⟩
  --> zi : 1 ≤ z⁻¹
  refine le_of_forall_gt_imp_ge_of_dense fun b l => Filter.limsup_le_of_le
    (Filter.isCoboundedUnder_le_of_le _ (x := 0) fun n => by positivity)
    (growth_le (C := 2 ^ 81 * (6.4 * B / η / z ^ 124 + 1) + 1) (le_add_of_nonneg_left (by positivity)) zi (fun n p => ?_) (by simpa))
  --> b : ℝ;  l : -Real.log z < b;  n : ℕ;  p : n > 0
  --> ⊢ ↑(Problem.count n) ≤ (2 ^ 81 * (6.4 * B / η / z ^ 124 + 1) + 1) * z⁻¹ ^ n
  have w := mul_pos (zp (n + 124)) pos
  --> w : 0 < z ^ (n + 124) * η
  refine (Nat.cast_le.2 (card_fix p (range (2 ^ 81) ×ˢ Iic ⌊6.4 * B / (z ^ (n + 124) * η)⌋₊)
    (fun σ => (fk (past σ 80) 81, ⌊(R κ (past σ 80) (fut σ 80) + 3.2 * B) / (z ^ (n + 124) * η)⌋₊)) (fun σ => ?_) ?_).2).trans ?_
  --> σ : ℤ → Bool
  --> ⊢ (fk (past σ 80) 81, ⌊(R κ (past σ 80) (fut σ 80) + 3.2 * B) / (z ^ (n + 124) * η)⌋₊) ∈ range (2 ^ 81) ×ˢ Iic ⌊6.4 * B / (z ^ (n + 124) * η)⌋₊
  · simp only [mem_product, mem_range, fk_lt, mem_Iic, true_and]
    --> ⊢ ⌊(R κ (past σ 80) (fut σ 80) + 3.2 * B) / (z ^ (n + 124) * η)⌋₊ ≤ ⌊6.4 * B / (z ^ (n + 124) * η)⌋₊
    gcongr; /-> ⊢ R κ (past σ 80) (fut σ 80) + 3.2 * B ≤ 6.4 * B -/ linarith [ahi (bd.R (past σ 80) (fut σ 80))]
  --> ⊢ ∀ {x x' : ℤ → ℝ} {σ τ : ℤ → Bool}, Warm x σ 0 → Warm x' τ 0 → (fk (past σ 80) 81, ⌊(R κ (past σ 80) (fut σ 80) + 3.2 * B) / (z ^ (n + 124) * η)⌋₊) = (fk (past τ 80) 81, ⌊(R κ (past τ 80) (fut τ 80) + 3.2 * B) / (z ^ (n + 124) * η)⌋₊) → Agree (n + 124) (fut σ 0) (fut τ 0)
  · intro x x' σ τ a b e
    --> l : -Real.log z < b✝;  x x' : ℤ → ℝ;  σ τ : ℤ → Bool;  a : Warm x σ 0;  b : Warm x' τ 0
    --> e : (fk (past σ 80) 81, ⌊(R κ (past σ 80) (fut σ 80) + 3.2 * B) / (z ^ (n + 124) * η)⌋₊) = (fk (past τ 80) 81, ⌊(R κ (past τ 80) (fut τ 80) + 3.2 * B) / (z ^ (n + 124) * η)⌋₊)
    suffices g : Agree (n + 124) (fut σ 80) (fut τ 80) from agree_fut.2 fun s _ _ => (le_or_gt 80 s).elim (agree_fut.1 g s · (by omega))
      fun _ => by convert fk_eq.1 (Prod.mk.inj e).1 (79 - s).toNat (by omega) <;> exact congrArg _ (by omega)
    --> ⊢ Agree (n + 124) (fut σ 80) (fut τ 80)
    refine (agree_or _ _ _).resolve_right fun ⟨m, l, d⟩ => ?_
    --> x✝ : ∃ m < n + 124, Dev m (fut σ 80) (fut τ 80) ∨ Dev m (fut τ 80) (fut σ 80);  m : ℕ
    --> l : m < n + 124;  d : Dev m (fut σ 80) (fut τ 80) ∨ Dev m (fut τ 80) (fut σ 80)  ⊢ False
    wlog d' : Dev m (fut σ 80) (fut τ 80) generalizing x x' σ τ
    --> this : ∀ {x x' : ℤ → ℝ} {σ τ : ℤ → Bool}, Warm x σ 0 → Warm x' τ 0 → (fk (past σ 80) 81, ⌊(R κ (past σ 80) (fut σ 80) + 3.2 * B) / (z ^ (n + 124) * η)⌋₊) = (fk (past τ 80) 81, ⌊(R κ (past τ 80) (fut τ 80) + 3.2 * B) / (z ^ (n + 124) * η)⌋₊) → (∃ m < n + 124, Dev m (fut σ 80) (fut τ 80) ∨ Dev m (fut τ 80) (fut σ 80)) → Dev m (fut σ 80) (fut τ 80) ∨ Dev m (fut τ 80) (fut σ 80) → Dev m (fut σ 80) (fut τ 80) → False
    --> d' : ¬Dev m (fut σ 80) (fut τ 80)
    · exact this b a e.symm ⟨m, l, d.symm⟩ d.symm (d.resolve_left d')
    --> d' : Dev m (fut σ 80) (fut τ 80)
    simp only [Prod.mk.injEq, fk_eq, eq_comm] at e
    --> e : Agree 81 (past σ 80) (past τ 80) ∧ … = …
    have lo := bd.lo d' (past σ 80); have hi := bd.hi d' (past τ 80)
    --> lo : R κ (past σ 80) (fut σ 80) = T κ (past σ 80) (fut τ 80) (m + 1) + z ^ (m + 1) * Rn κ (past σ 80) (fut σ 80) (m + 1)
    --> hi : R κ (past τ 80) (fut τ 80) = T κ (past τ 80) (fut σ 80) (m + 1) - z ^ (m + 1) * Rn κ (past τ 80) (fut τ 80) (m + 1)
    have ag := e.1.app (fut σ 80) m
    --> ag : Agree (81 + m) (app (fut σ 80) m (past σ 80)) (app (fut σ 80) m (past τ 80))
    rw [app_fut, d'.agree.app_eq, app_fut] at ag
    --> ag : Agree (81 + m) (past σ (80 + ↑m)) (past τ (80 + ↑m))
    have ad {p} (g : Agree 80 p (past σ (80 + m))) : Adm p := fun s => (eq_or_ne (σ (80 + m)) s).elim (⟨x, σ, _, a.1.mono _, g, ·⟩)
      fun k => ⟨x', τ, _, b.1.mono _, g.trans ag.mono, (Bool.eq_not.2 d'.ne.symm).trans (Bool.eq_not.2 k.symm).symm⟩
    have a := h (a.mono (80 + m)) (ad .rfl); have b := h (b.mono (80 + m)) (ad ag.symm.mono)
    --> l✝ : -Real.log z < b✝¹;  a : η ≤ Rs κ σ (80 + ↑m);  b : η ≤ Rs κ τ (80 + ↑m)
    simp only [Rn, app_fut, drop_fut, ← add_assoc, Nat.cast_succ, d'.agree.T] at lo hi
    --> lo : R κ (past σ 80) (fut σ 80) = T κ (past σ 80) (fut τ 80) (m + 1) + z ^ (m + 1) * R κ (past σ (80 + ↑m + 1)) (fut σ (80 + ↑m + 1))
    --> hi : R κ (past τ 80) (fut τ 80) = T κ (past τ 80) (fut τ 80) (m + 1) - z ^ (m + 1) * R κ (past τ (80 + ↑m + 1)) (fut τ (80 + ↑m + 1))
    rw [T, loc.term e.1, ← T] at lo
    --> lo : R κ (past σ 80) (fut σ 80) = T κ (past τ 80) (fut τ 80) (m + 1) + …
    have p : 0 ≤ R κ (past τ 80) (fut τ 80) + 3.2 * B := by linarith [abs_le.1 (bd.R (past τ 80) (fut τ 80))]
    refine e.2.not_gt ((Nat.floor_add_one (by positivity)).ge.trans (Nat.floor_mono ?_))
    --> ⊢ (R κ (past τ 80) (fut τ 80) + 3.2 * B) / (z ^ (n + 124) * η) + 1 ≤ (R κ (past σ 80) (fut σ 80) + 3.2 * B) / (z ^ (n + 124) * η)
    rw [div_add_one w.ne']; gcongr ?_ / _
    --> ⊢ R κ (past τ 80) (fut τ 80) + 3.2 * B + z ^ (n + 124) * η ≤ R κ (past σ 80) (fut σ 80) + 3.2 * B
    unfold Rs at a b
    --> a : η ≤ R κ (past σ (80 + ↑m + 1)) (fut σ (80 + ↑m + 1))
    --> b : η ≤ R κ (past τ (80 + ↑m + 1)) (fut τ (80 + ↑m + 1))
    nlinarith only [lo, hi, a, b, pos, zp (m + 1), z_anti (show m + 1 ≤ n + 124 from l)]
  --> ⊢ ↑(#(range (2 ^ 81) ×ˢ Iic ⌊6.4 * B / (z ^ (n + 124) * η)⌋₊) + 1) ≤ …
  · simp only [card_product, card_range, Nat.card_Iic]; push_cast
    --> ⊢ 2417851639229258349412352 * (↑⌊6.4 * B / (z ^ (n + 124) * η)⌋₊ + 1) + 1 ≤ …
    grw [Nat.floor_le (by positivity)]
    --> ⊢ 2417851639229258349412352 * (6.4 * B / (z ^ (n + 124) * η) + 1) + 1 ≤ …
    linear_combination (2 ^ 81 + 1) * one_le_pow₀ (n := n) zi

end
end H
end

section -- H.Lower
/-! If every tip lies beyond the model's, the model's loops are periodic orbits. -/
namespace H
open Filter Topology Fx
noncomputable section
variable {x : ℤ → ℝ} {σ τ : ℤ → Bool} {a s t : ℤ} {m n N : ℕ} {y : ENNReal}

def seg (σ : ℤ → Bool) (a : ℤ) (n : ℕ) : List Bool := (List.range n).map (fut σ a)
@[simp] theorem seg_length : (seg σ a n).length = n := by simp [seg]
theorem seg_add : seg σ a (m + n) = seg σ a m ++ seg σ (a + m) n := by simp [seg, List.range_add, fut, add_assoc]
theorem seg_eq : seg σ a n = seg τ s n ↔ Agree n (fut σ a) (fut τ s) := by simp [seg, Agree]

def Thin (y : ENNReal) (S : Set (List Bool)) : Prop := ∑' w : S, y ^ w.1.length < ⊤
theorem Thin.mono {S U} (h : Thin y U) (k : S ⊆ U) : Thin y S := (ENNReal.tsum_mono_subtype (y ^ List.length ·) k).trans_lt h
theorem Thin.mul {S U} (h : Thin y S) (g : Thin y U) : Thin y (.image2 (· ++ ·) S U) := by
  refine (ENNReal.tsum_le_tsum_comp_of_surjective (f := fun p : S × U => ⟨_, _, p.1.2, _, p.2.2, rfl⟩)
    (fun ⟨_, a, ha, b, hb, e⟩ => ⟨(⟨a, ha⟩, ⟨b, hb⟩), Subtype.ext e⟩) _).trans_lt ?_
  --> ⊢ ∑' (x : ↑S × ↑U), y ^ (↑⟨(fun x1 x2 => x1 ++ x2) ↑x.1 ↑x.2, ⋯⟩).length < ⊤
  simpa [ENNReal.tsum_prod', pow_add, ENNReal.tsum_mul_left, ENNReal.tsum_mul_right] using ENNReal.mul_lt_top h g

def layer (S : Set (List Bool)) (n : ℕ) := {w ∈ S | w.length = n}
theorem layer_finite (S n) : (layer S n).Finite := (List.finite_length_eq Bool n).subset fun _ h => h.2

theorem thin_iff {y : NNReal} {S} : Thin y S ↔ Summable fun n => (layer S n).ncard * (y : ℝ) ^ n := by
  let e : (Σ n, layer S n) ≃ S := ⟨fun p => ⟨p.2, p.2.2.1⟩, fun w => ⟨_, w, w.2, rfl⟩, by rintro ⟨_, _, _, rfl⟩; rfl, fun _ => rfl⟩
  rw [Thin, ← e.tsum_eq, ENNReal.tsum_sigma', lt_top_iff_ne_top]
  --> ⊢ ∑' (a : ℕ) (b : ↑(layer S a)), ↑y ^ (↑(e ⟨a, b⟩)).length ≠ ⊤ ↔ Summable fun n => ↑(layer S n).ncard * ↑y ^ n
  refine .trans ?_ (ENNReal.tsum_coe_ne_top_iff_summable_coe (f := fun n => (layer S n).ncard * y ^ n))
  --> ⊢ ∑' (a : ℕ) (b : ↑(layer S a)), ↑y ^ (↑(e ⟨a, b⟩)).length ≠ ⊤ ↔ ∑' (a : ℕ), ↑(↑(layer S a).ncard * y ^ a) ≠ ⊤
  congr! 3 with n
  --> n : ℕ  ⊢ ∑' (b : ↑(layer S n)), ↑y ^ (↑(e ⟨n, b⟩)).length = ↑(↑(layer S n).ncard * y ^ n)
  simp [e, fun w : layer S n => w.2.2, ← (layer_finite S n).cast_ncard_eq]

def cell (N : ℕ) (σ : ℤ → Bool) (t : ℤ) : ℕ := fk (fut σ (t - N)) (N + N)
def Loops (L : Set (ℤ → Bool)) (N : ℕ) := {w | ∃ σ ∈ L, ∃ a, 0 ≤ a ∧ ∃ n : ℕ, cell N σ (a + n) = cell N σ a ∧ seg σ a n = w}

theorem thin_words {y : NNReal} {L} (h : Thin y (Loops L N)) (A : Finset ℕ) :
    Thin y {w | ∃ σ ∈ L, ∃ a, 0 ≤ a ∧ ∃ n : ℕ, (∀ i < n, cell N σ (a + i) ∈ A) ∧ seg σ a n = w} := by
  have len (m) : Thin y {w | w.length = m} := thin_iff.2 (hasSum_single m fun n k => by
    --> m n : ℕ;  k : n ≠ m  ⊢ ↑(layer {w | w.length = m} n).ncard * ↑y ^ n = 0
    rw [Set.eq_empty_of_forall_notMem (s := layer {w | w.length = m} n) fun w h => k (h.2.symm.trans h.1)]; simp).summable
  induction A using Finset.strongInduction with | H A ih => ?_
  --> ih : ∀ t ⊂ A, Thin ↑y {w | ∃ σ ∈ L, ∃ a, 0 ≤ a ∧ ∃ n, (∀ i < n, cell N σ (a + ↑i) ∈ t) ∧ seg σ a n = w}
  have := ENNReal.sum_lt_top.2 fun v k => (h.mul (len 1)).mul (ih _ (A.erase_ssubset (a := v) k))
  --> this : ∑ a ∈ A, ∑' (w : ↑(Set.image2 (fun x1 x2 => x1 ++ x2) (Set.image2 (fun x1 x2 => x1 ++ x2) (Loops L N) {w | w.length = 1}) {w | ∃ σ ∈ L, ∃ a_1, 0 ≤ a_1 ∧ ∃ n, (∀ i < n, cell N σ (a_1 + ↑i) ∈ A.erase a) ∧ seg σ a_1 n = w})), ↑y ^ (↑w).length < ⊤
  refine Thin.mono ((ENNReal.tsum_union_le (y ^ List.length ·) _ _).trans_lt (ENNReal.add_lt_top.2
    ⟨len 0, (ENNReal.tsum_biUnion_le (y ^ List.length ·) A _).trans_lt this⟩)) ?_
  --> ⊢ … ⊆ {w | w.length = 0} ∪ ⋃ i ∈ A, Set.image2 (fun x1 x2 => x1 ++ x2) (Set.image2 (fun x1 x2 => x1 ++ x2) (Loops L N) {w | w.length = 1}) {w | ∃ σ ∈ L, ∃ a, 0 ≤ a ∧ ∃ n, (∀ i_1 < n, cell N σ (a + ↑i_1) ∈ A.erase i) ∧ seg σ a n = w}
  rintro _ ⟨σ, l, a, p, _ | n, k, rfl⟩
  --> σ : ℤ → Bool;  l : σ ∈ L;  a : ℤ;  p : 0 ≤ a;  k : ∀ i < 0, cell N σ (a + ↑i) ∈ A  ⊢ seg σ a 0 ∈ …
  · exact .inl rfl
  --> σ : ℤ → Bool;  l : σ ∈ L;  a : ℤ;  p : 0 ≤ a;  n : ℕ;  k : ∀ i < n + 1, cell N σ (a + ↑i) ∈ A
  --> ⊢ seg σ a (n + 1) ∈ …
  obtain ⟨m, e, top⟩ := {i ∈ Finset.Iic n | cell N σ (a + (i : ℕ)) = cell N σ a}.exists_max_image id ⟨0, by simp⟩
  --> m : ℕ;  e : m ∈ {i ∈ Finset.Iic n | cell N σ (a + ↑i) = cell N σ a}
  --> top : ∀ x' ∈ {i ∈ Finset.Iic n | cell N σ (a + ↑i) = cell N σ a}, id x' ≤ id m
  simp at e top
  --> e : m ≤ n ∧ cell N σ (a + ↑m) = cell N σ a;  top : ∀ x' ≤ n, cell N σ (a + ↑x') = cell N σ a → x' ≤ m
  obtain ⟨j, rfl⟩ := Nat.exists_eq_add_of_le e.1
  --> j : ℕ;  k : ∀ i < m + j + 1, cell N σ (a + ↑i) ∈ A;  e : m ≤ m + j ∧ cell N σ (a + ↑m) = cell N σ a
  --> top : ∀ x' ≤ m + j, cell N σ (a + ↑x') = cell N σ a → x' ≤ m  ⊢ seg σ a (m + j + 1) ∈ …
  refine .inr (Set.mem_biUnion (k 0 (by omega)) ⟨_, ⟨_, ⟨σ, l, a, p, m, e.2, rfl⟩, _, seg_length, seg_add.symm⟩, _,
    ⟨σ, l, a + (m + 1 : ℕ), by omega, j, fun i _ => ?_, rfl⟩, add_right_comm m 1 j ▸ seg_add.symm⟩)
  --> i : ℕ;  x✝ : i < j  ⊢ cell N σ (a + ↑(m + 1) + ↑i) ∈ A.erase (cell N σ (a + ↑0))
  rw [add_assoc, ← Nat.cast_add]
  --> ⊢ cell N σ (a + ↑(m + 1 + i)) ∈ A.erase (cell N σ (a + ↑0))
  exact Finset.mem_erase.2 ⟨fun e => by have := top (m + 1 + i) (by omega) (by simpa using e); omega, k _ (by omega)⟩

theorem loop_word (p : 0 < n) (h : cell N σ (a + n) = cell N σ a) :
    ∃ τ : ℤ → Bool, (∀ s < a + n + N, τ s = σ s) ∧ ∀ s, a - N ≤ s → τ (s + n) = τ s := by
  have e (s) (k : a - N ≤ s) (l : s < a + N) : σ (s + n) = σ s := by
    obtain ⟨i, rfl⟩ := Int.le.dest k
    --> i : ℕ;  k : a - ↑N ≤ a - ↑N + ↑i;  l : a - ↑N + ↑i < a + ↑N  ⊢ σ (a - ↑N + ↑i + ↑n) = σ (a - ↑N + ↑i)
    exact (congrArg σ (by omega)).trans (fk_eq.1 h i (by omega))
  let τ (s) := σ (if s < a then s else a + (s - a) % n)
  have b (s) (k : s < a + n) : τ s = σ s := congrArg σ (by split_ifs; rfl; /-> s : ℤ;  k : s < a + ↑n;  h✝ : ¬s < a  ⊢ a + (s - a) % ↑n = s -/ rw [Int.emod_eq_of_lt] <;> omega)
  have d (s) (k : a - N ≤ s) : τ (s + n) = τ s := by
    by_cases l : s < a
    --> l : s < a
    · rw [b, b, e] <;> omega
    --> l : ¬s < a
    · simp [τ, l, show ¬s + n < a by omega, add_sub_right_comm]
  refine ⟨τ, fun s => ?_, d⟩
  --> s : ℤ  ⊢ s < a + ↑n + ↑N → τ s = σ s
  induction s using Int.strongRec (m := a + n) with
  --> k : s < a + ↑n
  | lt s k => exact fun _ => b s k
  --> k : s ≥ a + ↑n;  ih : ∀ k < s, k < a + ↑n + ↑N → τ k = σ k
  | ge s k ih => intro; /-> a✝ : s < a + ↑n + ↑N -/ rw [← sub_add_cancel s n, d, e, ih] <;> omega

variable [Geom] {γ : Seq → ℝ}

theorem periodic_limit (l : Leg c x τ a) (g : ∀ p, Gam p (γ p)) (loc : Loc 62 γ) (p : 0 < n)
    (per : ∀ s, a - 62 ≤ s → τ (s + n) = τ s) (far : ∀ t, a ≤ t → γ (past τ t) ≤ yy c x τ t) :
    ∃ X, Orb X ∧ X.Periodic n ∧ ∀ t, a ≤ t → 0 < yy c X τ t := by
  have pk (k : ℕ) (s) (h : a - 62 ≤ s) : τ (s + k * n) = τ s := by
    induction k with
    --> ⊢ τ (s + ↑0 * ↑n) = τ s
    | zero => simp
    --> ih : τ (s + ↑k * ↑n) = τ s  ⊢ τ (s + ↑(k + 1) * ↑n) = τ s
    | succ k ih => rw [← ih, ← per (s + k * n) (le_add_of_le_of_nonneg h (by positivity))]; push_cast; /-> ⊢ τ (s + (↑k + 1) * ↑n) = τ (s + ↑k * ↑n + ↑n) -/ ring_nf
  have fk (k : ℕ) (t) (h : a ≤ t) : γ (past τ t) ≤ yy c (fun s => x (s + k * n)) τ t := by
    have e : Agree 62 _ (past τ t) := agree_past fun s _ _ => pk k s (by omega)
    --> e : Agree 62 (past (fun s => τ (s + ↑k * ↑n)) t) (past τ t)
    rw [past_shift] at e
    --> e : Agree 62 (past τ (t + ↑k * ↑n)) (past τ t)
    simpa only [yy, loc e, Geom.c_loc e, pk k t (by omega)] using far (t + k * n) (le_add_of_le_of_nonneg h (by positivity))
  have dec (j : ℕ) : ∀ t, a + 80 * j ≤ t → |x t - x (t + n)| ≤ 4 * 0.99 ^ j := by
    induction j with
    --> ⊢ ∀ (t : ℤ), a + 80 * ↑0 ≤ t → |x t - x (t + ↑n)| ≤ 4 * 0.99 ^ 0
    | zero => exact fun t _ => (asub (l.ok t).1.1 (l.ok (t + n)).1.1).trans (by norm_num)
    | succ j ih =>
      --> ih : ∀ (t : ℤ), a + 80 * ↑j ≤ t → |x t - x (t + ↑n)| ≤ 4 * 0.99 ^ j
      --> ⊢ ∀ (t : ℤ), a + 80 * ↑(j + 1) ≤ t → |x t - x (t + ↑n)| ≤ 4 * 0.99 ^ (j + 1)
      exact fun t _ => (((l.mono t).pair (l.mono (t + n)).shift fun s _ _ => (per s (by omega)).symm).contract (g _)
        (far t (by omega)) (by simpa using fk 1 t (by omega)) fun s ⟨_, _⟩ => ih s (by omega)).trans_eq (by ring)
  have lim (t) : ∃ v, Tendsto (fun k : ℕ => x (t + k * n)) atTop (𝓝 v) := by
    refine cauchySeq_tendsto_of_complete ((cauchySeq_shift (a - t).toNat).1 (cauchySeq_of_le_geometric 0.9999 5 (by norm_num) fun k => ?_))
    --> k : ℕ
    --> ⊢ dist (x (t + ↑(k + (a - t).toNat) * ↑n)) (x (t + ↑(k + 1 + (a - t).toNat) * ↑n)) ≤ 5 * 0.9999 ^ k
    rw [add_right_comm, Nat.cast_succ, add_one_mul, ← add_assoc]
    --> ⊢ dist (x (t + ↑(k + (a - t).toNat) * ↑n)) (x (t + ↑(k + (a - t).toNat) * ↑n + ↑n)) ≤ 5 * 0.9999 ^ k
    have := Nat.le_mul_of_pos_right (k + (a - t).toNat) p
    --> this : k + (a - t).toNat ≤ (k + (a - t).toNat) * n
    refine (dec (k / 80) _ (by rw [← Nat.cast_mul]; omega)).trans ?_
    --> ⊢ 4 * 0.99 ^ (k / 80) ≤ 5 * 0.9999 ^ k
    grw [← pow_le_pow_of_le_one (a := (0.9999 : ℝ)) (by norm_num) (by norm_num) (show k ≤ 80 + 80 * (k / 80) by omega)]
    --> ⊢ 4 * 0.99 ^ (k / 80) ≤ 5 * 0.9999 ^ (80 + 80 * (k / 80))
    rw [pow_add, pow_mul, ← mul_assoc]
    --> ⊢ 4 * 0.99 ^ (k / 80) ≤ 5 * 0.9999 ^ 80 * (0.9999 ^ 80) ^ (k / 80)
    gcongr <;> norm_num
  choose X lim using lim
  --> X : ℤ → ℝ;  lim : ∀ (t : ℤ), Tendsto (fun k => x (t + ↑k * ↑n)) atTop (𝓝 (X t))
  refine ⟨X, fun t => tendsto_nhds_unique (lim _) ?_, fun t => tendsto_nhds_unique (lim _) ?_, fun t h =>
    (g _).pos.trans_le (ge_of_tendsto' (((lim t).sub_const _).const_mul _) (fk · t h))⟩
  --> t : ℤ  ⊢ Tendsto (fun k => x (t + 1 + ↑k * ↑n)) atTop (𝓝 (hen (X t) (X (t - 1))))
  · exact ((((lim t).pow 2).const_sub _).add ((lim _).const_mul _)).congr fun k => (l.1.shift _ t).symm
  --> t : ℤ  ⊢ Tendsto (fun k => x (t + ↑n + ↑k * ↑n)) atTop (𝓝 (X t))
  · exact ((lim t).comp (tendsto_add_atTop_nat 1)).congr fun k => congrArg x (by push_cast; /-> k : ℕ  ⊢ t + (↑k + 1) * ↑n = t + ↑n + ↑k * ↑n -/ ring)

theorem count_loops {L} (p : 0 < n) (h : ∀ σ ∈ L, ∀ a, 0 ≤ a → cell N σ (a + n) = cell N σ a →
    ∃ X, Orb X ∧ X.Periodic n ∧ ∀ i < n, 0 < ys X σ a i) : (layer (Loops L N) n).ncard ≤ 2 ^ 62 * Problem.count n := by
  have (w) (k : w ∈ layer (Loops L N) n) : ∃ σ a, seg σ a n = w ∧ ∃ X, Orb X ∧ X.Periodic n ∧ ∀ i < n, 0 < ys X σ a i := by
    obtain ⟨⟨σ, l, a, q, m, e, rfl⟩, k⟩ := k
    --> σ : ℤ → Bool;  l : σ ∈ L;  a : ℤ;  q : 0 ≤ a;  m : ℕ;  e : cell N σ (a + ↑m) = cell N σ a
    --> k : (seg σ a m).length = n
    --> ⊢ ∃ σ_1 a_1, seg σ_1 a_1 n = seg σ a m ∧ ∃ X, Orb X ∧ Function.Periodic X ↑n ∧ ∀ i < n, 0 < ys X σ_1 a_1 i
    obtain rfl := seg_length.symm.trans k
    --> p : 0 < m
    --> h : ∀ σ ∈ L, ∀ (a : ℤ), 0 ≤ a → cell N σ (a + ↑m) = cell N σ a → ∃ X, Orb X ∧ Function.Periodic X ↑m ∧ ∀ i < m, 0 < ys X σ a i
    --> k : (seg σ a m).length = m
    --> ⊢ ∃ σ_1 a_1, seg σ_1 a_1 m = seg σ a m ∧ ∃ X, Orb X ∧ Function.Periodic X ↑m ∧ ∀ i < m, 0 < ys X σ_1 a_1 i
    exact ⟨σ, a, rfl, h σ l a q e⟩
  choose! σ a e X o per pos using this
  --> σ : List Bool → ℤ → Bool;  a : List Bool → ℤ;  e : ∀ w ∈ layer (Loops L N) n, seg (σ w) (a w) n = w
  --> X : List Bool → ℤ → ℝ;  o : ∀ w ∈ layer (Loops L N) n, Orb (X w)
  --> per : ∀ w ∈ layer (Loops L N) n, Function.Periodic (X w) ↑n
  --> pos : ∀ w ∈ layer (Loops L N) n, ∀ i < n, 0 < ys (X w) (σ w) (a w) i
  refine (Set.ncard_le_ncard_of_injOn (t := Set.Iio (2 ^ 62) ×ˢ Fix n) (fun w => (fk (past (σ w) (a w)) 62, X w (a w) / 1.2, X w (a w - 1) / 1.2))
    (fun w k => Set.mk_mem_prod (fk_lt _ _) (((o w k).iterate _ _).trans (by rw [per w k, per w k]))) (fun u j w k h => ?_)
    ((Set.finite_Iio _).prod (fix_finite p).1)).trans_eq (by simp [Fix, Problem.count])
  --> u : List Bool;  j : u ∈ layer (Loops L N) n;  w : List Bool;  k : w ∈ layer (Loops L N) n
  --> h : (fun w => (fk (past (σ w) (a w)) 62, X w (a w) / 1.2, X w (a w - 1) / 1.2)) u = (fun w => (fk (past (σ w) (a w)) 62, X w (a w) / 1.2, X w (a w - 1) / 1.2)) w
  --> ⊢ u = w
  simp only [Prod.mk.injEq, fk_eq, div_left_inj' (show (1.2 : ℝ) ≠ 0 by norm_num)] at h
  --> h : Agree 62 (past (σ u) (a u)) (past (σ w) (a w)) ∧ X u (a u) = X w (a w) ∧ X u (a u - 1) = X w (a w - 1)
  have x := ((o u j).shift (a u)).ext (t := 0) ((o w k).shift (a w)) (by simp [h.2.1]) (by simp [neg_add_eq_sub, h.2.2])
  --> x : (fun t => X u (t + a u)) = fun t => X w (t + a w)
  refine (e u j).symm.trans ((seg_eq.2 fun i => ?_).trans (e w k))
  --> i : ℕ  ⊢ i < n → fut (σ u) (a u) i = fut (σ w) (a w) i
  induction i using Nat.strong_induction_on with | _ i ih => ?_
  --> ih : ∀ m < i, m < n → fut (σ u) (a u) m = fut (σ w) (a w) m
  intro l
  --> l : i < n
  have b := pos u j i l; have d := pos w k i l
  --> b : 0 < ys (X u) (σ u) (a u) i;  d : 0 < ys (X w) (σ w) (a w) i
  rw [ys, yy, ← app_fut] at b d
  --> b : 0 < sg (σ u (a u + ↑i)) * (X u (a u + ↑i) - c (app (fut (σ u) (a u)) i (past (σ u) (a u))))
  --> d : 0 < sg (σ w (a w + ↑i)) * (X w (a w + ↑i) - c (app (fut (σ w) (a w)) i (past (σ w) (a w))))
  rw [Agree.app_eq fun m k => ih m k (by omega), Geom.c_loc (h.1.app _ i).mono] at b
  --> b : 0 < sg (σ u (a u + ↑i)) * (X u (a u + ↑i) - c (app (fut (σ w) (a w)) i (past (σ w) (a w))))
  have := congrFun x i
  --> this : X u (↑i + a u) = X w (↑i + a w)
  simp only [add_comm (i : ℤ)] at this
  --> this : X u (a u + ↑i) = X w (a w + ↑i)
  by_contra ne
  --> ne : ¬fut (σ u) (a u) i = fut (σ w) (a w) i  ⊢ False
  rw [show σ u (a u + i) = !σ w (a w + i) from Bool.eq_not.2 ne, sg_not, this] at b
  --> b : 0 < -sg (σ w (a w + ↑i)) * (X w (a w + ↑i) - c (app (fut (σ w) (a w)) i (past (σ w) (a w))))
  linarith

theorem summable_count {y : ℝ} (p : 0 < y) (h : value < -y.log) : Summable fun n => Problem.count n * y ^ n := by
  obtain ⟨b, h, g⟩ := exists_between h
  --> b : ℝ;  h : value < b;  g : b < -Real.log y
  have bd := growth_le (C := 2 ^ 124 + 1) (by norm_num) one_le_two (fun n p => by
    --> n : ℕ;  p : n > 0  ⊢ ↑(Problem.count n) ≤ (2 ^ 124 + 1) * 2 ^ n
    have := (fix_finite p).2; have := @Nat.one_le_two_pow n; norm_cast; rw [pow_add] at *; omega) (lt_add_one _)
  --> bd : ∀ᶠ (n : ℕ) in atTop, Real.log ↑(Problem.count n) / ↑n ≤ Real.log 2 + 1
  refine (Real.summable_exp_nat_mul_iff.2 (show b + y.log < 0 by linarith)).of_norm_bounded_eventually_nat ?_
  --> ⊢ ∀ᶠ (i : ℕ) in atTop, ‖↑(Problem.count i) * y ^ i‖ ≤ Real.exp (↑i * (b + Real.log y))
  filter_upwards [eventually_lt_of_limsup_lt h ⟨_, bd⟩, eventually_gt_atTop 0] with n k l
  --> n : ℕ;  k : Real.log ↑(Problem.count n) / ↑n < b;  l : 0 < n
  --> ⊢ ‖↑(Problem.count n) * y ^ n‖ ≤ Real.exp (↑n * (b + Real.log y))
  rw [Real.norm_of_nonneg (by positivity), mul_add, Real.exp_add, Real.exp_nat_mul y.log, Real.exp_log p]
  --> ⊢ ↑(Problem.count n) * y ^ n ≤ Real.exp (↑n * b) * y ^ n
  gcongr
  --> ⊢ ↑(Problem.count n) ≤ Real.exp (↑n * b)
  exact (Real.le_exp_log _).trans (Real.exp_le_exp.2 ((div_le_iff₀' (by positivity)).1 k.le))

variable [Rate] {κ : Seq → ℝ} {B η : ℝ}

def Tip (κ γ : Seq → ℝ) (η : ℝ) : Prop := ∀ {x σ t}, Leg c x σ (t - 80) → |yy c x σ t| ≤ γ (past σ t) → Rs κ σ t ≤ -η ∧
  ∀ n, gb (fut σ (t + 1)) (n + 1) = false → T κ (past σ (t + 1)) (fut σ (t + 1)) (n + 1) ≤ -η

theorem Tip.realise (tip : Tip κ γ η) (g : ∀ p, Gam p (γ p)) (plus : ∀ s < 4, τ s = true)
    (h : ∀ m n : ℕ, gb (fut τ (m + 1)) (n + 1) = true → -η < T κ (past τ (m + 1)) (fut τ (m + 1)) (n + 1)) :
    ∃ x, Leg c x τ (-80) ∧ ∀ i, 0 ≤ ys x τ 0 i := by
  refine realise_plus plus fun x st σ m n l e a b d => ?_
  --> x : ℤ → ℝ;  st : Start x τ (-80);  σ : ℤ → Bool;  m n : ℕ;  l : Leg c x σ 0
  --> e : ∀ r ≤ 0 + ↑m, σ r = τ r;  a : yy c x σ (0 + ↑m) ≤ 0;  b : -0 ≤ yy c x σ (0 + ↑m)
  --> d : Dev n (fut σ (0 + ↑m + 1)) (fut τ (0 + ↑m + 1))  ⊢ False
  rw [zero_add] at *
  --> e : ∀ r ≤ ↑m, σ r = τ r;  a : yy c x σ ↑m ≤ 0;  b : -0 ≤ yy c x σ ↑m
  --> d : Dev n (fut σ (↑m + 1)) (fut τ (↑m + 1))
  have := (tip (((st.congr fun s _ => e s (by omega)).join l).mono (m - 80)) (ale (amk a (by linarith)) (g _).pos.le)).2 n d.lo
  --> this : T κ (past σ (↑m + 1)) (fut σ (↑m + 1)) (n + 1) ≤ -η
  rw [d.agree.T, past_congr (t := m + 1) fun s _ => e s (by omega)] at this
  --> this : T κ (past τ (↑m + 1)) (fut τ (↑m + 1)) (n + 1) ≤ -η
  exact this.not_gt (h m n d.hi)

def Lang (κ : Seq → ℝ) := {σ : ℤ → Bool | (∀ s < 4, σ s = true) ∧ ∀ m : ℕ, 0 ≤ Rs κ σ m}

theorem Tip.lang (tip : Tip κ γ η) (g : ∀ p, Gam p (γ p)) (bd : Bdd κ B) (pos : 0 < η) {r e : ℝ} (hr : κ (fun _ => true) = r + z * r)
    (he : |e| ≤ z ^ 4 * (z * r)) : ∃ σ ∈ Lang κ, R κ (fun _ => true) (fut σ 0) = r + e := by
  set q : Seq := fun _ => true
  --> ⊢ ∃ σ ∈ Lang κ, R κ q (fut σ 0) = r + e
  have le (n) (k : n ≤ 4) : r + e / (-z) ^ n ≤ κ q := by
    rw [hr]; gcongr
    --> ⊢ e / (-z) ^ n ≤ z * r
    grw [le_abs_self (e / _), abs_div, abs_pow, abs_neg, abs_of_pos z_pos, ← z_anti k, div_le_iff₀' (zp 4), he]
    --> ⊢ 0 < z ^ 4
    exact zp 4
  have st (n) (k : n ≤ 4) : modelState κ q (r + e) n = (q, r + e / (-z) ^ n) := by
    induction n with
    --> k : 0 ≤ 4  ⊢ modelState κ q (r + e) 0 = (q, r + e / (-z) ^ 0)
    | zero => simp [modelState]
    | succ n ih =>
      --> ih : n ≤ 4 → modelState κ q (r + e) n = (q, r + e / (-z) ^ n);  k : n + 1 ≤ 4
      --> ⊢ modelState κ q (r + e) (n + 1) = (q, r + e / (-z) ^ (n + 1))
      have l := le n (by omega); have := z_pos
      --> l : r + e / (-z) ^ n ≤ κ q;  this : 0 < z
      simp only [modelState, ih (by omega), l, abs_of_nonneg (sub_nonneg.2 l), Prod.mk.injEq]
      --> ⊢ cons (decide True) q = q ∧ (κ q - (r + e / (-z) ^ n)) / z = r + e / (-z) ^ (n + 1)
      exact ⟨by funext i; cases i <;> rfl, by rw [hr, pow_succ, ← div_div]; generalize e / (-z) ^ n = v; field_simp; /-> v : ℝ  ⊢ r * (1 + z) - (r + v) = r * z + -v -/ ring⟩
  let σ := glue (fun _ => true) 0 (mod κ q (r + e))
  have plus (s) (k : s < 4) : σ s = true := by
    simp only [σ, glue, mod]; rw [st _ (by omega)]; /-> ⊢ (if s < 0 then true else (q, r + e / (-z) ^ ((s - 0).toNat + 1)).1 0) = true -/ simp [q]
  have hf : fut σ 0 = _ := fut_glue
  --> hf : fut σ 0 = mod κ q (r + e)
  have hp : past σ 0 = q := past_glue
  have at_ (m : ℕ) : fut σ (m + 1) = drop (m + 1) (fut σ 0) ∧ past σ (m + 1) = app (fut σ 0) (m + 1) (past σ 0) := by simp
  obtain ⟨x, l, -⟩ := tip.realise g plus fun m n => by
    --> m n : ℕ  ⊢ gb (fut σ (↑m + 1)) (n + 1) = true → -η < T κ (past σ (↑m + 1)) (fut σ (↑m + 1)) (n + 1)
    rw [(at_ m).1, (at_ m).2, hf, hp, mod_app, mod_drop]
    --> ⊢ gb (mod κ (modelState κ q (r + e) (m + 1)).1 (modR κ q (r + e) (m + 1))) (n + 1) = true → -η < T κ (modelState κ q (r + e) (m + 1)).1 (mod κ (modelState κ q (r + e) (m + 1)).1 (modR κ q (r + e) (m + 1))) (n + 1)
    intro k
    --> k : gb (mod κ (modelState κ q (r + e) (m + 1)).1 (modR κ q (r + e) (m + 1))) (n + 1) = true
    have := fun q r => mod_split κ q r (n + 1)
    --> this : ∀ (q : Seq) (r : ℝ), r = T κ q (mod κ q r) (n + 1) - z ^ (n + 1) * sg (gb (mod κ q r) (n + 1)) * modR κ q r (n + 1)
    rw [← eq_sub_iff_add_eq.1 (this _ _), k, sg_true, mul_one]
    --> ⊢ -η < modR κ q (r + e) (m + 1) + z ^ (n + 1) * modR κ (modelState κ q (r + e) (m + 1)).1 (modR κ q (r + e) (m + 1)) (n + 1)
    exact (neg_lt_zero.2 pos).trans_le (add_nonneg (modR_nonneg ..) (mul_nonneg (zp _).le (modR_nonneg ..)))
  --> x : ℤ → ℝ;  l : Leg c x σ (-80)
  have := bd.mod (q := q) (r := r + e) fun n => by simpa [← hf, fut] using (l.mono n).plus
  --> this : ∀ (n : ℕ), Rn κ q (mod κ q (r + e)) n = modR κ q (r + e) n
  refine ⟨σ, ⟨plus, fun m => ?_⟩, by simpa [hf, Rn, app, modR, modelState] using this 0⟩
  --> m : ℕ  ⊢ 0 ≤ Rs κ σ ↑m
  rw [Rs, (at_ m).1, (at_ m).2, hf, hp, ← Rn, this]
  --> ⊢ 0 ≤ modR κ q (r + e) (m + 1)
  exact modR_nonneg ..

theorem Tip.loop (tip : Tip κ γ η) (g : ∀ p, Gam p (γ p)) (lg : Loc 62 γ) (bd : Bdd κ B) (loc : Loc (N + 1) κ) (big : 62 ≤ N)
    (small : z ^ (N + 1) * (6.4 * B) < η / 2) (p : 0 < n) (l : σ ∈ Lang κ) (pa : 0 ≤ a)
    (h : cell (N + 1) σ (a + n) = cell (N + 1) σ a) : ∃ X, Orb X ∧ X.Periodic n ∧ ∀ i < n, 0 < ys X σ a i := by
  obtain ⟨τ, e, per⟩ := loop_word p h
  --> τ : ℤ → Bool;  e : ∀ s < a + ↑n + ↑(N + 1), τ s = σ s
  --> per : ∀ (s : ℤ), a - ↑(N + 1) ≤ s → τ (s + ↑n) = τ s
  have pos : 0 < η := by nlinarith [bd.nonneg, zp (N + 1)]
  have adm (t) : 0 ≤ t → -η / 2 < Rs κ τ t := by
    induction t using Int.strongRec (m := a + n) with
    | lt t k =>
      --> k : t < a + ↑n
      intro p; lift t to ℕ using p
      --> t : ℕ;  k : ↑t < a + ↑n  ⊢ -η / 2 < Rs κ τ ↑t
      have a := abs_le.1 (bd.agree (n := N) ((agree_fut (t := t + 1)).2 fun s _ _ => e s (by omega)) (past σ (t + 1)))
      --> pa : 0 ≤ a✝;  h : cell (N + 1) σ (a✝ + ↑n) = cell (N + 1) σ a✝
      --> e : ∀ s < a✝ + ↑n + ↑(N + 1), τ s = σ s;  per : ∀ (s : ℤ), a✝ - ↑(N + 1) ≤ s → τ (s + ↑n) = τ s
      --> k : ↑t < a✝ + ↑n
      --> a : -(z ^ (N + 1) * (6.4 * B)) ≤ R κ (past σ (↑t + 1)) (fut τ (↑t + 1)) - R κ (past σ (↑t + 1)) (fut σ (↑t + 1)) ∧ R κ (past σ (↑t + 1)) (fut τ (↑t + 1)) - R κ (past σ (↑t + 1)) (fut σ (↑t + 1)) ≤ z ^ (N + 1) * (6.4 * B)
      rw [Rs, past_congr (t := t + 1) fun s _ => e s (by omega)]
      --> ⊢ -η / 2 < R κ (past σ (↑t + 1)) (fut τ (↑t + 1))
      linarith [show 0 ≤ R _ _ _ from l.2 t]
    | ge t k ih =>
      --> k : t ≥ a + ↑n;  ih : ∀ k < t, 0 ≤ k → -η / 2 < Rs κ τ k
      refine fun _ => (ih (t - n) (by omega) (by omega)).trans_eq ((loc.R (fun i _ => ?_) _).trans (congrArg _ (funext fun i => ?_))) <;>
        exact (per _ (by omega)).symm.trans (congrArg τ (by omega))
  obtain ⟨x, lx, y⟩ := tip.realise (τ := τ) g (fun s k => (e s (by omega)).trans (l.1 s k)) fun m n k => by
    --> p : 0 < n✝;  h : cell (N + 1) σ (a + ↑n✝) = cell (N + 1) σ a;  e : ∀ s < a + ↑n✝ + ↑(N + 1), τ s = σ s
    --> per : ∀ (s : ℤ), a - ↑(N + 1) ≤ s → τ (s + ↑n✝) = τ s;  m : ℕ;  k : gb (fut τ (↑m + 1)) (n + 1) = true
    --> ⊢ -η < T κ (past τ (↑m + 1)) (fut τ (↑m + 1)) (n + 1)
    have := bd.split (past τ (m + 1)) (fut τ (m + 1)) (n + 1)
    --> this : R κ (past τ (↑m + 1)) (fut τ (↑m + 1)) = T κ (past τ (↑m + 1)) (fut τ (↑m + 1)) (n + 1) - z ^ (n + 1) * sg (gb (fut τ (↑m + 1)) (n + 1)) * Rn κ (past τ (↑m + 1)) (fut τ (↑m + 1)) (n + 1)
    rw [k, Rn_fut, ← Rs, sg_true] at this
    --> this : Rs κ τ ↑m = T κ (past τ (↑m + 1)) (fut τ (↑m + 1)) (n + 1) - z ^ (n + 1) * 1 * Rs κ τ (↑m + ↑(n + 1))
    nlinarith [adm m (by omega), adm (m + (n + 1 : ℕ)) (by omega), zp (n + 1), zp_le (n + 1)]
  --> x : ℤ → ℝ;  lx : Leg c x τ (-80);  y : ∀ (i : ℕ), 0 ≤ ys x τ 0 i
  obtain ⟨X, o, q, y⟩ := periodic_limit (lx.mono a) g lg p (fun s _ => per s (by omega)) fun t k => by
    --> t : ℤ;  k : a ≤ t  ⊢ γ (past τ t) ≤ yy c x τ t
    obtain ⟨i, rfl⟩ := Int.le.dest (pa.trans k)
    --> i : ℕ;  k : a ≤ 0 + ↑i  ⊢ γ (past τ (0 + ↑i)) ≤ yy c x τ (0 + ↑i)
    exact le_of_not_ge fun k => by linarith [(tip (lx.mono (0 + i - 80)) ((abs_of_nonneg (y i)).trans_le k)).1, adm (0 + i) (by omega)]
  --> X : ℤ → ℝ;  o : Orb X;  q : Function.Periodic X ↑n;  y : ∀ (t : ℤ), a ≤ t → 0 < yy c X τ t
  exact ⟨X, o, q, fun i k => (y (a + i) (by omega)).trans_eq (yy_congr fun s _ => e s (by omega))⟩

theorem lower_of {M} (tip : Tip κ γ η) (g : ∀ p, Gam p (γ p)) (lg : Loc 62 γ) (bd : Bdd κ B) (loc : Loc M κ) (pos : 0 < η)
    (top : 0 < κ fun _ => true) : -Real.log z ≤ value := by
  by_contra! h
  --> h : value < -Real.log z  ⊢ False
  have z0 := z_pos
  --> z0 : 0 < z
  obtain ⟨y, zy, h⟩ := exists_between ((Real.log_lt_iff_lt_exp z0).1 (lt_neg.1 h))
  --> y : ℝ;  zy : z < y;  h : y < Real.exp (-value)
  have y0 := z0.trans zy
  --> y0 : 0 < y
  have sum := summable_count y0 (lt_neg.1 ((Real.log_lt_iff_lt_exp y0).2 h))
  --> sum : Summable fun n => ↑(Problem.count n) * y ^ n
  lift y to NNReal using y0.le
  --> y : NNReal;  zy : z < ↑y;  h : ↑y < Real.exp (-value);  y0 : 0 < ↑y
  --> sum : Summable fun n => ↑(Problem.count n) * ↑y ^ n
  obtain ⟨_ | N, big, small⟩ := ((eventually_gt_atTop (M + 62)).and (z_small (half_pos pos) (6.4 * B))).exists
  --> big : M + 62 < 0;  small : z ^ 0 * (6.4 * B) < η / 2
  · omega
  --> N : ℕ;  big : M + 62 < N + 1;  small : z ^ (N + 1) * (6.4 * B) < η / 2
  have loops : Thin y (Loops (Lang κ) (N + 1)) := thin_iff.2 <| (sum.mul_left (2 ^ 62)).of_norm_bounded_eventually_nat <| by
    --> ⊢ ∀ᶠ (i : ℕ) in atTop, ‖↑(layer (Loops (Lang κ) (N + 1)) i).ncard * ↑y ^ i‖ ≤ 2 ^ 62 * (↑(Problem.count i) * ↑y ^ i)
    filter_upwards [eventually_gt_atTop 0] with n p
    --> n : ℕ;  p : 0 < n
    --> ⊢ ‖↑(layer (Loops (Lang κ) (N + 1)) n).ncard * ↑y ^ n‖ ≤ 2 ^ 62 * (↑(Problem.count n) * ↑y ^ n)
    rw [Real.norm_of_nonneg (by positivity), ← mul_assoc]
    --> ⊢ ↑(layer (Loops (Lang κ) (N + 1)) n).ncard * ↑y ^ n ≤ 2 ^ 62 * ↑(Problem.count n) * ↑y ^ n
    gcongr
    --> ⊢ ↑(layer (Loops (Lang κ) (N + 1)) n).ncard ≤ 2 ^ 62 * ↑(Problem.count n)
    exact_mod_cast count_loops p fun σ l a => tip.loop g lg bd loc.mono (by omega) small p l
  have B0 := top.trans_le (ahi (bd _))
  --> B0 : 0 < B
  obtain ⟨r, r0, hr⟩ : ∃ r, 0 < r ∧ κ (fun _ => true) = r + z * r := ⟨κ (fun _ => true) / (1 + z), by positivity, by field_simp⟩
  --> r : ℝ;  r0 : 0 < r;  hr : (κ fun x => true) = r + z * r
  obtain ⟨n, k⟩ := ((thin_iff.1 (thin_words loops (.range (2 ^ (N + 1 + (N + 1)))))).tendsto_atTop_zero.eventually_lt_const
    (show 0 < z ^ 4 * (z * r) / (7 * B) by positivity)).exists
  --> n : ℕ
  --> k : ↑(layer {w | ∃ σ ∈ Lang κ, ∃ a, 0 ≤ a ∧ ∃ n, (∀ i < n, cell (N + 1) σ (a + ↑i) ∈ Finset.range (2 ^ (N + 1 + (N + 1)))) ∧ seg σ a n = w} n).ncard * ↑y ^ n < z ^ 4 * (z * r) / (7 * B)
  generalize hW : layer _ n = W at k
  --> W : Set (List Bool)
  --> hW : layer {w | ∃ σ ∈ Lang κ, ∃ a, 0 ≤ a ∧ ∃ n, (∀ i < n, cell (N + 1) σ (a + ↑i) ∈ Finset.range (2 ^ (N + 1 + (N + 1)))) ∧ seg σ a n = w} n = W
  --> k : ↑W.ncard * ↑y ^ n < z ^ 4 * (z * r) / (7 * B)
  have (j) (l : j ≤ W.ncard) := tip.lang g bd pos hr (e := j * z ^ n * (7 * B)) (by
    --> j : ℕ;  l : j ≤ W.ncard  ⊢ |↑j * z ^ n * (7 * B)| ≤ z ^ 4 * (z * r)
    rw [abs_of_nonneg (by positivity), ← le_div_iff₀ (by positivity)]; /-> ⊢ ↑j * z ^ n ≤ z ^ 4 * (z * r) / (7 * B) -/ exact le_trans (by gcongr) k.le)
  --> this : ∀ j ≤ W.ncard, ∃ σ ∈ Lang κ, R κ (fun x => true) (fut σ 0) = r + ↑j * z ^ n * (7 * B)
  choose! σ l e using this
  --> σ : ℕ → ℤ → Bool;  l : ∀ j ≤ W.ncard, σ j ∈ Lang κ
  --> e : ∀ j ≤ W.ncard, R κ (fun x => true) (fut (σ j) 0) = r + ↑j * z ^ n * (7 * B)
  refine absurd (Set.ncard_le_ncard_of_injOn (s := .Iic W.ncard) (t := W) (fun j => seg (σ j) 0 n) (fun j k => ?_)
    (fun i a j b h => ?_) (hW ▸ layer_finite _ _)) (by simp)
  --> j : ℕ;  k : j ∈ Set.Iic W.ncard  ⊢ seg (σ j) 0 n ∈ W
  · rw [← hW]; /-> ⊢ seg (σ j) 0 n ∈ layer {w | ∃ σ ∈ Lang κ, ∃ a, 0 ≤ a ∧ ∃ n, (∀ i < n, cell (N + 1) σ (a + ↑i) ∈ Finset.range (2 ^ (N + 1 + (N + 1)))) ∧ seg σ a n = w} n -/ exact ⟨⟨_, l j k, 0, le_rfl, n, fun _ _ => Finset.mem_range.2 (fk_lt _ _), rfl⟩, seg_length⟩
  --> i : ℕ;  a : i ∈ Set.Iic W.ncard;  j : ℕ;  b : j ∈ Set.Iic W.ncard
  --> h : (fun j => seg (σ j) 0 n) i = (fun j => seg (σ j) 0 n) j  ⊢ i = j
  have := abs_le.1 (bd.agree (seg_eq.1 h) fun _ => true)
  --> this : -(z ^ (n + 1) * (6.4 * B)) ≤ R κ (fun x => true) (fut (σ i) 0) - R κ (fun x => true) (fut (σ j) 0) ∧ R κ (fun x => true) (fut (σ i) 0) - R κ (fun x => true) (fut (σ j) 0) ≤ z ^ (n + 1) * (6.4 * B)
  rw [e i a, e j b, pow_succ] at this
  --> this : -(z ^ n * z * (6.4 * B)) ≤ r + ↑i * z ^ n * (7 * B) - (r + ↑j * z ^ n * (7 * B)) ∧ r + ↑i * z ^ n * (7 * B) - (r + ↑j * z ^ n * (7 * B)) ≤ z ^ n * z * (6.4 * B)
  have p := mul_pos (zp n) B0
  --> p : 0 < z ^ n * B
  have : i < j + 1 ∧ j < i + 1 := by rify; /-> ⊢ ↑i < ↑j + 1 ∧ ↑j < ↑i + 1 -/ constructor <;> nlinarith only [this, p, z_lt]
  omega

end
end H
end

section -- H.Spot
/-! The random allowances can't hide much. -/
namespace H
open Numerics Fx MeasureTheory ProbabilityTheory Chance Real
noncomputable section

theorem one_trial (v : ℝ) : ∃ f : ℝ → ℝ, Measurable f ∧ (∀ U, f U ≤ 1 ∧ v - ⌈v - min (-U.log) 4 / 16⌉ ≤ f U) ∧ ∀ j, mgf (f ∘ (uniform · j)) law 15.984375 ≤ 1 := by
  have e := Int.floor_add_fract v; have d0 := Int.fract_nonneg v; have d1 := Int.fract_lt_one v
  --> e : ↑⌊v⌋ + Int.fract v = v;  d0 : 0 ≤ Int.fract v;  d1 : Int.fract v < 1
  generalize Int.fract v = d at *
  --> d : ℝ;  e : ↑⌊v⌋ + d = v;  d0 : 0 ≤ d;  d1 : d < 1
  let a := if d ≤ 1 / 4 then exp (-16 * d) else 0
  refine ⟨fun U => if U ≤ a then d else d - 1, .ite measurableSet_Iic measurable_const measurable_const, fun U => ?_, fun j => ?_⟩
  --> U : ℝ
  --> ⊢ (fun U => if U ≤ a then d else d - 1) U ≤ 1 ∧ v - ↑⌈v - min (-log U) 4 / 16⌉ ≤ (fun U => if U ≤ a then d else d - 1) U
  · have c (n : ℤ) {x : ℝ} (h : n - 1 < x) : (n : ℝ) ≤ ⌈x⌉ := mod_cast Int.le_ceil_iff.2 h
    have m := min_le_right (-U.log) 4
    --> m : min (-log U) 4 ≤ 4
    dsimp only; split_ifs with k <;> refine ⟨by linarith, ?_⟩
    --> k : U ≤ a  ⊢ v - ↑⌈v - min (-log U) 4 / 16⌉ ≤ d
    · grw [← c ⌊v⌋] <;> linarith
    --> k : ¬U ≤ a  ⊢ v - ↑⌈v - min (-log U) 4 / 16⌉ ≤ d - 1
    grw [← c (⌊v⌋ + 1)] <;> push_cast; /-> ⊢ v - (↑⌊v⌋ + 1) ≤ d - 1 -/ linarith
    --> ⊢ ↑⌊v⌋ + 1 - 1 < v - min (-log U) 4 / 16
    simp only [a, not_le] at k; split_ifs at k
    --> h✝ : d ≤ 1 / 4;  k : rexp (-16 * d) < U
    exacts [by linarith [(lt_log_iff_exp_lt ((exp_pos _).trans k)).2 k, min_le_left (-U.log) 4], by linarith]
  --> j : ℕ  ⊢ mgf ((fun U => if U ≤ a then d else d - 1) ∘ fun x => uniform x j) law 15.984375 ≤ 1
  have a0 : 0 ≤ a := by positivity
  have m := measurable_uniform j (measurableSet_Iic (a := a))
  --> m : MeasurableSet ((fun x => uniform x j) ⁻¹' Set.Iic a)
  have le : law.real ((uniform · j) ⁻¹' Set.Iic a) ≤ a := by
    rw [(law_uniform j).measureReal_preimage measurableSet_Iic.nullMeasurableSet, measureReal_restrict_apply measurableSet_Iic]
    --> ⊢ ℙ.real (Set.Iic a ∩ Set.Icc 0 1) ≤ a
    exact (measureReal_mono (s₂ := Set.Icc 0 a) (by grind) (by simp)).trans (by simpa)
  trans ∫ w, ((uniform · j) ⁻¹' Set.Iic a).indicator (fun _ => exp (15.984375 * d) - exp (15.984375 * (d - 1))) w + exp (15.984375 * (d - 1)) ∂law
  --> ⊢ … ≤ ∫ (w : Draw), ((fun x => uniform x j) ⁻¹' Set.Iic a).indicator (fun x => rexp (15.984375 * d) - rexp (15.984375 * (d - 1))) w + rexp (15.984375 * (d - 1)) ∂law
  · exact le_of_eq (congrArg (integral law) (funext fun w => by by_cases k : uniform w j ≤ a <;> simp [k]))
  --> ⊢ ∫ (w : Draw), ((fun x => uniform x j) ⁻¹' Set.Iic a).indicator (fun x => rexp (15.984375 * d) - rexp (15.984375 * (d - 1))) w + rexp (15.984375 * (d - 1)) ∂law ≤ 1
  rw [integral_add ((integrable_const _).indicator m) (integrable_const _), integral_indicator_const _ m, integral_const, probReal_univ, one_smul, smul_eq_mul]
  --> ⊢ law.real … * (rexp (15.984375 * d) - rexp (15.984375 * (d - 1))) + rexp (15.984375 * (d - 1)) ≤ 1
  grw [le]; swap; simp; /-> ⊢ 15.984375 * (d - 1) ≤ 15.984375 * d -/ norm_num
  --> ⊢ a * (rexp (15.984375 * d) - rexp (15.984375 * (d - 1))) + rexp (15.984375 * (d - 1)) ≤ 1
  simp only [a]; split_ifs with k; swap; simp; /-> k : ¬d ≤ 1 / 4  ⊢ 15.984375 * (d - 1) ≤ 0 -/ linarith
  --> k : d ≤ 1 / 4
  --> ⊢ rexp (-16 * d) * (rexp (15.984375 * d) - rexp (15.984375 * (d - 1))) + rexp (15.984375 * (d - 1)) ≤ 1
  have p : exp (-16 * d) * exp (15.984375 * d) ≤ 1 - d / 128 := le_of_mul_le_mul_right (by
    --> ⊢ rexp (-16 * d) * rexp (15.984375 * d) * rexp (d * (1 / 64)) ≤ (1 - d / 128) * rexp (d * (1 / 64))
    simp only [← exp_add]; ring_nf; rw [exp_zero]; nlinarith [add_one_le_exp (d * (1 / 64))]) (exp_pos (d * (1 / 64)))
  have q : exp (15.984375 * (d - 1)) ≤ (1 / 2) ^ 11 := by grw [← exp_neg_one_lt_half, ← exp_nat_mul, exp_le_exp]; push_cast; /-> ⊢ 15.984375 * (d - 1) ≤ 11 * -1 -/ linarith
  nlinarith only [p, q, d0, add_one_le_exp (-16 * d), exp_pos (15.984375 * (d - 1))]

theorem trials (v : ℕ → ℝ) (s : Finset ℕ) : law.real {d | 1.2992 ≤ ∑ u ∈ s, (v u - ⌈v u - min (-(uniform d u).log) 4 / 16⌉)} ≤ 1 / 10 ^ 9 := by
  choose f m h le using fun u => one_trial (v u)
  --> f : ℕ → ℝ → ℝ;  m : ∀ (u : ℕ), Measurable (f u)
  --> h : ∀ (u : ℕ) (U : ℝ), f u U ≤ 1 ∧ v u - ↑⌈v u - min (-log U) 4 / 16⌉ ≤ f u U
  --> le : ∀ (u j : ℕ), mgf (f u ∘ fun x => uniform x j) law 15.984375 ≤ 1
  have ind := indep_uniform.comp f m; replace m (u) := (m u).comp (measurable_uniform u)
  --> ind : iIndepFun (fun i => f i ∘ fun d => uniform d i) law
  --> m : ∀ (u : ℕ), Measurable (f u ∘ fun x => uniform x u)
  refine le_trans (measureReal_mono fun d k => ?_) ((measure_ge_le_exp_mul_mgf (t := 15.984375) 1.2992 (by norm_num) (ind.integrable_exp_mul_sum (s := s) m fun u _ =>
    integrable_exp_mul_of_le _ 1 (by norm_num) (m u).aemeasurable (ae_of_all _ fun _ => (h u _).1))).trans ?_)
  --> d : Draw;  k : d ∈ {d | 1.2992 ≤ ∑ u ∈ s, (v u - ↑⌈v u - min (-log (uniform d u)) 4 / 16⌉)}
  --> ⊢ d ∈ {ω | 1.2992 ≤ (∑ i ∈ s, f i ∘ fun d => uniform d i) ω}
  · exact le_trans k ((Finset.sum_le_sum fun u _ => (h u _).2).trans (by simp))
  --> ⊢ rexp (-15.984375 * 1.2992) * mgf (∑ i ∈ s, f i ∘ fun d => uniform d i) law 15.984375 ≤ 1 / 10 ^ 9
  rw [ind.mgf_sum m]; grw [Finset.prod_le_one (fun _ _ => mgf_nonneg) fun u _ => le u u]
  --> ⊢ rexp (-15.984375 * 1.2992) * 1 ≤ 1 / 10 ^ 9
  rw [mul_one, ← le_log_iff_exp_le (by simp), show (1 / 10 ^ 9 : ℝ) = (2 ^ 30 * (10 ^ 9 / 2 ^ 30))⁻¹ by norm_num, log_inv, log_mul (by simp) (by simp), log_pow]
  --> ⊢ -15.984375 * 1.2992 ≤ -(↑30 * log 2 + log (10 ^ 9 / 2 ^ 30))
  push_cast; /-> ⊢ -15.984375 * 1.2992 ≤ -(30 * log 2 + log (10 ^ 9 / 2 ^ 30)) -/ linarith [log_two_lt_d9, log_le_sub_one_of_pos (x := 10 ^ 9 / 2 ^ 30) (by simp)]

theorem has_levels (h : Facts) : ∃ lv : ℕ → ℕ,
    ∑ u ∈ .range NU, (if wideH u = 0 then 0 else unitCost u (lv u) (gamUnit u)) ≤ budget := by
  let v (u t) := unitCost u t (gamUnit u) / period - residue u + 1
  choose lv _ best using fun u => (Finset.Iic 320).exists_min_image (v u) (by simp)
  --> lv : ℕ → ℕ;  h✝ : ∀ (u : ℕ), lv u ∈ Finset.Iic 320
  --> best : ∀ (u x' : ℕ), x' ∈ Finset.Iic 320 → v u (lv u) ≤ v u x'
  have le (u n t X) (l : t ≤ 320) : ⌈v u (lv u) - X / 16⌉ ≤ attempt n u t X (gamUnit u) := by
    induction n using fuel generalizing t with | _ n ih => ?_
    --> ih : n ≠ 0 → ∀ t ≤ 320, ↑⌈v u (lv u) - X / 16⌉ ≤ attempt (n - 1) u t X (gamUnit u)
    have b : _ ≤ _ + _ := best u t (by simpa)
    --> b : v u (lv u) ≤ unitCost u t (gamUnit u) / period - residue u + 1
    rw [attempt]; split_ifs with k c
    --> k : n = 0  ⊢ ↑⌈v u (lv u) - X / 16⌉ ≤ unitCost u t (gamUnit u) / period - residue u - X / 16 + 1 + 1
    exacts [(Int.ceil_lt_add_one _).le.trans (by linarith), mod_cast Int.ceil_le.2 (by push_cast; linarith [c.1]), ih k _ (by omega), ih k _ (by omega)]
  refine ⟨lv, not_lt.1 fun k => ?_⟩
  --> k : budget < ∑ u ∈ Finset.range NU, if wideH u = 0 then 0 else unitCost u (lv u) (gamUnit u)  ⊢ False
  unfold Facts at h; repeat replace h := @And.right _ (_ ∧ _) h
  --> h : 1 / 10 ^ 9 < law.real {d | Passes d} ∧ True
  refine h.1.not_ge (le_trans (measureReal_mono fun d ⟨⟨p, _, s⟩, _⟩ => ?_) (trials (fun u => v u (lv u)) {u ∈ .range NU | ¬wideH u = 0}))
  --> d : Draw;  x✝ : d ∈ {d | Passes d};  p : 0 < period;  left✝ : NU ≤ 16777216
  --> s : tally d + 1.2992 ≤ budget / period;  right✝ : True
  --> ⊢ d ∈ {d | 1.2992 ≤ ∑ u ∈ Finset.range NU with ¬wideH u = 0, (v u (lv u) - ↑⌈v u (lv u) - min (-log (uniform d u)) 4 / 16⌉)}
  replace k := s.trans (div_le_div_of_nonneg_right k.le p.le)
  --> k : tally d + 1.2992 ≤ (∑ u ∈ Finset.range NU, if wideH u = 0 then 0 else unitCost u (lv u) (gamUnit u)) / period
  simp only [tally] at k; rw [← le_sub_iff_add_le', Finset.sum_div, ← Finset.sum_sub_distrib] at k
  --> k : 1.2992 ≤ ∑ x ∈ Finset.range NU, ((if wideH x = 0 then 0 else unitCost x (lv x) (gamUnit x)) / period - trial x (uniform d x))
  refine k.trans (le_of_le_of_eq (Finset.sum_le_sum fun u _ => ?_) (Finset.sum_filter ..).symm)
  --> u : ℕ;  x✝ : u ∈ Finset.range NU
  --> ⊢ (if wideH u = 0 then 0 else unitCost u (lv u) (gamUnit u)) / period - trial u (uniform d u) ≤ if ¬wideH u = 0 then v u (lv u) - … else 0
  rw [trial]; split_ifs; /-> h✝ : wideH u = 0  ⊢ 0 / period - 0 ≤ 0 -/ simp
  --> h✝ : ¬wideH u = 0
  --> ⊢ unitCost u (lv u) (gamUnit u) / period - (attempt top248 u (min (Numerics.level u (floor 7 (√√(min (-log (uniform d u)) 4) * 135 / 2))) 320) (min (-log (uniform d u)) 4) (gamUnit u) + residue u - 1) ≤ …
  grw [← le _ _ _ _ (by omega)]; simp only [v]; /-> ⊢ … - (↑⌈unitCost u (lv u) (gamUnit u) / period - residue u + 1 - min (-log (uniform d u)) 4 / 16⌉ + residue u - 1) ≤ unitCost u (lv u) (gamUnit u) / period - residue u + 1 - ↑⌈unitCost u (lv u) (gamUnit u) / period - residue u + 1 - min (-log (uniform d u)) 4 / 16⌉ -/ linarith only

end
end H
end

section -- H.Main
/-! The corrected model gives the bounds. -/
namespace H
open Numerics Fx
noncomputable section
variable [Checked] {p f : Seq} {k : Seq → ℝ} {n : ℕ} {b : Bool} {v : ℝ} {x : ℤ → ℝ} {σ : ℤ → Bool} {t : ℤ}

theorem T_plus (κ k q f n) : T (κ + k) q f n = T κ q f n + T k q f n := by simp [T, term, mul_add, Finset.sum_add_distrib]; /-> ⊢ -∑ x ∈ Finset.range n, z ^ x * sg (gb f x) * k (app f x q) + -∑ x ∈ Finset.range n, z ^ x * sg (gb f x) * κ (app f x q) = -∑ x ∈ Finset.range n, z ^ x * sg (gb f x) * κ (app f x q) + -∑ x ∈ Finset.range n, z ^ x * sg (gb f x) * k (app f x q) -/ ring

theorem Bdd.close (h : Bdd k (gain * sizeW)) (a : Agree n f (K p)) (l : n ≤ len p) (b) : |H.R k (cons b p) f - Dk k (cons b p)| ≤ z ^ n * (4.36 * gain * sizeW) ∧
    ∀ m ≥ n, |T k (cons b p) f (m + 1) - Dk k (cons b p)| ≤ z ^ n * (4.36 * gain * sizeW) := by
  replace a := a.trans ((tip_agree p).symm.mono l)
  --> a : Agree n f (tip p)
  have := mul_le_mul_of_nonneg_left Rate.hi.le (mul_nonneg (zp n).le h.nonneg); have pos := mul_nonneg (zp n).le h.nonneg
  --> this : z ^ n * (↑gain * sizeW) * z ≤ z ^ n * (↑gain * sizeW) * 0.681
  --> pos : 0 ≤ z ^ n * (↑gain * sizeW)
  refine ⟨(h.agree a _).trans ?_, fun m l => ale (aeq (asub (h.T_near (cons b p) f (Nat.add_le_add_right l 1)) (h.near (cons b p) (tip p) (n + 1))) (by simp [a.T, Dk])) ?_⟩ <;>
    rw [pow_succ] <;> linarith

theorem scales_at (n : ℕ) : 0 < z ^ n * (gain * sizeW) ∧ 0 < z ^ n * sizeE ∧ z ^ (n + 1) * sizeE ≤ z ^ n * sizeE ∧
    z ^ n * (8.8 * gain * sizeW + 44 * sizeE) ≤ z ^ n / 2 ^ 56 := by
  have s := scales; have e : 0 < sizeE := by linarith
  --> s : 1 / 2 ^ 80 ≤ sizeW ∧ 4 * sizeW ≤ sizeE ∧ sizeW ≤ ↑gain * sizeW ∧ slack = 4.4 * ↑gain * sizeW + 22 * sizeE ∧ 0 < slack ∧ 2 * slack ≤ 1 / 2 ^ 56
  exact ⟨mul_pos (zp n) (by linarith), mul_pos (zp n) e, by grw [z_anti n.le_succ], by rw [div_eq_mul_inv]; /-> ⊢ z ^ n * (8.8 * ↑gain * sizeW + 44 * sizeE) ≤ z ^ n * (2 ^ 56)⁻¹ -/ exact mul_le_mul_of_nonneg_left (by linarith) (zp n).le⟩

def eta : ℝ := z ^ 147 * (gain * sizeW) / 25
theorem scales_len (p) : 0 < eta ∧ eta ≤ z ^ len p * (gain * sizeW) / 25 ∧ z ^ len p / 2 ^ 56 ≤ sizeW / 1000 := by
  have ⟨a, b, _⟩ := len_ok p; have s := scales; have := z_pos; have : 0 < sizeW := by linarith
  --> a : 80 ≤ len p;  b : len p ≤ 147;  right✝ : bDep p ≤ 53 ∧ Agree (len p) (kSeq (ext 0 (bNode p))) (K p)
  --> s : 1 / 2 ^ 80 ≤ sizeW ∧ 4 * sizeW ≤ sizeE ∧ sizeW ≤ ↑gain * sizeW ∧ slack = 4.4 * ↑gain * sizeW + 22 * sizeE ∧ 0 < slack ∧ 2 * slack ≤ 1 / 2 ^ 56
  exact ⟨div_pos (scales_at _).1 (by simp), by grw [eta, z_anti b], by grw [z_anti a, Rate.hi, ← s.1]; /-> ⊢ 0.681 ^ 80 / 2 ^ 56 ≤ 1 / 2 ^ 80 / 1000 -/ norm_num⟩

theorem Under.floor (u : Under b p v) (h : Bdd k (gain * sizeW)) {w} (l : w ≤ v + Dk k (cons b p) - z ^ len p * (4.36 * gain * sizeW)) : Floor (kap + k) sizeE b p w := fun n m e => by
  --> ⊢ w + z ^ (n + 1) * sizeE ≤ T (kap + k) (cons b p) (K p) (n + 1)
  have u : _ ≤ T kap _ (K p) _ := u n m e
  --> u : v + z ^ n / 2 ^ 56 ≤ T kap (cons b p) (K p) (n + 1)
  rw [T_plus]; have := scales_at n; have := (scales_at (len p)).1
  --> this✝ : 0 < z ^ n * (↑gain * sizeW) ∧ 0 < z ^ n * sizeE ∧ z ^ (n + 1) * sizeE ≤ z ^ n * sizeE ∧ z ^ n * (8.8 * ↑gain * sizeW + 44 * sizeE) ≤ z ^ n / 2 ^ 56
  --> this : 0 < z ^ len p * (↑gain * sizeW)
  --> ⊢ w + z ^ (n + 1) * sizeE ≤ T kap (cons b p) (K p) (n + 1) + T k (cons b p) (K p) (n + 1)
  rcases le_total n (len p) with m | m
  --> m : n ≤ len p
  exacts [by linarith [abs_le.1 ((h.close .rfl m b).2 n le_rfl)], by linarith [abs_le.1 ((h.close .rfl le_rfl b).2 n m)]]

theorem Pt.ceil (h : Pt p x σ t) (y : |x t - cut p| ≤ gam p) (l : n < len p) (e : gb (K p) (n + 1) = false) (b) :
    T kap (cons b p) (K p) (n + 1) + z ^ n / 2 ^ 56 + spilt p ≤ R kap (cons b p) (fut σ (t + 1)) := by
  have ⟨a, c⟩ := h.tubes.1
  --> a : home (un p) = leaf p;  c : wideH (un p) ≠ 0
  have d := (edge_ok (b := b) a (.inr c)).2.2.2 n (cutOff_eq a c ▸ l) e; have f := (h.rest y false).2.2
  --> d : sg false * top b p + scaled p (Numerics.rest (un p) false.toNat) + spilt p + z ^ n / 2 ^ 56 ≤ sg false * psum b p n
  --> f : sg false * beyondTop p (fut σ (t + 1)) ≤ scaled p (Numerics.rest (un p) false.toNat)
  rw [sg_false] at d f; change psum b p n + _ + _ ≤ _; /-> d : -1 * top b p + scaled p (Numerics.rest (un p) false.toNat) + spilt p + z ^ n / 2 ^ 56 ≤ -1 * psum b p n;  f : -1 * beyondTop p (fut σ (t + 1)) ≤ scaled p (Numerics.rest (un p) false.toNat)  ⊢ psum b p n + z ^ n / 2 ^ 56 + spilt p ≤ R kap (cons b p) (fut σ (t + 1)) -/ linarith [h.R_eq b]

theorem Alive.padding (h : Alive p) : padding (un p) = (4.4 * gain * sizeW + 22 * sizeE) * z ^ len p + spilt p ∧ 0 ≤ spilt p := cutOff_eq h.1 h.2 ▸ padding_eq p

theorem fine {P : Seq → Prop} (loc : Loc 81 k) (h : Bdd k (gain * sizeW)) (d : Bdd (Dk k) sizeW)
    (sol : ∀ b {p v}, P p → Val true p v → padding (un p) - (sg true * top b p + v) ≤ Dk k (cons b p)) : Fine (kap + k) gam P sizeE eta := by
  have s := scales
  --> s : 1 / 2 ^ 80 ≤ sizeW ∧ 4 * sizeW ≤ sizeE ∧ sizeW ≤ ↑gain * sizeW ∧ slack = 4.4 * ↑gain * sizeW + 22 * sizeE ∧ 0 < slack ∧ 2 * slack ≤ 1 / 2 ^ 56
  have val {p v} (h : Val true p v) (b) {w} (e : w = top b p + v - spilt p + Dk k (cons b p) - z ^ len p * (4.36 * gain * sizeW)) :
      -sizeE / 2 ≤ w ∧ (P p → eta + z ^ len p * (22 * sizeE) ≤ w) := by
    have a := ahi (h.small b); have := h.1.padding; have := scales_at (len p); rw [sg_true] at a sol
    --> sol : ∀ (b : Bool) {p : Seq} {v : ℝ}, P p → Val true p v → padding (un p) - (1 * top b p + v) ≤ Dk k (cons b p)
    --> a : padding (un p) - (1 * top b p + v) ≤ sizeW
    --> this✝ : padding (un p) = (4.4 * ↑gain * sizeW + 22 * sizeE) * z ^ len p + spilt p ∧ 0 ≤ spilt p
    --> this : 0 < z ^ len p * (↑gain * sizeW) ∧ 0 < z ^ len p * sizeE ∧ z ^ (len p + 1) * sizeE ≤ z ^ len p * sizeE ∧ z ^ len p * (8.8 * ↑gain * sizeW + 44 * sizeE) ≤ z ^ len p / 2 ^ 56
    exact ⟨by linarith [abs_le.1 (d (cons b p))], fun k => by linarith [sol b k h, scales_len p]⟩
  refine ⟨fun q => ale (aadd (kap_bdd q) (h q)) (by linarith), fun p q a => congrArg₂ (· + ·) (kap_loc a.mono) (loc a), gam_ok, by linarith,
    fun q => by dsimp; linarith [kap_mem q, abs_le.1 (h q)], fun {x σ t} l y => ?_, fun b p => ?_, fun {x σ t} l y dp => ?_⟩
  --> x : ℤ → ℝ;  σ : ℤ → Bool;  t : ℤ;  l : Leg c x σ t;  y : yy c x σ t ≤ tol
  --> ⊢ Rs (kap + k) σ t ≤ 0.9 * sizeE
  · have pt : Pt _ x σ t := ⟨l, rfl, abs_yy (c := cut) ▸ abs_le.2 ⟨(l.ok t).2, y⟩⟩
    --> pt : Pt (past σ t) x σ t
    rw [Rs, past_succ, kap_bdd.R_add h, pt.R_eq]; generalize past σ t = p, σ t = b at pt ⊢
    --> p : Seq;  b : Bool;  pt : Pt p x σ t
    --> ⊢ top b p + beyondTop p (fut σ (t + 1)) + R k (cons b p) (fut σ (t + 1)) ≤ 0.9 * sizeE
    have ⟨r, k, _, ag, _, le⟩ := pt.wide; have ⟨a, c⟩ := pt.tubes.1
    --> loc : Loc 81 k✝;  h : Bdd k✝ (↑gain * sizeW);  d : Bdd (Dk k✝) sizeW
    --> sol : ∀ (b : Bool) {p : Seq} {v : ℝ}, P p → Val true p v → … ≤ Dk k✝ (cons b p)
    --> val : ∀ {p : Seq} {v : ℝ}, Val true p v → ∀ (b : Bool) {w : ℝ}, w = top b p + v - spilt p + Dk k✝ (cons b p) - z ^ len p * (4.36 * ↑gain * sizeW) → …
    --> r : ℕ;  k : zoneOk (un p) r ≠ 0;  left✝¹ : wideV (un p) ≠ 0
    --> ag : Agree (cutOff (un p)) (fut σ (t + 1)) (kSeq (un p))
    --> left✝ : Reach cut x σ t (t + ↑(cutOff (un p)) + 1)
    --> le : sg true * beyondTop p (fut σ (t + 1)) ≤ scaled p r;  a : home (un p) = leaf p
    --> c : wideH (un p) ≠ 0
    --> ⊢ top b p + beyondTop p (fut σ (t + 1)) + R k✝ (cons b p) (fut σ (t + 1)) ≤ 0.9 * sizeE
    have e := abs_le.1 ((edge_ok (b := b) a (.inl rfl)).2.1 r); rw [sg_true] at e le
    --> le : 1 * beyondTop p (fut σ (t + 1)) ≤ scaled p r
    --> e : -(10 / 2 ^ 140) ≤ edge (un p) b.toNat true.toNat r - (1 * top b p + scaled p r) ∧ edge (un p) b.toNat true.toNat r - (1 * top b p + scaled p r) ≤ 10 / 2 ^ 140
    have : edge (un p) b.toNat true.toNat r + sizeW < 0.89 * sizeE := lt_of_le_of_lt (by cases b <;> simp) (chk k).2
    linarith [ahi (h.close ag (cutOff_eq a c).le b).1, ahi (d (cons b p)), scales_at (cutOff (un p)), cutOff_eq a c ▸ scales_len p]
  --> b : Bool;  p : Seq  ⊢ ∃ v, Floor (kap + k) sizeE b p v ∧ -sizeE / 2 ≤ v ∧ (P p → eta ≤ v)
  · have := scales_at (len p)
    --> this : 0 < z ^ len p * (↑gain * sizeW) ∧ 0 < z ^ len p * sizeE ∧ z ^ (len p + 1) * sizeE ≤ z ^ len p * sizeE ∧ z ^ len p * (8.8 * ↑gain * sizeW + 44 * sizeE) ≤ z ^ len p / 2 ^ 56
    by_cases a : Alive p
    --> a : Alive p
    · exact ⟨_, (under_home a.1 b).floor h le_rfl, (val ⟨a, .inl rfl⟩ b rfl).imp_right fun k g => by linarith [k g]⟩
    --> a : ¬Alive p
    refine ⟨_, (under_dead a b).floor h le_rfl, ?_, fun _ => ?_⟩ <;> linarith [abs_le.1 (d (cons b p)), scales_len p]
  --> x : ℤ → ℝ;  σ : ℤ → Bool;  t : ℤ;  l : Leg c x σ t;  y : |yy c x σ t| ≤ gam (past σ t);  dp : Deep x t
  --> ⊢ ∃ e ≥ 0, ∃ J ∈ Set.Icc 10 248, ∀ (b : Bool) (v : ℝ), v = R (kap + k) (cons b (past σ t)) (fut σ (t + 1)) - e → Floor (kap + k) sizeE b (past σ t) v ∧ Ceil (kap + k) sizeE b (past σ t) J v ∧ -sizeE / 2 ≤ v ∧ (P (past σ t) → eta + z ^ J * (22 * sizeE) ≤ v)
  rw [abs_yy] at y
  --> y : |x t - c (past σ t)| ≤ gam (past σ t)
  have pt : Pt _ x σ t := ⟨l, rfl, y.trans (gam_mem _).2.2⟩
  --> pt : Pt (past σ t) x σ t
  generalize past σ t = p at pt y ⊢
  --> p : Seq;  pt : Pt p x σ t;  y : |x t - c p| ≤ gam p
  --> ⊢ ∃ e ≥ 0, ∃ J ∈ Set.Icc 10 248, ∀ (b : Bool) (v : ℝ), v = R (kap + k) (cons b p) (fut σ (t + 1)) - e → Floor (kap + k) sizeE b p v ∧ Ceil (kap + k) sizeE b p J v ∧ -sizeE / 2 ≤ v ∧ (P p → eta + z ^ J * (22 * sizeE) ≤ v)
  have ⟨ag, _, le⟩ := pt.rest y true; have a := pt.tubes.1; have ⟨_, _, _⟩ := len_ok p
  --> ag : Agree (cutOff (un p)) (fut σ (t + 1)) (kSeq (un p))
  --> left✝² : Reach cut x σ t (t + ↑(cutOff (un p)) + 1)
  --> le : sg true * beyondTop p (fut σ (t + 1)) ≤ scaled p (rest (un p) true.toNat);  a : Alive p
  --> left✝¹ : 80 ≤ len p;  left✝ : len p ≤ 147
  --> right✝ : bDep p ≤ 53 ∧ Agree (len p) (kSeq (ext 0 (bNode p))) (K p)
  rw [cutOff_eq a.1 a.2] at ag; rw [sg_true] at le
  --> ag : Agree (len p) (fut σ (t + 1)) (kSeq (un p))
  --> le : 1 * beyondTop p (fut σ (t + 1)) ≤ scaled p (rest (un p) true.toNat)
  refine ⟨R k (cons true p) (fut σ (t + 1)) - Dk k (cons true p) + z ^ len p * (4.36 * gain * sizeW) + spilt p,
    by linarith [abs_le.1 (h.close ag le_rfl true).1, a.padding], len p, by constructor <;> omega, fun b v e => ?_⟩
  --> b : Bool;  v : ℝ
  --> e : v = R (kap + k) (cons b p) (fut σ (t + 1)) - (R k (cons true p) (fut σ (t + 1)) - Dk k (cons true p) + z ^ len p * (4.36 * ↑gain * sizeW) + spilt p)
  --> ⊢ Floor (kap + k) sizeE b p v ∧ Ceil (kap + k) sizeE b p (len p) v ∧ -sizeE / 2 ≤ v ∧ (P p → eta + z ^ len p * (22 * sizeE) ≤ v)
  have fl : _ - Dk k (cons b p) = _ - Dk k (cons true p) := (loc.mono (m := len p + 1)).flip h (ag.trans (tip_agree p).symm) _ _
  --> fl : R k (cons b p) (fut σ (t + 1)) - Dk k (cons b p) = R k (cons true p) (fut σ (t + 1)) - Dk k (cons true p)
  rw [kap_bdd.R_add h, ← fl] at e; have r := pt.R_eq b
  --> e : v = R kap (cons b p) (fut σ (t + 1)) + R k (cons b p) (fut σ (t + 1)) - (R k (cons b p) (fut σ (t + 1)) - Dk k (cons b p) + z ^ len p * (4.36 * ↑gain * sizeW) + spilt p)
  --> r : R kap (cons b p) (fut σ (t + 1)) = top b p + beyondTop p (fut σ (t + 1))
  refine ⟨(under_home a.1 b).floor h (by linarith), fun n l g => ?_, val ⟨a, .inr ⟨_, ⟨x, σ, t, pt, y, dp, rfl⟩, rfl⟩⟩ b (by rw [sg_true]; /-> ⊢ v = top b p + 1 * beyondTop p (fut σ (t + 1)) - spilt p + Dk k (cons b p) - z ^ len p * (4.36 * ↑gain * sizeW) -/ linarith)⟩
  --> n : ℕ;  l : n < len p;  g : gb (K p) (n + 1) = false
  --> ⊢ T (kap + k) (cons b p) (K p) (n + 1) + z ^ (n + 1) * (22 * sizeE) ≤ v
  rw [T_plus]; /-> ⊢ T kap (cons b p) (K p) (n + 1) + T k (cons b p) (K p) (n + 1) + z ^ (n + 1) * (22 * sizeE) ≤ v -/ linarith only [e, pt.ceil y l g b, ahi ((h.close .rfl l.le b).2 n le_rfl), scales_at n, mul_le_mul_of_nonneg_right (z_anti l.le) h.nonneg]

theorem tip_ok (h : Bdd k (gain * sizeW)) (sol : ∀ b {p v}, Adm p → Val false p v → padding (un p) - (sg false * top b p + v) ≤ -Dk k (cons b p)) : Tip (kap + k) gam eta := by
  intro x σ t l y
  --> x : ℤ → ℝ;  σ : ℤ → Bool;  t : ℤ;  l : Leg c x σ (t - 80);  y : |yy c x σ t| ≤ gam (past σ t)
  --> ⊢ Rs (kap + k) σ t ≤ -eta ∧ ∀ (n : ℕ), gb (fut σ (t + 1)) (n + 1) = false → T (kap + k) (past σ (t + 1)) (fut σ (t + 1)) (n + 1) ≤ -eta
  rw [abs_yy] at y
  --> y : |x t - c (past σ t)| ≤ gam (past σ t)
  have pt : Pt _ x σ t := ⟨l.mono t, rfl, y.trans (gam_mem _).2.2⟩
  --> pt : Pt (past σ t) x σ t
  have ⟨ag, _⟩ := pt.rest y true; have a := pt.tubes.1; rw [cutOff_eq a.1 a.2] at ag
  --> ag : Agree (len (past σ t)) (fut σ (t + 1)) (kSeq (un (past σ t)))
  --> right✝ : Reach cut x σ t (t + ↑(cutOff (un (past σ t))) + 1) ∧ sg true * beyondTop (past σ t) (fut σ (t + 1)) ≤ scaled (past σ t) (rest (un (past σ t)) true.toNat)
  --> a : Alive (past σ t)
  replace sol := sol (σ t) (l.adm pt.zone) ⟨a, .inr ⟨_, ⟨x, σ, t, pt, y, fun s _ => (l.ok s).1, rfl⟩, rfl⟩⟩
  --> sol : padding (un (past σ t)) - (sg false * top (σ t) (past σ t) + sg false * beyondTop (past σ t) (fut σ (t + 1))) ≤ -Dk k (cons (σ t) (past σ t))
  have ⟨c, d⟩ := h.close ag le_rfl (σ t); have := pt.R_eq (σ t); have := a.padding; have := scales_len (past σ t); have := scales_at (len (past σ t))
  --> c : |R k (cons (σ t) (past σ t)) (fut σ (t + 1)) - Dk k (cons (σ t) (past σ t))| ≤ z ^ len (past σ t) * (4.36 * ↑gain * sizeW)
  --> d : ∀ m ≥ len (past σ t), |T k (cons (σ t) (past σ t)) (fut σ (t + 1)) (m + 1) - Dk k (cons (σ t) (past σ t))| ≤ z ^ len (past σ t) * (4.36 * ↑gain * sizeW)
  --> this✝² : R kap (cons (σ t) (past σ t)) (fut σ (t + 1)) = top (σ t) (past σ t) + beyondTop (past σ t) (fut σ (t + 1))
  --> this✝¹ : padding (un (past σ t)) = (4.4 * ↑gain * sizeW + 22 * sizeE) * z ^ len (past σ t) + spilt (past σ t) ∧ 0 ≤ spilt (past σ t)
  --> this✝ : 0 < eta ∧ eta ≤ z ^ len (past σ t) * (↑gain * sizeW) / 25 ∧ z ^ len (past σ t) / 2 ^ 56 ≤ sizeW / 1000
  --> this : 0 < z ^ len (past σ t) * (↑gain * sizeW) ∧ 0 < z ^ len (past σ t) * sizeE ∧ z ^ (len (past σ t) + 1) * sizeE ≤ z ^ len (past σ t) * sizeE ∧ z ^ len (past σ t) * (8.8 * ↑gain * sizeW + 44 * sizeE) ≤ z ^ len (past σ t) / 2 ^ 56
  rw [sg_false] at sol; simp only [Rs, past_succ, kap_bdd.R_add h, T_plus]
  --> sol : padding (un (past σ t)) - (-1 * top (σ t) (past σ t) + -1 * …) ≤ -Dk k (cons (σ t) (past σ t))
  --> ⊢ R kap (cons (σ t) (past σ t)) (fut σ (t + 1)) + R k (cons (σ t) (past σ t)) (fut σ (t + 1)) ≤ -eta ∧ ∀ (n : ℕ), gb (fut σ (t + 1)) (n + 1) = false → T kap (cons (σ t) (past σ t)) (fut σ (t + 1)) (n + 1) + T k (cons (σ t) (past σ t)) (fut σ (t + 1)) (n + 1) ≤ -eta
  refine ⟨by linarith [ahi c], fun n e => (lt_or_ge n (len (past σ t))).elim (fun m => ?_) fun m => ?_⟩
  --> n : ℕ;  e : gb (fut σ (t + 1)) (n + 1) = false;  m : n < len (past σ t)
  · have := pt.ceil y m ((ag.mono m).gb.symm.trans e) (σ t)
    --> this : T kap (cons (σ t) (past σ t)) (K (past σ t)) (n + 1) + z ^ n / 2 ^ 56 + spilt (past σ t) ≤ R kap (cons (σ t) (past σ t)) (fut σ (t + 1))
    linarith [(ag.mono m.le).T (g := K (past σ t)) (κ := kap) (q := cons (σ t) (past σ t)), ahi ((h.close (ag.mono m.le) m.le (σ t)).2 n le_rfl), scales_at n]
  --> n : ℕ;  e : gb (fut σ (t + 1)) (n + 1) = false;  m : len (past σ t) ≤ n
  have s := scales
  --> s : 1 / 2 ^ 80 ≤ sizeW ∧ 4 * sizeW ≤ sizeE ∧ sizeW ≤ ↑gain * sizeW ∧ slack = 4.4 * ↑gain * sizeW + 22 * sizeE ∧ 0 < slack ∧ 2 * slack ≤ 1 / 2 ^ 56
  have cr := (fine (k := 0) (P := fun _ => False) (fun _ _ _ => rfl) (fun _ => by simp; linarith) (fun _ => by simp [Dk, R, term]; linarith) nofun).crude
    (pt.core.warm pt.leg (t + (n + 1 : ℕ)))
  --> cr : 0 ≤ sizeE + Rs (kap + 0) σ (t + ↑(n + 1))
  have sp := kap_bdd.split (past σ (t + 1)) (fut σ (t + 1)) (n + 1)
  --> sp : R kap (past σ (t + 1)) (fut σ (t + 1)) = T kap (past σ (t + 1)) (fut σ (t + 1)) (n + 1) - z ^ (n + 1) * sg (gb (fut σ (t + 1)) (n + 1)) * Rn kap (past σ (t + 1)) (fut σ (t + 1)) (n + 1)
  rw [add_zero] at cr; rw [Rn_fut, e, sg_false, past_succ] at sp
  --> cr : 0 ≤ sizeE + Rs kap σ (t + ↑(n + 1))
  --> sp : R kap (cons (σ t) (past σ t)) (fut σ (t + 1)) = T kap (cons (σ t) (past σ t)) (fut σ (t + 1)) (n + 1) - z ^ (n + 1) * -1 * Rs kap σ (t + ↑(n + 1))
  linarith [ahi (d n m), mul_nonneg (zp (n + 1)).le cr, mul_le_mul_of_nonneg_right (z_anti (m.trans (n.le_add_right 1))) (show 0 ≤ sizeE by linarith)]

end
end H

open H Numerics in
theorem upper_main (h : Facts) (up : upper = 1) : value ≤ -zR.log :=
  have : Checked := ⟨h⟩
  have ⟨_, a, b, c, d⟩ := solvable (up := true) up (has_levels h).choose_spec
  have F := fine a b c d
  upper_of F.bd F.loc (scales_len minus).1 F.upper

open H Numerics in
theorem lower_main (h : Facts) (up : upper = 0) : -zR.log ≤ value := by
  have : Checked := ⟨h⟩
  have ⟨k, a, b, _, d⟩ := solvable (up := false) up (has_levels h).choose_spec
  --> k : H.Seq → ℝ;  a : Loc 81 k;  b : Bdd k (↑gain * sizeW);  left✝ : Bdd (Dk k) sizeW
  --> d : ∀ (b : Bool) {p : H.Seq} {v : ℝ}, Adm p → Val false p v → padding (un p) - (sg false * top b p + v) ≤ Dk k (cons b p)
  replace b : Bdd (-k) _ := fun q => Fx.aneg (b q)
  --> b : Bdd (-k) (↑gain * sizeW)
  refine lower_of (M := 81) (tip_ok b (by simpa [Dk, R, term, tsum_neg] using d)) gam_ok (fun _ _ a => by simp only [gam, un, leaf_loc a])
    (fun q => Fx.aadd (kap_bdd q) (b q)) (fun p q g => by simp [kap_loc g.mono, a g]) (scales_len minus).1 ?_
  --> ⊢ 0 < (kap + -k) fun x => true
  rw [Pi.add_apply]; /-> ⊢ 0 < (kap fun x => true) + (-k) fun x => true -/ linarith [kap_mem fun _ => true, abs_le.1 (b fun _ => true), scales]
end
```
